# Entropy of partitions of the cubic lattice into paths: bounds proved in Lean

## Problem

Let N(L) be the number of sets of nearest-neighbour bonds of an L by L by L cube of the cubic lattice that contain no cycle and have at most two bonds at each site. These are the ways to cover the cube by disjoint undirected self-avoiding paths of any lengths, single sites included. The number is the entropy per site: the limit of log N(L) / L³, with the natural logarithm.

## Result

The exact value is between 1.384906694544 and 1.38490669488. The gap is 2.4e-10 of its size. This result is probabilistic: some of the numerical facts use random numbers, and the proof shows that the chance of a false bound passing is at most 10⁻⁹.

## The claim in Lean 4

```lean
import Mathlib

namespace Problem

noncomputable section

abbrev Site := Fin 3 → ℤ

def cube (L : ℕ) : Finset Site := Fintype.piFinset fun _ => Finset.Ico (0 : ℤ) L

/-- `fromRel` makes the relation symmetric. -/
def grid (L : ℕ) : SimpleGraph (cube L) :=
  SimpleGraph.fromRel fun x y => ∃ i : Fin 3, y.val = x.val + Pi.single i 1

def count (L : ℕ) : ℕ :=
  Nat.card {G : SimpleGraph (cube L) // G ≤ grid L ∧ G.IsAcyclic ∧ ∀ x, (G.neighborSet x).ncard ≤ 2}

end

end Problem

noncomputable def value : ℝ :=
  Filter.limsup (fun L : ℕ => Real.log (Problem.count L) / (L : ℝ) ^ 3) Filter.atTop

def Lower (b : ℝ) : Prop := b ≤ value

def Upper (b : ℝ) : Prop := value ≤ b
```

## Numerical facts for the lower bound

The proof assumes some finite numerical facts, as the proposition `Facts`, with their definitions in the namespace `Numerics`. They were checked in ball arithmetic by a generated program, which isn't shown.

Some assertions are random. `Passes d` says that those hold for a draw `d` of independent uniform numbers, whose law is `Chance.law`. Of them, `Facts` says only that they hold with probability above 10⁻⁹.

## Proof for the lower bound

Comments that start with `-->` or `/->` are Lean's own output: what is new in the first goal and its hypotheses before the next tactic, apart from very long entries. In them, … is a subterm that hasn't changed since that goal or hypothesis was last shown.

```lean
section -- P.Tac

open Lean Elab Tactic in
/-- Proves `a = b` by `t b`, leaving the definitional check to the kernel. -/
elab "kapp " t:term : tactic => withMainContext do
  (← getMainGoal).assign (mkApp (← elabTerm t none) (← getMainTarget).cleanupAnnotations.appArg!)
macro "pos" : tactic => `(tactic| positivity)
macro "om%" : term => `(by omega)
macro "pos%" : term => `(by positivity)
macro "lin%" : term => `(by linarith)
macro "sim%" : term => `(by simp_all)
macro "num%" : term => `(by norm_num)
macro "gr%" : term => `(by grind)

end

section -- P.A1

/-! Identities for the loop-weighted partition function of a finite graph. -/
noncomputable section
namespace Numerics
open Finset Function
open scoped Classical
variable {V : Type} [Fintype V] [DecidableEq V] {μ : ℝ} {r ρ : ℕ → ℝ} {w : Sym2 V → ℝ} {τ : V → ℕ} {S T C P : Finset (Sym2 V)} {p u v o : V} {e : Sym2 V}
def nbs (S : Finset (Sym2 V)) (v : V) : Finset V := {u | s(v, u) ∈ S}
@[simp] theorem mem_nbs : u ∈ nbs S v ↔ s(v, u) ∈ S := by simp [nbs]
def deg (S : Finset (Sym2 V)) (v : V) := #(nbs S v)
theorem nbs_mono (h : S ⊆ T) (v) : nbs S v ⊆ nbs T v := fun u => by simpa using @h _
theorem deg_mono (h : S ⊆ T) (v) : deg S v ≤ deg T v := card_le_card (nbs_mono h v)
theorem deg_pos (h : s(v, u) ∈ S) : 0 < deg S v := card_pos.2 ⟨u, sim%⟩
@[simp] theorem deg_empty : deg ∅ v = 0 := by simp [deg, nbs]
theorem deg_union (h : Disjoint S T) : deg (S ∪ T) v = deg S v + deg T v := by
  rw [deg, deg, deg, ← card_union_of_disjoint (by simp_all [disjoint_left])]; congr 1; ext; /-> ⊢ a✝ ∈ nbs (S ∪ T) v ↔ a✝ ∈ nbs S v ∪ nbs T v -/ simp
theorem deg_one : deg {s(p, u)} v = if v = p ∨ v = u then 1 else 0 := by
  split
  --> h✝ : v = p ∨ v = u  ⊢ deg {s(p, u)} v = 1
  · exact card_eq_one.2 ⟨if v = p then u else p, by ext; simp; /-> ⊢ v = p ∧ a✝ = u ∨ v = u ∧ a✝ = p ↔ a✝ = if v = p then u else p -/ grind⟩
  --> h✝ : ¬(v = p ∨ v = u)  ⊢ deg {s(p, u)} v = 0
  · simp_all [deg, nbs]
theorem deg_ins (h : s(p, u) ∉ S) (v) : deg (insert s(p, u) S) v = deg S v + if v = p ∨ v = u then 1 else 0 := by
  rw [insert_eq, deg_union sim%, deg_one, add_comm]
theorem deg_sum (x : ℝ) : deg S p * x = ∑ u, if s(p, u) ∈ S then x else 0 := by simp [← sum_filter, deg, nbs]
def Loop (C : Finset (Sym2 V)) := C ≠ ∅ ∧ (∀ v, deg C v ≠ 1) ∧ ∀ T ⊆ C, (∀ v, deg T v ≠ 1) → T = ∅ ∨ T = C
def loops (S : Finset (Sym2 V)) : Finset (Finset (Sym2 V)) := {C | C ⊆ S ∧ Loop C}
@[simp] theorem mem_loops : C ∈ loops S ↔ C ⊆ S ∧ Loop C := by simp [loops]
theorem loop_uniq (h : ∀ v, deg S v ≤ 2) (hC : C ∈ loops S) (hT : T ∈ loops S) (a : e ∈ C) (b : e ∈ T) : C = T := by
  rw [mem_loops] at hC hT
  --> hC : C ⊆ S ∧ Loop C;  hT : T ⊆ S ∧ Loop T
  have k v : deg (C ∩ T) v ≠ 1 := fun k => by
    --> v : V;  k : deg (C ∩ T) v = 1  ⊢ False
    obtain ⟨u, hu⟩ := card_pos.1 (k.ge : 0 < #_)
    --> u : V;  hu : u ∈ nbs (C ∩ T) v
    have f {C} (c : C ⊆ S ∧ Loop C) (m : s(v, u) ∈ C) : nbs C v = nbs S v :=
      eq_of_subset_of_card_le (nbs_mono c.1 v) (by have := c.2.2.1 v; have := deg_pos m; have := h v; unfold deg at *; /-> h : ∀ (v : V), #(nbs S v) ≤ 2;  hC : C✝ ⊆ S ∧ Loop C✝;  a : e ∈ C✝;  k : #(nbs (C✝ ∩ T) v) = 1;  hu : u ∈ nbs (C✝ ∩ T) v;  c : C ⊆ S ∧ Loop C;  m : s(v, u) ∈ C;  this✝¹ : #(nbs C v) ≠ 1;  this✝ : 0 < #(nbs C v);  this : #(nbs S v) ≤ 2  ⊢ #(nbs S v) ≤ #(nbs C v) -/ omega)
    have : nbs (C ∩ T) v = nbs C v ∩ nbs T v := by ext; /-> ⊢ a✝ ∈ nbs (C ∩ T) v ↔ a✝ ∈ nbs C v ∩ nbs T v -/ simp
    simp at hu
    --> hu : s(v, u) ∈ C ∧ s(v, u) ∈ T
    rw [f hT hu.2, ← f hC hu.1, inter_self] at this
    --> this : nbs (C ∩ T) v = nbs C v
    exact hC.2.2.1 v (by rwa [deg, ← this])
  have := hC.2.2.2 _ inter_subset_left k
  --> this : C ∩ T = ∅ ∨ C ∩ T = C
  have := hT.2.2.2 _ inter_subset_right k
  --> this : C ∩ T = ∅ ∨ C ∩ T = T
  have := ne_empty_of_mem (mem_inter.2 ⟨a, b⟩)
  --> this : C ∩ T ≠ ∅
  grind only
theorem loops_sdiff (h : ∀ v, deg S v ≤ 2) (hC : C ∈ loops S) (a : T ⊆ C) (b : e ∈ T) : loops (S \ T) = (loops S).erase C := by
  ext D
  --> D : Finset (Sym2 V)  ⊢ D ∈ loops (S \ T) ↔ D ∈ (loops S).erase C
  have := fun e hD => loop_uniq (T := D) (e := e) h hC hD
  --> this : ∀ (e : Sym2 V), D ∈ loops S → e ∈ C → e ∈ D → C = D
  simp only [mem_erase, mem_loops, subset_sdiff, disjoint_left] at *
  --> hC : C ⊆ S ∧ Loop C;  this : ∀ (e : Sym2 V), D ⊆ S ∧ Loop D → e ∈ C → e ∈ D → C = D
  --> ⊢ (D ⊆ S ∧ ∀ ⦃a : Sym2 V⦄, a ∈ D → a ∉ T) ∧ Loop D ↔ D ≠ C ∧ D ⊆ S ∧ Loop D
  grind
def cp (t : ℕ) := if t = 0 then 3 else if t = 2 then 1 else if t < 4 then 2 else 0
def nx (t : ℕ) := if t = 0 then 3 else if t = 1 ∨ t = 3 then 2 else 4
def wt (μ : ℝ) (t n : ℕ) : ℝ := if n < cp t then (if t = 1 ∧ n = 0 then μ else 1) else 0
theorem wt_nx (t n) : wt μ (nx t) n = wt μ t (n + 1) := by grind [wt, cp, nx]
section
variable (μ r ρ w τ S C P)
def VW := ∏ v, wt μ (τ v) (deg S v)
def LW := ∏ C ∈ loops S, (1 - r #C)
def II (G : Finset (Sym2 V) → ℝ) := ∑ S, (∏ e ∈ S, w e) * G S
def PF := II w fun S => VW μ τ S * LW r S
def KK := II w fun S => if C ⊆ S ∧ Loop C then VW μ τ S * LW r (S \ C) else 0
def PS := ∑ C, if P ⊆ C then ρ #C * KK μ r w τ C else 0
abbrev nxt (u : V) := update τ u (nx (τ u))
end
theorem VW_ne (h : VW μ τ S ≠ 0) (v) : deg S v < cp (τ v) := (ite_ne_right_iff.1 (prod_ne_zero_iff.1 h v (mem_univ v))).1
theorem VW_two (h : VW μ τ S ≠ 0) (v) : deg S v ≤ 2 := by have := VW_ne h v; /-> this : deg S v < cp (τ v) -/ grind [cp]
theorem VW_at (μ τ S) (p : V) : ∃ x, VW μ τ S = wt μ (τ p) (deg S p) * x ∧ ∀ t, VW μ (update τ p t) S = wt μ t (deg S p) * x := by
  refine ⟨_, (mul_prod_erase _ _ (mem_univ p)).symm, fun t => ?_⟩
  --> t : ℕ  ⊢ VW μ (update τ p t) S = wt μ t (deg S p) * ∏ x ∈ univ.erase p, wt μ (τ x) (deg S x)
  rw [VW, ← mul_prod_erase _ _ (mem_univ p), update_self]
  --> ⊢ wt μ t (deg S p) * ∏ x ∈ univ.erase p, wt μ (update τ p t x) (deg S x) = …
  exact congrArg _ (prod_congr rfl sim%)
theorem VW_ins (h : s(p, u) ∉ S) (n : u ≠ p) : VW μ τ (insert s(p, u) S) = VW μ (nxt (nxt τ p) u) S :=
  prod_congr rfl fun v _ => by by_cases v = p <;> by_cases v = u <;> simp_all [deg_ins, wt_nx]
section
variable {G H : Finset (Sym2 V) → ℝ}
theorem II_congr (h : ∀ S, G S = H S) : II w G = II w H := congrArg _ (funext h)
theorem II_add : II w G + II w H = II w fun S => G S + H S := by simp [II, mul_add, sum_add_distrib]
theorem II_mul (a) : a * II w G = II w fun S => a * G S := by simp [II, mul_sum, mul_left_comm]
theorem II_sum {ι} (s : Finset ι) (G : ι → _) : ∑ i ∈ s, II w (G i) = II w fun S => ∑ i ∈ s, G i S := by
  simp only [II, mul_sum]; /-> ⊢ ∑ i ∈ s, ∑ S, (∏ e ∈ S, w e) * G i S = ∑ x, ∑ i ∈ s, (∏ e ∈ x, w e) * G i x -/ exact sum_comm
theorem II_sup : II w (fun S => if T ⊆ S then G S else 0) = (∏ e ∈ T, w e) * II w fun S => if Disjoint T S then G (T ∪ S) else 0 := by
  simp only [II, mul_sum, mul_ite, mul_zero, ← sum_filter]
  --> ⊢ ∑ a with T ⊆ a, (∏ e ∈ a, w e) * G a = ∑ i with Disjoint T i, (∏ e ∈ T, w e) * ((∏ e ∈ i, w e) * G (T ∪ i))
  refine (sum_nbij' (T ∪ ·) (· \ T) sim% (by simp [disjoint_sdiff]) (by simp +contextual [union_sdiff_cancel_left]) sim% ?_).symm
  --> ⊢ ∀ a ∈ {a | Disjoint T a}, (∏ e ∈ T, w e) * ((∏ e ∈ a, w e) * G (T ∪ a)) = (∏ e ∈ T ∪ a, w e) * G (T ∪ a)
  simp +contextual [prod_union, mul_assoc]
theorem II_mem : II w (fun S => if e ∈ S then G S else 0) = w e * II w fun S => if e ∈ S then 0 else G (insert e S) := by
  simpa using II_sup (T := {e}) (G := G) (w := w)
theorem II_upd : II (update w e 0) G = II w fun S => if e ∈ S then 0 else G S :=
  sum_congr rfl fun S _ => by by_cases h : e ∈ S <;> simp [h, prod_update_of_mem, prod_update_of_notMem]
end
theorem PF_weak (hw : w s(p, p) = 0) (h : τ p = 1 ∨ τ p = 3) : PF μ r w τ = wt μ (τ p) 0 * PF μ r w (update τ p 2) + ∑ u, w s(p, u) * PF μ r w (nxt (update τ p 2) u) := by
  have h2 : nx (τ p) = 2 := by grind [nx]
  have k u : w s(p, u) * PF μ r w (nxt (update τ p 2) u) = II w fun S => if s(p, u) ∈ S then VW μ τ S * LW r S else 0 := by
    rw [II_mem]
    --> ⊢ … = w s(p, u) * II w fun S => if s(p, u) ∈ S then 0 else VW μ τ (insert s(p, u) S) * LW r (insert s(p, u) S)
    by_cases n : u = p; /-> n : u = p -/ simp [n, hw]
    --> n : ¬u = p
    refine congrArg _ (II_congr fun S => ?_)
    --> S : Finset (Sym2 V)  ⊢ VW μ (nxt (update τ p 2) u) S * LW r S = …
    by_cases z : VW μ (nxt (update τ p 2) u) S = 0
    --> z : VW μ (nxt (update τ p 2) u) S = 0
    · split <;> simp_all [VW_ins, nxt]
    --> z : ¬VW μ (nxt (update τ p 2) u) S = 0
    have d : deg S p = 0 := by simpa [Ne.symm n, cp] using VW_ne z p
    have m : s(p, u) ∉ S := fun m => (deg_pos m).ne' d
    have : loops (insert s(p, u) S) = loops S := by
      ext C; simp only [mem_loops]
      --> C : Finset (Sym2 V)  ⊢ C ⊆ insert s(p, u) S ∧ Loop C ↔ C ⊆ S ∧ Loop C
      refine and_congr_left fun l => ⟨fun s => (subset_insert_iff_of_notMem fun i => ?_).1 s, gr%⟩
      --> l : Loop C;  s : C ⊆ insert s(p, u) S;  i : s(p, u) ∈ C  ⊢ False
      have := deg_pos i; have := l.2.1 p; have := deg_mono s p; have := deg_ins m p
      --> this✝² : 0 < deg C p;  this✝¹ : deg C p ≠ 1;  this✝ : deg C p ≤ deg (insert s(p, u) S) p
      --> this : deg (insert s(p, u) S) p = deg S p + if p = p ∨ p = u then 1 else 0
      grind only
    simp [VW_ins, m, n, nxt, h2, LW, this]
  simp only [k]
  --> ⊢ PF μ r w τ = … + ∑ x, II w fun S => if s(p, x) ∈ S then VW μ τ S * LW r S else 0
  simp only [PF, II_sum, II_mul, II_add, ← deg_sum]
  --> ⊢ (II w fun S => VW μ τ S * LW r S) = II w fun S => wt μ (τ p) 0 * (VW μ (update τ p 2) S * LW r S) + ↑(deg S p) * (VW μ τ S * LW r S)
  refine II_congr fun S => ?_
  --> S : Finset (Sym2 V)
  --> ⊢ VW μ τ S * LW r S = wt μ (τ p) 0 * (VW μ (update τ p 2) S * LW r S) + ↑(deg S p) * (VW μ τ S * LW r S)
  obtain ⟨x, a, b⟩ := VW_at μ τ S p
  --> x : ℝ;  a : VW μ τ S = wt μ (τ p) (deg S p) * x
  --> b : ∀ (t : ℕ), VW μ (update τ p t) S = wt μ t (deg S p) * x
  rw [a, b]
  --> ⊢ wt μ (τ p) (deg S p) * x * LW r S = wt μ (τ p) 0 * (wt μ 2 (deg S p) * x * LW r S) + ↑(deg S p) * (wt μ (τ p) (deg S p) * x * LW r S)
  rcases h with h | h <;> rcases deg S p with _ | _ | n <;> simp [h, wt, cp, mul_assoc]
theorem PF_deg (h : τ p = 0) : II w (fun S => deg S p * (VW μ τ S * LW r S)) + PF μ r w (update τ p 2) + PF μ r w (update τ p 3) = 2 * PF μ r w τ := by
  simp only [PF, II_mul, II_add]
  --> ⊢ (II w fun S => ↑(deg S p) * (VW μ τ S * LW r S) + VW μ (update τ p 2) S * LW r S + VW μ (update τ p 3) S * LW r S) = II w fun S => 2 * (VW μ τ S * LW r S)
  refine II_congr fun S => ?_
  --> S : Finset (Sym2 V)  ⊢ … = 2 * (VW μ τ S * LW r S)
  obtain ⟨x, a, b⟩ := VW_at μ τ S p
  --> x : ℝ;  a : VW μ τ S = wt μ (τ p) (deg S p) * x
  --> b : ∀ (t : ℕ), VW μ (update τ p t) S = wt μ t (deg S p) * x
  rw [a, b, b]
  --> ⊢ ↑(deg S p) * (wt μ (τ p) (deg S p) * x * LW r S) + wt μ 2 (deg S p) * x * LW r S + wt μ 3 (deg S p) * x * LW r S = 2 * (wt μ (τ p) (deg S p) * x * LW r S)
  rcases deg S p with _ | _ | _ | n <;> simp +arith [h, wt, cp] <;> ring
theorem PF_edge (hw : w s(p, p) = 0) : II w (fun S => if s(p, u) ∈ S then VW μ τ S * LW r S else 0) + PS μ r r w τ {s(p, u)} = w s(p, u) * PF μ r (update w s(p, u) 0) (nxt (nxt τ p) u) := by
  trans II w fun S => if s(p, u) ∈ S then VW μ τ S * LW r (S \ {s(p, u)}) else 0
  --> ⊢ … = II w fun S => if s(p, u) ∈ S then VW μ τ S * LW r (S \ {s(p, u)}) else 0
  · generalize s(p, u) = e
    --> e : Sym2 V
    --> ⊢ (II w fun S => if e ∈ S then VW μ τ S * LW r S else 0) + PS μ r r w τ {e} = II w fun S => if e ∈ S then VW μ τ S * LW r (S \ {e}) else 0
    simp only [PS, ← sum_filter]
    --> ⊢ … + ∑ a with {e} ⊆ a, r #a * KK μ r w τ a = …
    simp only [KK, II_mul, II_sum, II_add, ← mem_loops]
    --> ⊢ (II w fun S => (if e ∈ S then VW μ τ S * LW r S else 0) + ∑ i with {e} ⊆ i, r #i * if i ∈ loops S then VW μ τ S * LW r (S \ i) else 0) = …
    refine II_congr fun S => ?_
    --> S : Finset (Sym2 V)
    --> ⊢ ((if e ∈ S then VW μ τ S * LW r S else 0) + ∑ i with {e} ⊆ i, r #i * if i ∈ loops S then VW μ τ S * LW r (S \ i) else 0) = if e ∈ S then VW μ τ S * LW r (S \ {e}) else 0
    by_cases z : VW μ τ S = 0; /-> z : VW μ τ S = 0 -/ simp [z]
    --> z : ¬VW μ τ S = 0
    by_cases! h : ∃ C ∈ loops S, e ∈ C
    --> h : ∃ C ∈ loops S, e ∈ C
    · obtain ⟨C, a, b⟩ := h
      --> C : Finset (Sym2 V);  a : C ∈ loops S;  b : e ∈ C
      rw [sum_eq_single C (fun D d n => by rw [if_neg fun i => n (loop_uniq (VW_two z) i a sim% b), mul_zero]) sim%]
      --> ⊢ (… + r #C * if C ∈ loops S then VW μ τ S * LW r (S \ C) else 0) = …
      simp only [a, (mem_loops.1 a).1 b, if_true, LW, loops_sdiff (VW_two z) a subset_rfl b, loops_sdiff (VW_two z) a (singleton_subset_iff.2 b) (mem_singleton_self e), ← mul_prod_erase _ _ a]
      --> ⊢ VW μ τ S * ((1 - r #C) * ∏ C ∈ (loops S).erase C, (1 - r #C)) + r #C * (VW μ τ S * ∏ C ∈ (loops S).erase C, (1 - r #C)) = VW μ τ S * ∏ C ∈ (loops S).erase C, (1 - r #C)
      ring
    --> h : ∀ C ∈ loops S, e ∉ C
    · have : loops (S \ {e}) = loops S := by ext C; have := h C; simp [subset_sdiff] at *; /-> C : Finset (Sym2 V);  h : ∀ C ⊆ S, Loop C → e ∉ C;  this : C ⊆ S → Loop C → e ∉ C  ⊢ Loop C → C ⊆ S → e ∉ C -/ tauto
      rw [sum_eq_zero gr%, LW, LW, this, add_zero]
  --> ⊢ (II w fun S => if s(p, u) ∈ S then VW μ τ S * LW r (S \ {s(p, u)}) else 0) = …
  rw [II_mem, PF, II_upd]
  --> ⊢ (w s(p, u) * II w fun S => if s(p, u) ∈ S then 0 else VW μ τ (insert s(p, u) S) * LW r (insert s(p, u) S \ {s(p, u)})) = w s(p, u) * II w fun S => if s(p, u) ∈ S then 0 else VW μ (nxt (nxt τ p) u) S * LW r S
  by_cases n : u = p; simp [n, hw]
  --> n : ¬u = p
  refine congrArg _ (II_congr fun S => ?_)
  --> S : Finset (Sym2 V)  ⊢ (if s(p, u) ∈ S then 0 else …) = …
  split <;> simp [*, VW_ins, sdiff_singleton_eq_erase]
theorem KK_ne (h : KK μ r w τ C ≠ 0) : Loop C ∧ (∀ e ∈ C, w e ≠ 0) ∧ ∀ v, deg C v = 0 ∨ deg C v = 2 ∧ τ v = 0 := by
  obtain ⟨S, -, h⟩ := exists_ne_zero_of_sum_ne_zero h
  --> S : Finset (Sym2 V)
  --> h : (∏ e ∈ S, w e) * (fun S => if C ⊆ S ∧ Loop C then VW μ τ S * LW r (S \ C) else 0) S ≠ 0
  simp only [mul_ne_zero_iff, ite_ne_right_iff, prod_ne_zero_iff] at h
  --> h : (∀ a ∈ S, w a ≠ 0) ∧ (C ⊆ S ∧ Loop C) ∧ VW μ τ S ≠ 0 ∧ LW r (S \ C) ≠ 0
  obtain ⟨a, ⟨b, c⟩, d, -⟩ := h
  --> h : KK μ r w τ C ≠ 0;  a : ∀ a ∈ S, w a ≠ 0;  b : C ⊆ S;  c : Loop C;  d : VW μ τ S ≠ 0
  refine ⟨c, gr%, fun v => ?_⟩
  --> v : V
  have := VW_ne d v; have := c.2.1 v; have := deg_mono b v
  --> this✝¹ : deg S v < cp (τ v);  this✝ : deg C v ≠ 1;  this : deg C v ≤ deg S v
  grind only [cp]
theorem PS_ne (h : PS μ r ρ w τ P ≠ 0) : (∀ e ∈ P, w e ≠ 0) ∧ ∀ v, deg P v = 0 ∨ deg P v ≤ 2 ∧ τ v = 0 := by
  obtain ⟨C, -, h⟩ := exists_ne_zero_of_sum_ne_zero h
  --> C : Finset (Sym2 V);  h : (if P ⊆ C then ρ #C * KK μ r w τ C else 0) ≠ 0
  simp only [mul_ne_zero_iff, ite_ne_right_iff] at h
  --> h : P ⊆ C ∧ ρ #C ≠ 0 ∧ KK μ r w τ C ≠ 0
  have := KK_ne h.2.2; have := deg_mono h.1
  --> this✝ : Loop C ∧ (∀ e ∈ C, w e ≠ 0) ∧ ∀ (v : V), deg C v = 0 ∨ deg C v = 2 ∧ τ v = 0
  --> this : ∀ (v : V), deg P v ≤ deg C v
  grind
theorem PS_step (h : deg P p = 1) : PS μ r ρ w τ P = ∑ u, if s(p, u) ∈ P then 0 else PS μ r ρ w τ (insert s(p, u) P) := by
  trans ∑ C, (deg C p - deg P p) * if P ⊆ C then ρ #C * KK μ r w τ C else 0
  --> ⊢ PS μ r ρ w τ P = ∑ C, (↑(deg C p) - ↑(deg P p)) * if P ⊆ C then ρ #C * KK μ r w τ C else 0
  · refine sum_congr rfl fun C _ => ?_
    --> C : Finset (Sym2 V);  x✝ : C ∈ univ  ⊢ (if P ⊆ C then ρ #C * KK μ r w τ C else 0) = …
    by_cases z : KK μ r w τ C = 0; /-> z : KK μ r w τ C = 0 -/ simp [z]
    --> z : ¬KK μ r w τ C = 0
    split_ifs with s
    --> s : P ⊆ C  ⊢ ρ #C * KK μ r w τ C = (↑(deg C p) - ↑(deg P p)) * (ρ #C * KK μ r w τ C)
    · have := (KK_ne z).2.2 p; have := deg_mono s p
      --> this✝ : deg C p = 0 ∨ deg C p = 2 ∧ τ p = 0;  this : deg P p ≤ deg C p
      norm_num [h, show deg C p = 2 by omega]
    --> s : ¬P ⊆ C  ⊢ 0 = (↑(deg C p) - ↑(deg P p)) * 0
    simp
  --> ⊢ (∑ C, (↑(deg C p) - ↑(deg P p)) * if P ⊆ C then ρ #C * KK μ r w τ C else 0) = …
  simp only [sub_mul, deg_sum, ← sum_sub_distrib]
  --> ⊢ ∑ x, ∑ x_1, ((if s(p, x_1) ∈ x then if P ⊆ x then ρ #x * KK μ r w τ x else 0 else 0) - if s(p, x_1) ∈ P then if P ⊆ x then ρ #x * KK μ r w τ x else 0 else 0) = …
  rw [sum_comm]
  --> ⊢ ∑ y, ∑ x, ((if s(p, y) ∈ x then … else 0) - if s(p, y) ∈ P then … else 0) = …
  refine sum_congr rfl fun u _ => ?_
  --> u : V;  x✝ : u ∈ univ  ⊢ ∑ x, ((if s(p, u) ∈ x then … else 0) - if s(p, u) ∈ P then … else 0) = …
  split
  --> h✝ : s(p, u) ∈ P  ⊢ ∑ x, (… - …) = 0
  exacts [sum_eq_zero gr%, sum_congr rfl (by simp only [insert_subset_iff]; /-> h✝ : s(p, u) ∉ P  ⊢ ∀ x ∈ univ, … - 0 = if s(p, u) ∈ x ∧ P ⊆ x then ρ #x * KK μ r w τ x else 0 -/ grind)]
theorem PS_loop (h : Loop P) (k : ∀ v, deg P v = 0 ∨ deg P v = 2 ∧ τ v = 0) : PS μ r ρ w τ P = ρ #P * ((∏ e ∈ P, w e) * PF μ r w fun v => if deg P v = 0 then τ v else 2) := by
  rw [PS, Fintype.sum_eq_single P]
  --> ⊢ (if P ⊆ P then ρ #P * KK μ r w τ P else 0) = …
  · simp only [subset_rfl, if_true, KK, h, and_true, II_sup]
    --> ⊢ ρ #P * ((∏ e ∈ P, w e) * II w fun S => if Disjoint P S then VW μ τ (P ∪ S) * LW r ((P ∪ S) \ P) else 0) = …
    congr 2
    --> ⊢ (II w fun S => if Disjoint P S then VW μ τ (P ∪ S) * LW r ((P ∪ S) \ P) else 0) = PF μ r w fun v => if deg P v = 0 then τ v else 2
    refine II_congr fun S => ?_
    --> S : Finset (Sym2 V)
    --> ⊢ (if Disjoint P S then VW μ τ (P ∪ S) * LW r ((P ∪ S) \ P) else 0) = VW μ (fun v => if deg P v = 0 then τ v else 2) S * LW r S
    split_ifs with d
    --> d : Disjoint P S
    --> ⊢ VW μ τ (P ∪ S) * LW r ((P ∪ S) \ P) = VW μ (fun v => if deg P v = 0 then τ v else 2) S * LW r S
    · rw [union_sdiff_cancel_left d]
      --> ⊢ VW μ τ (P ∪ S) * LW r S = VW μ (fun v => if deg P v = 0 then τ v else 2) S * LW r S
      congr 1
      --> ⊢ VW μ τ (P ∪ S) = VW μ (fun v => if deg P v = 0 then τ v else 2) S
      refine prod_congr rfl fun v _ => ?_
      --> v : V;  x✝ : v ∈ univ
      --> ⊢ wt μ (τ v) (deg (P ∪ S) v) = wt μ ((fun v => if deg P v = 0 then τ v else 2) v) (deg S v)
      rcases k v with k | k <;> simp +arith [deg_union d, k, wt, cp]
    --> d : ¬Disjoint P S  ⊢ 0 = VW μ (fun v => if deg P v = 0 then τ v else 2) S * LW r S
    · refine (mul_eq_zero_of_left (not_not.1 fun z => ?_) _).symm
      --> z : ¬VW μ (fun v => if deg P v = 0 then τ v else 2) S = 0  ⊢ False
      obtain ⟨⟨a, b⟩, x, y⟩ := not_disjoint_iff.1 d
      --> w✝ : Sym2 V;  a b : V;  x : Quot.mk (Sym2.Rel V) (a, b) ∈ P;  y : Quot.mk (Sym2.Rel V) (a, b) ∈ S
      simpa [(deg_pos x).ne', (deg_pos y).ne', cp] using VW_ne z a
  --> ⊢ ∀ (x : Finset (Sym2 V)), x ≠ P → (if P ⊆ x then ρ #x * KK μ r w τ x else 0) = 0
  · intro C n
    --> C : Finset (Sym2 V);  n : C ≠ P  ⊢ (if P ⊆ C then ρ #C * KK μ r w τ C else 0) = 0
    by_contra! z
    --> z : (if P ⊆ C then ρ #C * KK μ r w τ C else 0) ≠ 0  ⊢ False
    simp only [mul_ne_zero_iff, ite_ne_right_iff] at z
    --> z : P ⊆ C ∧ ρ #C ≠ 0 ∧ KK μ r w τ C ≠ 0
    exact ((KK_ne z.2.2).1.2.2 P z.1 h.2.1).elim h.1 n.symm
theorem norm_lt (h : τ p = 0) : #{v | update τ p 2 v = 0} < #{v | τ v = 0} :=
  card_lt_card ((ssubset_iff_of_subset gr%).2 ⟨p, sim%⟩)
/-- The sum over the paths from `p` to a neighbour of `o`. -/
def PP (μ : ℝ) (r ρ : ℕ → ℝ) (w : Sym2 V → ℝ) (o : V) (τ : V → ℕ) (p : V) (n : ℕ) : ℝ :=
  if h : τ p = 0 then w s(p, o) * (ρ (n + 1) * PF μ r w (update τ p 2)) + ∑ u, w s(p, u) * PP μ r ρ w o (update τ p 2) u (n + 1) else 0
termination_by #{v | τ v = 0}
decreasing_by exact norm_lt h
theorem PP_zero {n} (h : τ p ≠ 0) : PP μ r ρ w o τ p n = 0 := by rw [PP, dif_neg h]
def Thin (P : Finset (Sym2 V)) (o p : V) := ∀ T ⊆ P, (∀ v, v ≠ o → v ≠ p → deg T v ≠ 1) → T = ∅ ∨ T = P
theorem Thin.ins (h : Thin P o p) (a : p ≠ o) (b : p ≠ u) (c : deg P p = 1) (d : u = o ∨ deg P u = 0) : Thin (insert s(p, u) P) o u := by
  intro T s k
  --> T : Finset (Sym2 V);  s : T ⊆ insert s(p, u) P;  k : ∀ (v : V), v ≠ o → v ≠ u → deg T v ≠ 1
  --> ⊢ T = ∅ ∨ T = insert s(p, u) P
  have kp := k p a b
  --> kp : deg T p ≠ 1
  by_cases m : s(p, u) ∈ T
  --> m : s(p, u) ∈ T
  · obtain ⟨T, n, rfl⟩ : ∃ S, s(p, u) ∉ S ∧ insert s(p, u) S = T := ⟨_, notMem_erase _ _, insert_erase m⟩
    --> ⊢ insert s(p, u) T = ∅ ∨ insert s(p, u) T = insert s(p, u) P
    rw [insert_subset_insert_iff n] at s
    --> s : T ⊆ P
    have := deg_mono s u
    --> this : deg T u ≤ deg P u
    simp only [deg_ins n] at k kp
    --> k : ∀ (v : V), v ≠ o → v ≠ u → (deg T v + if v = p ∨ v = u then 1 else 0) ≠ 1
    --> kp : (deg T p + if True ∨ p = u then 1 else 0) ≠ 1
    obtain rfl | rfl := h T s fun v => by have := k v; /-> v : V;  this : v ≠ o → v ≠ u → (deg T v + if v = p ∨ v = u then 1 else 0) ≠ 1  ⊢ v ≠ o → v ≠ p → deg T v ≠ 1 -/ grind only
    --> n : s(p, u) ∉ ∅;  s : ∅ ⊆ P;  m : s(p, u) ∈ insert s(p, u) ∅;  this : deg ∅ u ≤ deg P u
    --> k : ∀ (v : V), v ≠ o → v ≠ u → (deg ∅ v + if v = p ∨ v = u then 1 else 0) ≠ 1
    --> kp : (deg ∅ p + if True ∨ p = u then 1 else 0) ≠ 1
    --> ⊢ insert s(p, u) ∅ = ∅ ∨ insert s(p, u) ∅ = insert s(p, u) P
    · simp at kp
    --> h : Thin T o p;  c : deg T p = 1;  d : u = o ∨ deg T u = 0;  s : T ⊆ T;  this : deg T u ≤ deg T u
    --> ⊢ insert s(p, u) T = ∅ ∨ insert s(p, u) T = insert s(p, u) T
    simp
  --> m : s(p, u) ∉ T
  · rw [subset_insert_iff_of_notMem m] at s
    --> s : T ⊆ P
    have := deg_mono s u
    --> this : deg T u ≤ deg P u
    have := h T s fun v => by have := k v; /-> v : V;  this : v ≠ o → v ≠ u → deg T v ≠ 1  ⊢ v ≠ o → v ≠ p → deg T v ≠ 1 -/ grind only
    --> this : T = ∅ ∨ T = P
    grind only
theorem PS_path {σ n} (hw : ∀ p, w s(p, p) = 0) (h2 : ρ 2 = 0) (ho : τ o = 0) (hn : #P = n) (h : Thin P o p) (a : p ≠ o)
    (b : ∀ v, if v = o ∨ v = p then deg P v = 1 else deg P v = 0 ∨ deg P v = 2 ∧ τ v = 0) (c : ∀ v, σ v = if v = p ∨ deg P v = 0 then τ v else 2) :
    PS μ r ρ w τ P = (∏ e ∈ P, w e) * PP μ r ρ w o σ p n := by
  fun_induction PP μ r ρ w o σ p n generalizing P with
  | case2 σ p n z =>
    --> z : ¬σ p = 0  ⊢ PS μ r ρ w τ P = (∏ e ∈ P, w e) * 0
    by_contra! k
    --> k : PS μ r ρ w τ P ≠ (∏ e ∈ P, w e) * 0  ⊢ False
    have := (PS_ne (mul_zero (M₀ := ℝ) _ ▸ k)).2 p; have := b p; have := c p
    --> this✝¹ : deg P p = 0 ∨ deg P p ≤ 2 ∧ τ p = 0
    --> this✝ : if p = o ∨ p = p then deg P p = 1 else deg P p = 0 ∨ deg P p = 2 ∧ τ p = 0
    --> this : σ p = if p = p ∨ deg P p = 0 then τ p else 2
    simp_all
  | case1 σ p n z ih =>
    --> z : σ p = 0
    --> ih : ∀ (u : V) {P : Finset (Sym2 V)}, #P = n + 1 → Thin P o u → u ≠ o → (∀ (v : V), if v = o ∨ v = u then deg P v = 1 else deg P v = 0 ∨ deg P v = 2 ∧ τ v = 0) → (∀ (v : V), update σ p 2 v = if v = u ∨ deg P v = 0 then τ v else 2) → PS μ r ρ w τ P = (∏ e ∈ P, w e) * PP μ r ρ w o (update σ p 2) u (n + 1)
    --> ⊢ PS μ r ρ w τ P = (∏ e ∈ P, w e) * (w s(p, o) * (ρ (n + 1) * PF μ r w (update σ p 2)) + ∑ u, w s(p, u) * PP μ r ρ w o (update σ p 2) u (n + 1))
    have bp : deg P p = 1 := by simpa using b p
    have bo : deg P o = 1 := by simpa using b o
    have tp : τ p = 0 := by simpa [c] using z
    rw [PS_step bp, ← Fintype.sum_ite_eq' o fun u => w s(p, u) * _, ← sum_add_distrib, mul_sum]
    --> ⊢ (∑ u, if s(p, u) ∈ P then 0 else PS μ r ρ w τ (insert s(p, u) P)) = ∑ i, (∏ e ∈ P, w e) * ((if i = o then w s(p, i) * … else 0) + w s(p, i) * PP μ r ρ w o (update σ p 2) i (n + 1))
    refine sum_congr rfl fun u _ => ?_
    --> u : V;  x✝ : u ∈ univ
    --> ⊢ (if s(p, u) ∈ P then 0 else PS μ r ρ w τ (insert s(p, u) P)) = (∏ e ∈ P, w e) * ((if u = o then w s(p, u) * … else 0) + w s(p, u) * PP μ r ρ w o (update σ p 2) u (n + 1))
    have Z (d : deg P u ≠ 0) : PP μ r ρ w o (update σ p 2) u (n + 1) = 0 := PP_zero (by clear ih; /-> d : deg P u ≠ 0  ⊢ update σ p 2 u ≠ 0 -/ grind)
    by_cases m : s(p, u) ∈ P
    --> m : s(p, u) ∈ P
    · rw [if_pos m, Z (deg_pos (Sym2.eq_swap ▸ m)).ne']
      --> ⊢ 0 = (∏ e ∈ P, w e) * (… + w s(p, u) * 0)
      split_ifs with q
      --> q : u = o  ⊢ 0 = (∏ e ∈ P, w e) * (w s(p, u) * (ρ (n + 1) * PF μ r w (update σ p 2)) + w s(p, u) * 0)
      · obtain e | rfl := h {s(p, u)} (by simpa) (by simp +contextual [deg_one, q])
        --> e : {s(p, u)} = ∅
        · simp at e
        --> hn : #{s(p, u)} = n;  h : Thin {s(p, u)} o p
        --> b : ∀ (v : V), if v = o ∨ v = p then deg {s(p, u)} v = 1 else deg {s(p, u)} v = 0 ∨ deg {s(p, u)} v = 2 ∧ τ v = 0
        --> c : ∀ (v : V), σ v = if v = p ∨ deg {s(p, u)} v = 0 then τ v else 2;  bp : deg {s(p, u)} p = 1
        --> bo : deg {s(p, u)} o = 1;  Z : deg {s(p, u)} u ≠ 0 → PP μ r ρ w o (update σ p 2) u (n + 1) = 0
        --> m : s(p, u) ∈ {s(p, u)}
        --> ⊢ 0 = (∏ e ∈ {s(p, u)}, w e) * (w s(p, u) * (ρ (n + 1) * PF μ r w (update σ p 2)) + w s(p, u) * 0)
        simp [← hn, h2]
      --> q : ¬u = o  ⊢ 0 = (∏ e ∈ P, w e) * (0 + w s(p, u) * 0)
      simp
    --> m : s(p, u) ∉ P
    rw [if_neg m]
    --> ⊢ PS μ r ρ w τ (insert s(p, u) P) = …
    have N := @PS_ne V _ _ μ r ρ w τ (insert s(p, u) P)
    --> N : PS μ r ρ w τ (insert s(p, u) P) ≠ 0 → (∀ e ∈ insert s(p, u) P, w e ≠ 0) ∧ ∀ (v : V), deg (insert s(p, u) P) v = 0 ∨ deg (insert s(p, u) P) v ≤ 2 ∧ τ v = 0
    have D := deg_ins m
    --> D : ∀ (v : V), deg (insert s(p, u) P) v = deg P v + if v = p ∨ v = u then 1 else 0
    have I := @ih u (insert s(p, u) P) (by simp [m, hn])
    --> I : Thin (insert s(p, u) P) o u → u ≠ o → (∀ (v : V), if v = o ∨ v = u then deg (insert s(p, u) P) v = 1 else deg (insert s(p, u) P) v = 0 ∨ deg (insert s(p, u) P) v = 2 ∧ τ v = 0) → (∀ (v : V), update σ p 2 v = if v = u ∨ deg (insert s(p, u) P) v = 0 then τ v else 2) → PS μ r ρ w τ (insert s(p, u) P) = (∏ e ∈ insert s(p, u) P, w e) * PP μ r ρ w o (update σ p 2) u (n + 1)
    clear ih
    by_cases w0 : w s(p, u) = 0
    --> w0 : w s(p, u) = 0
    · simpa [w0] using not_not.1 fun k => (N k).1 _ (mem_insert_self _ _) w0
    --> w0 : ¬w s(p, u) = 0
    have pu : p ≠ u := by rintro rfl; exact w0 (hw _)
    have th := h.ins a pu bp
    --> th : u = o ∨ deg P u = 0 → Thin (insert s(p, u) P) o u
    split_ifs with q
    --> q : u = o  ⊢ PS μ r ρ w τ (insert s(p, u) P) = (∏ e ∈ P, w e) * (… + …)
    · subst q
      --> ho : τ u = 0;  h : Thin P u p;  a : p ≠ u
      --> b : ∀ (v : V), if v = u ∨ v = p then deg P v = 1 else deg P v = 0 ∨ deg P v = 2 ∧ τ v = 0
      --> bo : deg P u = 1;  Z : deg P u ≠ 0 → PP μ r ρ w u (update σ p 2) u (n + 1) = 0
      --> I : Thin (insert s(p, u) P) u u → u ≠ u → (∀ (v : V), if v = u ∨ v = u then deg (insert s(p, u) P) v = 1 else …) → … → PS μ r ρ w τ (insert s(p, u) P) = (∏ e ∈ insert s(p, u) P, w e) * PP μ r ρ w u (update σ p 2) u (n + 1)
      --> th : u = u ∨ deg P u = 0 → Thin (insert s(p, u) P) u u
      --> ⊢ PS μ r ρ w τ (insert s(p, u) P) = (∏ e ∈ P, w e) * (… + w s(p, u) * PP μ r ρ w u (update σ p 2) u (n + 1))
      have k v : deg (insert s(p, u) P) v = 0 ∨ deg (insert s(p, u) P) v = 2 ∧ τ v = 0 := by
        clear I N; rw [D]; have := b v; /-> this : if v = u ∨ v = p then deg P v = 1 else deg P v = 0 ∨ deg P v = 2 ∧ τ v = 0  ⊢ (deg P v + if v = p ∨ v = u then 1 else 0) = 0 ∨ (deg P v + if v = p ∨ v = u then 1 else 0) = 2 ∧ τ v = 0 -/ grind only
      rw [PS_loop ⟨by simp, fun v => by have := k v; omega, fun T s t => th (.inl rfl) T s fun v _ _ => t v⟩ k, Z om%, prod_insert m, card_insert_of_notMem m, hn,
        show (fun v => if deg (insert s(p, u) P) v = 0 then τ v else 2) = update σ p 2 by clear I N k; ext v; rw [D, update_apply, c]; /-> v : V  ⊢ (if (deg P v + if v = p ∨ v = u then 1 else 0) = 0 then τ v else 2) = if v = p then 2 else if v = p ∨ deg P v = 0 then τ v else 2 -/ grind only]
      --> ⊢ ρ (n + 1) * ((w s(p, u) * ∏ x ∈ P, w x) * PF μ r w (update σ p 2)) = (∏ e ∈ P, w e) * (… + w s(p, u) * 0)
      ring
    --> q : ¬u = o
    --> ⊢ PS μ r ρ w τ (insert s(p, u) P) = (∏ e ∈ P, w e) * (0 + w s(p, u) * PP μ r ρ w o (update σ p 2) u (n + 1))
    by_cases d : deg P u = 0
    --> d : deg P u = 0
    · rw [I (th (.inr d)) q (fun v => ?_) fun v => ?_, prod_insert m]; /-> ⊢ (w s(p, u) * ∏ x ∈ P, w x) * … = (∏ e ∈ P, w e) * (0 + w s(p, u) * PP μ r ρ w o (update σ p 2) u (n + 1)) -/ ring
      --> v : V
      --> ⊢ if v = o ∨ v = u then deg (insert s(p, u) P) v = 1 else deg (insert s(p, u) P) v = 0 ∨ deg (insert s(p, u) P) v = 2 ∧ τ v = 0
      all_goals clear I N; simp only [D, update_apply, c]; have := b v; grind only
    --> d : ¬deg P u = 0
    · simpa [Z d] using not_not.1 fun k => by have := (N k).2 u; have := b u; have := D u; clear I N; /-> k : ¬PS μ r ρ w τ (insert s(p, u) P) = 0;  this✝¹ : deg (insert s(p, u) P) u = 0 ∨ deg (insert s(p, u) P) u ≤ 2 ∧ τ u = 0;  this✝ : if u = o ∨ u = p then deg P u = 1 else deg P u = 0 ∨ deg P u = 2 ∧ τ u = 0;  this : deg (insert s(p, u) P) u = deg P u + if u = p ∨ u = u then 1 else 0  ⊢ False -/ grind only
theorem PS_one (hw : ∀ p, w s(p, p) = 0) (h2 : ρ 2 = 0) (h : τ p = 0) : PS μ r ρ w τ {s(p, u)} = w s(p, u) * PP μ r ρ w p (update τ p 2) u 1 := by
  by_cases n : u = p
  --> n : u = p
  · rw [n, hw, zero_mul]; by_contra! k; /-> k : PS μ r ρ w τ {s(p, p)} ≠ 0  ⊢ False -/ simpa [hw] using (PS_ne k).1
  --> n : ¬u = p
  rw [PS_path (p := u) (σ := update τ p 2) hw h2 h (card_singleton _) (fun T s _ => subset_singleton_iff.1 s) n, prod_singleton] <;> simp only [deg_one] <;> grind
theorem PF_irr {w'} (h : ∀ a b, τ a ≠ 2 → τ b ≠ 2 → w s(a, b) = w' s(a, b)) : PF μ r w τ = PF μ r w' τ := by
  refine sum_congr rfl fun S _ => ?_
  --> S : Finset (Sym2 V);  x✝ : S ∈ univ
  --> ⊢ (∏ e ∈ S, w e) * (fun S => VW μ τ S * LW r S) S = (∏ e ∈ S, w' e) * (fun S => VW μ τ S * LW r S) S
  by_cases z : VW μ τ S = 0; simp [z]
  --> z : ¬VW μ τ S = 0
  have k {a b} (m : s(a, b) ∈ S) : τ a ≠ 2 := by have := VW_ne z a; have := deg_pos m; /-> this✝ : deg S a < cp (τ a);  this : 0 < deg S a -/ grind [cp]
  rw [prod_congr rfl (Sym2.ind fun a b m => h a b (k m) (k (Sym2.eq_swap ▸ m)))]
@[simp] theorem loops_empty : loops (∅ : Finset (Sym2 V)) = ∅ := by ext; /-> a✝ : Finset (Sym2 V)  ⊢ a✝ ∈ loops ∅ ↔ a✝ ∈ ∅ -/ simp +contextual [Loop]
section
variable (hm : 0 < μ) (hr : ∀ n, r n ≤ 1) (hw : ∀ e, 0 ≤ w e)
include hm hr hw
theorem PF_term : 0 ≤ (∏ e ∈ S, w e) * (VW μ τ S * LW r S) := by
  refine mul_nonneg ?_ (mul_nonneg ?_ ?_) <;> refine prod_nonneg ?_ <;> grind [wt]
theorem PF_nn (τ) : 0 ≤ PF μ r w τ := sum_nonneg fun _ _ => PF_term hm hr hw
theorem PF_pos (h : ∀ v, τ v < 4) : 0 < PF μ r w τ :=
  sum_pos' (fun _ _ => PF_term hm hr hw) ⟨∅, by simpa [LW, VW] using prod_pos (by grind [wt, cp])⟩
theorem PP_bd (h0 : ∀ p, w s(p, p) = 0) (h1 : ∀ e, w e ≤ 1) (h : ∀ n, 0 ≤ ρ n ∧ ρ n ≤ 1) (o τ p n) : 0 ≤ PP μ r ρ w o τ p n ∧ PP μ r ρ w o τ p n ≤ PF μ r w (nxt τ p) := by
  have N := PF_nn hm hr hw
  --> N : ∀ (τ : V → ℕ), 0 ≤ PF μ r w τ
  fun_induction PP μ r ρ w o τ p n with
  --> h✝ : ¬τ✝ p✝ = 0  ⊢ 0 ≤ 0 ∧ 0 ≤ PF μ r w (nxt τ✝ p✝)
  | case2 => simp [N]
  | case1 τ p n z ih =>
    --> z : τ p = 0
    --> ih : ∀ (u : V), 0 ≤ PP μ r ρ w o (update τ p 2) u (n + 1) ∧ PP μ r ρ w o (update τ p 2) u (n + 1) ≤ PF μ r w (nxt (update τ p 2) u)
    --> ⊢ 0 ≤ w s(p, o) * (ρ (n + 1) * PF μ r w (update τ p 2)) + ∑ u, w s(p, u) * PP μ r ρ w o (update τ p 2) u (n + 1) ∧ w s(p, o) * (ρ (n + 1) * PF μ r w (update τ p 2)) + ∑ u, w s(p, u) * PP μ r ρ w o (update τ p 2) u (n + 1) ≤ PF μ r w (nxt τ p)
    have a := hw s(p, o); have ⟨b, c⟩ := h (n + 1); have d := N (update τ p 2)
    --> a : 0 ≤ w s(p, o);  b : 0 ≤ ρ (n + 1);  c : ρ (n + 1) ≤ 1;  d : 0 ≤ PF μ r w (update τ p 2)
    refine ⟨add_nonneg pos% (sum_nonneg fun u _ => mul_nonneg (hw _) (ih u).1), ?_⟩
    --> ⊢ w s(p, o) * (ρ (n + 1) * PF μ r w (update τ p 2)) + ∑ u, w s(p, u) * PP μ r ρ w o (update τ p 2) u (n + 1) ≤ PF μ r w (nxt τ p)
    rw [PF_weak (τ := nxt τ p) (h0 p) (by simp [z, nx]), update_idem]
    --> ⊢ … ≤ wt μ (nxt τ p p) 0 * PF μ r w (update τ p 2) + ∑ u, w s(p, u) * PF μ r w (nxt (update τ p 2) u)
    refine add_le_add ?_ (sum_le_sum fun u _ => mul_le_mul_of_nonneg_left (ih u).2 (hw _))
    --> ⊢ w s(p, o) * (ρ (n + 1) * PF μ r w (update τ p 2)) ≤ wt μ (nxt τ p p) 0 * PF μ r w (update τ p 2)
    grw [h1, c]; /-> ⊢ 1 * (1 * PF μ r w (update τ p 2)) ≤ wt μ (nxt τ p p) 0 * PF μ r w (update τ p 2) -/ simp [z, nx, wt, cp]
end
variable {W : Type} [Fintype W] [DecidableEq W] (f : V ≃ W) {w' : Sym2 W → ℝ} (hw : ∀ a b, w' s(f a, f b) = w s(a, b))
include hw
theorem PF_inv (σ) : PF μ r w' σ = PF μ r w (σ ∘ f) := by
  let g : Sym2 V ≃ Sym2 W := ⟨.map f, .map f.symm, Sym2.ind sim%, Sym2.ind sim%⟩
  have d (S : Finset (Sym2 V)) v : deg (S.map g.toEmbedding) (f v) = deg S v := (card_equiv f (by simp [g])).symm
  have l (S : Finset (Sym2 V)) : Loop (S.map g.toEmbedding) ↔ Loop S := by
    rw [Loop, g.finsetCongr.surjective.forall]; /-> ⊢ (map g.toEmbedding S ≠ ∅ ∧ (∀ (v : W), deg (map g.toEmbedding S) v ≠ 1) ∧ ∀ (x : Finset (Sym2 V)), g.finsetCongr x ⊆ map g.toEmbedding S → (∀ (v : W), deg (g.finsetCongr x) v ≠ 1) → g.finsetCongr x = ∅ ∨ g.finsetCongr x = map g.toEmbedding S) ↔ Loop S -/ simp [f.surjective.forall, d, Loop]
  refine (Fintype.sum_equiv g.finsetCongr _ _ fun S => ?_).symm
  --> S : Finset (Sym2 V)
  --> ⊢ (∏ e ∈ S, w e) * (fun S => VW μ (σ ∘ ⇑f) S * LW r S) S = (∏ e ∈ g.finsetCongr S, w' e) * (fun S => VW μ σ S * LW r S) (g.finsetCongr S)
  congr 1
  --> ⊢ ∏ e ∈ S, w e = ∏ e ∈ g.finsetCongr S, w' e
  · simpa using prod_congr rfl (Sym2.ind (by simp [g, hw]))
  --> ⊢ (fun S => VW μ (σ ∘ ⇑f) S * LW r S) S = (fun S => VW μ σ S * LW r S) (g.finsetCongr S)
  exact congr($(Fintype.prod_equiv f _ _ (by simp [d])) * $(prod_equiv g.finsetCongr (by simp [l]) sim%))
theorem PP_inv (σ n) : PP μ r ρ w' (f o) σ (f p) n = PP μ r ρ w o (σ ∘ f) p n := by
  generalize h : f p = q
  --> q : W;  h : f p = q  ⊢ PP μ r ρ w' (f o) σ q n = PP μ r ρ w o (σ ∘ ⇑f) p n
  fun_induction PP μ r ρ w' (f o) σ q n generalizing p with
  --> h✝ : ¬τ✝ p✝ = 0;  h : f p = p✝  ⊢ 0 = PP μ r ρ w o (τ✝ ∘ ⇑f) p n✝
  | case2 => rw [PP_zero sim%]
  | case1 σ q n z ih =>
    --> z : σ q = 0
    --> ih : ∀ (u : W) {p : V}, f p = u → PP μ r ρ w' (f o) (update σ q 2) u (n + 1) = PP μ r ρ w o (update σ q 2 ∘ ⇑f) p (n + 1)
    --> ⊢ w' s(q, f o) * (ρ (n + 1) * PF μ r w' (update σ q 2)) + ∑ u, w' s(q, u) * PP μ r ρ w' (f o) (update σ q 2) u (n + 1) = PP μ r ρ w o (σ ∘ ⇑f) p n
    subst h
    --> z : σ (f p) = 0
    --> ih : ∀ (u : W) {p_1 : V}, f p_1 = u → PP μ r ρ w' (f o) (update σ (f p) 2) u (n + 1) = PP μ r ρ w o (update σ (f p) 2 ∘ ⇑f) p_1 (n + 1)
    --> ⊢ w' s(f p, f o) * (ρ (n + 1) * PF μ r w' (update σ (f p) 2)) + ∑ u, w' s(f p, u) * PP μ r ρ w' (f o) (update σ (f p) 2) u (n + 1) = PP μ r ρ w o (σ ∘ ⇑f) p n
    rw [PP.eq_def _ _ _ w, dif_pos sim%, ← f.sum_comp]
    --> ⊢ … + ∑ i, w' s(f p, f i) * PP μ r ρ w' (f o) (update σ (f p) 2) (f i) (n + 1) = w s(p, o) * (ρ (n + 1) * PF μ r w (update (σ ∘ ⇑f) p 2)) + ∑ u, w s(p, u) * PP μ r ρ w o (update (σ ∘ ⇑f) p 2) u (n + 1)
    simp [ih _ rfl, hw, PF_inv f hw, update_comp_equiv]

end Numerics
end
end

section -- P.Base

/-! Marks on a six-regular lattice, and the cavity equations. -/
noncomputable section
namespace Numerics
open Finset
def op (e : ℕ) := if e = 0 then 5 else if e = 1 then 2 else if e = 2 then 1 else if e = 3 then 4 else if e = 4 then 3 else 0
def rd (k d : ℕ) := ([[], [1,0,5,3,4,2], [1,5,0,3,4,2], [1,3,4,0,5,2], [1,3,4,5,0,2]].getD k [5,1,2,3,4,0]).getD d d
theorem op_lt (k) : op k < 6 := by grind [op]
theorem op_op : ∀ k < 6, op (op k) = k := by decide
theorem rd_spec : ∀ k < 6, rd k k = 0 ∧ ∀ d < 6, rd k d < 6 ∧ rd k (op d) = op (rd k d) ∧ (∃ e < 6, rd k e = d) ∧ ∀ e < 6, rd k e = rd k d → e = d := by decide
class Lat (V : Type) [AddCommGroup V] where
  E : ℕ → V
  rot : ℕ → V →+ V
  E_op : ∀ k, E (op k) = -E k
  E_inj : ∀ k < 6, ∀ l < 6, E k = E l → k = l
  rot_inj : ∀ k, (⇑(rot k)).Injective
  rot_E : ∀ k < 6, ∀ d < 6, rot k (E d) = E (rd k d)
export Lat (E rot E_op E_inj rot_inj rot_E)
section
variable {R : Type} [CommRing R] [h : NeZero (2 : R)]
def E3 (k : ℕ) : R × R × R := if k = 0 then (1,0,0) else if k = 1 then (0,1,0) else if k = 2 then (0,-1,0) else if k = 3 then (0,0,1) else if k = 4 then (0,0,-1) else (-1,0,0)
def rot3 (k : ℕ) (v : R × R × R) := if k = 0 then v else if k = 1 then (v.2.1,v.1,v.2.2) else if k = 2 then (-v.2.1,v.1,v.2.2) else if k = 3 then (v.2.2,v.1,v.2.1) else if k = 4 then (-v.2.2,v.1,v.2.1) else (-v.1,v.2)
instance lat3 : Lat (R × R × R) where
  E := E3
  rot k := .mk' (rot3 k) fun a b => by unfold rot3; split_ifs <;> simp [add_comm]
  E_op k := by rcases k with _|_|_|_|_|k <;> simp [op, E3]
  E_inj k hk l hl := by
    --> ⊢ E3 k = E3 l → k = l
    have := h.out
    --> this : 2 ≠ 0
    have a : (1 : R) ≠ 0 := fun h => this (by linear_combination 2 * h)
    have b : (1 : R) ≠ -1 := fun h => this (by linear_combination h)
    interval_cases k <;> interval_cases l <;> simp [E3, a, b, b.symm]
  rot_inj k a b := by simp only [AddMonoidHom.mk'_apply, rot3]; /-> ⊢ ((if k = 0 then a else if k = 1 then (a.2.1, a.1, a.2.2) else if k = 2 then (-a.2.1, a.1, a.2.2) else if k = 3 then (a.2.2, a.1, a.2.1) else if k = 4 then (-a.2.2, a.1, a.2.1) else (-a.1, a.2)) = if k = 0 then b else if k = 1 then (b.2.1, b.1, b.2.2) else if k = 2 then (-b.2.1, b.1, b.2.2) else if k = 3 then (b.2.2, b.1, b.2.1) else if k = 4 then (-b.2.2, b.1, b.2.1) else (-b.1, b.2)) → a = b -/ split_ifs <;> simp +contextual [Prod.ext_iff]
  rot_E k hk d hd := by interval_cases k <;> interval_cases d <;> simp [E3, rot3, rd]
theorem E_def : (E : ℕ → R × R × R) = E3 := rfl
theorem rot_def (k) (v : R × R × R) : rot k v = rot3 k v := rfl
end
abbrev Z3 := ℤ × ℤ × ℤ
structure Par where (la mu t : ℝ) (n1 n2 : ℕ)
class Par.Ok (c : Par) : Prop where
  (la0 : 0 < c.la) (la1 : c.la ≤ 1) (mu0 : 1 / 2 ≤ c.mu) (mu1 : c.mu ≤ 1) (t0 : 0 ≤ c.t) (t1 : c.t ≤ 1) (lp : c.n2 = 0 ∨ c.la = 1)
/-- A loop of length `n` has weight `1 - c.r false n`. -/
def Par.r (c : Par) (b : Bool) (n : ℕ) : ℝ := if n ≤ 2 ∨ c.n2 < n ∧ c.n2 ≠ 1000 then 0 else if n < c.n1 then (if b then 0 else 1) else if b then c.n1 / n else c.t
theorem Par.r01 (c : Par) [h : c.Ok] (b n) : 0 ≤ c.r b n ∧ c.r b n ≤ 1 := by
  unfold r; split_ifs <;> try simp [h.t0, h.t1]
  --> h✝² : ¬(n ≤ 2 ∨ c.n2 < n ∧ c.n2 ≠ 1000);  h✝¹ : ¬n < c.n1;  h✝ : b = true
  --> ⊢ 0 ≤ ↑c.n1 / ↑n ∧ ↑c.n1 / ↑n ≤ 1
  exact ⟨pos%, div_le_one_of_le₀ (by simp; omega) pos%⟩
theorem Par.r_zero {c : Par} (h : c.n2 = 0) (b) : c.r b = 0 := by ext n; /-> n : ℕ  ⊢ c.r b n = 0 n -/ exact if_pos om%
variable {V : Type} [DecidableEq V]
/-- Mark codes: 0 capped, 1 removed, 2 + d weak.  Types: 0 normal, 1 weak, 2 removed, 3 capped. -/
abbrev Mk (V : Type) := List (V × ℕ)
def ty : Mk V → V → ℕ
  | [], _ => 0
  | m :: M, p => if p = m.1 then 3 - min m.2 2 else ty M p
theorem ty_lt (M : Mk V) (p) : ty M p < 4 := by induction M <;> grind [ty]
def shf (M : Mk V) (p : V) : Mk V := (p, min (ty M p) 1) :: M
variable [AddCommGroup V] [Lat V]
omit [DecidableEq V] in
@[simp] theorem E_ne (k) : (E k : V) ≠ 0 := fun h => by
  --> ⊢ False
  have := E_inj (V := V) _ (op_lt k) _ (op_lt (op k)) (by simp [E_op, h])
  --> this : op k = op (op k)
  grind [op]
abbrev Opn (M : Mk V) (p : V) (k : ℕ) := (p, k + 2) ∉ M ∧ (p + E k, op k + 2) ∉ M
instance decOpn (M : Mk V) (p k) : Decidable (Opn M p k) := inferInstance
abbrev Live (M : Mk V) (p : V) (k : ℕ) := ty M (p + E k) ≠ 2 ∧ Opn M p k
def mv (k : ℕ) (v : V) (M : Mk V) : Mk V := M.map fun m => (rot k (m.1 - v), if m.2 < 2 ∨ 8 ≤ m.2 then m.2 else rd k (m.2 - 2) + 2)
abbrev Fld (V : Type) := (Mk V → V → ℝ) × (Bool → Mk V → V → V → ℕ → ℝ)
def cv (s : Fld V) (M M' : Mk V) (p : V) (k : ℕ) := (if Live M p k then 1 else 0) * s.1 M' (p + E k)
def ca (s : Fld V) (M : Mk V) (p : V) (k : ℕ) := cv s M ((p, 1) :: M) p k
def cA (s : Fld V) (M : Mk V) (p : V) := ∑ k ∈ range 6, ca s M p k
def cC (s : Fld V) (M : Mk V) (p : V) (k : ℕ) := ∑ l ∈ (range 6).erase k, cv s M (shf ((p, 1) :: M) (p + E k)) p l
structure Sol (c : Par) (s : Fld V) : Prop where
  x0 M p : s.1 M p ∈ Set.Icc 0 2
  x1 {M p} : ty M p = 0 → s.1 M p ≤ 1
  p0 b M o p n : s.2 b M o p n ∈ Set.Icc 0 1
  pz {b M o p n} : ty M p ≠ 0 ∨ c.n2 = 0 → s.2 b M o p n = 0
  weak {M p} : ty M p % 2 = 1 → s.1 M p * ((if ty M p = 1 then c.mu else 1) + c.la * cA s M p) = 1
  pair {M p} : ty M p = 0 → 2 * (1 - s.1 M p) * (1 + c.la * cA s M p) = s.1 M p * c.la ^ 2 * ∑ k ∈ range 6, ca s M p k * (cC s M p k - s.2 false ((p, 1) :: M) p (p + E k) 1)
  bf {M p k} : ty M p = 0 → k < 6 → cv s M ((p, k + 2) :: M) p k * (c.mu + c.la * (cA s M p - ca s M p k)) = ca s M p k * (c.mu + c.la * cC s M p k)
  sym M p {k l} : k < 6 → l < 6 → ca s M p k * cv s M (shf ((p, 1) :: M) (p + E k)) p l = ca s M p l * cv s M (shf ((p, 1) :: M) (p + E l)) p k
  line {M o p} b n : ty M p = 0 → (∀ d, (o, d + 2) ∉ M) → s.2 b M o p n * (1 + c.la * cA s M p) = (if ∃ k < 6, o = p + E k then c.r b (n + 1) else 0) + ∑ k ∈ range 6, ca s M p k * s.2 b ((p, 1) :: M) o (p + E k) (n + 1)
  ix {k} v M p : k < 6 → s.1 (mv k v M) (rot k (p - v)) = s.1 M p
  ip {k} v b M o p n : k < 6 → s.2 b (mv k v M) (rot k (o - v)) (rot k (p - v)) n = s.2 b M o p n
/-- The integrand. -/
def QQ (c : Par) (s : Fld V) :=
  if c.n2 = 0 then 2 - s.1 [] 0 - s.1 [] 0 / (1 + c.la * (6 * s.1 [(-E 0, 1)] 0))
  else s.1 [] 0 / (1 + c.la * (6 * s.1 [(-E 0, 1)] 0)) * s.1 [(-E 0, 1)] 0 * s.2 true [(-E 0, 1)] (-E 0) 0 1
omit [DecidableEq V] in
theorem rot_self {k} (h : k < 6) : rot k (E k : V) = E 0 := by rw [rot_E k h k h, (rd_spec k h).1]
omit [AddCommGroup V] [Lat V] in
theorem ty_zero {M : Mk V} {p} : ty M p = 0 ↔ ∀ c, (p, c) ∉ M := by
  induction M with
  --> ⊢ ty [] p = 0 ↔ ∀ (c : ℕ), (p, c) ∉ []
  | nil => simp [ty]
  --> m : V × ℕ;  M : List (V × ℕ);  ih : ty M p = 0 ↔ ∀ (c : ℕ), (p, c) ∉ M
  --> ⊢ ty (m :: M) p = 0 ↔ ∀ (c : ℕ), (p, c) ∉ m :: M
  | cons m M ih => exact ⟨by grind [ty], fun h => by have := h m.2; /-> h : ∀ (c : ℕ), (p, c) ∉ m :: M;  this : (p, m.2) ∉ m :: M  ⊢ ty (m :: M) p = 0 -/ grind [ty]⟩

end Numerics
end
end

section -- P.A2


/-! The cavity equations hold on a finite lattice. -/
noncomputable section
namespace Numerics
open Finset Function
set_option synthInstance.maxSize 2000
variable {V : Type} [DecidableEq V] [AddCommGroup V] [Lat V] {c : Par} {M M' : Mk V} {p u v o : V} {k m t : ℕ} {la : ℝ}
open Classical in
def ew (la : ℝ) (M : Mk V) (e : Sym2 V) : ℝ := if ∃ p, ∃ k < 6, e = s(p, p + E k) ∧ Opn M p k then la else 0
theorem ew_eq : ew la M s(p, u) = if ∃ k : ℕ, k < 6 ∧ u = p + E k ∧ Opn M p k then la else 0 := by
  unfold ew; congr 1
  --> ⊢ (∃ p_1, ∃ k < 6, s(p, u) = s(p_1, p_1 + E k) ∧ Opn M p_1 k) = ∃ k < 6, u = p + E k ∧ Opn M p k
  refine propext ⟨fun ⟨q, k, a, b, c⟩ => ?_, fun ⟨k, a, b, c⟩ => ⟨p, k, a, by rw [b], c⟩⟩
  --> x✝ : ∃ p_1, ∃ k < 6, s(p, u) = s(p_1, p_1 + E k) ∧ Opn M p_1 k;  q : V;  k : ℕ;  a : k < 6
  --> b : s(p, u) = s(q, q + E k);  c : Opn M q k  ⊢ ∃ k < 6, u = p + E k ∧ Opn M p k
  obtain ⟨rfl, rfl⟩ | ⟨rfl, rfl⟩ := Sym2.eq_iff.1 b
  --> c : Opn M p k;  x✝ : ∃ p_1, ∃ k_1 < 6, s(p, p + E k) = s(p_1, p_1 + E k_1) ∧ Opn M p_1 k_1
  --> b : s(p, p + E k) = s(p, p + E k)  ⊢ ∃ k_1 < 6, p + E k = p + E k_1 ∧ Opn M p k_1
  exacts [⟨k, a, rfl, c⟩, ⟨op k, op_lt k, by simp [Opn, E_op, op_op k a, c.1, c.2]⟩]
theorem ew_at (h : k < 6) : ew la M s(p, p + E k) = if Opn M p k then la else 0 :=
  ew_eq.trans (if_congr ⟨fun ⟨l, a, b, c⟩ => E_inj k h l a (add_left_cancel b) ▸ c, fun c => ⟨k, h, rfl, c⟩⟩ rfl rfl)
theorem ew_self (p) : ew la M s(p, p) = 0 := by simp [ew_eq]
theorem ew_cons (h : m < 2) : ew la ((p, m) :: M) = ew la M := by
  ext; unfold ew; congr 1; /-> x✝ : Sym2 V  ⊢ (∃ p_1, ∃ k < 6, x✝ = s(p_1, p_1 + E k) ∧ Opn ((p, m) :: M) p_1 k) = ∃ p, ∃ k < 6, x✝ = s(p, p + E k) ∧ Opn M p k -/ simp [Opn, show ∀ k, k + 2 ≠ m by omega]
theorem ew_weak (h : k < 6) : ew la ((p, k + 2) :: M) = update (ew la M) s(p, p + E k) 0 := by
  refine eq_update_iff.2 ⟨by simp [ew_at h, Opn], fun e n => ?_⟩
  --> e : Sym2 V;  n : e ≠ s(p, p + E k)  ⊢ ew la ((p, k + 2) :: M) e = ew la M e
  unfold ew; congr 1
  --> ⊢ (∃ p_1, ∃ k_1 < 6, e = s(p_1, p_1 + E k_1) ∧ Opn ((p, k + 2) :: M) p_1 k_1) = ∃ p, ∃ k < 6, e = s(p, p + E k) ∧ Opn M p k
  refine propext (exists₂_congr fun q l => and_congr_right fun a => and_congr_right fun b => ?_)
  --> q : V;  l : ℕ;  a : l < 6;  b : e = s(q, q + E l)  ⊢ Opn ((p, k + 2) :: M) q l ↔ Opn M q l
  have := E_op (V := V) l
  --> this : E (op l) = -E l
  simp only [Opn, List.mem_cons, Prod.mk.injEq]
  --> ⊢ ¬(q = p ∧ l + 2 = k + 2 ∨ (q, l + 2) ∈ M) ∧ ¬(q + E l = p ∧ op l + 2 = k + 2 ∨ (q + E l, op l + 2) ∈ M) ↔ (q, l + 2) ∉ M ∧ (q + E l, op l + 2) ∉ M
  refine and_congr (not_congr (or_iff_right gr%)) (not_congr (or_iff_right fun ⟨i, j⟩ => n ?_))
  --> x✝ : q + E l = p ∧ op l + 2 = k + 2;  i : q + E l = p;  j : op l + 2 = k + 2  ⊢ e = s(p, p + E k)
  simp [b, ← i, ← add_right_cancel j, this]
theorem ty_cons : ty ((p, m) :: M) = update (ty M) p (3 - min m 2) := by ext; /-> ⊢ ty ((p, m) :: M) x✝ = update (ty M) p (3 - min m 2) x✝ -/ simp [ty, update_apply]
theorem ty_rem : ty ((p, 1) :: M) = update (ty M) p 2 := ty_cons
theorem ty_weak : ty ((p, k + 2) :: M) = update (ty M) p 1 := by simp [ty_cons]
theorem ty_shf (h : ty M p ≠ 2) : ty (shf M p) = nxt (ty M) p := by
  rw [shf, ty_cons]; congr 1; have := ty_lt M p; /-> this : ty M p < 4  ⊢ 3 - min (min (ty M p) 1) 2 = nx (ty M p) -/ grind [nx]
theorem ty_mv : ty (mv k v M) (rot k (p - v)) = ty M p := by
  induction M <;> simp_all [mv, ty, (rot_inj k).eq_iff]; /-> head✝ : V × ℕ;  tail✝ : List (V × ℕ);  tail_ih✝ : ty (List.map (fun m => ((rot k) m.1 - (rot k) v, if m.2 ≤ 1 ∨ 8 ≤ m.2 then m.2 else rd k (m.2 - 2) + 2)) tail✝) ((rot k) p - (rot k) v) = ty tail✝ p  ⊢ (if p = head✝.1 then 3 - min (if head✝.2 ≤ 1 ∨ 8 ≤ head✝.2 then head✝.2 else rd k (head✝.2 - 2) + 2) 2 else ty tail✝ p) = if p = head✝.1 then 3 - min head✝.2 2 else ty tail✝ p -/ grind
theorem rot_add (h : k < 6) (l : m < 6) : rot k (p - v) + E (rd k m) = rot k (p + E m - v) := by
  simp [rot_E k h m l, sub_add_eq_add_sub]
theorem opn_mv (h : k < 6) (l : m < 6) : Opn (mv k v M) (rot k (p - v)) (rd k m) ↔ Opn M p m := by
  have R := (rd_spec k h).2
  --> R : ∀ d < 6, rd k d < 6 ∧ rd k (op d) = op (rd k d) ∧ (∃ e < 6, rd k e = d) ∧ ∀ e < 6, rd k e = rd k d → e = d
  have f p m (l : m < 6) : (rot k (p - v), rd k m + 2) ∈ mv k v M ↔ (p, m + 2) ∈ M := by
    have ⟨a, _, _, b⟩ := R m l
    --> a : rd k m < 6;  left✝¹ : rd k (op m) = op (rd k m);  left✝ : ∃ e < 6, rd k e = m
    --> b : ∀ e < 6, rd k e = rd k m → e = m
    have e n : (if n < 2 ∨ 8 ≤ n then n else rd k (n - 2) + 2) = rd k m + 2 ↔ n = m + 2 := by have := b (n - 2); clear R; /-> this : n - 2 < 6 → rd k (n - 2) = rd k m → n - 2 = m -/ grind
    simp only [mv, List.mem_map, Prod.mk.injEq, e]; /-> ⊢ (∃ a ∈ M, (rot k) (a.1 - v) = (rot k) (p - v) ∧ a.2 = m + 2) ↔ (p, m + 2) ∈ M -/ simp [(rot_inj k).eq_iff]
  rw [Opn, rot_add h l, ← (R m l).2.1, f _ _ l, f _ _ (op_lt _)]
theorem ew_mv (h : k < 6) (p u) : ew la (mv k v M) s(rot k (p - v), rot k (u - v)) = ew la M s(p, u) := by
  have R := (rd_spec k h).2
  --> R : ∀ d < 6, rd k d < 6 ∧ rd k (op d) = op (rd k d) ∧ (∃ e < 6, rd k e = d) ∧ ∀ e < 6, rd k e = rd k d → e = d
  rw [ew_eq, ew_eq]; congr 1
  --> ⊢ (∃ k_1 < 6, (rot k) (u - v) = (rot k) (p - v) + E k_1 ∧ Opn (mv k v M) ((rot k) (p - v)) k_1) = ∃ k < 6, u = p + E k ∧ Opn M p k
  refine propext ⟨fun ⟨l, a, b⟩ => ?_, fun ⟨l, a, b⟩ => ⟨rd k l, (R l a).1, ?_⟩⟩
  --> x✝ : ∃ k_1 < 6, (rot k) (u - v) = (rot k) (p - v) + E k_1 ∧ Opn (mv k v M) ((rot k) (p - v)) k_1
  --> l : ℕ;  a : l < 6;  b : (rot k) (u - v) = (rot k) (p - v) + E l ∧ Opn (mv k v M) ((rot k) (p - v)) l
  --> ⊢ ∃ k < 6, u = p + E k ∧ Opn M p k
  · obtain ⟨m, i, rfl⟩ := (R l a).2.2.1
    --> m : ℕ;  i : m < 6;  a : rd k m < 6
    --> b : (rot k) (u - v) = (rot k) (p - v) + E (rd k m) ∧ Opn (mv k v M) ((rot k) (p - v)) (rd k m)
    rw [opn_mv h i, rot_add h i, (rot_inj k).eq_iff, sub_left_inj] at b
    --> b : u = p + E m ∧ Opn M p m
    exact ⟨m, i, b⟩
  --> x✝ : ∃ k < 6, u = p + E k ∧ Opn M p k;  l : ℕ;  a : l < 6;  b : u = p + E l ∧ Opn M p l
  --> ⊢ (rot k) (u - v) = (rot k) (p - v) + E (rd k l) ∧ Opn (mv k v M) ((rot k) (p - v)) (rd k l)
  rwa [opn_mv h a, rot_add h a, (rot_inj k).eq_iff, sub_left_inj]
namespace Sol
variable {s : Fld V} (S : Sol c s)
include S
theorem cv0 (M M' p k) : 0 ≤ cv s M M' p k := mul_nonneg pos% (S.x0 ..).1
theorem ca0 (M p k) : 0 ≤ ca s M p k := S.cv0 ..
theorem cA0 (M p) : 0 ≤ cA s M p := sum_nonneg fun _ _ => S.cv0 ..
theorem root (p) : s.1 [] p = s.1 [] 0 := by simpa [mv] using (S.ix (k := 0) p [] p om%).symm
theorem rootA (p) (h : k < 6) : ca s [] p k = s.1 [(-E 0, 1)] 0 := by
  simpa [mv, ca, cv, Live, Opn, ty, rot_self h] using (S.ix (p + E k) [(p, 1)] (p + E k) h).symm
theorem rootS (p) : cA s [] p = 6 * s.1 [(-E 0, 1)] 0 := by simp +contextual [cA, S.rootA, sum_range_succ]; /-> ⊢ s.1 [(-E 0, 1)] 0 + s.1 [(-E 0, 1)] 0 + s.1 [(-E 0, 1)] 0 + s.1 [(-E 0, 1)] 0 + s.1 [(-E 0, 1)] 0 + s.1 [(-E 0, 1)] 0 = 6 * s.1 [(-E 0, 1)] 0 -/ ring
theorem rootP (p b) (h : k < 6) : s.2 b [(p, 1)] p (p + E k) 1 = s.2 b [(-E 0, 1)] (-E 0) 0 1 := by
  simpa [mv, rot_self h] using (S.ip (p + E k) b [(p, 1)] p (p + E k) 1 h).symm
end Sol
variable [Fintype V]
theorem ew_sum (F : V → ℝ) : ∑ u, ew la M s(p, u) * F u = la * ∑ k ∈ range 6, if Opn M p k then F (p + E k) else 0 := by
  rw [mul_sum]
  --> ⊢ ∑ u, ew la M s(p, u) * F u = ∑ i ∈ range 6, la * if Opn M p i then F (p + E i) else 0
  refine (sum_of_injOn (p + E ·) (fun a b c d e => E_inj a sim% c sim% (add_left_cancel e)) (by simp [Set.MapsTo]) (fun u _ h => ?_) (by simp +contextual [ew_at])).symm
  --> u : V;  x✝ : u ∈ univ;  h : u ∉ (fun x => p + E x) '' ↑(range 6)  ⊢ ew la M s(p, u) * F u = 0
  rw [ew_eq, if_neg gr%, zero_mul]
def zf (c : Par) (M : Mk V) := PF c.mu (c.r false) (ew c.la M) (ty M)
def fld (c : Par) (V) [DecidableEq V] [AddCommGroup V] [Lat V] [Fintype V] : Fld V :=
  (fun M p => PF c.mu (c.r false) (ew c.la M) (nxt (ty M) p) / zf c M,
    fun b M o p n => PP c.mu (c.r false) (c.r b) (ew c.la M) o (ty M) p n / PF c.mu (c.r false) (ew c.la M) (nxt (ty M) p))
variable [H : c.Ok]
local notation "ℱ" => PF c.mu (c.r false)
local notation "𝓈" => fld c V
theorem ew_bd (M : Mk V) (e) : 0 ≤ ew c.la M e ∧ ew c.la M e ≤ 1 := by unfold ew; /-> ⊢ (0 ≤ if ∃ p, ∃ k < 6, e = s(p, p + E k) ∧ Opn M p k then c.la else 0) ∧ (if ∃ p, ∃ k < 6, e = s(p, p + E k) ∧ Opn M p k then c.la else 0) ≤ 1 -/ split <;> simp [H.la0.le, H.la1]
theorem Par.mu_pos (c : Par) [H : c.Ok] : 0 < c.mu := by linarith [H.mu0]
theorem zf_pos (M : Mk V) : 0 < zf c M := PF_pos c.mu_pos (fun _ => (c.r01 ..).2) (fun _ => (ew_bd ..).1) (ty_lt M)
theorem zf_term (M : Mk V) (S τ) : 0 ≤ (∏ e ∈ S, ew c.la M e) * (VW c.mu τ S * LW (c.r false) S) := PF_term c.mu_pos (fun _ => (c.r01 ..).2) fun _ => (ew_bd ..).1
theorem zf_PP (M : Mk V) (b o p n) : PP c.mu (c.r false) (c.r b) (ew c.la M) o (ty M) p n ∈ Set.Icc 0 (ℱ (ew c.la M) (nxt (ty M) p)) :=
  PP_bd c.mu_pos (fun _ => (c.r01 ..).2) (fun _ => (ew_bd ..).1) ew_self (fun _ => (ew_bd ..).2) (c.r01 b) ..
theorem zf_x (M p) : ℱ (ew c.la M) (nxt (ty M) p) = 𝓈.1 M p * zf c M := (div_mul_cancel₀ _ (zf_pos M).ne').symm
theorem zf_p (M b o p n) : PP c.mu (c.r false) (c.r b) (ew c.la M) o (ty M) p n = 𝓈.2 b M o p n * (𝓈.1 M p * zf c M) := by
  rw [← zf_x]; /-> ⊢ … = 𝓈.2 b M o p n * PF c.mu (c.r false) (ew c.la M) (nxt (ty M) p) -/ exact (div_mul_cancel_of_imp fun h => by simpa [h] using zf_PP (c := c) M b o p n).symm
theorem fld_rem (h : ty M p = 2) : ℱ (ew c.la M') (nxt (ty M) p) = 0 :=
  sum_eq_zero fun S _ => by simp [not_not.1 fun z : VW c.mu (nxt (ty M) p) S ≠ 0 => by simpa [h, nx, cp] using VW_ne z p]
theorem fld_cv (h : ty M' (p + E k) = ty M (p + E k)) : cv 𝓈 M M' p k = if Opn M p k then 𝓈.1 M' (p + E k) else 0 := by
  by_cases a : ty M (p + E k) = 2
  --> a : ty M (p + E k) = 2
  · simp [cv, fld, fld_rem (h.trans a)]
  --> a : ¬ty M (p + E k) = 2
  simp [cv, Live, a]
theorem fld_ca : ca 𝓈 M p k = if Opn M p k then 𝓈.1 ((p, 1) :: M) (p + E k) else 0 := fld_cv (by simp [ty])
theorem zf_W (D : Finset ℕ) (hD : ∀ l, l ∈ D ↔ l < 6 ∧ l + 2 ≠ m) (a : ew c.la M' = ew c.la M) (b : ty M' p = 2) (d : ∀ l ∈ D, ty M' (p + E l) = ty M (p + E l)) (h : t = 1 ∨ t = 3) :
    ℱ (ew c.la ((p, m) :: M)) (update (ty M') p t) = ((if t = 1 then c.mu else 1) + c.la * ∑ l ∈ D, cv 𝓈 M M' p l) * zf c M' := by
  have I {τ : V → ℕ} (h : τ p = 2) : ℱ (ew c.la ((p, m) :: M)) τ = ℱ (ew c.la M') τ := PF_irr fun x y i j => by
    --> τ : V → ℕ;  h : τ p = 2;  x y : V;  i : τ x ≠ 2;  j : τ y ≠ 2
    --> ⊢ ew c.la ((p, m) :: M) s(x, y) = ew c.la M' s(x, y)
    rw [a, ew_eq, ew_eq]; /-> ⊢ (if ∃ k < 6, y = x + E k ∧ Opn ((p, m) :: M) x k then c.la else 0) = if ∃ k < 6, y = x + E k ∧ Opn M x k then c.la else 0 -/ exact if_congr (exists_congr fun _ => by simp only [Opn]; grind) rfl rfl
  rw [PF_weak (ew_self p) (by simpa), update_idem, show update (ty M') p 2 = ty M' by simp [b], ew_sum, I b, add_mul, mul_assoc, sum_mul, show D = {l ∈ range 6 | l ∈ D} by grind, sum_filter]
  --> ⊢ (wt c.mu (update (ty M') p t p) 0 * PF c.mu (c.r false) (ew c.la M') (ty M') + c.la * ∑ k ∈ range 6, if Opn ((p, m) :: M) p k then PF c.mu (c.r false) (ew c.la ((p, m) :: M)) (nxt (ty M') (p + E k)) else 0) = (if t = 1 then c.mu else 1) * zf c M' + c.la * ∑ a ∈ range 6, if a ∈ D then cv 𝓈 M M' p a * zf c M' else 0
  congr 2
  --> ⊢ wt c.mu (update (ty M') p t p) 0 = if t = 1 then c.mu else 1
  · rcases h with rfl | rfl <;> simp [wt, cp]
  --> ⊢ (∑ k ∈ range 6, …) = …
  refine sum_congr rfl fun l i => ?_
  --> l : ℕ;  i : l ∈ range 6
  --> ⊢ (if Opn ((p, m) :: M) p l then PF c.mu (c.r false) (ew c.la ((p, m) :: M)) (nxt (ty M') (p + E l)) else 0) = if l ∈ D then cv 𝓈 M M' p l * zf c M' else 0
  rw [I (by simp [b]), zf_x]
  --> ⊢ (if Opn ((p, m) :: M) p l then 𝓈.1 M' (p + E l) * zf c M' else 0) = …
  by_cases j : l ∈ D
  --> j : l ∈ D
  · simp [j, fld_cv (d l j), Opn, (hD l).1 j]
  --> j : l ∉ D
  · simp [j, Opn, show l + 2 = m by grind]
theorem zf_W1 (M p) (h : t = 1 ∨ t = 3) : ℱ (ew c.la M) (update (ty M) p t) = ((if t = 1 then c.mu else 1) + c.la * cA 𝓈 M p) * zf c ((p, 1) :: M) := by
  simpa [ew_cons, ty_rem, cA, ca] using zf_W (c := c) (M := M) (M' := (p, 1) :: M) (p := p) (m := 0) (range 6) sim% (ew_cons om%) (by simp [ty]) (by simp [ty]) h
theorem zf_W3 (l : k < 6) (o : Opn M p k) (h : t = 1 ∨ t = 3) : ℱ (ew c.la ((p, k + 2) :: M)) (nxt (update (ty M) p t) (p + E k)) = ((if t = 1 then c.mu else 1) + c.la * cC 𝓈 M p k) * (ca 𝓈 M p k * zf c ((p, 1) :: M)) := by
  by_cases a : ty M (p + E k) = 2
  --> a : ty M (p + E k) = 2
  · rw [show t = 3 - min (3 - t) 2 by omega, ← ty_cons, fld_rem] <;> simp [ty, ca, cv, Live, a]
  --> a : ¬ty M (p + E k) = 2
  have e := ty_shf (M := (p, 1) :: M) (p := p + E k) (by simpa [ty])
  --> e : ty (shf ((p, 1) :: M) (p + E k)) = nxt (ty ((p, 1) :: M)) (p + E k)
  convert zf_W (c := c) (M := M) (M' := shf ((p, 1) :: M) (p + E k)) (p := p) (m := k + 2) ((range 6).erase k) gr% (by simp [shf, ew_cons]) (by simp [e, ty]) (fun j i => ?_) h using 2
  --> ⊢ nxt (update (ty M) p t) (p + E k) = update (ty (shf ((p, 1) :: M) (p + E k))) p t
  · rw [e, ty_rem]; ext v; /-> v : V  ⊢ nxt (update (ty M) p t) (p + E k) v = update (nxt (update (ty M) p 2) (p + E k)) p t v -/ by_cases v = p <;> simp [update_apply, *]
  --> ⊢ (if t = 1 then c.mu else 1) + c.la * cC 𝓈 M p k = (if t = 1 then c.mu else 1) + c.la * ∑ l ∈ (range 6).erase k, cv 𝓈 M (shf ((p, 1) :: M) (p + E k)) p l
  · rfl
  --> ⊢ ca 𝓈 M p k * zf c ((p, 1) :: M) = zf c (shf ((p, 1) :: M) (p + E k))
  · rw [fld_ca, if_pos o, ← zf_x, zf, e]; /-> ⊢ PF c.mu (c.r false) (ew c.la ((p, 1) :: M)) (nxt (ty ((p, 1) :: M)) (p + E k)) = PF c.mu (c.r false) (ew c.la (shf ((p, 1) :: M) (p + E k))) (nxt (ty ((p, 1) :: M)) (p + E k)) -/ simp [shf, ew_cons]
  --> j : ℕ;  i : j ∈ (range 6).erase k  ⊢ ty (shf ((p, 1) :: M) (p + E k)) (p + E j) = ty M (p + E j)
  · simp [shf, ty, mt (E_inj (V := V) j gr% k l) gr%]
theorem zf_PS (b) (h : ty M p = 0) : ∑ u, PS c.mu (c.r false) (c.r b) (ew c.la M) (ty M) {s(p, u)} = c.la * ((∑ k ∈ range 6, ca 𝓈 M p k * 𝓈.2 b ((p, 1) :: M) p (p + E k) 1) * zf c ((p, 1) :: M)) := by
  simp only [PS_one ew_self (show c.r b 2 = 0 from if_pos om%) h, ew_sum, sum_mul]
  --> ⊢ (c.la * ∑ k ∈ range 6, if Opn M p k then PP c.mu (c.r false) (c.r b) (ew c.la M) p (update (ty M) p 2) (p + E k) 1 else 0) = c.la * ∑ i ∈ range 6, ca 𝓈 M p i * 𝓈.2 b ((p, 1) :: M) p (p + E i) 1 * zf c ((p, 1) :: M)
  simp only [← ty_rem, ← ew_cons (p := p) (M := M) one_lt_two, zf_p, fld_ca]
  --> ⊢ (c.la * ∑ x ∈ range 6, if Opn M p x then 𝓈.2 b ((p, 1) :: M) p (p + E x) 1 * (𝓈.1 ((p, 1) :: M) (p + E x) * zf c ((p, 1) :: M)) else 0) = c.la * ∑ x ∈ range 6, (if Opn M p x then 𝓈.1 ((p, 1) :: M) (p + E x) else 0) * 𝓈.2 b ((p, 1) :: M) p (p + E x) 1 * zf c ((p, 1) :: M)
  congr 2; ext; /-> x✝ : ℕ  ⊢ (if Opn M p x✝ then 𝓈.2 b ((p, 1) :: M) p (p + E x✝) 1 * (𝓈.1 ((p, 1) :: M) (p + E x✝) * zf c ((p, 1) :: M)) else 0) = (if Opn M p x✝ then 𝓈.1 ((p, 1) :: M) (p + E x✝) else 0) * 𝓈.2 b ((p, 1) :: M) p (p + E x✝) 1 * zf c ((p, 1) :: M) -/ split <;> ring
theorem zf_deg (h : ty M p = 0) : II (ew c.la M) (fun S => deg S p * (VW c.mu (ty M) S * LW (c.r false) S)) = (2 - 𝓈.1 M p) * zf c M - zf c ((p, 1) :: M) := by
  rw [sub_mul, ← zf_x, zf, ← PF_deg h]; /-> ⊢ … = (II (ew c.la M) fun S => ↑(deg S p) * (VW c.mu (ty M) S * LW (c.r false) S)) + PF c.mu (c.r false) (ew c.la M) (update (ty M) p 2) + PF c.mu (c.r false) (ew c.la M) (update (ty M) p 3) - PF c.mu (c.r false) (ew c.la M) (nxt (ty M) p) - zf c ((p, 1) :: M) -/ simp [nxt, nx, h, zf, ew_cons, ty_rem]
theorem zf_N (h : ty M p = 0) : 𝓈.1 M p * zf c M = (1 + c.la * cA 𝓈 M p) * zf c ((p, 1) :: M) := by
  rw [← zf_x, nxt, h]; /-> ⊢ PF c.mu (c.r false) (ew c.la M) (update (ty M) p (nx 0)) = (1 + c.la * cA 𝓈 M p) * zf c ((p, 1) :: M) -/ exact zf_W1 M p (.inr rfl)
theorem fld_sol : Sol c 𝓈 := by
  have Z (M : Mk V) := zf_pos (c := c) M
  --> Z : ∀ (M : Mk V), 0 < zf c M
  have N (M : Mk V) τ : 0 ≤ ℱ (ew c.la M) τ := sum_nonneg fun _ _ => zf_term ..
  have X M p : 0 ≤ 𝓈.1 M p := div_nonneg (N ..) (Z M).le
  have A M p : 0 ≤ c.la * cA 𝓈 M p := mul_nonneg H.la0.le (sum_nonneg fun _ _ => mul_nonneg pos% (X ..))
  have x1 {M p} (h : ty M p = 0) : 𝓈.1 M p ≤ 1 := by
    refine (div_le_one (Z M)).2 (sum_le_sum fun S _ => ?_)
    --> S : Finset (Sym2 V);  x✝ : S ∈ univ
    --> ⊢ (∏ e ∈ S, ew c.la M e) * (fun S => VW c.mu (nxt (ty M) p) S * LW (c.r false) S) S ≤ (∏ e ∈ S, ew c.la M e) * (fun S => VW c.mu (ty M) S * LW (c.r false) S) S
    obtain ⟨x, a, b⟩ := VW_at c.mu (ty M) S p
    --> x : ℝ;  a : VW c.mu (ty M) S = wt c.mu (ty M p) (deg S p) * x
    --> b : ∀ (t : ℕ), VW c.mu (update (ty M) p t) S = wt c.mu t (deg S p) * x
    have := zf_term (c := c) M S (ty M)
    --> this : 0 ≤ (∏ e ∈ S, ew c.la M e) * (VW c.mu (ty M) S * LW (c.r false) S)
    simp only [a, b, h] at this ⊢
    --> this : 0 ≤ (∏ e ∈ S, ew c.la M e) * (wt c.mu 0 (deg S p) * x * LW (c.r false) S)
    --> ⊢ (∏ e ∈ S, ew c.la M e) * (wt c.mu (nx 0) (deg S p) * x * LW (c.r false) S) ≤ (∏ e ∈ S, ew c.la M e) * (wt c.mu 0 (deg S p) * x * LW (c.r false) S)
    obtain e | e : wt c.mu (nx 0) (deg S p) = 0 ∨ wt c.mu (nx 0) (deg S p) = wt c.mu 0 (deg S p) := by
      rcases deg S p with _ | _ | _ <;> simp [wt, nx, cp]
    all_goals simp [e, this]
  have weak {M p} (h : ty M p % 2 = 1) : 𝓈.1 M p * ((if ty M p = 1 then c.mu else 1) + c.la * cA 𝓈 M p) = 1 := by
    have t : ty M p = 1 ∨ ty M p = 3 := by have := ty_lt M p; /-> this : ty M p < 4 -/ omega
    apply mul_right_cancel₀ (Z ((p, 1) :: M)).ne'
    --> ⊢ 𝓈.1 M p * ((if ty M p = 1 then c.mu else 1) + c.la * cA 𝓈 M p) * zf c ((p, 1) :: M) = 1 * zf c ((p, 1) :: M)
    rw [mul_assoc, ← zf_W1 M p t, update_eq_self, ← zf, ← zf_x]
    --> ⊢ PF c.mu (c.r false) (ew c.la M) (nxt (ty M) p) = 1 * zf c ((p, 1) :: M)
    rcases t with t | t <;> simp [nxt, t, nx, zf, ew_cons, ty_rem]
  have pz {b M o p n} (h : ty M p ≠ 0 ∨ c.n2 = 0) : 𝓈.2 b M o p n = 0 := by
    refine div_eq_zero_iff.2 (.inl (h.elim PP_zero fun h => ?_))
    --> h : c.n2 = 0  ⊢ PP c.mu (c.r false) (c.r b) (ew c.la M) o (ty M) p n = 0
    rw [c.r_zero h b]; generalize ty M = τ; clear * -; /-> τ : V → ℕ  ⊢ PP c.mu (c.r false) 0 (ew c.la M) o τ p n = 0 -/ fun_induction PP <;> simp [*]
  let f k (v : V) := Equiv.ofBijective (fun p => rot k (p - v)) ((rot_inj k).comp sub_left_injective).bijective_of_finite
  have T k v M : ty (mv k v M) ∘ f k v = ty M := funext fun _ => ty_mv
  have U k v M p : nxt (ty (mv k v M)) (rot k (p - v)) ∘ f k v = nxt (ty M) p := by
    rw [nxt, ty_mv]; /-> ⊢ update (ty (mv k v M)) ((rot k) (p - v)) (nx (ty M p)) ∘ ⇑(f k v) = nxt (ty M) p -/ exact (update_comp_eq_of_injective _ (f k v).injective p _).trans (by rw [T])
  refine ⟨fun M p => ⟨X M p, ?_⟩, x1, fun b M o p n => ⟨div_nonneg (zf_PP ..).1 (N ..), div_le_one_of_le₀ (zf_PP ..).2 (N ..)⟩, pz, weak,
    fun {M p} h => ?_, fun {M p k} h l => ?_, fun M p k l a b => ?_, fun {M o p} b n h ho => ?_, fun {k} v M p h => ?_, fun {k} v b M o p n h => ?_⟩
  --> M : Mk V;  p : V  ⊢ 𝓈.1 M p ≤ 2
  · obtain h | h | h : ty M p = 0 ∨ ty M p = 2 ∨ ty M p % 2 = 1 := by have := ty_lt M p; omega
    · linarith [x1 h]
    · simp [fld, fld_rem h]
    have := weak h; /-> this : 𝓈.1 M p * ((if ty M p = 1 then c.mu else 1) + c.la * cA 𝓈 M p) = 1 -/ split at this <;> nlinarith [A M p, X M p, H.mu0]
  --> M : Mk V;  p : V;  h : ty M p = 0
  --> ⊢ 2 * (1 - 𝓈.1 M p) * (1 + c.la * cA 𝓈 M p) = 𝓈.1 M p * c.la ^ 2 * ∑ k ∈ range 6, ca 𝓈 M p k * (cC 𝓈 M p k - 𝓈.2 false ((p, 1) :: M) p (p + E k) 1)
  · have e := sum_congr (s₁ := univ) rfl fun u _ => PF_edge (μ := c.mu) (r := c.r false) (τ := ty M) (u := u) (ew_self (la := c.la) (M := M) p)
    --> e : ∑ u, ((II (ew c.la M) fun S => if s(p, u) ∈ S then VW c.mu (ty M) S * LW (c.r false) S else 0) + PS c.mu (c.r false) (c.r false) (ew c.la M) (ty M) {s(p, u)}) = ∑ u, ew c.la M s(p, u) * PF c.mu (c.r false) (update (ew c.la M) s(p, u) 0) (nxt (nxt (ty M) p) u)
    simp only [sum_add_distrib, II_sum, ← deg_sum, zf_deg h, zf_PS _ h, ew_sum] at e
    --> e : (2 - 𝓈.1 M p) * zf c M - zf c ((p, 1) :: M) + c.la * ((∑ k ∈ range 6, ca 𝓈 M p k * 𝓈.2 false ((p, 1) :: M) p (p + E k) 1) * zf c ((p, 1) :: M)) = c.la * ∑ k ∈ range 6, if Opn M p k then PF c.mu (c.r false) (update (ew c.la M) s(p, p + E k) 0) (nxt (nxt (ty M) p) (p + E k)) else 0
    rw [sum_congr (f := fun _ => ite ..) (g := fun k => (ca 𝓈 M p k + c.la * (ca 𝓈 M p k * cC 𝓈 M p k)) * zf c ((p, 1) :: M)) rfl] at e
    --> e : … = c.la * ∑ k ∈ range 6, (ca 𝓈 M p k + c.la * (ca 𝓈 M p k * cC 𝓈 M p k)) * zf c ((p, 1) :: M)
    · rw [← sum_mul, sum_add_distrib, ← mul_sum, ← cA] at e
      --> e : … = c.la * ((cA 𝓈 M p + c.la * ∑ i ∈ range 6, ca 𝓈 M p i * cC 𝓈 M p i) * zf c ((p, 1) :: M))
      simp only [mul_sub, sum_sub_distrib]
      --> ⊢ (2 * 1 - 2 * 𝓈.1 M p) * (1 + c.la * cA 𝓈 M p) = 𝓈.1 M p * c.la ^ 2 * ∑ x ∈ range 6, ca 𝓈 M p x * cC 𝓈 M p x - 𝓈.1 M p * c.la ^ 2 * ∑ x ∈ range 6, ca 𝓈 M p x * 𝓈.2 false ((p, 1) :: M) p (p + E x) 1
      have l : (c.la - 1) * ∑ k ∈ range 6, ca 𝓈 M p k * 𝓈.2 false ((p, 1) :: M) p (p + E k) 1 = 0 := by rcases H.lp with z | z <;> simp [z, pz]
      apply mul_right_cancel₀ (Z ((p, 1) :: M)).ne'
      --> ⊢ … * zf c ((p, 1) :: M) = (… - …) * zf c ((p, 1) :: M)
      linear_combination 𝓈.1 M p * e - (2 - 𝓈.1 M p) * zf_N (c := c) h + 𝓈.1 M p * c.la * zf c ((p, 1) :: M) * l
    --> ⊢ ∀ x ∈ range 6, (if Opn M p x then PF c.mu (c.r false) (update (ew c.la M) s(p, p + E x) 0) (nxt (nxt (ty M) p) (p + E x)) else 0) = (ca 𝓈 M p x + c.la * (ca 𝓈 M p x * cC 𝓈 M p x)) * zf c ((p, 1) :: M)
    intro k l
    --> k : ℕ;  l : k ∈ range 6
    --> ⊢ (if Opn M p k then PF c.mu (c.r false) (update (ew c.la M) s(p, p + E k) 0) (nxt (nxt (ty M) p) (p + E k)) else 0) = (ca 𝓈 M p k + c.la * (ca 𝓈 M p k * cC 𝓈 M p k)) * zf c ((p, 1) :: M)
    split_ifs with o
    --> o : Opn M p k
    --> ⊢ PF c.mu (c.r false) (update (ew c.la M) s(p, p + E k) 0) (nxt (nxt (ty M) p) (p + E k)) = (ca 𝓈 M p k + c.la * (ca 𝓈 M p k * cC 𝓈 M p k)) * zf c ((p, 1) :: M)
    · rw [← ew_weak (mem_range.1 l), zf_W3 (mem_range.1 l) o] <;> simp [h, nx]; /-> ⊢ (1 + c.la * cC 𝓈 M p k) * (ca 𝓈 M p k * zf c ((p, 1) :: M)) = … -/ ring
    --> o : ¬Opn M p k  ⊢ 0 = (ca 𝓈 M p k + c.la * (ca 𝓈 M p k * cC 𝓈 M p k)) * zf c ((p, 1) :: M)
    simp [fld_ca, o]
  --> M : Mk V;  p : V;  k : ℕ;  h : ty M p = 0;  l : k < 6
  --> ⊢ cv 𝓈 M ((p, k + 2) :: M) p k * (c.mu + c.la * (cA 𝓈 M p - ca 𝓈 M p k)) = ca 𝓈 M p k * (c.mu + c.la * cC 𝓈 M p k)
  · rw [fld_cv (by simp [ty])]
    --> ⊢ (if Opn M p k then 𝓈.1 ((p, k + 2) :: M) (p + E k) else 0) * … = …
    by_cases o : ¬Opn M p k; simp only [fld_ca, o]; /-> o : ¬Opn M p k  ⊢ (if False then 𝓈.1 ((p, k + 2) :: M) (p + E k) else 0) * (c.mu + c.la * (cA 𝓈 M p - if False then 𝓈.1 ((p, 1) :: M) (p + E k) else 0)) = (if False then 𝓈.1 ((p, 1) :: M) (p + E k) else 0) * (c.mu + c.la * cC 𝓈 M p k) -/ simp
    --> o : ¬¬Opn M p k
    rw [not_not] at o
    --> o : Opn M p k
    have a := zf_W3 (c := c) l o (.inl rfl)
    --> a : PF c.mu (c.r false) (ew c.la ((p, k + 2) :: M)) (nxt (update (ty M) p 1) (p + E k)) = ((if 1 = 1 then c.mu else 1) + c.la * cC 𝓈 M p k) * (ca 𝓈 M p k * zf c ((p, 1) :: M))
    have b := zf_W (c := c) (M := M) (M' := (p, 1) :: M) (p := p) (m := k + 2) ((range 6).erase k) (by simp [and_comm]) (ew_cons om%) (by simp [ty]) (by simp [ty]) (.inl rfl)
    --> b : PF c.mu (c.r false) (ew c.la ((p, k + 2) :: M)) (update (ty ((p, 1) :: M)) p 1) = ((if 1 = 1 then c.mu else 1) + c.la * ∑ l ∈ (range 6).erase k, cv 𝓈 M ((p, 1) :: M) p l) * zf c ((p, 1) :: M)
    rw [ty_rem, update_idem, sum_erase_eq_sub (mem_range.2 l)] at b
    --> b : PF c.mu (c.r false) (ew c.la ((p, k + 2) :: M)) (update (ty M) p 1) = ((if 1 = 1 then c.mu else 1) + c.la * (∑ x ∈ range 6, cv 𝓈 M ((p, 1) :: M) p x - cv 𝓈 M ((p, 1) :: M) p k)) * zf c ((p, 1) :: M)
    rw [← ty_weak (k := k), zf_x, zf, ty_weak, b] at a
    --> a : 𝓈.1 ((p, k + 2) :: M) (p + E k) * (((if 1 = 1 then c.mu else 1) + c.la * (∑ x ∈ range 6, cv 𝓈 M ((p, 1) :: M) p x - cv 𝓈 M ((p, 1) :: M) p k)) * zf c ((p, 1) :: M)) = …
    apply mul_right_cancel₀ (Z ((p, 1) :: M)).ne'
    --> ⊢ … * zf c ((p, 1) :: M) = … * zf c ((p, 1) :: M)
    simp only [if_pos o, cA, ca, if_true] at a ⊢
    --> a : 𝓈.1 ((p, k + 2) :: M) (p + E k) * ((c.mu + …) * zf c ((p, 1) :: M)) = (c.mu + c.la * cC 𝓈 M p k) * (cv 𝓈 M ((p, 1) :: M) p k * zf c ((p, 1) :: M))
    --> ⊢ 𝓈.1 ((p, k + 2) :: M) (p + E k) * (c.mu + c.la * (∑ k ∈ range 6, cv 𝓈 M ((p, 1) :: M) p k - cv 𝓈 M ((p, 1) :: M) p k)) * zf c ((p, 1) :: M) = cv 𝓈 M ((p, 1) :: M) p k * (c.mu + c.la * cC 𝓈 M p k) * zf c ((p, 1) :: M)
    linear_combination a
  --> M : Mk V;  p : V;  k l : ℕ;  a : k < 6;  b : l < 6
  --> ⊢ ca 𝓈 M p k * cv 𝓈 M (shf ((p, 1) :: M) (p + E k)) p l = ca 𝓈 M p l * cv 𝓈 M (shf ((p, 1) :: M) (p + E l)) p k
  · by_cases n : k = l; /-> n : k = l -/ rw [n]
    --> n : ¬k = l
    replace n := mt (E_inj (V := V) k a l b) n
    --> n : ¬E k = E l
    simp only [ca, cv]; split_ifs with i j <;> simp
    --> i : Live M p k;  j : Live M p l
    --> ⊢ 𝓈.1 ((p, 1) :: M) (p + E k) * 𝓈.1 (shf ((p, 1) :: M) (p + E k)) (p + E l) = 𝓈.1 ((p, 1) :: M) (p + E l) * 𝓈.1 (shf ((p, 1) :: M) (p + E l)) (p + E k)
    have f {k l} (i : Live M p k) : 𝓈.1 ((p, 1) :: M) (p + E k) * 𝓈.1 (shf ((p, 1) :: M) (p + E k)) (p + E l) * zf c ((p, 1) :: M) = ℱ (ew c.la M) (nxt (nxt (ty ((p, 1) :: M)) (p + E k)) (p + E l)) := by
      have := zf_x (c := c) (shf ((p, 1) :: M) (p + E k)) (p + E l)
      --> this : PF c.mu (c.r false) (ew c.la (shf ((p, 1) :: M) (p + E k))) (nxt (ty (shf ((p, 1) :: M) (p + E k))) (p + E l)) = 𝓈.1 (shf ((p, 1) :: M) (p + E k)) (p + E l) * zf c (shf ((p, 1) :: M) (p + E k))
      rw [zf, ty_shf (by simp [ty, i.1]), shf, ew_cons om%, zf_x, ew_cons om%] at this
      --> this : PF c.mu (c.r false) (ew c.la M) (nxt (nxt (ty ((p, 1) :: M)) (p + E k)) (p + E l)) = 𝓈.1 ((p + E k, min (ty ((p, 1) :: M) (p + E k)) 1) :: (p, 1) :: M) (p + E l) * (𝓈.1 ((p, 1) :: M) (p + E k) * zf c ((p, 1) :: M))
      rw [this, shf]; /-> ⊢ 𝓈.1 ((p, 1) :: M) (p + E k) * 𝓈.1 ((p + E k, min (ty ((p, 1) :: M) (p + E k)) 1) :: (p, 1) :: M) (p + E l) * zf c ((p, 1) :: M) = 𝓈.1 ((p + E k, min (ty ((p, 1) :: M) (p + E k)) 1) :: (p, 1) :: M) (p + E l) * (𝓈.1 ((p, 1) :: M) (p + E k) * zf c ((p, 1) :: M)) -/ ring
    apply mul_right_cancel₀ (Z ((p, 1) :: M)).ne'
    --> ⊢ … * zf c ((p, 1) :: M) = … * zf c ((p, 1) :: M)
    rw [f i, f j]; simp [nxt, n, Ne.symm n]; /-> ⊢ PF c.mu (c.r false) (ew c.la M) (update (update (ty ((p, 1) :: M)) (p + E k) (nx (ty ((p, 1) :: M) (p + E k)))) (p + E l) (nx (ty ((p, 1) :: M) (p + E l)))) = PF c.mu (c.r false) (ew c.la M) (update (update (ty ((p, 1) :: M)) (p + E l) (nx (ty ((p, 1) :: M) (p + E l)))) (p + E k) (nx (ty ((p, 1) :: M) (p + E k)))) -/ rw [update_comm (by simpa)]
  --> M : Mk V;  o p : V;  b : Bool;  n : ℕ;  h : ty M p = 0;  ho : ∀ (d : ℕ), (o, d + 2) ∉ M
  --> ⊢ 𝓈.2 b M o p n * (1 + c.la * cA 𝓈 M p) = (if ∃ k < 6, o = p + E k then c.r b (n + 1) else 0) + ∑ k ∈ range 6, ca 𝓈 M p k * 𝓈.2 b ((p, 1) :: M) o (p + E k) (n + 1)
  · obtain z | z := H.lp; /-> z : c.n2 = 0 -/ simp [pz (.inr z), c.r_zero z]
    --> z : c.la = 1
    apply mul_right_cancel₀ (Z ((p, 1) :: M)).ne'
    --> ⊢ … * zf c ((p, 1) :: M) = (… + …) * zf c ((p, 1) :: M)
    rw [mul_assoc, ← zf_N h, ← zf_p, PP, dif_pos h, ew_sum, ew_eq, add_mul, sum_mul, mul_comm _ (c.r _ _ * _)]
    --> ⊢ ((c.r b (n + 1) * PF c.mu (c.r false) (ew c.la M) (update (ty M) p 2) * if ∃ k < 6, o = p + E k ∧ Opn M p k then c.la else 0) + c.la * ∑ k ∈ range 6, if Opn M p k then PP c.mu (c.r false) (c.r b) (ew c.la M) o (update (ty M) p 2) (p + E k) (n + 1) else 0) = … * zf c ((p, 1) :: M) + ∑ i ∈ range 6, ca 𝓈 M p i * 𝓈.2 b ((p, 1) :: M) o (p + E i) (n + 1) * zf c ((p, 1) :: M)
    simp only [← ty_rem, ← ew_cons (p := p) (M := M) one_lt_two, zf_p, fld_ca]
    --> ⊢ ((c.r b (n + 1) * PF c.mu (c.r false) (ew c.la ((p, 1) :: M)) (ty ((p, 1) :: M)) * …) + c.la * ∑ x ∈ range 6, if Opn M p x then 𝓈.2 b ((p, 1) :: M) o (p + E x) (n + 1) * (𝓈.1 ((p, 1) :: M) (p + E x) * zf c ((p, 1) :: M)) else 0) = … + ∑ x ∈ range 6, (if Opn M p x then 𝓈.1 ((p, 1) :: M) (p + E x) else 0) * 𝓈.2 b ((p, 1) :: M) o (p + E x) (n + 1) * zf c ((p, 1) :: M)
    have e k : o = p + E k ∧ Opn M p k ↔ o = p + E k := and_iff_left_of_imp fun e => ⟨ty_zero.1 h _, e ▸ ho _⟩
    rw [← zf, z, one_mul]; simp only [e]
    --> ⊢ ((c.r b (n + 1) * zf c ((p, 1) :: M) * if ∃ k < 6, o = p + E k then 1 else 0) + …) = …
    congr 1; /-> ⊢ (c.r b (n + 1) * zf c ((p, 1) :: M) * if ∃ k < 6, o = p + E k then 1 else 0) = (if ∃ k < 6, o = p + E k then c.r b (n + 1) else 0) * zf c ((p, 1) :: M) -/ split <;> ring
    --> ⊢ (∑ x ∈ range 6, …) = …
    congr 1; ext; /-> ⊢ (if Opn M p x✝ then 𝓈.2 b ((p, 1) :: M) o (p + E x✝) (n + 1) * (𝓈.1 ((p, 1) :: M) (p + E x✝) * zf c ((p, 1) :: M)) else 0) = (if Opn M p x✝ then 𝓈.1 ((p, 1) :: M) (p + E x✝) else 0) * 𝓈.2 b ((p, 1) :: M) o (p + E x✝) (n + 1) * zf c ((p, 1) :: M) -/ split <;> ring
  --> k : ℕ;  v : V;  M : Mk V;  p : V;  h : k < 6  ⊢ 𝓈.1 (mv k v M) ((rot k) (p - v)) = 𝓈.1 M p
  · simp only [fld, zf, PF_inv (f k v) (ew_mv h), T, U]
  --> k : ℕ;  v : V;  b : Bool;  M : Mk V;  o p : V;  n : ℕ;  h : k < 6
  --> ⊢ 𝓈.2 b (mv k v M) ((rot k) (o - v)) ((rot k) (p - v)) n = 𝓈.2 b M o p n
  · simp only [fld, PF_inv (f k v) (ew_mv h), U]
    --> ⊢ PP c.mu (c.r false) (c.r b) (ew c.la (mv k v M)) ((rot k) (o - v)) (ty (mv k v M)) ((rot k) (p - v)) n / PF c.mu (c.r false) (ew c.la M) (nxt (ty M) p) = PP c.mu (c.r false) (c.r b) (ew c.la M) o (ty M) p n / PF c.mu (c.r false) (ew c.la M) (nxt (ty M) p)
    congr 1; /-> ⊢ PP c.mu (c.r false) (c.r b) (ew c.la (mv k v M)) ((rot k) (o - v)) (ty (mv k v M)) ((rot k) (p - v)) n = PP c.mu (c.r false) (c.r b) (ew c.la M) o (ty M) p n -/ exact (PP_inv (f k v) (ew_mv h) ..).trans (by rw [T])
theorem handshake {S : Finset (Sym2 V)} (h : ∀ e ∈ S, ew la M e ≠ 0) : ∑ v, (deg S v : ℝ) = 2 * #S := by
  induction S using Finset.induction with
  --> h : ∀ e ∈ ∅, ew la M e ≠ 0  ⊢ ∑ v, ↑(deg ∅ v) = 2 * ↑(#∅)
  | empty => simp
  | insert e S n ih =>
    --> e : Sym2 V;  n : e ∉ S;  ih : (∀ e ∈ S, ew la M e ≠ 0) → ∑ v, ↑(deg S v) = 2 * ↑(#S)
    --> h : ∀ e_1 ∈ insert e S, ew la M e_1 ≠ 0  ⊢ ∑ v, ↑(deg (insert e S) v) = 2 * ↑(#(insert e S))
    induction e with | _ a b
    --> a b : V;  n : s(a, b) ∉ S;  h : ∀ e ∈ insert s(a, b) S, ew la M e ≠ 0
    --> ⊢ ∑ v, ↑(deg (insert s(a, b) S) v) = 2 * ↑(#(insert s(a, b) S))
    have : a ≠ b := by rintro rfl; /-> n : s(a, a) ∉ S;  h : ∀ e ∈ insert s(a, a) S, ew la M e ≠ 0  ⊢ False -/ simp [ew_self] at h
    have e : ({v | v = a ∨ v = b} : Finset V) = {a, b} := gr%
    simp [deg_ins, n, sum_add_distrib, ih fun e m => h e (by simp [m]), e, this, mul_add]
theorem zf_root (p : V) : zf c [(p, 1)] = 𝓈.1 [] 0 / (1 + c.la * (6 * 𝓈.1 [(-E 0, 1)] 0)) * zf c ([] : Mk V) := by
  have S : Sol c 𝓈 := fld_sol
  have := S.cA0 [] p; have := H.la0
  --> this✝ : 0 ≤ cA 𝓈 [] p;  this : 0 < c.la
  rw [← S.rootS p, ← S.root p, div_mul_eq_mul_div, zf_N rfl]; /-> ⊢ zf c [(p, 1)] = (1 + c.la * cA 𝓈 [] p) * zf c [(p, 1)] / (1 + c.la * cA 𝓈 [] p) -/ field_simp
theorem zf_edges (h : c.n2 = 0) : 2 * II (ew c.la ([] : Mk V)) (fun S => #S * (VW c.mu (ty []) S * LW (c.r false) S)) = Fintype.card V * (QQ c 𝓈 * zf c ([] : Mk V)) := by
  have e := sum_congr (s₁ := univ) rfl fun (p : V) _ => zf_deg (c := c) (M := []) (p := p) rfl
  --> e : (∑ p, II (ew c.la []) fun S => ↑(deg S p) * (VW c.mu (ty []) S * LW (c.r false) S)) = ∑ p, ((2 - 𝓈.1 [] p) * zf c [] - zf c [(p, 1)])
  simp only [II_sum, zf_root, ← sub_mul, ← sum_mul] at e
  --> e : (II (ew c.la []) fun S => (∑ i, ↑(deg S i)) * …) = (∑ i, (2 - 𝓈.1 [] i - 𝓈.1 [] 0 / (1 + c.la * (6 * 𝓈.1 [(-E 0, 1)] 0)))) * zf c []
  convert e using 1
  --> ⊢ … = II (ew c.la []) fun S => (∑ i, ↑(deg S i)) * (VW c.mu (ty []) S * LW (c.r false) S)
  · rw [II_mul]; refine sum_congr rfl fun S _ => mul_eq_mul_left_iff.2 (or_iff_not_imp_right.2 fun z => ?_)
    --> S : Finset (Sym2 V);  x✝ : S ∈ univ;  z : ¬∏ e ∈ S, ew c.la [] e = 0
    --> ⊢ (fun S => 2 * (↑(#S) * …)) S = (fun S => …) S
    simp only [handshake (prod_ne_zero_iff.1 z), mul_assoc]
  --> ⊢ … = (∑ i, (2 - 𝓈.1 [] i - 𝓈.1 [] 0 / (1 + c.la * (6 * 𝓈.1 [(-E 0, 1)] 0)))) * zf c []
  simp [QQ, h, sum_congr rfl fun (p : V) _ => (fld_sol (c := c)).root p]; /-> ⊢ ↑(Fintype.card V) * ((2 - 𝓈.1 [] 0 - …) * zf c []) = (↑(Fintype.card V) * 2 - ↑(Fintype.card V) * 𝓈.1 [] 0 - ↑(Fintype.card V) * (𝓈.1 [] 0 / (1 + c.la * (6 * 𝓈.1 [(-E 0, 1)] 0)))) * zf c [] -/ ring
theorem zf_loops (h : c.n2 ≠ 0) : ∑ C, #C * (c.r true #C * KK c.mu (c.r false) (ew c.la ([] : Mk V)) (ty []) C) = 3 * Fintype.card V * QQ c 𝓈 * zf c ([] : Mk V) := by
  have S : Sol c 𝓈 := fld_sol
  apply mul_left_cancel₀ (two_ne_zero' ℝ)
  --> ⊢ 2 * … = 2 * (3 * ↑(Fintype.card V) * QQ c 𝓈 * zf c [])
  convert sum_congr (s₁ := univ) rfl fun (p : V) _ => zf_PS (c := c) (M := []) (p := p) true rfl using 1
  --> ⊢ … = ∑ p, ∑ u, PS c.mu (c.r false) (c.r true) (ew c.la []) (ty []) {s(p, u)}
  · simp only [PS, singleton_subset_iff]
    --> ⊢ … = ∑ x, ∑ u, ∑ x_1, if s(x, u) ∈ x_1 then c.r true #x_1 * KK c.mu (c.r false) (ew c.la []) (ty []) x_1 else 0
    rw [sum_comm_cycle, mul_sum]
    --> ⊢ ∑ i, 2 * (↑(#i) * (c.r true #i * KK c.mu (c.r false) (ew c.la []) (ty []) i)) = ∑ z, ∑ x, ∑ y, if s(x, y) ∈ z then c.r true #z * KK c.mu (c.r false) (ew c.la []) (ty []) z else 0
    refine sum_congr rfl fun C _ => ?_
    --> C : Finset (Sym2 V);  x✝ : C ∈ univ
    --> ⊢ 2 * (↑(#C) * (c.r true #C * KK c.mu (c.r false) (ew c.la []) (ty []) C)) = ∑ x, ∑ y, if s(x, y) ∈ C then c.r true #C * KK c.mu (c.r false) (ew c.la []) (ty []) C else 0
    simp only [← deg_sum, ← sum_mul]
    --> ⊢ … = (∑ i, ↑(deg C i)) * (c.r true #C * …)
    rw [← mul_assoc]
    --> ⊢ 2 * ↑(#C) * … = …
    exact mul_eq_mul_right_iff.2 (or_iff_not_imp_right.2 fun z => (handshake (KK_ne (right_ne_zero_of_mul z)).2.1).symm)
  --> ⊢ … = ∑ p, c.la * ((∑ k ∈ range 6, ca 𝓈 [] p k * 𝓈.2 true [(p, 1)] p (p + E k) 1) * zf c [(p, 1)])
  simp [sum_range_succ, S.rootA, S.rootP, zf_root, QQ, h, H.lp.resolve_left h]; ring

end Numerics
end
end

section -- P.Eqs


namespace Numerics
theorem pad_eq (a : ℕ) : (if padZ = padZ then a else 0) = a := if_pos rfl
theorem lit_eq (a b : ℕ) : a - (b - b) = a := by omega

-- Left out here: 201 repetitive declarations (gAx_eq, gFlag_eq, gD_eq, …, audit_eq).
theorem inv12_eq : Numerics.«inv12»  = ((1 : ℝ) / (4096 : ℝ)) := (show Numerics.«inv12»  = ((1 : ℝ) / (4096 : ℝ)) by kapp @Eq.refl ℝ)

-- Left out here: 12 repetitive declarations (inv24_eq, inv63_eq, linR_eq, …, facR_eq).
theorem tiny_eq : Numerics.«tiny»  = (Real.pi / (10000000000000 : ℝ)) := (show Numerics.«tiny»  = (Real.pi / (10000000000000 : ℝ)) by kapp @Eq.refl ℝ)

-- Left out here: 49 repetitive declarations (search_eq, count_eq, baseR_eq, …, total_eq).
theorem bound_eq : Numerics.«bound»  = (1.384906694544 : ℝ) := (show Numerics.«bound»  = (1.384906694544 : ℝ) by kapp @Eq.refl ℝ)
theorem margin_eq : Numerics.«margin»  = ((((((Numerics.«rateR») * (Numerics.«bound» - (Numerics.«nominal»))) - ((|(Numerics.«rateR»)|) * (Numerics.«error»)))) * (63 : ℝ)) / (64 : ℝ)) := …  -- left out, as it's much like another proof
theorem deficit_eq («d» : Chance.Draw) («x» : ℝ) : Numerics.«deficit» «d» «x» = ((if («x» ≤ (0 : ℝ)) then «x» else ((«x» + ((Numerics.«total» «d» (3 : ℕ)))) - (Numerics.«margin» / (3 : ℝ))))) := …  -- left out, as it's much like another proof
set_option allowUnsafeReducibility true in
attribute [irreducible] Numerics.gAx Numerics.gFlag Numerics.gD Numerics.gM Numerics.sC Numerics.sLen Numerics.sX Numerics.sY Numerics.sZ Numerics.adiff Numerics.dist3 Numerics.sDist Numerics.opp Numerics.dX Numerics.dY Numerics.dZ Numerics.stepG Numerics.nextS Numerics.stepO Numerics.stepS Numerics.push Numerics.carry Numerics.POW2 Numerics.slotAt Numerics.mLam Numerics.mMu Numerics.mN1 Numerics.mN2 Numerics.variant Numerics.rewKind Numerics.v0 Numerics.v1 Numerics.vmin Numerics.vmax Numerics.lo32 Numerics.hi32 Numerics.bitAt Numerics.mult Numerics.lane Numerics.nextF Numerics.stepOf Numerics … (3313 more characters)
theorem lits : P11 = 2048 ∧ P13 = 8192 ∧ P31 = 2147483648 ∧ P9 = 512 ∧ P22 = 4194304 ∧ P18 = 262144 ∧ P60 = 1152921504606846976 ∧ P25 = 33554432 ∧ P38 = 274877906944 ∧ P10 = 1024 ∧ P48 = 281474976710656 ∧ P32 = 4294967296 ∧ P24 = 16777216 ∧ P21 = 2097152 ∧ P36 = 68719476736 ∧ P58 = 288230376151711744 ∧ K1040 = 1040 ∧ P33 = 8589934592 ∧ K9223090561878065152 = 9223090561878065152 ∧ P63 = 9223372036854775808 ∧ P14 = 16384 ∧ P57 = 144115188075855872 ∧ K1099511627777 = 1099511627777 ∧ P29 = … (the rest is mostly numbers)

-- Left out here: 14 repetitive declarations (fact0, fact1, fact2, …, fact13).
theorem fact14 [F : Fact Facts] : ((Numerics.«rateR») < (0 : ℝ)) := F.out.2.2.2.2.2.2.2.2.2.2.2.2.2.2.1
theorem fact15 [F : Fact Facts] : (∀ «c» : ℕ, «c» < ((3 : ℕ) * (Numerics.«nM»)) → (∀ «sg» : ℕ, «sg» < (2 : ℕ) → ((Numerics.«rootW» «c» «sg») < (17592186044416 : ℕ)))) := F.out.2.2.2.2.2.2.2.2.2.2.2.2.2.2.2.1
theorem fact16 [F : Fact Facts] : (1 : ℝ) / 10 ^ 9 < Chance.law.real {d | Passes d} := F.out.2.2.2.2.2.2.2.2.2.2.2.2.2.2.2.2.1
end Numerics

end

section -- P.C1


/-! The one-step a priori rules, and the bound on the path sums. -/
noncomputable section
namespace Numerics
open Finset
macro "gz" : tactic => `(tactic| grind -ring -linarith)
macro "gz%" : term => `(by gz)
theorem fl_le (a b : ℕ) : ((a / b : ℕ) : ℝ) ≤ a / b := Nat.cast_div_le
theorem le_fl (a b : ℕ) : a / b - 1 ≤ ((a / b : ℕ) : ℝ) := by rw [← Nat.floor_div_eq_div (K := ℝ)]; exact (Nat.sub_one_lt_floor _).le
theorem le_fl1 (a b : ℕ) : a / b ≤ ((a / b + 1 : ℕ) : ℝ) := by push_cast; linarith [le_fl a b]
theorem le_ts (a b : ℕ) : a - b ≤ ((a - b : ℕ) : ℝ) := sub_le_iff_le_add.2 (mod_cast om%)
theorem ts_eq (a b : ℕ) : ((a - b : ℕ) : ℝ) = max (a - b : ℝ) 0 := by rcases le_total a b with h | h <;> simp [h]
theorem adiff_abs (a b : ℕ) : adiff a b = |(a - b : ℝ)| := by simp [adiff_eq, max_sub_min_eq_abs']
theorem opp_op (e) : opp e = op e := opp_eq e
def nrm (q : Z3) := q.1.natAbs + q.2.1.natAbs + q.2.2.natAbs
def enc (a : ℤ) := (a + 256).toNat
abbrev at3 (f : ℕ → ℕ → ℕ → ℕ) (q : Z3) := f (enc q.1) (enc q.2.1) (enc q.2.2)
variable {p q o : Z3} {k l e v n w x : ℕ} {M M' : Mk Z3} {c : Par} {s : Fld Z3} {W : Prop}
theorem E_d : ∀ k < 6, dX k = (E k : Z3).1 + 1 ∧ dY k = (E k : Z3).2.1 + 1 ∧ dZ k = (E k : Z3).2.2 + 1 := by
  simp only [dX_eq, dY_eq, dZ_eq]; /-> ⊢ ∀ k < 6, ↑(if k = 0 then 2 else if k = 5 then 0 else 1) = (E k).1 + 1 ∧ ↑(if k = 1 then 2 else if k = 2 then 0 else 1) = (E k).2.1 + 1 ∧ ↑(if k = 3 then 2 else if k = 4 then 0 else 1) = (E k).2.2 + 1 -/ decide
@[simp] theorem nrm_E (k) : nrm (E k) = 1 := by simp only [E_def, E3]; /-> ⊢ nrm (if k = 0 then (1, 0, 0) else if k = 1 then (0, 1, 0) else if k = 2 then (0, -1, 0) else if k = 3 then (0, 0, 1) else if k = 4 then (0, 0, -1) else (-1, 0, 0)) = 1 -/ split_ifs <;> rfl
@[simp] theorem nrm_neg : nrm (-q) = nrm q := by simp [nrm]
@[simp] theorem nrm_zero : nrm q = 0 ↔ q = 0 := by simp [nrm, Prod.ext_iff, and_assoc]
theorem nrm_sub (q k) : nrm (q - E k) ≤ nrm q + 1 ∧ nrm q ≤ nrm (q - E k) + 1 := by
  simp only [E_def, E3]; /-> ⊢ nrm (q - if k = 0 then (1, 0, 0) else if k = 1 then (0, 1, 0) else if k = 2 then (0, -1, 0) else if k = 3 then (0, 0, 1) else if k = 4 then (0, 0, -1) else (-1, 0, 0)) ≤ nrm q + 1 ∧ nrm q ≤ nrm (q - if k = 0 then (1, 0, 0) else if k = 1 then (0, 1, 0) else if k = 2 then (0, -1, 0) else if k = 3 then (0, 0, 1) else if k = 4 then (0, 0, -1) else (-1, 0, 0)) + 1 -/ split_ifs <;> simp +arith [nrm] <;> omega
theorem nrm_one : nrm q = 1 ↔ ∃ k < 6, q = E k :=
  ⟨fun h => by simp [Nat.exists_lt_succ_right, -Order.lt_two_iff, E_def, E3, Prod.ext_iff]; grind -ring -linarith [nrm], by rintro ⟨k, -, rfl⟩; /-> k : ℕ  ⊢ nrm (E k) = 1 -/ simp⟩
theorem at_dist (h : nrm q ≤ 256) : dist3 (enc q.1) (enc q.2.1) (enc q.2.2) = nrm q := by
  rw [dist3_eq, nrm] at *; /-> h : q.1.natAbs + q.2.1.natAbs + q.2.2.natAbs ≤ 256  ⊢ adiff (enc q.1) 256 + adiff (enc q.2.1) 256 + adiff (enc q.2.2) 256 = q.1.natAbs + q.2.1.natAbs + q.2.2.natAbs -/ congr <;> rw [adiff_eq, enc] <;> omega
theorem at_sub (h : nrm q ≤ 250) (l : k < 6) : enc q.1 + 1 - dX k = enc (q - E k).1 ∧ enc q.2.1 + 1 - dY k = enc (q - E k).2.1 ∧ enc q.2.2 + 1 - dZ k = enc (q - E k).2.2 := by
  have := E_d k l; simp only [nrm, enc, Prod.fst_sub, Prod.snd_sub] at *; /-> h : q.1.natAbs + q.2.1.natAbs + q.2.2.natAbs ≤ 250;  this : ↑(dX k) = (E k).1 + 1 ∧ ↑(dY k) = (E k).2.1 + 1 ∧ ↑(dZ k) = (E k).2.2 + 1  ⊢ (q.1 + 256).toNat + 1 - dX k = (q.1 - (E k).1 + 256).toNat ∧ (q.2.1 + 256).toNat + 1 - dY k = (q.2.1 - (E k).2.1 + 256).toNat ∧ (q.2.2 + 256).toNat + 1 - dZ k = (q.2.2 - (E k).2.2 + 256).toNat -/ and_intros <;> omega
theorem at_dir (h : nrm q ≤ 250) (l : k < 6) : atDir k (enc q.1) (enc q.2.1) (enc q.2.2) = if q = E k then 1 else 0 := by
  have := nrm_sub q k; /-> this : nrm (q - E k) ≤ nrm q + 1 ∧ nrm q ≤ nrm (q - E k) + 1 -/ simp only [atDir_eq, at_sub h l, at_dist (q := q - E k) om%, nrm_zero, sub_eq_zero]
theorem E_two : ∀ k < 6, ∀ l < 6, l ≠ op k → nrm (E k + E l) = 2 := by decide
theorem live_norm (a : ty M p = 0) (b : ty M (p + E k) = 0) : Live M p k := ⟨om%, ty_zero.1 a _, ty_zero.1 b _⟩
theorem ty_cons0 : ty ((q, k) :: M) p = 0 ↔ p ≠ q ∧ ty M p = 0 := by grind -ring -linarith [ty]
/-- `p` was entered in direction `e`.  `W` holds if there is a weak mark. -/
structure Ent (W : Prop) (M : Mk Z3) (p : Z3) (e : ℕ) : Prop where
  lt : e < 6
  wk q d : (q, d + 2) ∈ M → W ∧ ty M q % 3 ≠ 0 ∧ (ty M (q + E d) % 3 = 0 → q + E d = p ∧ d = e)
def Ext (W : Prop) (M : Mk Z3) (p : Z3) (k : ℕ) (M' : Mk Z3) := M' = (p, 1) :: M ∨ (M' = (p, k + 2) :: M ∧ W) ∨ ∃ j < 6, j ≠ k ∧ M' = shf ((p, 1) :: M) (p + E j)
theorem Ext.ent (X : Ext W M p k M') (I : Ent W M p e) (h : k < 6) : Ent W M' (p + E k) k := by
  refine ⟨h, fun q d => ?_⟩
  --> q : Z3;  d : ℕ
  --> ⊢ (q, d + 2) ∈ M' → W ∧ ty M' q % 3 ≠ 0 ∧ (ty M' (q + E d) % 3 = 0 → q + E d = p + E k ∧ d = k)
  have := I.wk q d
  --> this : (q, d + 2) ∈ M → W ∧ ty M q % 3 ≠ 0 ∧ (ty M (q + E d) % 3 = 0 → q + E d = p ∧ d = e)
  have f q k (M : Mk Z3) p : ty ((q, k) :: M) p % 3 = 0 ↔ if p = q then k = 0 else ty M p % 3 = 0 := by rw [ty]; /-> ⊢ (if p = (q, k).1 then 3 - min (q, k).2 2 else ty M p) % 3 = 0 ↔ if p = q then k = 0 else ty M p % 3 = 0 -/ split <;> omega
  rcases X with rfl | ⟨rfl, w⟩ | ⟨j, -, -, rfl⟩ <;> simp only [shf, f, ne_eq, Nat.min_eq_zero_iff, ty_cons0] <;> grind -ring -linarith (splits := 40)
theorem Ext.dead (X : Ext W M p k M') (h : k < 6) : ¬Live M' (p + E k) (op k) := by
  rcases X with rfl | ⟨rfl, w⟩ | ⟨j, -, -, rfl⟩ <;> simp [Live, Opn, shf, ty, E_op, op_op k h]
theorem Ext.ty1 (X : Ext W M p k M') (h : k < 6) : ty M' (p + E k) = ty M (p + E k) := by
  rcases X with rfl | ⟨rfl, w⟩ | ⟨j, a, b, rfl⟩ <;> simp [shf, ty]
  --> j : ℕ;  a : j < 6;  b : j ≠ k  ⊢ E k = E j → 3 - min (ty M (p + E j)) 1 = ty M (p + E k)
  exact fun e => (b (E_inj k h j a e).symm).elim
def lvs (M : Mk Z3) (p : Z3) := {k ∈ range 6 | Live M p k}
theorem mem_lvs : k ∈ lvs M p ↔ k < 6 ∧ Live M p k := by simp [lvs]
theorem lvs_sub (h : ¬Live M p (op e)) : lvs M p ⊆ (range 6).erase (op e) := fun k => by rw [mem_lvs]; /-> ⊢ k < 6 ∧ Live M p k → k ∈ (range 6).erase (op e) -/ gz
theorem card_five (e) : #((range 6).erase (op e)) = 5 := by simp [op_lt]
theorem lvs_card (h : ¬Live M p (op e)) : #(lvs M p) ≤ 5 := card_five e ▸ card_le_card (lvs_sub h)
theorem cv_eq : cv s M M' p k = if Live M p k then s.1 M' (p + E k) else 0 := boole_mul ..
theorem cC_ge {u : ℕ → ℝ} (h : ∀ k < 6, ∀ M', Ext W M p k M' → u k ≤ cv s M M' p k) (l : k ∈ range 6) : ∑ k ∈ range 6, u k - u k ≤ cC s M p k := by
  rw [← sum_erase_eq_sub l]; /-> ⊢ ∑ x ∈ (range 6).erase k, u x ≤ cC s M p k -/ exact sum_le_sum fun j _ => h j gz% _ (.inr (.inr ⟨k, gz%, gz%, rfl⟩))
def muOf (md t : ℕ) := if t = 1 then mMu md else 4096
def loB (md t m h : ℕ) := if t = 0 then loN md m h else loW md (muOf md t) h
def hiB (md t l c : ℕ) := if t = 0 then hiN md l c else hiW md (muOf md t) l
structure Var (v : ℕ) (c : Par) (s : Fld Z3) (W : Prop) : Prop extends Sol c s where
  (ok : c.Ok) (lt : v < nV) (la : c.la = mLam (MODEL v) / 16777216) (n2 : c.n2 = mN2 (MODEL v)) (mu : W → c.mu = mMu (MODEL v) / 4096)
def Cnt (n : ℕ) (M : Mk Z3) (o : Z3) := n < 6 ∧ ty M o = 2 ∧ (∀ d, (o, d + 2) ∉ M) ∧ ∀ k < 6, ty M (o + E k) = 0 → 5 ≤ n + #{l ∈ range 6 | ty M (o + E k + E l) = 0}
abbrev Use (w t : ℕ) := t = 0 ∨ w = 1 ∧ t ≠ 2
/-- Like `Cnt`, but direction `x` is exempt, and weak sites count if `w = 1`. -/
def Cn (w x n : ℕ) (M : Mk Z3) (o : Z3) := n < 6 ∧ ty M o = 2 ∧ (∀ d, (o, d + 2) ∉ M) ∧ ∀ k < 6, k ≠ x → ty M (o + E k) = 0 → 5 ≤ n + #{l ∈ range 6 | Use w (ty M (o + E k + E l))}
theorem Cnt_iff : Cnt n M o ↔ Cn 0 6 n M o := by simp +contextual only [Cnt, Cn, Use, zero_ne_one, false_and, or_false, Nat.ne_of_lt, ne_eq, not_false_iff, true_imp_iff]
theorem Cn.step (h : Cn w x n M o) (z : ty M p = 0) : Cn w x (if nrm (o - p) = 2 ∧ n < 5 then n + 1 else n) ((p, 1) :: M) o := by
  obtain ⟨a, b, c, d⟩ := h
  --> a : n < 6;  b : ty M o = 2;  c : ∀ (d : ℕ), (o, d + 2) ∉ M
  --> d : ∀ k < 6, k ≠ x → ty M (o + E k) = 0 → 5 ≤ n + #({l ∈ range 6 | Use w (ty M (o + E k + E l))})
  refine ⟨gz%, by simp [ty, b], by simp [c], fun k i y j => ?_⟩
  --> k : ℕ;  i : k < 6;  y : k ≠ x;  j : ty ((p, 1) :: M) (o + E k) = 0
  --> ⊢ 5 ≤ … + #({l ∈ range 6 | Use w (ty ((p, 1) :: M) (o + E k + E l))})
  have U q : Use w (ty ((p, 1) :: M) q) ↔ q ≠ p ∧ Use w (ty M q) := by by_cases h : q = p <;> simp [ty, Use, h]
  have := d k i y (ty_cons0.1 j).2
  --> this : 5 ≤ n + #({l ∈ range 6 | Use w (ty M (o + E k + E l))})
  have e := card_filter_add_card_filter_not (s := {l ∈ range 6 | Use w (ty M (o + E k + E l))}) (o + E k + E · = p)
  --> e : #({x ∈ {l ∈ range 6 | Use w (ty M (o + E k + E l))} | o + E k + E x = p}) + #({a ∈ {l ∈ range 6 | Use w (ty M (o + E k + E l))} | ¬o + E k + E a = p}) = #({l ∈ range 6 | Use w (ty M (o + E k + E l))})
  simp only [U, filter_filter, and_comm (a := Use ..), ne_eq] at e ⊢
  --> e : #({x ∈ range 6 | o + E k + E x = p ∧ Use w (ty M (o + E k + E x))}) + #({x ∈ range 6 | ¬o + E k + E x = p ∧ Use w (ty M (o + E k + E x))}) = …
  --> ⊢ 5 ≤ … + #({x ∈ range 6 | ¬o + E k + E x = p ∧ Use w (ty M (o + E k + E x))})
  obtain f | ⟨l, f⟩ := eq_empty_or_nonempty {l ∈ range 6 | o + E k + E l = p ∧ Use w (ty M (o + E k + E l))}
  --> f : {l ∈ range 6 | o + E k + E l = p ∧ Use w (ty M (o + E k + E l))} = ∅
  · rw [f, card_empty] at e; /-> e : 0 + #({x ∈ range 6 | ¬o + E k + E x = p ∧ Use w (ty M (o + E k + E x))}) = #({l ∈ range 6 | Use w (ty M (o + E k + E l))}) -/ split <;> omega
  --> l : ℕ;  f : l ∈ {l ∈ range 6 | o + E k + E l = p ∧ Use w (ty M (o + E k + E l))}
  obtain ⟨f, rfl, -⟩ := mem_filter.1 f
  --> f✝ : l ∈ range 6;  z : ty M (o + E k + E l) = 0;  j : ty ((o + E k + E l, 1) :: M) (o + E k) = 0
  --> U : ∀ (q : Z3), Use w (ty ((o + E k + E l, 1) :: M) q) ↔ q ≠ o + E k + E l ∧ Use w (ty M q)
  --> e : #({x ∈ range 6 | o + E k + E x = o + E k + E l ∧ Use w (ty M (o + E k + E x))}) + #({x ∈ range 6 | ¬o + E k + E x = o + E k + E l ∧ Use w (ty M (o + E k + E x))}) = …
  --> f : l ∈ {l_1 ∈ range 6 | o + E k + E l_1 = o + E k + E l ∧ Use w (ty M (o + E k + E l_1))}
  --> ⊢ 5 ≤ (if nrm (o - (o + E k + E l)) = 2 ∧ n < 5 then n + 1 else n) + #({x ∈ range 6 | ¬o + E k + E x = o + E k + E l ∧ Use w (ty M (o + E k + E x))})
  have := E_two k i l gz% (by rintro rfl; simp [E_op, b] at z)
  --> this : nrm (E k + E l) = 2
  have := (card_le_one (s := {j ∈ range 6 | o + E k + E j = o + E k + E l ∧ Use w (ty M (o + E k + E j))})).2 fun a i b j => by
    --> a : ℕ;  i : a ∈ {j ∈ range 6 | o + E k + E j = o + E k + E l ∧ Use w (ty M (o + E k + E j))};  b : ℕ
    --> j : b ∈ {j ∈ range 6 | o + E k + E j = o + E k + E l ∧ Use w (ty M (o + E k + E j))}  ⊢ a = b
    simp at i j; /-> i : a < 6 ∧ E a = E l ∧ Use w (ty M (o + E k + E a));  j : b < 6 ∧ E b = E l ∧ Use w (ty M (o + E k + E b)) -/ exact E_inj a i.1 b j.1 (i.2.1.trans j.2.1.symm)
  --> this : #({j ∈ range 6 | o + E k + E j = o + E k + E l ∧ Use w (ty M (o + E k + E j))}) ≤ 1
  rw [show o - (o + E k + E l) = -(E k + E l) by abel, nrm_neg]; /-> ⊢ 5 ≤ (if nrm (E k + E l) = 2 ∧ n < 5 then n + 1 else n) + … -/ split <;> omega
theorem Cnt.step (h : Cnt n M o) (z : ty M p = 0) : Cnt (if nrm (o - p) = 2 ∧ n < 5 then n + 1 else n) ((p, 1) :: M) o := Cnt_iff.2 ((Cnt_iff.1 h).step z)
theorem ty_back : ty ((p, 1) :: M) (p + E k + E (op k)) = 2 := by simp [ty, E_op]
theorem rew_le {b} {κ : ℝ} (k0 : 0 ≤ κ) (hn : o - p = E (op e) → n < 2) (hk : ∀ l, n + nrm (o - p) ≤ l → c.r b l ≤ κ) :
    (if ∃ k < 6, o = p + E k then c.r b (n + 1) else 0) * 2048 ≤ κ * if nrm (o - p) = 1 ∧ o - p ≠ E (op e) then 2048 else 0 := by
  have := hk (n + 1); have g (h : n < 2) : c.r b (n + 1) = 0 := if_pos om%
  --> this : n + nrm (o - p) ≤ n + 1 → c.r b (n + 1) ≤ κ
  simp only [← sub_eq_iff_eq_add', ← nrm_one]; clear * - this g hn k0; /-> ⊢ (if nrm (o - p) = 1 then c.r b (n + 1) else 0) * 2048 ≤ … -/ split_ifs <;> simp_all
def Hb (w n r e : ℕ) := at3 (hb w n r e)
variable [Fact Facts]
theorem hb_lt (a b c d x y z) : hb a b c d x y z < 4096 := by have := fact1.2.2.2.2.2; rw [hb_eq]; /-> this : cst 0 0 11 < 4096  ⊢ (if 13 < dist3 x y z then if c = 10 then cst 0 0 11 else 0 else hbD a b c (canon 13 d x y z) % 4096) < 4096 -/ split_ifs <;> omega
theorem Hb_step {r} (t : ℕ → ℕ) (hw : w < 4) (hn : n < 6) (hr : r < 11) (he : e < 6) (h : q ≠ 0) (d : r = 10 ∨ nrm q ≤ r) {D : Finset ℕ} {a : ℕ → ℝ}
    (hD : ∀ k ∈ D, (k < 6 ∧ k ≠ op e ∧ q ≠ E k) ∧ amin (if t k = 0 then w % 2 else w) ≤ 4096 * a k ∧ (t k = 0 → a k ≤ 1)) (hc : nrm q = 1 ∧ q ≠ E (op e) → 5 - n ≤ #D) :
    (if nrm q = 1 ∧ q ≠ E (op e) then 2048 else 0) + ∑ k ∈ D, a k * ((if t k = 0 then Hb w (if nrm q = 2 ∧ n < 5 then n + 1 else n) (if r = 10 then r else r - 1) k (q - E k) else 0 : ℕ) - Hb w n r e q) ≤ Hb w n r e q := by
  by_cases f : 14 < nrm q
  --> f : 14 < nrm q
  · have k n e q (h : 13 < nrm q) : Hb w n 10 e q = cst 0 0 11 := (hb_eq ..).trans (if_pos (by clear * - h; simp only [dist3_eq, adiff_eq, enc]; /-> h : 13 < nrm q  ⊢ 13 < max (q.1 + 256).toNat 256 - min (q.1 + 256).toNat 256 + (max (q.2.1 + 256).toNat 256 - min (q.2.1 + 256).toNat 256) + (max (q.2.2 + 256).toNat 256 - min (q.2.2 + 256).toNat 256) -/ grind -ring -linarith [nrm]))
    simp [show r = 10 by omega, show nrm q ≠ 1 by omega, k _ _ q om%, fun n l => k n l (q - E l) (by have := nrm_sub q l; /-> hn : n✝ < 6;  hc : nrm q = 1 ∧ q ≠ E (op e) → 5 - n✝ ≤ #D;  l : ℕ;  this : nrm (q - E l) ≤ nrm q + 1 ∧ nrm q ≤ nrm (q - E l) + 1  ⊢ 13 < nrm (q - E l) -/ omega)]
    --> ⊢ ∑ x ∈ D, a x * ((if t x = 0 then ↑(cst 0 0 11) else 0) - ↑(cst 0 0 11)) ≤ ↑(cst 0 0 11)
    exact (sum_nonpos fun k m => mul_nonpos_of_nonneg_of_nonpos (by linarith [(Nat.cast_nonneg _).trans (hD k m).2.1]) (by split <;> simp)).trans pos%
  --> f : ¬14 < nrm q
  have A := at_dist (q := q) om%
  --> A : dist3 (enc q.1) (enc q.2.1) (enc q.2.2) = nrm q
  have B : at3 (hbBad w n r e) q = 0 := by
    have g (a : ℤ) (h : a.natAbs ≤ 14) : ∃ x < 29, x + 242 = enc a := ⟨enc a - 242, by unfold enc; clear * - h; /-> a : ℤ;  h : a.natAbs ≤ 14  ⊢ (a + 256).toNat - 242 < 29 ∧ (a + 256).toNat - 242 + 242 = (a + 256).toNat -/ omega⟩
    have f' := f; unfold nrm at f'
    --> f' : ¬14 < q.1.natAbs + q.2.1.natAbs + q.2.2.natAbs
    obtain ⟨x, i, X⟩ := g q.1 om%; obtain ⟨y, j, Y⟩ := g q.2.1 om%; obtain ⟨z, k, Z⟩ := g q.2.2 om%
    --> x : ℕ;  i : x < 29;  X : x + 242 = enc q.1;  y : ℕ;  j : y < 29;  Y : y + 242 = enc q.2.1;  z : ℕ
    --> k : z < 29;  Z : z + 242 = enc q.2.2
    have := fact4 x i y j z k r hr
    --> this : dist3 (x + 242) (y + 242) (z + 242) = 0 ∨ (if r = 10 then 14 else r) < dist3 (x + 242) (y + 242) (z + 242) ∨ ∀ cl < 4, ∀ c < 6, ∀ e < 6, hbBad cl c r e (x + 242) (y + 242) (z + 242) = 0
    rw [X, Y, Z, A, nrm_zero] at this
    --> this : q = 0 ∨ (if r = 10 then 14 else r) < nrm q ∨ ∀ cl < 4, ∀ c < 6, ∀ e < 6, hbBad cl c r e (enc q.1) (enc q.2.1) (enc q.2.2) = 0
    exact (this.resolve_left h).resolve_left (by split <;> omega) _ hw n hn e he
  let K k := hbKid w n r e (enc q.1) (enc q.2.1) (enc q.2.2) k
  rw [sum_congr (g := fun k => a k * ((if t k = 0 then K k else 0 : ℕ) - Hb w n r e q)) rfl fun k m => by
    --> k : ℕ;  m : k ∈ D  ⊢ … = a k * (↑(if t k = 0 then K k else 0) - ↑(Hb w n r e q))
    have := (hD k m).1; simp only [K, hbKid_eq, opp_op, at_dir (q := q) om% this.1, at_sub (q := q) om% this.1, A, this]; /-> this : k < 6 ∧ k ≠ op e ∧ q ≠ E k  ⊢ … = a k * (↑(if t k = 0 then if False ∨ (if False then 1 else 0) = 1 then 0 else hb w (if nrm q = 2 ∧ n < 5 then n + 1 else n) (if r = 10 then r else r - 1) k (enc (q - E k).1) (enc (q - E k).2.1) (enc (q - E k).2.2) else 0) - ↑(Hb w n r e q)) -/ rfl]
  --> ⊢ … + ∑ k ∈ D, a k * (↑(if t k = 0 then K k else 0) - ↑(Hb w n r e q)) ≤ ↑(Hb w n r e q)
  simp only [at3, hbBad_eq, A, opp_op, at_dir (q := q) om% (op_lt e), ite_eq_right_iff, one_ne_zero, imp_false] at B
  simp only [Hb, at3, K]
  --> ⊢ … + ∑ x ∈ D, a x * (↑(if t x = 0 then hbKid w n r e (enc q.1) (enc q.2.1) (enc q.2.2) x else 0) - ↑(hb w n r e (enc q.1) (enc q.2.1) (enc q.2.2))) ≤ ↑(hb w n r e (enc q.1) (enc q.2.1) (enc q.2.2))
  generalize hb _ _ _ _ _ _ _ = H, hbKid _ _ _ _ _ _ _ = K at *
  --> H : ℕ
  --> B : (if nrm q = 1 ∧ ¬q = E (op e) then 8388608 - H * (4096 + (5 - n) * amin w) + ∑ k ∈ range 6, (K k - H + (8388608 + (5 - n) * amin (w % 2) * K k - H * (4096 + (5 - n) * amin (w % 2)))) else ∑ k ∈ range 6, (K k - H) - H) = 0
  --> ⊢ (if nrm q = 1 ∧ q ≠ E (op e) then 2048 else 0) + ∑ x ∈ D, a x * (↑(if t x = 0 then K x else 0) - ↑H) ≤ ↑H
  have a0 k (m : k ∈ D) : 0 ≤ a k := by linarith [(Nat.cast_nonneg _).trans (hD k m).2.1]
  have sub : D ⊆ range 6 := fun k m => mem_range.2 (hD k m).1.1
  split_ifs at B ⊢ with u
  --> u : nrm q = 1 ∧ q ≠ E (op e)
  --> B : 8388608 - H * (4096 + (5 - n) * amin w) + ∑ k ∈ range 6, (K k - H + (8388608 + (5 - n) * amin (w % 2) * K k - H * (4096 + (5 - n) * amin (w % 2)))) = 0
  --> ⊢ 2048 + ∑ x ∈ D, a x * (↑(if t x = 0 then K x else 0) - ↑H) ≤ ↑H
  · simp only [sum_eq_zero_iff, Nat.add_eq_zero_iff, Nat.sub_eq_zero_iff_le] at B
    --> B : 8388608 ≤ H * (4096 + (5 - n) * amin w) ∧ ∀ i ∈ range 6, K i ≤ H ∧ 8388608 + (5 - n) * amin (w % 2) * K i ≤ H * (4096 + (5 - n) * amin (w % 2))
    obtain ⟨j, i, l⟩ := exists_max_image (range 6) K sim%
    --> j : ℕ;  i : j ∈ range 6;  l : ∀ x' ∈ range 6, K x' ≤ K j
    have ⟨x, y⟩ := B.2 j i
    --> x : K j ≤ H;  y : 8388608 + (5 - n) * amin (w % 2) * K j ≤ H * (4096 + (5 - n) * amin (w % 2))
    obtain ⟨m, p, q, s⟩ : ∃ m, m ≤ amin (w % 2) * (H - K j) ∧ m ≤ amin w * H ∧ 8388608 ≤ 4096 * H + (5 - n) * m :=
      ⟨_, min_le_left .., min_le_right .., by rw [min_def]; split; zify [x] at y ⊢; linarith only [y]; /-> h✝ : ¬amin (w % 2) * (H - K j) ≤ amin w * H  ⊢ 8388608 ≤ 4096 * H + (5 - n) * (amin w * H) -/ linarith only [B.1]⟩
    grw [hc u] at s; rify [x] at p q s
    --> p : ↑m ≤ ↑(amin (w % 2)) * (↑H - ↑(K j));  q : ↑m ≤ ↑(amin w) * ↑H
    --> s : 8388608 ≤ 4096 * ↑H + ↑(#D) * ↑m
    grw [sum_le_card_nsmul D _ (-m / 4096 : ℝ) fun k i => ?_, nsmul_eq_mul]; /-> ⊢ 2048 + ↑(#D) * (-↑m / 4096) ≤ ↑H -/ linarith only [s]
    --> k : ℕ;  i : k ∈ D  ⊢ a k * (↑(if t k = 0 then K k else 0) - ↑H) ≤ -↑m / 4096
    have b := (hD k i).2.1; have z := a0 k i; have l := l k (sub i); rify at l x
    --> b : ↑(amin (if t k = 0 then w % 2 else w)) ≤ 4096 * a k;  z : 0 ≤ a k;  l : ↑(K k) ≤ ↑(K j)
    --> x : ↑(K j) ≤ ↑H
    split_ifs at b ⊢; nlinarith only [p, b, z, l, x]; grw [b] at q; push_cast; /-> q : ↑m ≤ 4096 * a k * ↑H;  h✝ : ¬t k = 0;  b : ↑(amin w) ≤ 4096 * a k  ⊢ a k * (0 - ↑H) ≤ -↑m / 4096 -/ linarith only [q]
  --> u : ¬(nrm q = 1 ∧ q ≠ E (op e));  B : ∑ k ∈ range 6, (K k - H) - H = 0
  --> ⊢ 0 + ∑ x ∈ D, a x * (↑(if t x = 0 then K x else 0) - ↑H) ≤ ↑H
  rw [Nat.sub_eq_zero_iff_le] at B
  --> B : ∑ k ∈ range 6, (K k - H) ≤ H
  grw [← sub, ← Nat.cast_le (α := ℝ), Nat.cast_sum] at B
  --> B : ∑ x ∈ D, ↑(K x - H) ≤ ↑H
  rw [zero_add]; refine le_trans (sum_le_sum fun k m => ?_) B
  --> k : ℕ;  m : k ∈ D  ⊢ a k * (↑(if t k = 0 then K k else 0) - ↑H) ≤ ↑(K k - H)
  have := a0 k m; split; grw [le_ts, (hD k m).2.2 ‹_›, one_mul]; grw [le_ts]; /-> this : 0 ≤ a k;  h✝ : ¬t k = 0  ⊢ a k * ↑(0 - H) ≤ ↑(K k - H) -/ simp
namespace Var
variable (S : Var v c s W)
include S
theorem weak' (I : Ent W M p e) (a : ty M p ≠ 0) (b : ty M p ≠ 2) : 0 < muOf (MODEL v) (ty M p) ∧ s.1 M p * (muOf (MODEL v) (ty M p) + 4096 * (c.la * cA s M p)) = 4096 := by
  have w := S.weak (M := M) (p := p) (by have := ty_lt M p; /-> this : ty M p < 4  ⊢ ty M p % 2 = 1 -/ omega)
  --> w : s.1 M p * ((if ty M p = 1 then c.mu else 1) + c.la * cA s M p) = 1
  have := (fact2 v S.lt).2.2.1
  --> this : 2100 ≤ mMu (MODEL v)
  unfold muOf; split_ifs at w ⊢ with t <;> refine ⟨om%, ?_⟩
  --> t : ty M p = 1;  w : s.1 M p * (c.mu + c.la * cA s M p) = 1
  --> ⊢ s.1 M p * (↑(mMu (MODEL v)) + 4096 * (c.la * cA s M p)) = 4096
  · obtain ⟨d, m⟩ : ∃ d, (p, d + 2) ∈ M := by
      clear * - t
      induction M with
      --> t : ty [] p = 1  ⊢ ∃ d, (p, d + 2) ∈ []
      | nil => cases t
      --> m : Z3 × ℕ;  M : List (Z3 × ℕ);  ih : ty M p = 1 → ∃ d, (p, d + 2) ∈ M;  t : ty (m :: M) p = 1
      --> ⊢ ∃ d, (p, d + 2) ∈ m :: M
      | cons m M ih => by_cases p = m.1; exact ⟨m.2 - 2, by grind -ring -linarith [ty]⟩; /-> h✝ : ¬p = m.1 -/ grind -ring -linarith [ty]
    rw [S.mu (I.wk _ _ m).1] at w; /-> w : s.1 M p * (↑(mMu (MODEL v)) / 4096 + c.la * cA s M p) = 1 -/ linarith
  --> t : ¬ty M p = 1;  w : s.1 M p * (1 + c.la * cA s M p) = 1
  --> ⊢ s.1 M p * (↑4096 + 4096 * (c.la * cA s M p)) = 4096
  push_cast; /-> ⊢ s.1 M p * (4096 + 4096 * (c.la * cA s M p)) = 4096 -/ linarith
theorem rule_lo (I : Ent W M p e) (b : ty M p ≠ 2) {m h : ℕ} (u : ℕ → ℝ) (hm : #(lvs M p) ≤ m) (hh : ∑ k ∈ lvs M p, u k ≤ h / 4096)
    (hu : ∀ k < 6, Live M p k → ∀ M', Ext W M p k M' → s.1 M' (p + E k) ≤ u k) : loB (MODEL v) (ty M p) m h ≤ 4096 * s.1 M p := by
  let w k := if Live M p k then u k else 0
  have U k (l : k ∈ range 6) M' (X : Ext W M p k M') : cv s M M' p k ≤ w k := by rw [cv_eq]; /-> ⊢ (if Live M p k then s.1 M' (p + E k) else 0) ≤ w k -/ gz
  rw [lvs, sum_filter] at hh
  --> hh : (∑ a ∈ range 6, if Live M p a then u a else 0) ≤ ↑h / 4096
  have l0 := S.ok.la0; have x0 := (S.x0 M p).1; have A0 := S.cA0 M p
  --> l0 : 0 < c.la;  x0 : 0 ≤ s.1 M p;  A0 : 0 ≤ cA s M p
  have H : c.la * h ≤ upLam (MODEL v) h := by grw [upLam_eq, ← le_fl1, S.la]; push_cast; /-> ⊢ ↑(mLam (MODEL v)) / 16777216 * ↑h ≤ ↑(mLam (MODEL v)) * ↑h / 16777216 -/ linarith
  unfold loB; split_ifs with t
  --> t : ty M p = 0  ⊢ ↑(loN (MODEL v) m h) ≤ 4096 * s.1 M p
  · rw [loN_eq]; generalize newton _ _ _ _ = q
    --> q : ℕ  ⊢ ↑(33554432 / (8192 + loY m (upLam (MODEL v) h) q)) ≤ 4096 * s.1 M p
    have ⟨y1, y2⟩ := max_le_iff.1 (loY_eq m (upLam (MODEL v) h) q).ge
    --> y1 : upLam (MODEL v) h - q ≤ loY m (upLam (MODEL v) h) q
    --> y2 : q * q * m / 16384 + 1 ≤ loY m (upLam (MODEL v) h) q
    generalize loY _ _ _ = Y at *
    --> Y : ℕ;  y1 : upLam (MODEL v) h - q ≤ Y;  y2 : q * q * m / 16384 + 1 ≤ Y
    --> ⊢ ↑(33554432 / (8192 + Y)) ≤ 4096 * s.1 M p
    grw [← Nat.cast_le (α := ℝ), ← le_ts, ← H] at y1; grw [← Nat.cast_le (α := ℝ), ← le_fl1, ← hm] at y2
    --> y1 : c.la * ↑h - ↑q ≤ ↑Y;  y2 : ↑(q * q * #(lvs M p)) / ↑16384 ≤ ↑Y
    have : c.la ^ 2 * ∑ k ∈ range 6, ca s M p k * (cC s M p k - s.2 false ((p, 1) :: M) p (p + E k) 1) ≤ ∑ k ∈ range 6, (Y / 4096 * c.la * ca s M p k + if Live M p k then (q / 8192 : ℝ) ^ 2 else 0) := by
      rw [mul_sum]; refine sum_le_sum fun k l => ?_
      --> k : ℕ;  l : k ∈ range 6  ⊢ c.la ^ 2 * (ca s M p k * …) ≤ ↑Y / 4096 * c.la * ca s M p k + …
      split_ifs with L; swap; simp only [ca, cv_eq, if_neg L]; /-> L : ¬Live M p k  ⊢ c.la ^ 2 * (0 * (cC s M p k - s.2 false ((p, 1) :: M) p (p + E k) 1)) ≤ ↑Y / 4096 * c.la * 0 + 0 -/ simp
      --> L : Live M p k  ⊢ … ≤ ↑Y / 4096 * c.la * ca s M p k + (↑q / 8192) ^ 2
      have a0 := S.ca0 M p k
      --> a0 : 0 ≤ ca s M p k
      have : cC s M p k ≤ h / 4096 - ca s M p k := by
        grw [← hh, ca, U k l _ (.inl rfl), ← sum_erase_eq_sub l]
        --> ⊢ cC s M p k ≤ ∑ x ∈ (range 6).erase k, if Live M p x then u x else 0
        exact sum_le_sum fun j i => U j (mem_erase.1 i).2 _ (.inr (.inr ⟨k, mem_range.1 l, (mem_erase.1 i).1.symm, rfl⟩))
      grw [this, ← (S.p0 ..).1, ← y1]; /-> ⊢ c.la ^ 2 * (ca s M p k * (↑h / 4096 - ca s M p k - 0)) ≤ (c.la * ↑h - ↑q) / 4096 * c.la * ca s M p k + (↑q / 8192) ^ 2 -/ linarith [sq_nonneg (c.la * ca s M p k - q / 8192)]
    rw [sum_add_distrib, ← mul_sum, ← cA, ← sum_filter, ← lvs, sum_const, nsmul_eq_mul] at this
    --> this : … ≤ ↑Y / 4096 * c.la * cA s M p + ↑(#(lvs M p)) * (↑q / 8192) ^ 2
    grw [fl_le, div_le_iff₀ pos%]; push_cast at y2 ⊢
    --> y2 : ↑q * ↑q * ↑(#(lvs M p)) / 16384 ≤ ↑Y  ⊢ 33554432 ≤ 4096 * s.1 M p * (8192 + ↑Y)
    refine le_of_mul_le_mul_right ?_ (pos% : 0 < 1 + c.la * cA s M p)
    --> ⊢ 33554432 * (1 + c.la * cA s M p) ≤ 4096 * s.1 M p * (8192 + ↑Y) * (1 + c.la * cA s M p)
    linear_combination 2 ^ 24 * (S.pair t + s.1 M p * this) + 4096 * s.1 M p * y2
  --> t : ¬ty M p = 0  ⊢ ↑(loW (MODEL v) (muOf (MODEL v) (ty M p)) h) ≤ 4096 * s.1 M p
  have ⟨m0, w⟩ := S.weak' I t b
  --> U : ∀ k ∈ range 6, ∀ (M' : Mk Z3), Ext W M p k M' → cv s M M' p k ≤ w✝ k
  --> m0 : 0 < muOf (MODEL v) (ty M p)
  --> w : s.1 M p * (↑(muOf (MODEL v) (ty M p)) + 4096 * (c.la * cA s M p)) = 4096
  replace w := w.ge; grw [cA, (sum_le_sum fun k l => U k l _ (.inl rfl) : ∑ k ∈ range 6, ca s M p k ≤ _).trans hh] at w
  --> w : 4096 ≤ s.1 M p * (↑(muOf (MODEL v) (ty M p)) + 4096 * (c.la * (↑h / 4096)))
  grw [loW_eq, fl_le, div_le_iff₀ pos%, Nat.cast_add, ← H]; push_cast; /-> ⊢ 16777216 ≤ 4096 * s.1 M p * (↑(muOf (MODEL v) (ty M p)) + c.la * ↑h) -/ linarith
theorem rule_hi (I : Ent W M p e) (b : ty M p ≠ 2) {l m : ℕ} (hl : l ≤ 4096 * cA s M p)
    (hu : ty M p = 0 → m < l → ∀ k ∈ range 6, l - m ≤ 4096 * (cC s M p k - s.2 false ((p, 1) :: M) p (p + E k) 1)) : 4096 * s.1 M p ≤ hiB (MODEL v) (ty M p) l m := by
  have l0 := S.ok.la0; have x0 := (S.x0 M p).1; have A0 := S.cA0 M p
  --> l0 : 0 < c.la;  x0 : 0 ≤ s.1 M p;  A0 : 0 ≤ cA s M p
  have H (l : ℕ) : (mLam (MODEL v) * l / 16777216 : ℕ) ≤ c.la * l := by grw [fl_le, S.la]; push_cast; /-> ⊢ ↑(mLam (MODEL v)) * ↑l / 16777216 ≤ ↑(mLam (MODEL v)) / 16777216 * ↑l -/ linarith
  have L := H l; grw [hl] at L
  --> L : ↑(mLam (MODEL v) * l / 16777216) ≤ c.la * (4096 * cA s M p)
  unfold hiB; split_ifs with t
  --> t : ty M p = 0  ⊢ 4096 * s.1 M p ≤ ↑(hiN (MODEL v) l m)
  · grw [hiN_eq, ← le_fl1, le_div_iff₀ pos%, Nat.cast_add, hiY_eq, fl_le, Nat.cast_mul, H (l - m)]
    --> ⊢ 4096 * s.1 M p * (↑8192 + c.la * ↑(l - m) * ↑(mLam (MODEL v) * l / 16777216) / ↑(4096 + mLam (MODEL v) * l / 16777216)) ≤ ↑33554432
    obtain h | h := le_or_gt l m
    --> h : l ≤ m
    · simp [h]; /-> ⊢ 4096 * s.1 M p * 8192 ≤ 33554432 -/ linarith [S.x1 t]
    --> h : m < l
    have := sum_le_sum fun k l => mul_le_mul_of_nonneg_left (hu t h k l) (S.ca0 M p k)
    --> this : ∑ i ∈ range 6, ca s M p i * (↑l - ↑m) ≤ ∑ i ∈ range 6, ca s M p i * (4096 * (cC s M p i - s.2 false ((p, 1) :: M) p (p + E i) 1))
    simp only [← sum_mul, mul_left_comm _ (4096 : ℝ), ← mul_sum, ← Nat.cast_sub h.le] at this
    --> this : (∑ i ∈ range 6, ca s M p i) * ↑(l - m) ≤ 4096 * ∑ i ∈ range 6, ca s M p i * …
    rw [← cA] at this
    --> this : cA s M p * ↑(l - m) ≤ 4096 * ∑ i ∈ range 6, ca s M p i * (cC s M p i - s.2 false ((p, 1) :: M) p (p + E i) 1)
    generalize _ / 16777216 = a at *
    --> a : ℕ;  L : ↑a ≤ c.la * (4096 * cA s M p)
    --> ⊢ 4096 * s.1 M p * (↑8192 + c.la * ↑(l - m) * ↑a / ↑(4096 + a)) ≤ ↑33554432
    grw [mul_div_assoc, show (a / (4096 + a : ℕ) : ℝ) ≤ c.la * cA s M p / (1 + c.la * cA s M p) by rw [div_le_div_iff₀ pos% pos%]; push_cast; /-> ⊢ ↑a * (1 + c.la * cA s M p) ≤ c.la * cA s M p * (4096 + ↑a) -/ linarith]
    --> ⊢ 4096 * s.1 M p * (↑8192 + c.la * ↑(l - m) * (c.la * cA s M p / (1 + c.la * cA s M p))) ≤ ↑33554432
    push_cast; field_simp
    --> ⊢ 4096 * s.1 M p * (8192 * (1 + c.la * cA s M p) + c.la ^ 2 * ↑(l - m) * cA s M p) ≤ (1 + c.la * cA s M p) * 33554432
    linear_combination 4096 * s.1 M p * c.la ^ 2 * this - 2 ^ 24 * S.pair t
  --> t : ¬ty M p = 0  ⊢ 4096 * s.1 M p ≤ ↑(hiW (MODEL v) (muOf (MODEL v) (ty M p)) l)
  have ⟨m0, w⟩ := S.weak' I t b
  --> m0 : 0 < muOf (MODEL v) (ty M p)
  --> w : s.1 M p * (↑(muOf (MODEL v) (ty M p)) + 4096 * (c.la * cA s M p)) = 4096
  grw [hiW_eq, ← le_fl1, le_div_iff₀ pos%, Nat.cast_add, L]; push_cast; /-> ⊢ 4096 * s.1 M p * (↑(muOf (MODEL v) (ty M p)) + c.la * (4096 * cA s M p)) ≤ 16777216 -/ linarith
theorem crude (I : Ent W M p e) (b : ty M p ≠ 2) : 4096 * s.1 M p ≤ (if ty M p = 1 then hiW (MODEL v) (mMu (MODEL v)) 0 else 4096 : ℕ) := by
  by_cases z : ty M p = 0; /-> z : ty M p = 0 -/ simpa [z] using S.x1 z
  --> z : ¬ty M p = 0
  have l0 := S.ok.la0; have x0 := (S.x0 M p).1; have A0 := S.cA0 M p
  --> l0 : 0 < c.la;  x0 : 0 ≤ s.1 M p;  A0 : 0 ≤ cA s M p
  split_ifs with t
  --> t : ty M p = 1  ⊢ 4096 * s.1 M p ≤ ↑(hiW (MODEL v) (mMu (MODEL v)) 0)
  · simpa [hiB, muOf, t] using S.rule_hi (l := 0) (m := 0) I b (by simpa) (by simp)
  --> t : ¬ty M p = 1  ⊢ 4096 * s.1 M p ≤ ↑4096
  have := (S.weak' I z b).2.le
  --> this : s.1 M p * (↑(muOf (MODEL v) (ty M p)) + 4096 * (c.la * cA s M p)) ≤ 4096
  grw [← A0] at this; /-> this : s.1 M p * (↑(muOf (MODEL v) (ty M p)) + 4096 * (c.la * 0)) ≤ 4096 -/ simpa [muOf, t] using this
theorem loB_ge (t m h) : (if t = 0 then loN (MODEL v) m h else loW (MODEL v) 4096 h) ≤ loB (MODEL v) t m h := by
  rw [loB]; split; /-> h✝ : t = 0  ⊢ loN (MODEL v) m h ≤ loN (MODEL v) m h -/ rfl
  --> h✝ : ¬t = 0  ⊢ loW (MODEL v) 4096 h ≤ loW (MODEL v) (muOf (MODEL v) t) h
  simp only [loW_eq, upLam_eq, muOf]; gcongr; split; /-> h✝ : t = 1  ⊢ mMu (MODEL v) ≤ 4096 -/ exacts [(fact2 v S.lt).2.2.2.1, le_rfl]
theorem amin_le (I : Ent W M p e) (d : ¬Live M p (op e)) (z : ty M p ≠ 2) (h : c.n2 ≠ 0) : amin (if ty M p = 0 then cls v else cls v + 2) ≤ 4096 * s.1 M p := by
  have ⟨_, _, a, b, _, _, _, f⟩ := fact2 v S.lt
  --> left✝⁴ : 0 < mLam (MODEL v);  left✝³ : mLam (MODEL v) ≤ 16777216;  a : 2100 ≤ mMu (MODEL v)
  --> b : mMu (MODEL v) ≤ 4096;  left✝² : cls v < 2;  left✝¹ : 0 < unit v 0;  left✝ : 0 < unit v 1
  --> f : mN2 (MODEL v) = 0 ∨ mLam (MODEL v) = 16777216 ∧ amin (cls v) ≤ loN (MODEL v) 5 (5 * hiW (MODEL v) (mMu (MODEL v)) 0) ∧ amin (cls v + 2) ≤ loW (MODEL v) 4096 (5 * hiW (MODEL v) (mMu (MODEL v)) 0)
  grw [← S.rule_lo I om% (h := 5 * hiW (MODEL v) (mMu (MODEL v)) 0) (fun _ => hiW (MODEL v) (mMu (MODEL v)) 0 / 4096) (lvs_card d), ← S.loB_ge, Nat.cast_le]
  --> ⊢ amin … ≤ if ty M p = 0 then loN (MODEL v) 5 (5 * hiW (MODEL v) (mMu (MODEL v)) 0) else loW (MODEL v) 4096 (5 * hiW (MODEL v) (mMu (MODEL v)) 0)
  · split <;> simp only [f.resolve_left (S.n2 ▸ h)]
  --> ⊢ ∑ k ∈ lvs M p, ↑(hiW (MODEL v) (mMu (MODEL v)) 0) / 4096 ≤ ↑(5 * hiW (MODEL v) (mMu (MODEL v)) 0) / 4096
  · grw [sum_const, nsmul_eq_mul, lvs_card d]; push_cast; /-> ⊢ 5 * (↑(hiW (MODEL v) (mMu (MODEL v)) 0) / 4096) ≤ 5 * ↑(hiW (MODEL v) (mMu (MODEL v)) 0) / 4096 -/ linarith
  --> ⊢ ∀ k < 6, Live M p k → ∀ (M' : Mk Z3), Ext W M p k M' → s.1 M' (p + E k) ≤ ↑(hiW (MODEL v) (mMu (MODEL v)) 0) / 4096
  intro k l L M' X
  --> k : ℕ;  l : k < 6;  L : Live M p k;  M' : Mk Z3;  X : Ext W M p k M'
  grw [le_div_iff₀' pos%, S.crude (X.ent I l) (X.ty1 l ▸ L.1), Nat.cast_le]
  --> ⊢ (if ty M' (p + E k) = 1 then hiW (MODEL v) (mMu (MODEL v)) 0 else 4096) ≤ hiW (MODEL v) (mMu (MODEL v)) 0
  split; /-> h✝ : ty M' (p + E k) = 1  ⊢ hiW (MODEL v) (mMu (MODEL v)) 0 ≤ hiW (MODEL v) (mMu (MODEL v)) 0 -/ rfl
  --> h✝ : ¬ty M' (p + E k) = 1  ⊢ 4096 ≤ hiW (MODEL v) (mMu (MODEL v)) 0
  rw [hiW_eq]; /-> ⊢ 4096 ≤ 16777216 / (mMu (MODEL v) + mLam (MODEL v) * 0 / 16777216) + 1 -/ exact Nat.le_succ_of_le ((Nat.le_div_iff_mul_le om%).2 om%)
theorem pi_le {m r b} {κ : ℝ} (k0 : 0 ≤ κ) (I : Ent W M p e) (d : ty M (p + E (op e)) = 2) (C : Cn w x m M o) (hw : w < 2) (hx : x < 6 → ty M (o + E x) = 0 → p = o + E x ∧ e = x) (hr : r = 10 ∨ r < 10 ∧ c.n2 ≤ n + r ∧ c.n2 ≠ 1000)
    (hn : o - p = E (op e) → n < 2) (hk : ∀ l, n + nrm (o - p) ≤ l → c.r b l ≤ κ) : 2048 * s.2 b M o p n ≤ κ * Hb (cls v + 2 * w) m r e (o - p) := by
  refine le_of_forall_pos_le_add fun ε h => ?_
  --> ε : ℝ;  h : 0 < ε  ⊢ 2048 * s.2 b M o p n ≤ κ * ↑(Hb (cls v + 2 * w) m r e (o - p)) + ε
  obtain ⟨N, h⟩ := exists_pow_lt_of_lt_one (x := ε / 2048) (y := 12 / 13) pos% num%
  --> N : ℕ;  h : (12 / 13) ^ N < ε / 2048
  grw [← show 2048 * (12 / 13) ^ N ≤ ε by linarith]; clear! ε
  --> ⊢ 2048 * s.2 b M o p n ≤ κ * ↑(Hb (cls v + 2 * w) m r e (o - p)) + 2048 * (12 / 13) ^ N
  induction N generalizing M p e m r n κ with
  --> ⊢ 2048 * s.2 b M o p n ≤ κ * ↑(Hb (cls v + 2 * w) m r e (o - p)) + 2048 * (12 / 13) ^ 0
  | zero => grw [(S.p0 ..).2]; simp; /-> ⊢ 0 ≤ κ * ↑(Hb (cls v + 2 * w) m r e (o - p)) -/ pos
  | succ N ih =>
  --> ih : ∀ {p : Z3} {e n : ℕ} {M : Mk Z3} {m r : ℕ} {κ : ℝ}, 0 ≤ κ → Ent W M p e → ty M (p + E (op e)) = 2 → Cn w x m M o → (x < 6 → ty M (o + E x) = 0 → p = o + E x ∧ e = x) → r = 10 ∨ r < 10 ∧ c.n2 ≤ n + r ∧ c.n2 ≠ 1000 → (o - p = E (op e) → n < 2) → (∀ (l : ℕ), n + nrm (o - p) ≤ l → c.r b l ≤ κ) → 2048 * s.2 b M o p n ≤ κ * ↑(Hb (cls v + 2 * w) m r e (o - p)) + 2048 * (12 / 13) ^ N
  --> ⊢ 2048 * s.2 b M o p n ≤ κ * ↑(Hb (cls v + 2 * w) m r e (o - p)) + 2048 * (12 / 13) ^ (N + 1)
  by_cases! z : ty M p ≠ 0 ∨ c.n2 = 0; rw [S.pz z, mul_zero]; /-> z : ty M p ≠ 0 ∨ c.n2 = 0  ⊢ 0 ≤ κ * ↑(Hb (cls v + 2 * w) m r e (o - p)) + 2048 * (12 / 13) ^ (N + 1) -/ pos
  --> z : ty M p = 0 ∧ c.n2 ≠ 0
  have ne : o - p ≠ 0 := sub_ne_zero.2 fun e => by simp [← e, C.2.1] at z
  have n0 := nrm_zero.not.2 ne
  --> n0 : ¬nrm (o - p) = 0
  have R := S.line b n z.1 C.2.2.1
  --> R : s.2 b M o p n * (1 + c.la * cA s M p) = (if ∃ k < 6, o = p + E k then c.r b (n + 1) else 0) + ∑ k ∈ range 6, ca s M p k * s.2 b ((p, 1) :: M) o (p + E k) (n + 1)
  have A0 := S.cA0 M p
  --> A0 : 0 ≤ cA s M p
  have A1 : cA s M p ≤ 12 := (sum_le_card_nsmul _ _ 2 fun k _ => by rw [ca, cv_eq]; split; exact (S.x0 ..).2; simp).trans num%
  obtain ⟨κ, k0, k1, hk, f⟩ : ∃ x, 0 ≤ x ∧ x ≤ κ ∧ (∀ l, n + nrm (o - p) ≤ l → c.r b l ≤ x) ∧ (x = 0 ∨ r = 10 ∨ nrm (o - p) ≤ r) := by
    by_cases f : r = 10 ∨ nrm (o - p) ≤ r
    --> f : r = 10 ∨ nrm (o - p) ≤ r
    exacts [⟨κ, k0, le_rfl, hk, .inr f⟩, ⟨0, le_rfl, k0, fun l h => (if_pos om%).le, .inl rfl⟩]
  --> ⊢ 2048 * s.2 b M o p n ≤ κ✝ * ↑(Hb (cls v + 2 * w) m r e (o - p)) + 2048 * (12 / 13) ^ (N + 1)
  grw [← k1]; have := (fact2 v S.lt).2.2.2.2.1
  --> this : cls v < 2
  --> ⊢ 2048 * s.2 b M o p n ≤ κ * ↑(Hb (cls v + 2 * w) m r e (o - p)) + 2048 * (12 / 13) ^ (N + 1)
  have X k : Ext W M p k _ := .inl rfl
  --> X : ∀ (k : ℕ), Ext W M p k ((p, 1) :: M)
  have B f := mul_le_mul_of_nonneg_left (Hb_step (r := r) (w := cls v + 2 * w) (fun k => ty M (p + E k)) om% C.1 om% I.lt ne f (D := {k ∈ range 6 | Use w (ty M (p + E k))}) (a := ca s M p) (fun k i => by
    --> f : r = 10 ∨ nrm (o - p) ≤ r;  k : ℕ;  i : k ∈ {k ∈ range 6 | Use w (ty M (p + E k))}
    --> ⊢ (k < 6 ∧ k ≠ op e ∧ o - p ≠ E k) ∧ ↑(amin (if ty M (p + E k) = 0 then (cls v + 2 * w) % 2 else cls v + 2 * w)) ≤ 4096 * ca s M p k ∧ (ty M (p + E k) = 0 → ca s M p k ≤ 1)
    have ⟨l, t⟩ := mem_filter.1 i
    --> l : k ∈ range 6;  t : Use w (ty M (p + E k))
    rw [mem_range] at l; unfold Use at t
    --> l : k < 6;  t : ty M (p + E k) = 0 ∨ w = 1 ∧ ty M (p + E k) ≠ 2
    have y : k ≠ op e := by rintro rfl; /-> i : op e ∈ {k ∈ range 6 | Use w (ty M (p + E k))};  l : op e < 6;  t : ty M (p + E (op e)) = 0 ∨ w = 1 ∧ ty M (p + E (op e)) ≠ 2  ⊢ False -/ omega
    have L : Live M p k := ⟨om%, ty_zero.1 z.1 _, fun h => y (by rw [← ((I.wk _ _ h).2.2 (by simp [E_op, z.1])).2, op_op k l])⟩
    have T := (X k).ty1 l
    --> T : ty ((p, 1) :: M) (p + E k) = ty M (p + E k)
    rw [ca, cv_eq, if_pos L]
    --> ⊢ (k < 6 ∧ k ≠ op e ∧ o - p ≠ E k) ∧ … ≤ 4096 * s.1 ((p, 1) :: M) (p + E k) ∧ (ty M (p + E k) = 0 → s.1 ((p, 1) :: M) (p + E k) ≤ 1)
    exact ⟨⟨l, y, fun e => by simp [← e, C.2.1] at t⟩, (S.amin_le ((X k).ent I l) ((X k).dead l) om% z.2).trans_eq' (by rw [T]; congr 2; split <;> omega), fun h => S.x1 (T.trans h)⟩) fun h => by
    --> f : r = 10 ∨ nrm (o - p) ≤ r;  h : nrm (o - p) = 1 ∧ o - p ≠ E (op e)
    --> ⊢ 5 - m ≤ #({k ∈ range 6 | Use w (ty M (p + E k))})
    obtain ⟨k, l, e⟩ := nrm_one.1 (nrm_neg.trans h.1)
    --> I : Ent W M p e✝;  d : ty M (p + E (op e✝)) = 2
    --> hx : x < 6 → ty M (o + E x) = 0 → p = o + E x ∧ e✝ = x;  hn : o - p = E (op e✝) → n < 2
    --> h : nrm (o - p) = 1 ∧ o - p ≠ E (op e✝);  k : ℕ;  l : k < 6;  e : -(o - p) = E k
    have u : o + E k = p := by simp [← e]
    simpa only [u, z.1, true_imp_iff, tsub_le_iff_left] using C.2.2.2 k l (by rintro rfl; simp [(hx l (u ▸ z.1)).2, E_op, ← u] at h)) k0
  --> B : r = 10 ∨ nrm (o - p) ≤ r → κ * ((if nrm (o - p) = 1 ∧ o - p ≠ E (op e) then 2048 else 0) + ∑ k ∈ range 6 with Use w (ty M (p + E k)), ca s M p k * (↑(if ty M (p + E k) = 0 then Hb (cls v + 2 * w) (if nrm (o - p) = 2 ∧ m < 5 then m + 1 else m) (if r = 10 then r else r - 1) k (o - p - E k) else 0) - ↑(Hb (cls v + 2 * w) m r e (o - p)))) ≤ κ * ↑(Hb (cls v + 2 * w) m r e (o - p))
  replace B := f.elim (fun e => by simp only [e, zero_mul, le_rfl]) B
  --> B : κ * ((if nrm (o - p) = 1 ∧ o - p ≠ E (op e) then 2048 else 0) + ∑ k ∈ range 6 with Use w (ty M (p + E k)), ca s M p k * (↑(if ty M (p + E k) = 0 then Hb (cls v + 2 * w) (if nrm (o - p) = 2 ∧ m < 5 then m + 1 else m) (if r = 10 then r else r - 1) k (o - p - E k) else 0) - ↑(Hb (cls v + 2 * w) m r e (o - p)))) ≤ κ * ↑(Hb (cls v + 2 * w) m r e (o - p))
  have r2 : (∑ k ∈ range 6, ca s M p k * s.2 b ((p, 1) :: M) o (p + E k) (n + 1)) * 2048 ≤ cA s M p * (κ * Hb (cls v + 2 * w) m r e (o - p) + 2048 * (12 / 13) ^ N) +
      κ * ∑ k ∈ range 6 with Use w (ty M (p + E k)), ca s M p k * ((if ty M (p + E k) = 0 then Hb (cls v + 2 * w) (if nrm (o - p) = 2 ∧ m < 5 then m + 1 else m) (if r = 10 then r else r - 1) k (o - p - E k) else 0 : ℕ) - Hb (cls v + 2 * w) m r e (o - p)) := by
    rw [cA, sum_filter, sum_mul, sum_mul, mul_sum, ← sum_add_distrib]
    --> ⊢ ∑ i ∈ range 6, ca s M p i * s.2 b ((p, 1) :: M) o (p + E i) (n + 1) * 2048 ≤ ∑ x ∈ range 6, (ca s M p x * … + κ * if Use w (ty M (p + E x)) then ca s M p x * (↑(if ty M (p + E x) = 0 then Hb (cls v + 2 * w) … (if r = 10 then r else r - 1) x (o - p - E x) else 0) - ↑(Hb (cls v + 2 * w) m r e (o - p))) else 0)
    refine sum_le_sum fun k l => ?_
    --> k : ℕ;  l : k ∈ range 6
    --> ⊢ ca s M p k * s.2 b ((p, 1) :: M) o (p + E k) (n + 1) * 2048 ≤ ca s M p k * … + κ * if Use w (ty M (p + E k)) then ca s M p k * (↑(if ty M (p + E k) = 0 then Hb (cls v + 2 * w) … (if r = 10 then r else r - 1) k (o - p - E k) else 0) - ↑(Hb (cls v + 2 * w) m r e (o - p))) else 0
    rw [mem_range] at l
    --> l : k < 6
    have a0 := S.ca0 M p k; have := nrm_sub (o - p) k
    --> a0 : 0 ≤ ca s M p k;  this : nrm (o - p - E k) ≤ nrm (o - p) + 1 ∧ nrm (o - p) ≤ nrm (o - p - E k) + 1
    by_cases t : ty M (p + E k) = 0; swap
    --> t : ¬ty M (p + E k) = 0
    · rw [S.pz (.inl ((X k).ty1 l ▸ t)), if_neg t]; /-> ⊢ ca s M p k * 0 * 2048 ≤ … + κ * if Use w (ty M (p + E k)) then ca s M p k * (↑0 - ↑(Hb (cls v + 2 * w) m r e (o - p))) else 0 -/ split <;> simp [mul_add, mul_left_comm κ, add_assoc] <;> pos
    --> t : ty M (p + E k) = 0
    rw [if_pos t, if_pos (Or.inl t), sub_sub] at *
    --> this : nrm (o - (p + E k)) ≤ nrm (o - p) + 1 ∧ nrm (o - p) ≤ nrm (o - (p + E k)) + 1
    --> ⊢ … ≤ … + κ * (ca s M p k * (↑(Hb (cls v + 2 * w) … (if r = 10 then r else r - 1) k (o - (p + E k))) - ↑(Hb (cls v + 2 * w) m r e (o - p))))
    linear_combination ca s M p k * ih (n := n + 1) (r := if r = 10 then r else r - 1) k0 ((X k).ent I l) ty_back (C.step z.1) (fun a b => have ⟨b, c⟩ := ty_cons0.1 b; (b (hx a c).1.symm).elim) (by split <;> omega) (by simp [E_op, ← sub_sub, ne]) fun l h => hk l om%
  rw [S.ok.lp.resolve_left z.2] at R
  --> R : s.2 b M o p n * (1 + 1 * cA s M p) = …
  refine le_of_mul_le_mul_right ?_ (pos% : 0 < 1 + cA s M p)
  --> ⊢ 2048 * s.2 b M o p n * (1 + cA s M p) ≤ (… + 2048 * (12 / 13) ^ (N + 1)) * (1 + cA s M p)
  linear_combination 2048 * R + rew_le k0 hn hk + r2 + B + (2048 / 13 * (12 / 13) ^ N : ℝ) * A1
theorem pi_top {m} (I : Ent W M p e) (C : Cn w x m ((p, 1) :: M) p) (hw : w < 2 ∧ (x < 6 → x = k)) (l : k < 6) : 2048 * s.2 false ((p, 1) :: M) p (p + E k) 1 ≤ pTop v (6 * w + m) := by
  have X : Ext W M p k _ := .inl rfl
  --> X : Ext W M p k ((p, 1) :: M)
  have := S.ok; have := E_d k l
  --> this✝ : c.Ok;  this : ↑(dX k) = (E k).1 + 1 ∧ ↑(dY k) = (E k).2.1 + 1 ∧ ↑(dZ k) = (E k).2.2 + 1
  have := C.1
  --> this : m < 6
  grw [S.pi_le (r := min (c.n2 - 1) 10) zero_le_one (X.ent I l) ty_back C hw.1 (fun h => by simp [hw.2 h]) om% om% fun _ _ => (c.r01 ..).2, ← (fact5 v S.lt _ om%).2 k l, one_mul, S.n2, Hb, at3]
  --> ⊢ ↑(hb (cls v + 2 * w) m (min (mN2 (MODEL v) - 1) 10) k (enc (p - (p + E k)).1) (enc (p - (p + E k)).2.1) (enc (p - (p + E k)).2.2)) ≤ ↑(hb (cls v + 2 * ((6 * w + m) / 6)) ((6 * w + m) % 6) (min (mN2 (MODEL v) - 1) 10) k (257 - dX k) (257 - dY k) (257 - dZ k))
  apply le_of_eq; /-> ⊢ ↑(hb (cls v + 2 * w) m (min (mN2 (MODEL v) - 1) 10) k (enc (p - (p + E k)).1) (enc (p - (p + E k)).2.1) (enc (p - (p + E k)).2.2)) = ↑(hb (cls v + 2 * ((6 * w + m) / 6)) ((6 * w + m) % 6) (min (mN2 (MODEL v) - 1) 10) k (257 - dX k) (257 - dY k) (257 - dZ k)) -/ congr <;> (try simp [enc]) <;> omega
end Var

end Numerics
end
end

section -- P.C2

/-! A priori bounds that are linear in the marks, improved layer by layer. -/
noncomputable section
namespace Numerics
open Finset
variable {p q o : Z3} {k l e v n g t : ℕ} {M M' : Mk Z3} {c : Par} {s : Fld Z3} {W : Prop}
def ms (K : ℕ → Z3 → ℕ) (M : Mk Z3) (p : Z3) := (M.map fun m => K (3 - min m.2 2) (m.1 - p)).sum
theorem ms_cons (K m) : ms K (m :: M) p = K (3 - min m.2 2) (m.1 - p) + ms K M p := rfl
def Kn (v n g e t : ℕ) := at3 (kern v n g t e)
def Ks (v n g e t : ℕ) (q : Z3) := ∑ k ∈ (range 6).erase (op e), Kn v n g k t (q - E k)
theorem Kn_far (h : n < nrm q) (l : n ≤ 6) : Kn v n g e t q = 0 := (kern_eq ..).trans (if_pos (by simp only [dist3_eq, adiff_eq, enc, nrm] at *; /-> h : n < q.1.natAbs + q.2.1.natAbs + q.2.2.natAbs  ⊢ n < max (q.1 + 256).toNat 256 - min (q.1 + 256).toNat 256 + (max (q.2.1 + 256).toNat 256 - min (q.2.1 + 256).toNat 256) + (max (q.2.2 + 256).toNat 256 - min (q.2.2 + 256).toNat 256) -/ gz))
theorem Ks_far (h : n + 1 < nrm q) (l : n ≤ 6) : Ks v n g e t q = 0 := sum_eq_zero fun k _ => Kn_far (by have := nrm_sub q k; omega) l
theorem sum_skip (f : ℕ → ℕ) : ∑ k ∈ range 6, (if k = opp e then 0 else f k) = ∑ k ∈ (range 6).erase (op e), f k := by simp [← filter_ne', sum_filter, opp_op]
theorem Ks_eq (h : nrm q ≤ 250) : ksum v n g t e (enc q.1) (enc q.2.1) (enc q.2.2) = Ks v n g e t q := by
  rw [ksum_eq, sum_skip]; /-> ⊢ ∑ k ∈ (range 6).erase (op e), kern v n g t k (enc q.1 + 1 - dX k) (enc q.2.1 + 1 - dY k) (enc q.2.2 + 1 - dZ k) = Ks v n g e t q -/ exact sum_congr rfl fun k m => by simp only [at_sub h (mem_range.1 (mem_erase.1 m).2), Kn]
theorem ms_Ks : ∑ k ∈ (range 6).erase (op e), ms (Kn v n g k) M (p + E k) = ms (Ks v n g e) M p := by
  induction M; simp [ms]; /-> head✝ : Z3 × ℕ;  tail✝ : List (Z3 × ℕ);  tail_ih✝ : ∑ k ∈ (range 6).erase (op e), ms (Kn v n g k) tail✝ (p + E k) = ms (Ks v n g e) tail✝ p  ⊢ ∑ k ∈ (range 6).erase (op e), ms (Kn v n g k) (head✝ :: tail✝) (p + E k) = ms (Ks v n g e) (head✝ :: tail✝) p -/ simp [ms_cons, sum_add_distrib, *, Ks, sub_sub]
def Nar (M : Mk Z3) (p : Z3) (M' : Mk Z3) := M' = (p, 1) :: M ∨ M'.head!.2 = 0
theorem Ext.ms_le (X : Ext W M p k M') (h : k < 6) {K B} (f : ℕ → ℕ → ℕ → ℕ → ℕ) (e : ∀ t q, nrm q ≤ 250 → K t q = at3 (f t) q)
    (b : ∀ t < 2, ∀ j < 6, (Nar M p M' → j = op k ∨ t = 1 ∧ j ≠ k) → f (if j = k then 1 else 2) (257 - dX k) (257 - dY k) (257 - dZ k) + (if j = k then 0 else f (t + 2) (256 + dX j - dX k) (256 + dY j - dY k) (256 + dZ j - dZ k)) ≤ B) :
    ms K M' (p + E k) ≤ ms K M (p + E k) + B := by
  have := E_d k h
  --> this : ↑(dX k) = (E k).1 + 1 ∧ ↑(dY k) = (E k).2.1 + 1 ∧ ↑(dZ k) = (E k).2.2 + 1
  replace b t (i : t < 2) j (l : j < 6) (n : Nar M p M' → j = op k ∨ t = 1 ∧ j ≠ k) : K (if j = k then 1 else 2) (-E k) + (if j = k then 0 else K (t + 2) (E j - E k)) ≤ B := by
    have := E_d j l
    --> this : ↑(dX j) = (E j).1 + 1 ∧ ↑(dY j) = (E j).2.1 + 1 ∧ ↑(dZ j) = (E j).2.2 + 1
    rw [e _ _ (by simp), e _ _ ((nrm_sub ..).1.trans (by simp))]
    --> ⊢ (at3 (f (if j = k then 1 else 2)) (-E k) + if j = k then 0 else at3 (f (t + 2)) (E j - E k)) ≤ B
    refine le_of_eq_of_le ?_ (b t i j l n); unfold at3; /-> ⊢ (f (if j = k then 1 else 2) (enc (-E k).1) (enc (-E k).2.1) (enc (-E k).2.2) + if j = k then 0 else f (t + 2) (enc (E j - E k).1) (enc (E j - E k).2.1) (enc (E j - E k).2.2)) = f (if j = k then 1 else 2) (257 - dX k) (257 - dY k) (257 - dZ k) + if j = k then 0 else f (t + 2) (256 + dX j - dX k) (256 + dY j - dY k) (256 + dZ j - dZ k) -/ congr <;> simp [enc] <;> omega
  rcases X with rfl | ⟨rfl, -⟩ | ⟨j, l, n, rfl⟩
  --> b : ∀ t < 2, ∀ j < 6, (Nar M p ((p, 1) :: M) → j = op k ∨ t = 1 ∧ j ≠ k) → …
  --> ⊢ ms K ((p, 1) :: M) (p + E k) ≤ ms K M (p + E k) + B
  · have := b 0 om% _ (op_lt k) fun _ => .inl rfl
    --> this : (K (if op k = k then 1 else 2) (-E k) + if op k = k then 0 else K (0 + 2) (E (op k) - E k)) ≤ B
    skip; simp [ms_cons, show op k ≠ k by revert h; clear * -; decide +revert] at this ⊢; /-> this : K 2 (-E k) + K 2 (E (op k) - E k) ≤ B  ⊢ K 2 (-E k) + ms K M (p + E k) ≤ ms K M (p + E k) + B -/ omega
  --> b : ∀ t < 2, ∀ j < 6, (Nar M p ((p, k + 2) :: M) → j = op k ∨ t = 1 ∧ j ≠ k) → …
  --> ⊢ ms K ((p, k + 2) :: M) (p + E k) ≤ ms K M (p + E k) + B
  · have := b 0 om% k h (by simp [Nar]); simp [ms_cons] at this ⊢; /-> this : K 1 (-E k) ≤ B  ⊢ K 1 (-E k) + ms K M (p + E k) ≤ ms K M (p + E k) + B -/ omega
  --> j : ℕ;  l : j < 6;  n : j ≠ k
  --> b : ∀ t < 2, ∀ j_1 < 6, (Nar M p (shf ((p, 1) :: M) (p + E j)) → j_1 = op k ∨ t = 1 ∧ j_1 ≠ k) → (K (if j_1 = k then 1 else 2) (-E k) + if j_1 = k then 0 else K (t + 2) (E j_1 - E k)) ≤ B
  --> ⊢ ms K (shf ((p, 1) :: M) (p + E j)) (p + E k) ≤ ms K M (p + E k) + B
  have := b (1 - ty ((p, 1) :: M) (p + E j)) om% j l (by simp +contextual [Nar, shf, n])
  --> this : (K (if j = k then 1 else 2) (-E k) + if j = k then 0 else K (1 - ty ((p, 1) :: M) (p + E j) + 2) (E j - E k)) ≤ B
  simp [ms_cons, shf, n, show ∀ a, 3 - min a 1 = 1 - a + 2 by omega] at this ⊢; /-> this : K 2 (-E k) + K (1 - ty ((p, 1) :: M) (p + E j) + 2) (E j - E k) ≤ B  ⊢ K (1 - ty ((p, 1) :: M) (p + E j) + 2) (E j - E k) + (K 2 (-E k) + ms K M (p + E k)) ≤ ms K M (p + E k) + B -/ omega
def Df (v n g : ℕ) (M : Mk Z3) (p : Z3) (e : ℕ) := ms (Kn v n g e) M p + 4096 * cOn v n g (ty M p)
def fw (M : Mk Z3) (p : Z3) (k : ℕ) := {l ∈ (range 6).erase (op k) | Live M (p + E k) l}
def Claim (v : ℕ) (s : Fld Z3) (W : Prop) (n : ℕ) := ∀ M p e, Ent W M p e → ¬Live M p (op e) → ty M p ≠ 2 →
  4096 * (cMid v n 1 + cOff v n 1 + (if ty M p = 0 then bonus v n #(lvs M p) else 0 : ℕ)) ≤ 2 ^ 24 * s.1 M p + Df v n 1 M p e ∧ 2 ^ 24 * s.1 M p + 4096 * cOff v n 0 ≤ 4096 * cMid v n 0 + Df v n 0 M p e
theorem Ext.ty2 (X : Ext W M p k M') (h : k < 6) (m : l ∈ (range 6).erase (op k)) : ty M' (p + E k + E l) = ty M (p + E k + E l) ∧ (Live M' (p + E k) l ↔ Live M (p + E k) l) := by
  have t := E_two k h l gz% gz%
  --> t : nrm (E k + E l) = 2
  have a : (E k + E l : Z3) ≠ 0 := fun e => by simp [e, nrm] at t
  have b j : (E k + E l : Z3) ≠ E j := fun e => by simp [e] at t
  have c x : l + 2 ≠ min x 1 := om%
  rcases X with rfl | ⟨rfl, -⟩ | ⟨j, -, -, rfl⟩ <;> simp [Live, Opn, shf, ty, add_assoc, a, b, c]
theorem Ext.lvs_eq (X : Ext W M p k M') (h : k < 6) : lvs M' (p + E k) = fw M p k := by
  ext l; have := @lvs_sub _ _ _ (X.dead h) l; have := fun m => (X.ty2 (l := l) h m).2
  --> l : ℕ;  this✝ : l ∈ lvs M' (p + E k) → l ∈ (range 6).erase (op k)
  --> this : l ∈ (range 6).erase (op k) → (Live M' (p + E k) l ↔ Live M (p + E k) l)
  --> ⊢ l ∈ lvs M' (p + E k) ↔ l ∈ fw M p k
  simp only [fw, mem_filter, mem_lvs, mem_erase, mem_range] at *; generalize Live M' _ l = x at *; /-> x : Prop;  this✝ : l < 6 ∧ x → l ≠ op k ∧ l < 6;  this : l ≠ op k ∧ l < 6 → (x ↔ Live M (p + E k) l)  ⊢ l < 6 ∧ x ↔ (l ≠ op k ∧ l < 6) ∧ Live M (p + E k) l -/ gz
theorem Cn.new (z : ty M p = 0) (a : ∀ j ∈ {j ∈ (range 6).erase k | ty M (p + E j) = 0}, n ≤ #(fw M p j)) : Cn 1 k (5 - n) ((p, 1) :: M) p := by
  refine ⟨om%, by simp [ty], by simp [ty_zero.1 z], fun j l x t => ?_⟩
  --> j : ℕ;  l : j < 6;  x : j ≠ k;  t : ty ((p, 1) :: M) (p + E j) = 0
  --> ⊢ 5 ≤ 5 - n + #({l ∈ range 6 | Use 1 (ty ((p, 1) :: M) (p + E j + E l))})
  have := a j (by simp [x, l, ty_cons0.1 t])
  --> this : n ≤ #(fw M p j)
  rw [← Ext.lvs_eq (W := True) (.inl rfl) l] at this
  --> this : n ≤ #(lvs ((p, 1) :: M) (p + E j))
  grw [← card_le_card (s := lvs ((p, 1) :: M) (p + E j)) (monotone_filter_right _ fun _ _ h => .inr ⟨rfl, h.1⟩)]; /-> ⊢ 5 ≤ 5 - n + #(lvs ((p, 1) :: M) (p + E j)) -/ omega
theorem Cnt.new (z : ty M p = 0) (h : n < 6) (a : ∀ k < 6, ty ((p, 1) :: M) (p + E k) = 0 → 5 ≤ n + #{l ∈ range 6 | ty ((p, 1) :: M) (p + E k + E l) = 0}) : Cnt n ((p, 1) :: M) p := ⟨h, by simp [ty], by simp [ty_zero.1 z], a⟩
variable [Fact Facts]
theorem Kn_step (hv : v < nV) (hn : n < nL) (hg : g < 2) (ht : t < 3) (he : e < 6) :
    cJ v n g * (Ks v n (1 - g) e (t + 1) q + 4096 * (∑ k ∈ (range 6).erase (op e), if q = E k then 1 else 0) * cOn v n (1 - g) (t + 1)) ≤ 4096 * Kn v (n + 1) g e (t + 1) q := by
  have := fact1.2.2.1
  --> this : nL ≤ 6
  by_cases f : n + 1 < nrm q
  --> f : n + 1 < nrm q
  · rw [Ks_far f om%, sum_eq_zero fun k _ => if_neg (by rintro rfl; simp at f)]; /-> ⊢ cJ v n g * (0 + 4096 * 0 * cOn v n (1 - g) (t + 1)) ≤ 4096 * Kn v (n + 1) g e (t + 1) q -/ simp
  --> f : ¬n + 1 < nrm q
  have G (a : ℤ) (h : a.natAbs ≤ 6) : ∃ x < 13, x + 250 = enc a := ⟨enc a - 250, by unfold enc; /-> a : ℤ;  h : a.natAbs ≤ 6  ⊢ (a + 256).toNat - 250 < 13 ∧ (a + 256).toNat - 250 + 250 = (a + 256).toNat -/ omega⟩
  have f' := f; unfold nrm at f'
  --> f' : ¬n + 1 < q.1.natAbs + q.2.1.natAbs + q.2.2.natAbs
  obtain ⟨x, i, X⟩ := G q.1 om%; obtain ⟨y, j, Y⟩ := G q.2.1 om%; obtain ⟨z, k, Z⟩ := G q.2.2 om%
  --> x : ℕ;  i : x < 13;  X : x + 250 = enc q.1;  y : ℕ;  j : y < 13;  Y : y + 250 = enc q.2.1;  z : ℕ
  --> k : z < 13;  Z : z + 250 = enc q.2.2
  have B := (fact8 v hv n hn).2.2 g hg t ht e he x i y j z k
  --> B : kernBad v n g (t + 1) e (x + 250) (y + 250) (z + 250) = 0
  rwa [X, Y, Z, kernBad_eq, at_dist om%, if_neg f, Ks_eq om%, Nat.sub_eq_zero_iff_le, ahead_eq, sum_skip, sum_congr rfl fun k m => at_dir om% (mem_range.1 (mem_erase.1 m).2)] at B
theorem Df_step (hv : v < nV) (hn : n < nL) (hg : g < 2) (he : e < 6) (M p) : cJ v n g * ∑ k ∈ (range 6).erase (op e), Df v n (1 - g) M (p + E k) k ≤ 4096 * ms (Kn v (n + 1) g e) M p := by
  induction M with
  --> ⊢ cJ v n g * ∑ k ∈ (range 6).erase (op e), Df v n (1 - g) [] (p + E k) k ≤ 4096 * ms (Kn v (n + 1) g e) [] p
  | nil => simp [Df, ms, ty, cOn_eq]
  | cons m M ih =>
    --> m : Z3 × ℕ;  M : List (Z3 × ℕ)
    --> ih : cJ v n g * ∑ k ∈ (range 6).erase (op e), Df v n (1 - g) M (p + E k) k ≤ 4096 * ms (Kn v (n + 1) g e) M p
    --> ⊢ cJ v n g * ∑ k ∈ (range 6).erase (op e), Df v n (1 - g) (m :: M) (p + E k) k ≤ 4096 * ms (Kn v (n + 1) g e) (m :: M) p
    have t : 3 - min m.2 2 = 2 - m.2 + 1 := om%
    grw [ms_cons, mul_add, ← ih, t, ← Kn_step hv hn hg om% he, ← mul_add, Ks, mul_sum _ _ 4096, sum_mul, ← sum_add_distrib, ← sum_add_distrib]
    --> ⊢ … ≤ cJ v n g * ∑ x ∈ (range 6).erase (op e), (Kn v n (1 - g) x (2 - m.2 + 1) (m.1 - p - E x) + (4096 * if m.1 - p = E x then 1 else 0) * cOn v n (1 - g) (2 - m.2 + 1) + Df v n (1 - g) M (p + E x) x)
    gcongr with k
    --> k : ℕ;  a✝ : k ∈ (range 6).erase (op e)
    --> ⊢ Df v n (1 - g) (m :: M) (p + E k) k ≤ Kn v n (1 - g) k (2 - m.2 + 1) (m.1 - p - E k) + (4096 * if m.1 - p = E k then 1 else 0) * cOn v n (1 - g) (2 - m.2 + 1) + Df v n (1 - g) M (p + E k) k
    simp only [Df, ms_cons, ty, t, sub_sub, sub_eq_iff_eq_add', eq_comm (a := m.1)]; /-> ⊢ Kn v n (1 - g) k (2 - m.2 + 1) (m.1 - (p + E k)) + ms (Kn v n (1 - g) k) M (p + E k) + 4096 * cOn v n (1 - g) (if p + E k = m.1 then 2 - m.2 + 1 else ty M (p + E k)) ≤ Kn v n (1 - g) k (2 - m.2 + 1) (m.1 - (p + E k)) + (4096 * if p + E k = m.1 then 1 else 0) * cOn v n (1 - g) (2 - m.2 + 1) + (ms (Kn v n (1 - g) k) M (p + E k) + 4096 * cOn v n (1 - g) (ty M (p + E k))) -/ split <;> omega
theorem Ext.Ks_le {w} (X : Ext W M p k M') (h : k < 6) (hv : v < nV) (l : g < 2) (hw : g = 1 ∨ w = cWide v ∨ Nar M p M') : ms (Ks v nL g k) M' (p + E k) ≤ ms (Ks v nL g k) M (p + E k) + (4096 * cExt v g + 1024 * unit v g * w) :=
  X.ms_le h (ksum v nL g · k) (fun _ _ h => (Ks_eq h).symm) fun t a j b n => (ksumExt_eq ..).ge.trans (((fact7 v hv 0 om%).2.2 g l t a k h j b).2.trans (by rw [opp_op]; clear X; /-> ⊢ (4096 * cExt v g + if g = 1 ∨ j = op k ∨ t = 1 ∧ j ≠ k then 0 else 1024 * unit v 0 * cWide v) ≤ 4096 * cExt v g + 1024 * unit v g * w -/ gz))
namespace Var
variable (S : Var v c s W)
include S
section
variable (C : Claim v s W n) (hn : n ≤ nL) (I : Ent W M p e)
include C hn I
theorem kid_bd (h : k < 6) (L : Live M p k) (X : Ext W M p k M') : (4096 * cMid v n 1 - Df v n 1 M (p + E k) k) / 2 ^ 24 + (if ty M (p + E k) = 0 then bonus v n #(fw M p k) else 0 : ℕ) / 4096 ≤ s.1 M' (p + E k) ∧ s.1 M' (p + E k) ≤ (4096 * cMid v n 0 + Df v n 0 M (p + E k) k) / 2 ^ 24 := by
  have ⟨a, b⟩ := C _ _ _ (X.ent I h) (X.dead h) (X.ty1 h ▸ L.1)
  --> a : 4096 * (↑(cMid v n 1) + ↑(cOff v n 1) + ↑(if ty M' (p + E k) = 0 then bonus v n #(lvs M' (p + E k)) else 0)) ≤ 2 ^ 24 * s.1 M' (p + E k) + ↑(Df v n 1 M' (p + E k) k)
  --> b : 2 ^ 24 * s.1 M' (p + E k) + 4096 * ↑(cOff v n 0) ≤ 4096 * ↑(cMid v n 0) + ↑(Df v n 0 M' (p + E k) k)
  rw [X.lvs_eq h, X.ty1 h] at a
  --> a : 4096 * (↑(cMid v n 1) + ↑(cOff v n 1) + ↑(if ty M (p + E k) = 0 then bonus v n #(fw M p k) else 0)) ≤ …
  have D g (l : g < 2) : (Df v n g M' (p + E k) k : ℝ) ≤ Df v n g M (p + E k) k + 4096 * cOff v n g := by
    have := X.ms_le h (K := Kn v n g k) (kern v n g · k) (fun _ _ _ => rfl) fun t a j b _ => (kernExt_eq ..).ge.trans ((fact7 v S.lt n om%).2.2 g l t a k h j b).1
    --> this : ms (Kn v n g k) M' (p + E k) ≤ ms (Kn v n g k) M (p + E k) + 4096 * cOff v n g
    norm_cast; rw [Df, Df, X.ty1 h]; /-> ⊢ ms (Kn v n g k) M' (p + E k) + 4096 * cOn v n g (ty M (p + E k)) ≤ ms (Kn v n g k) M (p + E k) + 4096 * cOn v n g (ty M (p + E k)) + 4096 * cOff v n g -/ omega
  exact ⟨by linarith [D 1 om%], by linarith [D 0 om%]⟩
theorem lin_lo (b : ty M p ≠ 2) {m h} (hm : #(lvs M p) ≤ m) (hh : 4096 * (m * cMid v n 0) + ∑ k ∈ lvs M p, Df v n 0 M (p + E k) k ≤ 4096 * h) : loB (MODEL v) (ty M p) m h ≤ 4096 * s.1 M p := by
  refine S.rule_lo I b _ hm ?_ fun k h L _ X => (S.kid_bd C hn I h L X).2
  --> ⊢ ∑ k ∈ lvs M p, (4096 * ↑(cMid v n 0) + ↑(Df v n 0 M (p + E k) k)) / 2 ^ 24 ≤ ↑h / 4096
  grw [← sum_div, sum_add_distrib, sum_const, nsmul_eq_mul, hm]; rify at hh; /-> hh : 4096 * (↑m * ↑(cMid v n 0)) + ∑ x ∈ lvs M p, ↑(Df v n 0 M (p + E x) x) ≤ 4096 * ↑h  ⊢ (↑m * (4096 * ↑(cMid v n 0)) + ∑ x ∈ lvs M p, ↑(Df v n 0 M (p + E x) x)) / 2 ^ 24 ≤ ↑h / 4096 -/ linarith
theorem lin_hi (b : ty M p ≠ 2) (hl : l = 0 ∨ 4096 * l + ∑ k ∈ lvs M p, Df v n 1 M (p + E k) k ≤ 4096 * (#(lvs M p) * cMid v n 1)) :
    l ≤ ∑ k ∈ range 6, min (4096 * ca s M p k) (cMid v n 1) ∧ 4096 * s.1 M p ≤ hiB (MODEL v) (ty M p) l (cMid v n 1 + 2 * pTop v 6) := by
  obtain rfl | l0 := l.eq_zero_or_pos; /-> hl : 0 = 0 ∨ 4096 * 0 + ∑ k ∈ lvs M p, Df v n 1 M (p + E k) k ≤ 4096 * (#(lvs M p) * cMid v n 1)  ⊢ ↑0 ≤ … ∧ 4096 * s.1 M p ≤ ↑(hiB (MODEL v) (ty M p) 0 (cMid v n 1 + 2 * pTop v 6)) -/ exact ⟨sum_nonneg (fun k _ => le_min (mul_nonneg pos% (S.ca0 M p k)) pos%) |>.trans_eq' Nat.cast_zero.symm, S.rule_hi I b (by simp [S.cA0]) om%⟩
  --> l0 : l > 0
  replace hl := hl.resolve_left l0.ne'
  --> hl : 4096 * l + ∑ k ∈ lvs M p, Df v n 1 M (p + E k) k ≤ 4096 * (#(lvs M p) * cMid v n 1)
  have n0 : n ≠ 0 := by rintro rfl; have := fact6 v S.lt; rw [show cMid v 0 1 = 0 by omega] at hl; /-> C : Claim v s W 0;  hn : 0 ≤ nL;  hl : 4096 * l + ∑ k ∈ lvs M p, Df v 0 1 M (p + E k) k ≤ 4096 * (#(lvs M p) * 0);  this : cMid v 0 1 + cOff v 0 1 + cOff v 0 0 = 0 ∧ cMid v 0 0 = 4096 ∧ hiW (MODEL v) (mMu (MODEL v)) 0 ≤ 4096 + cOn v 0 0 1  ⊢ False -/ omega
  let u k : ℝ := if Live M p k then (4096 * cMid v n 1 - Df v n 1 M (p + E k) k) / 2 ^ 24 else 0
  let y k : ℝ := if Live M p k then (if ty M (p + E k) = 0 then bonus v n #(fw M p k) else 0 : ℕ) / 4096 else 0
  have Y k : 0 ≤ y k := by unfold y; /-> ⊢ 0 ≤ if Live M p k then ↑(if ty M (p + E k) = 0 then bonus v n #(fw M p k) else 0) / 4096 else 0 -/ pos
  have U k (h : k < 6) M' (X : Ext W M p k M') : u k + y k ≤ cv s M M' p k := by
    simp only [cv_eq, u, y]; by_cases L : Live M p k <;> [simp only [if_pos L]; simp only [if_neg L]]; exact (S.kid_bd C hn I h L X).1; /-> L : ¬Live M p k  ⊢ 0 + 0 ≤ 0 -/ simp
  have L : l ≤ 4096 * ∑ k ∈ range 6, u k := by
    rw [← sum_filter, ← lvs, ← sum_div, sum_sub_distrib, sum_const, nsmul_eq_mul]; rify at hl; /-> hl : 4096 * ↑l + ∑ x ∈ lvs M p, ↑(Df v n 1 M (p + E x) x) ≤ 4096 * (↑(#(lvs M p)) * ↑(cMid v n 1))  ⊢ ↑l ≤ 4096 * ((↑(#(lvs M p)) * (4096 * ↑(cMid v n 1)) - ∑ x ∈ lvs M p, ↑(Df v n 1 M (p + E x) x)) / 2 ^ 24) -/ linarith
  have V k : u k ≤ cMid v n 1 / 4096 := by simp only [u]; split; linarith [(Df v n 1 M (p + E k) k).cast_nonneg (α := ℝ)]; /-> h✝ : ¬Live M p k  ⊢ 0 ≤ ↑(cMid v n 1) / 4096 -/ pos
  refine (and_iff_left_of_imp fun h => S.rule_hi I b (by grw [h, min_le_left, cA, mul_sum]) fun z _ k h => ?_).2 ?_; swap
  --> ⊢ ↑l ≤ ∑ k ∈ range 6, min (4096 * ca s M p k) ↑(cMid v n 1)
  · grw [L, mul_sum]; /-> ⊢ ∑ i ∈ range 6, 4096 * u i ≤ ∑ k ∈ range 6, min (4096 * ca s M p k) ↑(cMid v n 1) -/ exact sum_le_sum fun k h => le_min (by rw [ca]; linarith [U k (mem_range.1 h) _ (.inl rfl), Y k]) (by linarith [V k])
  --> h✝ : ↑l ≤ ∑ k ∈ range 6, min (4096 * ca s M p k) ↑(cMid v n 1);  z : ty M p = 0
  --> x✝ : cMid v n 1 + 2 * pTop v 6 < l;  k : ℕ;  h : k ∈ range 6
  --> ⊢ ↑l - ↑(cMid v n 1 + 2 * pTop v 6) ≤ 4096 * (cC s M p k - s.2 false ((p, 1) :: M) p (p + E k) 1)
  obtain ⟨m, a, b⟩ : ∃ m, (∀ j ∈ {j ∈ (range 6).erase k | ty M (p + E j) = 0}, m ≤ #(fw M p j)) ∧ (pTop v (6 * 1 + (5 - m)) - pTop v 6) / 2048 ≤ ∑ j ∈ (range 6).erase k, y j := by
    obtain e | e := ({j ∈ (range 6).erase k | ty M (p + E j) = 0}).eq_empty_or_nonempty; /-> I : Ent W M p e✝;  e : {j ∈ (range 6).erase k | ty M (p + E j) = 0} = ∅ -/ exact ⟨5, by simp [e], le_trans num% (sum_nonneg fun j _ => Y j)⟩
    --> I : Ent W M p e✝;  e : {j ∈ (range 6).erase k | ty M (p + E j) = 0}.Nonempty
    obtain ⟨j, i, m⟩ := exists_min_image _ (fun j => #(fw M p j)) e
    --> j : ℕ;  i : j ∈ {j ∈ (range 6).erase k | ty M (p + E j) = 0}
    --> m : ∀ x' ∈ {j ∈ (range 6).erase k | ty M (p + E j) = 0}, #(fw M p j) ≤ #(fw M p x')
    rw [mem_filter] at i
    --> i : j ∈ (range 6).erase k ∧ ty M (p + E j) = 0
    refine ⟨_, m, le_trans ?_ (single_le_sum (fun j _ => Y j) i.1)⟩
    --> ⊢ (↑(pTop v (6 * 1 + (5 - #(fw M p j)))) - ↑(pTop v 6)) / 2048 ≤ y j
    have : #(fw M p j) ≤ 5 := (card_filter_le ..).trans (card_five j).le
    unfold y; grw [if_pos (live_norm z i.2), if_pos i.2, bonus_eq, if_neg n0, le_ts, ← Nat.add_sub_assoc this]; push_cast; /-> ⊢ ↑(pTop v (11 - #(fw M p j)) - pTop v 6) / 2048 ≤ 2 * ↑(pTop v (11 - #(fw M p j)) - pTop v 6) / 4096 -/ linarith
  have := cC_ge U h; rw [sum_add_distrib] at this; rw [sum_erase_eq_sub h] at b
  --> b : (↑(pTop v (6 * 1 + (5 - m))) - ↑(pTop v 6)) / 2048 ≤ ∑ x ∈ range 6, y x - y k
  --> this : ∑ x ∈ range 6, u x + ∑ x ∈ range 6, y x - (u k + y k) ≤ cC s M p k
  push_cast; /-> ⊢ ↑l - (↑(cMid v n 1) + 2 * ↑(pTop v 6)) ≤ 4096 * (cC s M p k - s.2 false ((p, 1) :: M) p (p + E k) 1) -/ linarith [V k, S.pi_top I (.new z a) om% (mem_range.1 h)]
end
theorem claim (hn : n ≤ nL) : Claim v s W n := by
  induction n with intro M p e I d b
  | zero =>
    --> hn : 0 ≤ nL;  M : Mk Z3;  p : Z3;  e : ℕ;  I : Ent W M p e;  d : ¬Live M p (op e);  b : ty M p ≠ 2
    --> ⊢ 4096 * (↑(cMid v 0 1) + ↑(cOff v 0 1) + ↑(if ty M p = 0 then bonus v 0 #(lvs M p) else 0)) ≤ 2 ^ 24 * s.1 M p + ↑(Df v 0 1 M p e) ∧ 2 ^ 24 * s.1 M p + 4096 * ↑(cOff v 0 0) ≤ 4096 * ↑(cMid v 0 0) + ↑(Df v 0 0 M p e)
    have ⟨x, y, z⟩ := fact6 v S.lt
    --> x : cMid v 0 1 + cOff v 0 1 + cOff v 0 0 = 0;  y : cMid v 0 0 = 4096
    --> z : hiW (MODEL v) (mMu (MODEL v)) 0 ≤ 4096 + cOn v 0 0 1
    simp only [Nat.add_eq_zero_iff] at x
    --> x : (cMid v 0 1 = 0 ∧ cOff v 0 1 = 0) ∧ cOff v 0 0 = 0
    have := (S.x0 M p).1
    --> this : 0 ≤ s.1 M p
    refine ⟨by simp [x, bonus_eq]; pos, ?_⟩
    --> ⊢ 2 ^ 24 * s.1 M p + 4096 * ↑(cOff v 0 0) ≤ 4096 * ↑(cMid v 0 0) + ↑(Df v 0 0 M p e)
    grw [show (2 : ℝ) ^ 24 = 4096 * 4096 by norm_num, mul_assoc, S.crude I b, Df]; norm_cast
    --> ⊢ (4096 * if ty M p = 1 then hiW (MODEL v) (mMu (MODEL v)) 0 else 4096) + 4096 * cOff v 0 0 ≤ 4096 * cMid v 0 0 + (ms (Kn v 0 0 e) M p + 4096 * cOn v 0 0 (ty M p))
    split_ifs with t; rw [t]; omega; /-> t : ¬ty M p = 1  ⊢ 4096 * 4096 + 4096 * cOff v 0 0 ≤ 4096 * cMid v 0 0 + (ms (Kn v 0 0 e) M p + 4096 * cOn v 0 0 (ty M p)) -/ omega
  | succ n ih =>
  --> ih : n ≤ nL → Claim v s W n;  hn : n + 1 ≤ nL;  M : Mk Z3;  p : Z3;  e : ℕ;  I : Ent W M p e
  --> d : ¬Live M p (op e);  b : ty M p ≠ 2
  --> ⊢ 4096 * (↑(cMid v (n + 1) 1) + ↑(cOff v (n + 1) 1) + ↑(if ty M p = 0 then bonus v (n + 1) #(lvs M p) else 0)) ≤ 2 ^ 24 * s.1 M p + ↑(Df v (n + 1) 1 M p e) ∧ 2 ^ 24 * s.1 M p + 4096 * ↑(cOff v (n + 1) 0) ≤ 4096 * ↑(cMid v (n + 1) 0) + ↑(Df v (n + 1) 0 M p e)
  have ⟨F, G, _⟩ := fact8 v S.lt n hn
  --> F : ∀ i < 8193, ∀ r < 9, loBad v n i (r - 5) (min r 5) = 0
  --> G : ∀ i < 1281, ∀ t < 4, t = 2 ∨ hiBad v n i t = 0
  --> right✝ : ∀ sg < 2, ∀ t < 3, ∀ e < 6, ∀ x < 13, ∀ y < 13, ∀ z < 13, kernBad v n sg (t + 1) e (x + 250) (y + 250) (z + 250) = 0
  have ⟨c1, c2, _⟩ := fact7 v S.lt n om%
  --> c1 : cMid v n 1 ≤ 4096;  c2 : cMid v n 1 ≤ 2 * cOn v n 1 1
  --> right✝ : ∀ sg < 2, ∀ t < 2, ∀ k < 6, ∀ j < 6, kernExt v n sg (t + 2) k j ≤ 4096 * cOff v n sg ∧ ksumExt v nL sg (t + 2) k j ≤ 4096 * cExt v sg + if sg = 1 ∨ j = opp k ∨ t = 1 ∧ j ≠ k then 0 else 1024 * unit v 0 * cWide v
  have t4 := ty_lt M p
  --> t4 : ty M p < 4
  have J g (h : g < 2) N : ∃ i ≤ N, 4096 * (cJ v n g * i / 256) ≤ ms (Kn v (n + 1) g e) M p ∧ (i = N ∨ ∑ k ∈ (range 6).erase (op e), Df v n (1 - g) M (p + E k) k ≤ 65536 * (i + 1)) := by
    have := Df_step S.lt hn h I.lt M p
    --> this : cJ v n g * ∑ k ∈ (range 6).erase (op e), Df v n (1 - g) M (p + E k) k ≤ 4096 * ms (Kn v (n + 1) g e) M p
    generalize (Finset.sum _ _ : ℕ) = D at *
    --> D : ℕ;  this : cJ v n g * D ≤ 4096 * ms (Kn v (n + 1) g e) M p
    --> ⊢ ∃ i ≤ N, 4096 * (cJ v n g * i / 256) ≤ ms (Kn v (n + 1) g e) M p ∧ (i = N ∨ D ≤ 65536 * (i + 1))
    refine ⟨min (D / 65536) N, om%, ?_, om%⟩
    --> ⊢ 4096 * (cJ v n g * min (D / 65536) N / 256) ≤ ms (Kn v (n + 1) g e) M p
    grw [← show min (D / 65536) N * 65536 ≤ D by omega, ← mul_assoc] at this; /-> this : cJ v n g * min (D / 65536) N * 65536 ≤ 4096 * ms (Kn v (n + 1) g e) M p -/ omega
  constructor
  --> ⊢ 4096 * (↑(cMid v (n + 1) 1) + ↑(cOff v (n + 1) 1) + ↑(if ty M p = 0 then bonus v (n + 1) #(lvs M p) else 0)) ≤ 2 ^ 24 * s.1 M p + ↑(Df v (n + 1) 1 M p e)
  · obtain ⟨i, x, y, z⟩ := J 1 om% 8192
    --> i : ℕ;  x : i ≤ 8192;  y : 4096 * (cJ v n 1 * i / 256) ≤ ms (Kn v (n + 1) 1 e) M p
    --> z : i = 8192 ∨ ∑ k ∈ (range 6).erase (op e), Df v n (1 - 1) M (p + E k) k ≤ 65536 * (i + 1)
    have m5 := lvs_card d
    --> m5 : #(lvs M p) ≤ 5
    obtain ⟨m, a, b', f⟩ : ∃ m, #(lvs M p) ≤ m ∧ (ty M p = 0 → m = #(lvs M p)) ∧ loBad v n i (ty M p) m = 0 :=
      ⟨min (if ty M p = 0 then #(lvs M p) else ty M p + 5) 5, by split <;> omega, by split <;> omega, by convert F i om% _ _ <;> split <;> omega⟩
    grw [show ite _ _ 0 ≤ bonus v (n + 1) m by split; rw [b' ‹_›]; /-> h✝ : ¬ty M p = 0  ⊢ 0 ≤ bonus v (n + 1) m -/ omega]
    --> ⊢ 4096 * (… + ↑(bonus v (n + 1) m)) ≤ …
    simp only [loBad_eq, Nat.sub_eq_zero_iff_le] at f; have g := S.loB_ge (ty M p) m (m * cMid v n 0 + 16 * (i + 1))
    --> f : cMid v (n + 1) 1 + cOff v (n + 1) 1 + bonus v (n + 1) m ≤ cJ v n 1 * i / 256 + cOn v (n + 1) 1 (ty M p) + if i = 8192 then 0 else if ty M p = 0 then loN (MODEL v) m (m * cMid v n 0 + 16 * (i + 1)) else loW (MODEL v) 4096 (m * cMid v n 0 + 16 * (i + 1))
    --> g : (if ty M p = 0 then loN (MODEL v) m (m * cMid v n 0 + 16 * (i + 1)) else loW (MODEL v) 4096 (m * cMid v n 0 + 16 * (i + 1))) ≤ loB (MODEL v) (ty M p) m (m * cMid v n 0 + 16 * (i + 1))
    have : (if i = 8192 then 0 else if ty M p = 0 then loN (MODEL v) m (m * cMid v n 0 + 16 * (i + 1)) else loW (MODEL v) 4096 (m * cMid v n 0 + 16 * (i + 1)) : ℕ) ≤ 4096 * s.1 M p := by
      split; /-> h✝ : i = 8192  ⊢ ↑0 ≤ 4096 * s.1 M p -/ simp [(S.x0 M p).1]
      --> h✝ : ¬i = 8192  ⊢ ↑(if ty M p = 0 then … else …) ≤ 4096 * s.1 M p
      exact (Nat.cast_le.2 g).trans <| S.lin_lo (ih om%) om% I b a (by grw [lvs_sub d]; simp only [Nat.sub_self] at z; /-> z : i = 8192 ∨ ∑ x ∈ (range 6).erase (op e), Df v n 0 M (p + E x) x ≤ 65536 * (i + 1)  ⊢ 4096 * (m * cMid v n 0) + ∑ k ∈ (range 6).erase (op e), Df v n 0 M (p + E k) k ≤ 4096 * (m * cMid v n 0 + 16 * (i + 1)) -/ omega)
    rw [← Nat.cast_le (α := ℝ)] at f y; push_cast [Df] at f y this ⊢; linarith
  --> ⊢ 2 ^ 24 * s.1 M p + 4096 * ↑(cOff v (n + 1) 0) ≤ 4096 * ↑(cMid v (n + 1) 0) + ↑(Df v (n + 1) 0 M p e)
  obtain ⟨i, x, y, z⟩ := J 0 om% 1280
  --> i : ℕ;  x : i ≤ 1280;  y : 4096 * (cJ v n 0 * i / 256) ≤ ms (Kn v (n + 1) 0 e) M p
  --> z : i = 1280 ∨ ∑ k ∈ (range 6).erase (op e), Df v n (1 - 0) M (p + E k) k ≤ 65536 * (i + 1)
  have f := (G i om% (ty M p) t4).resolve_left b
  --> f : hiBad v n i (ty M p) = 0
  simp only [hiBad_eq, Nat.sub_eq_zero_iff_le] at f
  --> f : (if ty M p = 0 then hiN (MODEL v) (5 * cMid v n 1 - (if ty M p = 1 then 32 else 16) * (i + 1)) (cMid v n 1 + 2 * pTop v 6) else hiW (MODEL v) (if ty M p = 1 then mMu (MODEL v) else 4096) (5 * cMid v n 1 - (if ty M p = 1 then 32 else 16) * (i + 1))) + cOff v (n + 1) 0 ≤ cMid v (n + 1) 0 + cOn v (n + 1) 0 (ty M p) + cJ v n 0 * i / 256
  have := S.lin_hi (ih om%) om% I b (l := 5 * cMid v n 1 - (if ty M p = 1 then 32 else 16) * (i + 1)) ?_
  --> this : ↑(5 * cMid v n 1 - (if ty M p = 1 then 32 else 16) * (i + 1)) ≤ ∑ k ∈ range 6, min (4096 * ca s M p k) ↑(cMid v n 1) ∧ 4096 * s.1 M p ≤ ↑(hiB (MODEL v) (ty M p) (5 * cMid v n 1 - (if ty M p = 1 then 32 else 16) * (i + 1)) (cMid v n 1 + 2 * pTop v 6))
  · rw [← Nat.cast_le (α := ℝ)] at f y; push_cast [Df, hiB, muOf] at f y this ⊢; linarith
  --> ⊢ 5 * cMid v n 1 - (if ty M p = 1 then 32 else 16) * (i + 1) = 0 ∨ 4096 * (5 * cMid v n 1 - (if ty M p = 1 then 32 else 16) * (i + 1)) + ∑ k ∈ lvs M p, Df v n 1 M (p + E k) k ≤ 4096 * (#(lvs M p) * cMid v n 1)
  suffices ∀ k ∈ (range 6).erase (op e), 4096 * cMid v n 1 + (if k ∈ lvs M p then Df v n 1 M (p + E k) k else 0) ≤ 4096 * (if k ∈ lvs M p then cMid v n 1 else 0) + (if ty M p = 1 then 2 else 1) * Df v n 1 M (p + E k) k by
    --> this : ∀ k ∈ (range 6).erase (op e), (4096 * cMid v n 1 + if k ∈ lvs M p then Df v n 1 M (p + E k) k else 0) ≤ (4096 * if k ∈ lvs M p then cMid v n 1 else 0) + (if ty M p = 1 then 2 else 1) * Df v n 1 M (p + E k) k
    have := sum_le_sum this
    --> this : ∑ i ∈ (range 6).erase (op e), (4096 * cMid v n 1 + if i ∈ lvs M p then Df v n 1 M (p + E i) i else 0) ≤ ∑ i ∈ (range 6).erase (op e), ((4096 * if i ∈ lvs M p then cMid v n 1 else 0) + (if ty M p = 1 then 2 else 1) * Df v n 1 M (p + E i) i)
    simp only [sum_add_distrib, ← mul_sum, sum_ite_mem, inter_eq_right.2 (lvs_sub d), sum_const, card_five, smul_eq_mul, Nat.sub_zero] at this z
    --> this : 4096 * (5 * cMid v n 1) + ∑ x ∈ lvs M p, Df v n 1 M (p + E x) x ≤ 4096 * (#(lvs M p) * cMid v n 1) + (if ty M p = 1 then 2 else 1) * ∑ x ∈ (range 6).erase (op e), Df v n 1 M (p + E x) x
    --> z : i = 1280 ∨ ∑ x ∈ (range 6).erase (op e), Df v n 1 M (p + E x) x ≤ 65536 * (i + 1)
    clear f; split_ifs at this ⊢ <;> omega
  intro k m
  --> k : ℕ;  m : k ∈ (range 6).erase (op e)
  rw [mem_erase, mem_range] at m
  --> m : k ≠ op e ∧ k < 6
  by_cases L : k ∈ lvs M p; /-> L : k ∈ lvs M p -/ split_ifs <;> omega
  --> L : k ∉ lvs M p
  rw [if_neg L, if_neg L, Df]
  --> ⊢ 4096 * cMid v n 1 + 0 ≤ 4096 * 0 + (if ty M p = 1 then 2 else 1) * (ms (Kn v n 1 k) M (p + E k) + 4096 * cOn v n 1 (ty M (p + E k)))
  by_cases t : ty M (p + E k) = 2; simp [t, cOn_eq]; /-> t : ty M (p + E k) = 2  ⊢ 4096 * cMid v n 1 ≤ if ty M p = 1 then 2 * (ms (Kn v n 1 k) M (p + E k) + 4096 * cMid v n 1) else ms (Kn v n 1 k) M (p + E k) + 4096 * cMid v n 1 -/ split <;> omega
  --> t : ¬ty M (p + E k) = 2
  obtain ⟨x, y⟩ : ty M p % 3 ≠ 0 ∧ ty M (p + E k) % 3 ≠ 0 := by
    obtain w | w := or_iff_not_and_not.2 fun o : Opn M p k => L (mem_lvs.2 ⟨m.2, t, o⟩)
    --> w : (p, k + 2) ∈ M
    · simpa using (I.wk _ _ w).2
    --> w : (p + E k, op k + 2) ∈ M
    exact ⟨fun z => m.1 (by rw [← ((I.wk _ _ w).2.2 (by simpa [E_op])).2, op_op k m.2]), (I.wk _ _ w).2.1⟩
  simp [cOn_eq, show ty M p = 1 ∧ ty M (p + E k) ≠ 0 by omega, t] at c2 ⊢; /-> c2 : cMid v n 1 ≤ 2 * cst v n 9  ⊢ 4096 * cMid v n 1 ≤ 2 * (ms (Kn v n 1 k) M (p + E k) + 4096 * cst v n 9) -/ omega
theorem lanes (I : Ent W M p e) (h : k < 6) (L : Live M p k) (X : Ext W M p k M') (nc : ∀ q, ty M q ≠ 3) {D} (hD : D = {l ∈ (range 6).erase (op k) | Live M (p + E k) l}) (z : ℕ → ℕ)
    (hz : ∀ g < 2, ms (Ks v nL g k) M' (p + E k) ≤ 4096 * (cExt v g + (z g + 1) * unit v g)) :
    lowSum v #D (∑ l ∈ D, ty M (p + E k + E l)) (z 1) ≤ ∑ l ∈ range 6, min (4096 * ca s M' (p + E k) l) (cMid v nL 1) ∧
    laneLo v (ty M (p + E k)) #D (∑ l ∈ D, ty M (p + E k + E l)) (z 0) ≤ 2048 * s.1 M' (p + E k) ∧ 2048 * s.1 M' (p + E k) ≤ laneHi v (ty M (p + E k)) #D (∑ l ∈ D, ty M (p + E k + E l)) (z 1) := by
  have sub := lvs_sub (X.dead h)
  --> sub : lvs M' (p + E k) ⊆ (range 6).erase (op k)
  obtain rfl : lvs M' (p + E k) = D := hD ▸ X.lvs_eq h
  --> ⊢ ↑(lowSum v (#(lvs M' (p + E k))) (∑ l ∈ lvs M' (p + E k), ty M (p + E k + E l)) (z 1)) ≤ … ∧ ↑(laneLo v (ty M (p + E k)) (#(lvs M' (p + E k))) (∑ l ∈ lvs M' (p + E k), ty M (p + E k + E l)) (z 0)) ≤ 2048 * s.1 M' (p + E k) ∧ 2048 * s.1 M' (p + E k) ≤ ↑(laneHi v (ty M (p + E k)) (#(lvs M' (p + E k))) (∑ l ∈ lvs M' (p + E k), ty M (p + E k + E l)) (z 1))
  have K g (l : g < 2) : ∑ l ∈ lvs M' (p + E k), Df v nL g M' (p + E k + E l) l ≤ 4096 * ((∑ l ∈ lvs M' (p + E k), ty M (p + E k + E l)) * cOn v nL g 1 + cExt v g + (z g + 1) * unit v g) := by
    have e l (m : l ∈ lvs M' (p + E k)) : cOn v nL g (ty M' (p + E k + E l)) = ty M (p + E k + E l) * cOn v nL g 1 := by
      have a := (mem_lvs.1 m).2.1; have := nc (p + E k + E l); have := ty_lt M (p + E k + E l)
      --> a : ty M' (p + E k + E l) ≠ 2;  this✝ : ty M (p + E k + E l) ≠ 3;  this : ty M (p + E k + E l) < 4
      rw [(X.ty2 h (sub m)).1] at a ⊢
      --> a : ty M (p + E k + E l) ≠ 2
      --> ⊢ cOn v nL g (ty M (p + E k + E l)) = ty M (p + E k + E l) * cOn v nL g 1
      obtain e | e : ty M (p + E k + E l) = 0 ∨ ty M (p + E k + E l) = 1 := om%
      all_goals simp [e, cOn_eq]
    simp only [Df, sum_add_distrib, ← mul_sum, sum_congr rfl e, ← sum_mul]
    --> ⊢ ∑ x ∈ lvs M' (p + E k), ms (Kn v nL g x) M' (p + E k + E x) + 4096 * ((∑ i ∈ lvs M' (p + E k), ty M (p + E k + E i)) * cOn v nL g 1) ≤ …
    nth_grw 1 [sub]; rw [ms_Ks]; have := hz g l; /-> this : ms (Ks v nL g k) M' (p + E k) ≤ 4096 * (cExt v g + (z g + 1) * unit v g)  ⊢ ms (Ks v nL g k) M' (p + E k) + … ≤ … -/ omega
  have b := X.ty1 h ▸ L.1
  --> b : ty M' (p + E k) ≠ 2
  have lo := S.lin_lo (S.claim le_rfl) le_rfl (X.ent I h) b le_rfl (by grw [K 0 om%, ← mul_add, ← add_assoc, ← add_assoc])
  --> lo : ↑(loB (MODEL v) (ty M' (p + E k)) (#(lvs M' (p + E k))) (#(lvs M' (p + E k)) * cMid v nL 0 + (∑ l ∈ lvs M' (p + E k), ty M (p + E k + E l)) * cOn v nL 0 1 + cExt v 0 + (z 0 + 1) * unit v 0)) ≤ 4096 * s.1 M' (p + E k)
  have ⟨su, hi⟩ := S.lin_hi (S.claim le_rfl) le_rfl (X.ent I h) b ((om% : ∀ a b c, a ≤ 4096 * b → c - b = 0 ∨ 4096 * (c - b) + a ≤ 4096 * c) _ _ _ (K 1 om%))
  --> su : ↑(#(lvs M' (p + E k)) * cMid v nL 1 - ((∑ l ∈ lvs M' (p + E k), ty M (p + E k + E l)) * cOn v nL 1 1 + cExt v 1 + (z 1 + 1) * unit v 1)) ≤ ∑ k_1 ∈ range 6, min (4096 * ca s M' (p + E k) k_1) ↑(cMid v nL 1)
  --> hi : 4096 * s.1 M' (p + E k) ≤ ↑(hiB (MODEL v) (ty M' (p + E k)) (#(lvs M' (p + E k)) * cMid v nL 1 - ((∑ l ∈ lvs M' (p + E k), ty M (p + E k + E l)) * cOn v nL 1 1 + cExt v 1 + (z 1 + 1) * unit v 1)) (cMid v nL 1 + 2 * pTop v 6))
  have cr := S.crude (X.ent I h) b
  --> cr : 4096 * s.1 M' (p + E k) ≤ ↑(if ty M' (p + E k) = 1 then hiW (MODEL v) (mMu (MODEL v)) 0 else 4096)
  grw [ite_le_sup, hiW_eq, ← (fact2 v S.lt).2.2.1] at cr; norm_num at cr
  --> cr : 4096 * s.1 M' (p + E k) ≤ 7990
  have w : ty M (p + E k) ≠ 0 → ty M (p + E k) = 1 := by have := nc (p + E k); have := ty_lt M (p + E k); /-> this✝ : ty M (p + E k) ≠ 3;  this : ty M (p + E k) < 4 -/ omega
  simp +contextual only [X.ty1 h, loB, hiB, muOf, fun h => eq_true (w h), ne_eq, not_false_eq_true, if_true] at lo hi
  --> lo : ↑(if ty M (p + E k) = 0 then loN (MODEL v) (#(lvs M' (p + E k))) … else loW (MODEL v) (mMu (MODEL v)) (#(lvs M' (p + E k)) * cMid v nL 0 + (∑ l ∈ lvs M' (p + E k), ty M (p + E k + E l)) * cOn v nL 0 1 + cExt v 0 + (z 0 + 1) * unit v 0)) ≤ 4096 * s.1 M' (p + E k)
  --> hi : 4096 * s.1 M' (p + E k) ≤ ↑(if ty M (p + E k) = 0 then hiN (MODEL v) … (cMid v nL 1 + 2 * pTop v 6) else hiW (MODEL v) (mMu (MODEL v)) (#(lvs M' (p + E k)) * cMid v nL 1 - ((∑ l ∈ lvs M' (p + E k), ty M (p + E k + E l)) * cOn v nL 1 1 + cExt v 1 + (z 1 + 1) * unit v 1)))
  simp only [laneLo_eq, laneHi_eq, lowSum_eq, Nat.cast_min]
  refine ⟨su, by grw [min_le_left, fl_le, lo]; push_cast; linarith, le_min ?_ (by push_cast; /-> ⊢ 2048 * s.1 M' (p + E k) ≤ 4095 -/ linarith)⟩
  --> ⊢ 2048 * s.1 M' (p + E k) ≤ ↑(((if ty M (p + E k) = 0 then hiN (MODEL v) (#(lvs M' (p + E k)) * cMid v nL 1 - (… * cOn v nL 1 1 + cExt v 1 + (z 1 + 1) * unit v 1)) (cMid v nL 1 + 2 * pTop v 6) else hiW (MODEL v) (mMu (MODEL v)) (#(lvs M' (p + E k)) * cMid v nL 1 - (… * cOn v nL 1 1 + cExt v 1 + (z 1 + 1) * unit v 1))) + 1) / 2)
  have := hi.trans (Nat.cast_le.2 ((om% : ∀ a, a ≤ 2 * ((a + 1) / 2)) _)); push_cast at this; linarith
end Var

end Numerics
end
end

section -- P.Spec

-- Generated from gen/spec.t: the recursive functions, restated in pieces.
noncomputable section
namespace Numerics
open Chance Finset
structure Pos where (g s h0 h1 h2 h3 h4 h5 h6 h7 h8 h9 h10 h11 h12 h13 h14 : ℕ)
structure Arg where (cc : ℝ) (tm ei b u wu wd gr xw z : ℕ) (P : Pos)
def ap5 {α} (f : ℕ → ℕ → ℕ → ℕ → ℕ → α) (w : ℕ → ℕ) := f (w 0) (w 1) (w 2) (w 3) (w 4)
def ap5b {α} (f : ℕ → ℕ → ℕ → ℕ → ℕ → α) (w : ℕ → ℕ) := f (w 5) (w 6) (w 7) (w 8) (w 9)
def ap5p {α} (f : ℕ → ℕ → ℕ → ℕ → ℕ → α) (w : ℕ → ℕ) := f (w 10) (w 11) (w 12) (w 13) (w 14)
def ap15 {α} (f : ℕ → ℕ → ℕ → ℕ → ℕ → ℕ → ℕ → ℕ → ℕ → ℕ → ℕ → ℕ → ℕ → ℕ → ℕ → α) (w : ℕ → ℕ) := f (w 0) (w 1) (w 2) (w 3) (w 4) (w 5) (w 6) (w 7) (w 8) (w 9) (w 10) (w 11) (w 12) (w 13) (w 14)
namespace Pos
variable (P : Pos)
def root (m : ℕ) : Pos := ⟨m * 2048, 0, 0, 0, 0, 0, 0, 0, 0, 0, 0, 0, 0, 0, 0, 0, 0⟩
def md := MODEL (gM P.g)
def v := variant P.g P.s
def k0 := 2138928073149568
def k1 := adv4z k0 (P.h0)
def k2 := adv4z P.k1 (P.h0 / 65536)
def k3 := adv4z P.k2 (P.h0 / 4294967296)
def k4 := adv4z P.k3 (P.h0 / 281474976710656)
def k5 := adv4z P.k4 (P.h1)
def k6 := adv4z P.k5 (P.h1 / 65536)
def k7 := adv4z P.k6 (P.h1 / 4294967296)
def k8 := adv4z P.k7 (P.h1 / 281474976710656)
def sc (w : ℕ) := scan (vOff P.v w) (ids4z k0 (P.h0)) (ids4z P.k1 (P.h0 / 65536)) (ids4z P.k2 (P.h0 / 4294967296)) (ids4z P.k3 (P.h0 / 281474976710656)) (ids4z P.k4 (P.h1)) (ids4z P.k5 (P.h1 / 65536)) (ids4z P.k6 (P.h1 / 4294967296)) (ids4z P.k7 (P.h1 / 281474976710656)) P.k8 P.h2 P.h3 P.h4 P.h5 P.h6 P.h7 P.h8 P.h9 P.h10 P.h11 P.h12 P.h13 P.h14
def rw := rows (P.sc 0) (P.sc 1)
def cm := marks P.rw
def lw := lows P.v P.rw (P.sc 2 + 281543712968705 * wide P.v P.s P.rw)
def hw := highs P.v P.rw (P.sc 3)
def s1 := nextS P.s P.cm
def tw := tops P.v P.md P.s1
def tx := tight P.v P.md P.s1 P.tw (P.sc 0) (P.sc 1) P.rw (P.sc 2) (P.sc 3)
def nw := mults P.g P.s (P.sc 0) (P.sc 1) P.tw
def bx := box P.g P.v P.md P.nw P.lw P.hw P.cm
def step (s j : ℕ) : Pos := ⟨stepG P.g j, s, push P.h0 j, carry P.h1 P.h0, carry P.h2 P.h1, carry P.h3 P.h2, carry P.h4 P.h3, carry P.h5 P.h4, carry P.h6 P.h5, carry P.h7 P.h6, carry P.h8 P.h7, carry P.h9 P.h8, carry P.h10 P.h9, carry P.h11 P.h10, carry P.h12 P.h11, carry P.h13 P.h12, carry P.h14 P.h13⟩
def ref (fuel bud : ℕ) := Numerics.ref fuel bud P.g P.s P.h0 P.h1 P.h2 P.h3 P.h4 P.h5 P.h6 P.h7 P.h8 P.h9 P.h10 P.h11 P.h12 P.h13 P.h14
def ival (j : ℕ) := if j < 10 then lane P.lw (j % 5) * 8 + 4294967296 * (lane P.hw (j % 5) * 8) else 4294967296 * (lane P.tx (j % 5) * topScale P.md P.s / 1024 + 1)
def sub (fuel bud j : ℕ) := if mult P.nw j = 0 then 0 else scaled P.md (if fuel = 0 ∨ polBud bud j P.nw P.md (P.ival j) = 0 then P.ival j else meet (P.ival j) ((P.step (stepS P.s1 j) j).ref (fuel - 1) (polBud bud j P.nw P.md (P.ival j))))
def w (z j : ℕ) := word j P.nw P.g P.s z P.h0 P.h1 P.h2 P.h3 P.h4 P.h5 P.h6 P.h7 P.h8 P.h9 P.h10 P.h11 P.h12 P.h13 P.h14
def ro := rhoA P.bx
def rj (z j : ℕ) := best P.g z P.h0 j (rho P.md (kindOf P.nw) j P.bx P.lw P.hw)
def sa (z : ℕ) := ap5 (sumW P.nw) (P.w z)
def sb (z : ℕ) := if kindOf P.nw = 0 then ap5b (sumW P.nw) (P.w z) else 0
def jT (i : ℕ) := if i < gD P.g then slotAt i P.g P.h0 P.h1 P.h2 P.h3 P.h4 P.h5 P.h6 P.h7 P.h8 P.h9 P.h10 P.h11 P.h12 P.h13 P.h14 else 0
def anc (i : ℕ) : Pos := ⟨node.gT P.g P.jT i, node.sT P.g P.jT i, node.hT P.jT (15 * i + 0), node.hT P.jT (15 * i + 1), node.hT P.jT (15 * i + 2), node.hT P.jT (15 * i + 3), node.hT P.jT (15 * i + 4), node.hT P.jT (15 * i + 5), node.hT P.jT (15 * i + 6), node.hT P.jT (15 * i + 7), node.hT P.jT (15 * i + 8), node.hT P.jT (15 * i + 9), node.hT P.jT (15 * i + 10), node.hT P.jT (15 * i + 11), node.hT P.jT (15 * i + 12), node.hT P.jT (15 * i + 13), node.hT P.jT (15 * i + 14)⟩
def zT (i : ℕ) := node.zT P.g P.jT (fun i => (P.anc i).nw) i
def xT (i : ℕ) := if i = 0 then rootWord (gM P.g) 0 else (P.anc (i - 1)).w (P.zT (i - 1)) (P.jT (i - 1))
def fT (t : ℝ) (i : ℕ) := facR (kindOf (P.anc i).nw) (P.jT i) P.md ((P.anc i).sa (P.zT i)) ((P.anc i).w (P.zT i) (P.jT i % 5)) t
def bxT (md : ℕ) := box P.g P.v md P.nw P.lw P.hw (if mN2 md = 0 then 0 else P.cm)
def rT (md z j : ℕ) := best P.g z P.h0 j (rho md (kindOf P.nw) j (P.bxT md) P.lw P.hw)
def roT (md z : ℕ) := max (max (max (max (P.rT md z 0) (P.rT md z 1)) (P.rT md z 2)) (P.rT md z 3)) (P.rT md z 4)
end Pos
abbrev Rec := ℕ → Arg → Draw → ℕ
def run (fuel : ℕ) : Rec := fun mode A d => node fuel d A.cc A.tm A.ei mode A.b A.u A.wu A.wd A.gr A.xw A.P.g A.P.s A.z A.P.h0 A.P.h1 A.P.h2 A.P.h3 A.P.h4 A.P.h5 A.P.h6 A.P.h7 A.P.h8 A.P.h9 A.P.h10 A.P.h11 A.P.h12 A.P.h13 A.P.h14
structure Fr where (P : Pos) (gen ti : ℕ) (top : ℝ)
namespace Fr
variable (F : Fr) (R : Rec)
def t : ℝ := F.ti * inv63
def suf := node.sufT F.t (gD F.P.g) (fun i => (F.P.anc i).nw) F.P.xT (F.P.fT F.t) F.top
def ro (i : ℕ) := (F.P.anc i).roT F.P.md (F.P.zT i)
def r (i : ℕ) := (F.P.anc i).rT F.P.md (F.P.zT i) (F.P.jT i)
def q := node.qT F.ti F.P.md F.P.jT (fun i => (F.P.anc i).nw) F.P.xT (fun i k => (F.P.anc i).w (F.P.zT i) k) (fun i => (F.P.anc i).sa (F.P.zT i)) F.r
def gr (i k pos : ℕ) := polG0 (sel5 (k / 5) (polQ (F.q i) (F.ro i) 0 (F.P.anc i).nw F.P.md F.ti ((F.P.anc i).sa (F.P.zT i)) 0 (F.P.xT i)) (F.q i) 0 0 0) pos F.ti F.P.md F.gen
def bs (us i w lo hi : ℕ) := us + polB us w lo hi (F.q i) F.P.md + 2048
def arg (i k w lo hi pos : ℕ) (up : ℝ) : Arg :=
  let us := mass pos (131072 - pos) w (lo * 8192) (hi * 8192)
  let Q := F.P.anc i
  ⟨(pos - (131072 - pos : ℕ)) / up, F.ti, gD Q.g + (if k = 5 then 0 else 1), F.bs us i w lo hi, us, pos, 131072 - pos, F.gr i k pos, w, if k = 5 then F.P.zT i else stepZ (F.P.zT i) k 0 Q.h0 Q.h1 Q.h2, if k = 5 then Q else Q.step 0 k⟩
def trials (f : Draw → ℕ) (k n : ℕ) (p : ℝ) (d : Draw) := if n = 0 then 36028797018963968 else (∑ l ∈ range (n / 17592186044416), if (randint d (6 * l + k) n : ℝ) < p then psi (f (part d (6 * l + k))) else 1099511627776) + 17592186044417 - n / 16
def claim (i k w lo hi : ℕ) (co up : ℝ) (d : Draw) :=
  let A := F.arg i k w lo hi (signW co) up
  let p : ℝ := |co - tiny| * (A.b * 134217728 : ℕ)
  trials (R 0 A) k (count 18 17592186044416 p) p d
def up (i : ℕ) : ℝ := node.preT F.P.g F.r i * F.ro i * inv12
def co (i k : ℕ) := coR k (F.P.jT i) (mult (F.P.anc i).nw k) F.P.md (F.suf (gD F.P.g - i) * node.preT F.P.g F.r i * F.P.fT F.t i) (F.suf (gD F.P.g - i) * F.up i) (F.suf (gD F.P.g - i) * F.up i * lamR F.P.md * sideR (F.P.jT i) (F.P.fT F.t i))
def term (i k : ℕ) (d : Draw) := if wanted (F.P.anc i).nw k = 0 then 17592186044416 else F.claim R i k (sel5 (k / 5) ((F.P.anc i).w (F.P.zT i) (k % 5)) (F.P.xT i) 0 0 0) (ancLane i k 0 (F.P.anc (i - k / 5)).lw (F.P.jT (i - 1))) (ancLane i k 2048 (F.P.anc (i - k / 5)).hw (F.P.jT (i - 1))) (F.co i k) (upR k (node.preT F.P.g F.r i) (F.up i)) d
def fire (qf b1 gs cv : ℕ) (d : Draw) := fireOut (credit (F.suf (gD F.P.g + 1)) F.t gs cv b1) (∑ i ∈ range (gD F.P.g + 1), ∑ k ∈ range 6, F.term R i k (part d (i + 1))) (gD F.P.g) b1 qf
end Fr
namespace Arg
variable (A : Arg) (R : Rec) (mode : ℕ)
def gh := polH A.gr A.P.nw A.P.md A.xw (A.P.sa A.z)
def aw (f : ℕ) := ap15 (audit f A.P.s A.P.md A.P.nw A.xw A.P.ro A.wu A.wd A.gh A.tm (A.P.sa A.z) (A.P.sb A.z)) (A.P.w A.z)
def qf := hi32 (A.aw 0) + polF (A.aw 0) (max A.wu A.wd) A.P.g A.tm A.gr A.xw
def hv := linT A.tm A.P.s A.P.md
def rs := polRes A.gr (A.aw 0) (max A.wu A.wd) A.xw
def gam := polGam A.gr A.hv A.P.g A.P.s mode A.b A.rs
def gA (sel r ratio c : ℕ) := ap15 (grpA sel r ratio c A.P.md A.P.nw A.xw A.P.ro A.P.bx A.wu A.wd (A.gam mode) A.P.lw A.P.hw (A.P.sb A.z)) (A.P.w A.z)
def gB (sel r ratio c : ℕ) := ap5b (grpB sel r ratio c A.P.md A.P.nw A.xw A.P.ro A.P.bx A.wu A.wd (A.gam mode) A.P.lw A.P.hw ) (A.P.w A.z)
def gP (sel r ratio c : ℕ) := ap5p (grpP sel r ratio c A.P.md A.P.nw A.xw A.P.ro A.P.bx A.wu A.wd (A.gam mode) A.P.lw A.P.hw A.P.tx (topScale A.P.md A.P.s) A.hv) (A.P.w A.z)
def c1 := A.gA mode 0 0 0 0
def c2 := if A.P.nw / 1048576 % 1048576 = 0 then A.c1 mode else A.gB mode 0 0 0 (A.c1 mode)
def c3 := if 1 < mode % 16 then 9223090561878065152 else if A.P.nw / 1099511627776 % 1048576 = 0 then A.c2 mode else A.gP mode 0 0 0 (A.c2 mode)
def bl := A.b - (1 - mode) * ((lo32 (A.aw 0) - 2147483585) / 64)
def ratio := polRatio mode (A.c3 mode) A.qf (A.bl mode) A.u
def tot := edge (A.c3 mode) (A.ratio mode)
def al (j : ℕ) := alW (kindOf A.P.nw) j A.P.md A.xw (A.P.sb A.z) (ap5b (sel5 (j % 5)) (A.P.w A.z)) (ap5p (sel5 (j % 5)) (A.P.w A.z))
def wu1 (j : ℕ) := wstep A.wu A.wd (mult A.P.nw j * A.P.rj A.z j) (A.al j)
def wd1 (j : ℕ) := wstep A.wd A.wu (mult A.P.nw j * A.P.rj A.z j) (A.al j)
def sh (j q : ℕ) := polShift (max (A.wu1 j) (A.wd1 j)) q
def gr1 (j : ℕ) := polG (polMix A.gh A.rs) A.P.nw j A.P.md A.xw (ap5 (sel5 (j % 5)) (A.P.w A.z)) (ap5b (sel5 (j % 5)) (A.P.w A.z)) (ap5p (sel5 (j % 5)) (A.P.w A.z)) (A.P.sa A.z) (A.P.sb A.z) (max A.wu A.wd * mult A.P.nw j) (max (A.wu1 j) (A.wd1 j))
def kid (j q m sh : ℕ) : Arg := ⟨A.cc, A.tm, A.ei + 256 * sh, q * pow2 sh, m * pow2 sh, A.wu1 j * pow2 sh, A.wd1 j * pow2 sh, A.gr1 j, if j < 5 then (ap5 (sel5 (j % 5)) (A.P.w A.z)) else if j < 10 then (ap5b (sel5 (j % 5)) (A.P.w A.z)) else (ap5p (sel5 (j % 5)) (A.P.w A.z)), stepZ A.z j (kindOf A.P.nw % 2) A.P.h0 A.P.h1 A.P.h2, A.P.step (stepS A.P.s1 j) j⟩
def go (j q m : ℕ) (d : Draw) := if mult A.P.nw j = 0 then (if mode = 0 then 1099511627776 else 288230376151711744) else R mode (A.kid j q m (A.sh j q)) d
def jq (r : ℕ) := if r < edge (A.c2 mode) (A.ratio mode) then (if r < edge (A.c1 mode) (A.ratio mode) then A.gA mode 1 r (A.ratio mode) 0 else A.gB mode 1 r (A.ratio mode) (A.c1 mode) + 5) else A.gP mode 1 r (A.ratio mode) (A.c2 mode) + 10
def res (t : ℝ) := ap15 (resR t A.P.s A.P.md A.P.nw A.xw (A.P.sa A.z) (A.P.sb A.z)) (A.P.w A.z)
def b1 := (A.qf - hi32 (A.aw 0)) * 63
def _root_.Numerics.Pos.alAt (P : Pos) (i ei j xw z : ℕ) (t : ℝ) := alphaAtR i ei j P.nw xw t P.g P.s z P.h0 P.h1 P.h2 P.h3 P.h4 P.h5 P.h6 P.h7 P.h8 P.h9 P.h10 P.h11 P.h12 P.h13 P.h14
def fr (ti : ℕ) : Fr := ⟨A.P, A.gr, ti, startR A.cc A.tm A.ei (ti * inv63) * (∏ i ∈ range (gD A.P.g), (A.P.anc i).alAt i A.ei (A.P.jT i) (A.P.xT i) (A.P.zT i) (ti * inv63)) * A.res (ti * inv63) * 64 / (max A.b1 1 : ℕ)⟩
def burn (d : Draw) := (A.fr (if A.tm < 9223372036854775808 then A.tm else randint d 0 9223372036854775808)).fire R A.qf A.b1 (lo32 (A.aw 0)) (A.aw 1) d
def shot (r : ℕ) (d : Draw) := if r < A.tot mode then A.go R 0 (A.jq mode r % 16) (A.jq mode r / 268435456) (A.jq mode r / 16 % 16777216) d else if r < A.tot mode + A.qf then A.burn R d else 1099511627776
def ns := strata mode (A.tot mode + A.qf) A.b
def bigs (d : Draw) := if A.c3 mode < 281474976710656 then 4323455642275676160 else ∑ j ∈ range 15, if isBig mode (A.c3 mode) j = 0 then 288230376151711744 else A.go R (subMode mode) j A.b 0 (part d j)
def shots (d : Draw) := ∑ i ∈ range (A.ns mode), post mode (A.shot R mode (i * A.bl mode + randint d (i + 15) (A.bl mode)) (part d (i + 15)))
def body (d : Draw) := if fits mode (A.c3 mode) (A.tot mode + A.qf) (A.bl mode) = 0 then (if splitB A.b A.u = 0 then 1167157362688 else clampY (R 1 {A with b := splitB A.b A.u} d) (splitB A.b A.u) A.b) else combine mode (A.bigs R mode d) (A.shots R mode d) (A.ns mode) (lo32 (A.aw 0)) (A.bl mode) A.b
end Arg
theorem POW2_pow (i : ℕ) : POW2 i = 2 ^ i := by
  induction i <;> rw [POW2_eq] <;> simp [*, pow_succ']
theorem mult_lit (w : ℕ) : mult w 0 = w / 1 % 16 ∧ mult w 1 = w / 16 % 16 ∧ mult w 2 = w / 256 % 16 ∧ mult w 3 = w / 4096 % 16 ∧ mult w 4 = w / 65536 % 16 ∧ mult w 5 = w / 1048576 % 16 ∧ mult w 6 = w / 16777216 % 16 ∧ mult w 7 = w / 268435456 % 16 ∧ mult w 8 = w / 4294967296 % 16 ∧ mult w 9 = w / 68719476736 % 16 ∧ mult w 10 = w / 1099511627776 % 16 ∧ mult w 11 = w / 17592186044416 % 16 ∧ mult w 12 = w / 281474976710656 % 16 ∧ mult w 13 = w / 4503599627370496 % 16 ∧ mult w 14 = w / 72057594037927936 % 16 := by
  simp [mult_eq, POW2_pow]
theorem lane_lit (w : ℕ) : lane w 0 = w / 1 % 4096 ∧ lane w 1 = w / 4096 % 4096 ∧ lane w 2 = w / 16777216 % 4096 ∧ lane w 3 = w / 68719476736 % 4096 ∧ lane w 4 = w / 281474976710656 % 4096 := by
  simp [lane_eq, POW2_pow]
theorem nil_pad (a b : ℕ) : (if nil 0 = 0 then a else b) = a := if_pos rfl
theorem plus0 (a : ℕ) : a + 0 = a := by omega

theorem cmF_eq (g s z h0 h1 h2 h3 h4 h5 h6 h7 h8 h9 h10 h11 h12 h13 h14 : ℕ) : cmF g s z h0 h1 h2 h3 h4 h5 h6 h7 h8 h9 h10 h11 h12 h13 h14 = Pos.cm ⟨g, s, h0, h1, h2, h3, h4, h5, h6, h7, h8, h9, h10, h11, h12, h13, h14⟩ := by
  simp only [cmF, if_true, plus0, lits, scan_eq, sum16_eq, vOff_eq, Pos.md, Pos.v, Pos.sc, Pos.rw, Pos.cm, Pos.lw, Pos.hw, Pos.s1, Pos.tw, Pos.tx, Pos.nw, Pos.bx, Pos.ro, Pos.k0, Pos.k1, Pos.k2, Pos.k3, Pos.k4, Pos.k5, Pos.k6, Pos.k7, Pos.k8]
theorem lwF_eq (g s z h0 h1 h2 h3 h4 h5 h6 h7 h8 h9 h10 h11 h12 h13 h14 : ℕ) : lwF g s z h0 h1 h2 h3 h4 h5 h6 h7 h8 h9 h10 h11 h12 h13 h14 = Pos.lw ⟨g, s, h0, h1, h2, h3, h4, h5, h6, h7, h8, h9, h10, h11, h12, h13, h14⟩ := by
  simp only [lwF, if_true, plus0, lits, scan_eq, sum16_eq, vOff_eq, Pos.md, Pos.v, Pos.sc, Pos.rw, Pos.cm, Pos.lw, Pos.hw, Pos.s1, Pos.tw, Pos.tx, Pos.nw, Pos.bx, Pos.ro, Pos.k0, Pos.k1, Pos.k2, Pos.k3, Pos.k4, Pos.k5, Pos.k6, Pos.k7, Pos.k8]
theorem hwF_eq (g s z h0 h1 h2 h3 h4 h5 h6 h7 h8 h9 h10 h11 h12 h13 h14 : ℕ) : hwF g s z h0 h1 h2 h3 h4 h5 h6 h7 h8 h9 h10 h11 h12 h13 h14 = Pos.hw ⟨g, s, h0, h1, h2, h3, h4, h5, h6, h7, h8, h9, h10, h11, h12, h13, h14⟩ := by
  simp only [hwF, if_true, plus0, lits, scan_eq, sum16_eq, vOff_eq, Pos.md, Pos.v, Pos.sc, Pos.rw, Pos.cm, Pos.lw, Pos.hw, Pos.s1, Pos.tw, Pos.tx, Pos.nw, Pos.bx, Pos.ro, Pos.k0, Pos.k1, Pos.k2, Pos.k3, Pos.k4, Pos.k5, Pos.k6, Pos.k7, Pos.k8]
theorem txF_eq (g s z h0 h1 h2 h3 h4 h5 h6 h7 h8 h9 h10 h11 h12 h13 h14 : ℕ) : txF g s z h0 h1 h2 h3 h4 h5 h6 h7 h8 h9 h10 h11 h12 h13 h14 = Pos.tx ⟨g, s, h0, h1, h2, h3, h4, h5, h6, h7, h8, h9, h10, h11, h12, h13, h14⟩ := by
  simp only [txF, if_true, plus0, lits, scan_eq, sum16_eq, vOff_eq, Pos.md, Pos.v, Pos.sc, Pos.rw, Pos.cm, Pos.lw, Pos.hw, Pos.s1, Pos.tw, Pos.tx, Pos.nw, Pos.bx, Pos.ro, Pos.k0, Pos.k1, Pos.k2, Pos.k3, Pos.k4, Pos.k5, Pos.k6, Pos.k7, Pos.k8]
theorem nwF_eq (g s z h0 h1 h2 h3 h4 h5 h6 h7 h8 h9 h10 h11 h12 h13 h14 : ℕ) : nwF g s z h0 h1 h2 h3 h4 h5 h6 h7 h8 h9 h10 h11 h12 h13 h14 = Pos.nw ⟨g, s, h0, h1, h2, h3, h4, h5, h6, h7, h8, h9, h10, h11, h12, h13, h14⟩ := by
  simp only [nwF, if_true, plus0, lits, scan_eq, sum16_eq, vOff_eq, Pos.md, Pos.v, Pos.sc, Pos.rw, Pos.cm, Pos.lw, Pos.hw, Pos.s1, Pos.tw, Pos.tx, Pos.nw, Pos.bx, Pos.ro, Pos.k0, Pos.k1, Pos.k2, Pos.k3, Pos.k4, Pos.k5, Pos.k6, Pos.k7, Pos.k8]
theorem bxF_eq (g s z h0 h1 h2 h3 h4 h5 h6 h7 h8 h9 h10 h11 h12 h13 h14 : ℕ) : bxF g s z h0 h1 h2 h3 h4 h5 h6 h7 h8 h9 h10 h11 h12 h13 h14 = Pos.bx ⟨g, s, h0, h1, h2, h3, h4, h5, h6, h7, h8, h9, h10, h11, h12, h13, h14⟩ := by
  simp only [bxF, if_true, plus0, lits, scan_eq, sum16_eq, vOff_eq, Pos.md, Pos.v, Pos.sc, Pos.rw, Pos.cm, Pos.lw, Pos.hw, Pos.s1, Pos.tw, Pos.tx, Pos.nw, Pos.bx, Pos.ro, Pos.k0, Pos.k1, Pos.k2, Pos.k3, Pos.k4, Pos.k5, Pos.k6, Pos.k7, Pos.k8]
theorem ref_eq (P : Pos) (fuel bud : ℕ) : P.ref fuel bud = ap15 (refOut P.s P.md P.nw) (P.sub fuel bud) := by
  have e := ref.eq_def fuel bud P.g P.s P.h0 P.h1 P.h2 P.h3 P.h4 P.h5 P.h6 P.h7 P.h8 P.h9 P.h10 P.h11 P.h12 P.h13 P.h14
  extract_lets -underBinder -merge sub md v k1 p0 k2 p1 k3 p2 k4 p3 k5 p4 k6 p5 k7 p6 k8 p7 ra rb rw cm zh zl lw hw s1 tw tx nw ts at e
  --> sub : ℕ → ℕ → ℕ → ℕ → ℕ → ℕ
  --> md v k1 p0 k2 p1 k3 p2 k4 p3 k5 p4 k6 p5 k7 p6 k8 p7 ra rb rw cm zh zl lw hw s1 tw tx nw ts : ℕ
  obtain ⟨e1, e2, e3, e4, e5, e6⟩ : md = P.md ∧ lw = P.lw ∧ hw = P.hw ∧ s1 = P.s1 ∧ tx = P.tx ∧ nw = P.nw := by
    simp only [md, v, k1, p0, k2, p1, k3, p2, k4, p3, k5, p4, k6, p5, k7, p6, k8, p7, ra, rb, rw, cm, zh, zl, lw, hw, s1, tw, tx, nw, plus0, lits, scan_eq, sum16_eq, vOff_eq, Pos.md, Pos.v, Pos.sc, Pos.rw, Pos.cm, Pos.lw, Pos.hw, Pos.s1, Pos.tw, Pos.tx, Pos.nw, Pos.bx, Pos.ro, Pos.k0, Pos.k1, Pos.k2, Pos.k3, Pos.k4, Pos.k5, Pos.k6, Pos.k7, Pos.k8, and_self]
  rw [nil_pad] at e
  refine e.trans ?_
  simp only [sub, ts, e1, e2, e3, e4, e5, e6, lits, ap15, Pos.sub, Pos.ival, Pos.ref, Pos.step, mult_lit, lane_lit, Nat.reduceMod, Nat.reduceLT, if_true, if_false]
theorem run_eq (fuel mode : ℕ) (A : Arg) (d : Draw) : run fuel mode A d = if spent fuel mode A.P.g A.gr = 1 then bail mode A.u (max A.wu A.wd) A.b else A.body (run (fuel - 1)) mode d := by
  have e := node.eq_def fuel d A.cc A.tm A.ei mode A.b A.u A.wu A.wd A.gr A.xw A.P.g A.P.s A.z A.P.h0 A.P.h1 A.P.h2 A.P.h3 A.P.h4 A.P.h5 A.P.h6 A.P.h7 A.P.h8 A.P.h9 A.P.h10 A.P.h11 A.P.h12 A.P.h13 A.P.h14
  run_tac Lean.Elab.Tactic.liftMetaTactic1 fun g => do
    let d ← Lean.Meta.getLocalDeclFromUserName `e
    g.replaceLocalDeclDefEq d.fvarId (← Lean.Meta.deltaExpand (← Lean.instantiateMVars d.type) (·.toString.startsWith "Numerics.outl"))
  have eX := fun j => And.intro (rawX.eq_def j A.P.g A.P.s A.z A.P.h0 A.P.h1 A.P.h2 A.P.h3 A.P.h4 A.P.h5 A.P.h6 A.P.h7 A.P.h8 A.P.h9 A.P.h10 A.P.h11 A.P.h12 A.P.h13 A.P.h14) (rawT.eq_def j A.P.g A.P.s A.z A.P.h0 A.P.h1 A.P.h2 A.P.h3 A.P.h4 A.P.h5 A.P.h6 A.P.h7 A.P.h8 A.P.h9 A.P.h10 A.P.h11 A.P.h12 A.P.h13 A.P.h14)
  extract_lets -underBinder -merge child split spawn fire md v k1 p0 k2 p1 k3 p2 k4 p3 k5 p4 k6 p5 k7 p6 k8 p7 ra rb rw cm zh zl lw hw s1 tw tx nw bx ro ob av oy oi q0 r0 q1 r1 q2 r2 q3 r3 q4 r4 q5 r5 q6 r6 q7 r7 q8 q9 q10 q11 q12 q13 q14 q15 q16 q17 r8 ox f3 f2 f1 qn l0 l1 l2 l3 l4 l5 l6 l7 l8 l9 l10 l11 l12 l13 l14 l15 l16 l18 l17 l21 n0 n1 n2 n3 n4 n5 n6 n7 n8 n9 n10 n11 n12 n13 n14 n15 n16 n17 n18 n19 n20 n21 n22 n23 n24 n25 n26 n27 n28 n29 n30 n31 n32 n33 n34 n35 n36 n37 n38 n39 n40 n41 n42 e00 e01 e03 e02 e04 cw0 x0 a0 e11 e10 e13 e15 e14 cw1 x1 a1 e22 e20 e23 e25 e24 cw2 x2 a2 e33 e30 e31 e35 e32 cw3 x3 a3 e44 e40 e41 e45 e42 cw4 x4 a4 w0 w1 w2 w3 w4 w5 w6 w7 w8 w9 w10 w11 w12 w13 w14 sa sb gh aw qf hv gam ts c1 c2 c3 bl ratio tot go pick burn shot big ns at e
  --> child : Draw → ℕ → ℕ → ℕ → ℕ → ℕ → ℕ → ℕ → ℕ → ℕ → ℕ → ℕ → ℕ → ℕ → ℕ → ℕ;  split : ℕ → ℕ
  --> spawn : Draw → ℕ → ℕ → ℕ → ℕ → ℕ → ℝ → ℕ → ℕ → ℕ → ℕ → ℕ → ℕ → ℕ → ℕ → ℕ → ℕ → ℕ → ℕ → ℕ → ℕ → ℕ → ℕ → ℕ → ℕ → ℕ → ℕ → ℕ
  --> fire : Draw → ℕ → ℝ → ℕ → ℕ → ℕ → ℕ → ℕ
  --> md v k1 p0 k2 p1 k3 p2 k4 p3 k5 p4 k6 p5 k7 p6 k8 p7 ra rb rw cm zh zl lw hw s1 tw tx nw bx ro ob av oy oi q0 r0 q1 r1 q2 r2 q3 r3 q4 r4 q5 r5 q6 r6 q7 r7 q8 q9 q10 q11 q12 q13 q14 q15 q16 q17 r8 ox f3 f2 f1 qn l0 l1 l2 l3 l4 l5 l6 l7 l8 l9 l10 l11 l12 l13 l14 l15 l16 l18 l17 l21 n0 n1 n2 n3 n4 n5 n6 n7 n8 n9 n10 n11 n12 n13 n14 n15 n16 n17 n18 n19 n20 n21 n22 n23 n24 n25 n26 n27 n28 n29 n30 n31 n32 n33 n34 n35 n36 n37 n38 n39 n40 n41 n42 e00 e01 e03 e02 e04 cw0 x0 a0 e11 e10 e13 e15 e14 cw1 x1 a1 e22 e20 e23 e25 e24 cw2 x2 a2 e33 e30 e31 e35 e32 cw3 x3 a3 e44 e40 e41 e45 e42 cw4 x4 a4 w0 w1 w2 w3 w4 w5 w6 w7 w8 w9 w10 w11 w12 w13 w14 sa sb gh aw qf hv gam ts c1 c2 c3 bl ratio tot : ℕ
  --> go : Draw → ℕ → ℕ → ℕ → ℕ → ℕ;  pick : Draw → ℕ → ℕ;  burn : Draw → ℕ;  shot : Draw → ℕ → ℕ
  --> big : ℕ → ℕ;  ns : ℕ
  extract_lets at eX
  rw [nil_pad] at e
  refine e.trans ?_
  --> ⊢ (if spent fuel mode A.P.g A.gr = 1 then bail mode A.u (max A.wu A.wd) A.b else if fits mode c3 (tot + qf) bl = 0 then split (splitB A.b A.u) else combine mode (if c3 < P48 then K4323455642275676160 else ∑ j ∈ range 15, big j) (∑ i ∈ range ns, post mode (shot (part d (i + 15)) (i * bl + randint d (i + 15) bl))) ns (lo32 aw) bl A.b) = …
  clear e
  obtain ⟨e1, e2, e3, e4, e5, e6, e7, e8⟩ : md = A.P.md ∧ lw = A.P.lw ∧ hw = A.P.hw ∧ s1 = A.P.s1 ∧ tx = A.P.tx ∧ nw = A.P.nw ∧ ro = A.P.ro ∧ bx = A.P.bx := by
    simp only [md, v, k1, p0, k2, p1, k3, p2, k4, p3, k5, p4, k6, p5, k7, p6, k8, p7, ra, rb, rw, cm, zh, zl, lw, hw, s1, tw, tx, nw, bx, ro, plus0, lits, scan_eq, sum16_eq, vOff_eq, Pos.md, Pos.v, Pos.sc, Pos.rw, Pos.cm, Pos.lw, Pos.hw, Pos.s1, Pos.tw, Pos.tx, Pos.nw, Pos.bx, Pos.ro, Pos.k0, Pos.k1, Pos.k2, Pos.k3, Pos.k4, Pos.k5, Pos.k6, Pos.k7, Pos.k8, and_self]
  have ew : w0 = A.P.w A.z 0 ∧ w1 = A.P.w A.z 1 ∧ w2 = A.P.w A.z 2 ∧ w3 = A.P.w A.z 3 ∧ w4 = A.P.w A.z 4 ∧ w5 = A.P.w A.z 5 ∧ w6 = A.P.w A.z 6 ∧ w7 = A.P.w A.z 7 ∧ w8 = A.P.w A.z 8 ∧ w9 = A.P.w A.z 9 ∧ w10 = A.P.w A.z 10 ∧ w11 = A.P.w A.z 11 ∧ w12 = A.P.w A.z 12 ∧ w13 = A.P.w A.z 13 ∧ w14 = A.P.w A.z 14 := by
    simp only [w0, w1, w2, w3, w4, w5, w6, w7, w8, w9, w10, w11, w12, w13, w14, Pos.w, word_eq, orc, raw, eX, nil_pad, plus0, lits, e6, mult_lit, Nat.reduceLT, if_true, if_false, true_and]
  clear eX
  by_cases hf : fuel = 0
  --> hf : fuel = 0
  · have h : spent fuel mode A.P.g A.gr = 1 := by simp [spent_eq, hf]
    rw [if_pos h, if_pos h]
  --> hf : ¬fuel = 0
  have ef (dd ti res qf b1 gs cv) : fire dd ti res qf b1 gs cv = Fr.fire ⟨A.P, A.gr, ti, startR A.cc A.tm A.ei (ti * inv63) * (∏ i ∈ range (gD A.P.g), (A.P.anc i).alAt i A.ei (A.P.jT i) (A.P.xT i) (A.P.zT i) (ti * inv63)) * res * 64 / (max b1 1 : ℕ)⟩ (run (fuel - 1)) qf b1 gs cv dd := by
    simp +unfoldPartialApp only [fire, spawn, eq_false hf, if_false, lits, cmF_eq, lwF_eq, hwF_eq, nwF_eq, run, ap5, Fr.fire, Fr.term, Fr.co, Fr.up, Fr.claim, Fr.trials, Fr.arg, Fr.bs, Fr.gr, Fr.q, Fr.r, Fr.ro, Fr.suf, Fr.t, Pos.alAt, Pos.rT, Pos.roT, Pos.bxT, Pos.fT, Pos.xT, Pos.zT, Pos.anc, Pos.jT, Pos.sa, Pos.w, Pos.md, Pos.v, Pos.step, apply_ite Pos.g, apply_ite Pos.s, apply_ite Pos.h0, apply_ite Pos.h1, apply_ite Pos.h2, apply_ite Pos.h3, apply_ite Pos.h4, apply_ite Pos.h5, apply_ite Pos.h6, apply_ite Pos.h7, apply_ite Pos.h8, apply_ite Pos.h9, apply_ite Pos.h10, apply_ite Pos.h11, apply_ite Pos.h12, apply_ite Pos.h13, apply_ite Pos.h14]
  simp only [child, split, sa, sb, gh, aw, qf, hv, gam, ts, c1, c2, c3, bl, ratio, tot, go, pick, burn, shot, big, ns, e1, e2, e3, e4, e5, e6, e7, e8, ew, ef, eq_false hf, if_false, lits, plus0, run, ap5, ap5b, ap5p, ap15, Arg.body, Arg.shots, Arg.bigs, Arg.ns, Arg.shot, Arg.burn, Arg.fr, Arg.b1, Arg.res, Arg.jq, Arg.go, Arg.kid, Arg.gr1, Arg.sh, Arg.wd1, Arg.wu1, Arg.al, Arg.tot, Arg.ratio, Arg.bl, Arg.c3, Arg.c2, Arg.c1, Arg.gA, Arg.gB, Arg.gP, Arg.gam, Arg.rs, Arg.qf, Arg.aw, Arg.gh, Pos.sa, Pos.sb, Pos.rj, Pos.step]
  kapp @Eq.refl ℕ
set_option allowUnsafeReducibility true in
attribute [irreducible] orc cmF lwF hwF nwF bxF stepZ rootX ZG ZH polMean polV polZ polS polF polRes polMix polGam polRatio polShift polH polG polQ polG0 polB polBud polTop polRoot

end Numerics
end
end

section -- P.G1


/-! The scan adds up one item for each mark. -/
noncomputable section
namespace Numerics
open Finset
variable {q : Z3} {j k v w n H c h : ℕ} {M : Mk Z3}
def wd (H k : ℕ) := H / 16 ^ (16 * k) % 16 ^ 16
@[simps] def mkP (g s H : ℕ) : Pos := let w := wd H; ⟨g, s, w 0, w 1, w 2, w 3, w 4, w 5, w 6, w 7, w 8, w 9, w 10, w 11, w 12, w 13, w 14⟩
def hstep (H j : ℕ) := 16 * H + if j < 15 then j + 1 else 11
theorem push_wd : push (wd H 0) j = wd (hstep H j) 0 := by rw [push_eq, wd, wd, hstep]; /-> ⊢ (H / 16 ^ (16 * 0) % 16 ^ 16 % 1152921504606846976 * 16 + if j < 15 then j + 1 else 11) = (16 * H + if j < 15 then j + 1 else 11) / 16 ^ (16 * 0) % 16 ^ 16 -/ split <;> omega
theorem wd_succ (H k) : wd H (k + 1) = wd (H / 16 ^ 16) k := by rw [wd, wd, Nat.div_div_eq_div_mul, ← pow_add, mul_add, add_comm]
theorem carry_wd : carry (wd H (k + 1)) (wd H k) = wd (hstep H j) (k + 1) := by
  rw [wd_succ, wd_succ, show hstep H j / 16 ^ 16 = H / 16 ^ 15 by rw [hstep]; split <;> omega, carry_eq]
  --> ⊢ wd (H / 16 ^ 16) k % 1152921504606846976 * 16 + wd H k / 1152921504606846976 = wd (H / 16 ^ 15) k
  simp only [wd, Nat.div_right_comm H _ (16 ^ (16 * k))]; /-> ⊢ H / 16 ^ (16 * k) / 16 ^ 16 % 16 ^ 16 % 1152921504606846976 * 16 + H / 16 ^ (16 * k) % 16 ^ 16 / 1152921504606846976 = H / 16 ^ (16 * k) / 16 ^ 15 % 16 ^ 16 -/ omega
theorem mkP_step (g s s') : (mkP g s H).step s' j = mkP (stepG g j) s' (hstep H j) := by simp only [mkP, Pos.step, push_wd, carry_wd (j := j)]
def mstep (M : Mk Z3) (j : ℕ) := mv (j % 5) (E (j % 5)) ((0, if j / 5 = 1 then j % 5 + 2 else 1) :: M)
inductive Hist : ℕ → ℕ → Mk Z3 → Prop
  | nil : Hist 0 0 []
  | cons {n H : ℕ} {M : Mk Z3} (j : ℕ) : j < 15 → Hist n H M → Hist (n + 1) (16 * H + (j + 1)) (mstep M j)
theorem Hist.step (h : Hist n H M) (l : j ≤ 15) : Hist (n + 1) (hstep H j) (mstep M j) := by
  rw [hstep]; split; /-> h✝ : j < 15  ⊢ Hist (n + 1) (16 * H + (j + 1)) (mstep M j) -/ exact h.cons j ‹_›
  --> h✝ : ¬j < 15  ⊢ Hist (n + 1) (16 * H + 11) (mstep M j)
  exact (om% : 15 = j) ▸ h.cons 10 om%
theorem Hist.lt (h : Hist n H M) : H < 16 ^ n := by induction h <;> omega
theorem Hist.code (h : Hist n H M) : ∀ m ∈ M, 0 < m.2 ∧ m.2 < 8 := by
  induction h with
  --> ⊢ ∀ m ∈ [], 0 < m.2 ∧ m.2 < 8
  | nil => simp
  | cons j l _ ih =>
    --> j : ℕ;  l : j < 15;  a✝ : Hist n✝ H✝ M✝;  ih : ∀ m ∈ M✝, 0 < m.2 ∧ m.2 < 8
    --> ⊢ ∀ m ∈ mstep M✝ j, 0 < m.2 ∧ m.2 < 8
    refine List.forall_mem_map.2 fun m i => ?_
    --> m : Z3 × ℕ;  i : m ∈ (0, if j / 5 = 1 then j % 5 + 2 else 1) :: M✝
    --> ⊢ 0 < ((rot (j % 5)) (m.1 - E (j % 5)), if m.2 < 2 ∨ 8 ≤ m.2 then m.2 else rd (j % 5) (m.2 - 2) + 2).2 ∧ ((rot (j % 5)) (m.1 - E (j % 5)), if m.2 < 2 ∨ 8 ≤ m.2 then m.2 else rd (j % 5) (m.2 - 2) + 2).2 < 8
    have := fun h => ((rd_spec (j % 5) om%).2 (m.2 - 2) h).1
    --> this : m.2 - 2 < 6 → rd (j % 5) (m.2 - 2) < 6
    gz
def Full (H : ℕ) := ∃ n M, Hist n H M
theorem Full.tl (F : Full H) : Full (H / 16) ∧ (H % 16 = 0 → H = 0) := by
  obtain ⟨n, M, _ | ⟨j, l, h⟩⟩ := id F
  --> F : Full 0  ⊢ Full (0 / 16) ∧ (0 % 16 = 0 → 0 = 0)
  exacts [⟨F, id⟩, ⟨⟨_, _, by convert h; omega⟩, om%⟩]
theorem Full.div (F : Full H) (k) : Full (H / 16 ^ k) := by
  induction k with
  --> ⊢ Full (H / 16 ^ 0)
  | zero => simpa
  --> ih : Full (H / 16 ^ k)  ⊢ Full (H / 16 ^ (k + 1))
  | succ k ih => simpa [pow_succ, Nat.div_div_eq_div_mul] using ih.tl.1
abbrev inBox (q : Z3) := (-8 ≤ q.1 ∧ q.1 ≤ 8) ∧ (-8 ≤ q.2.1 ∧ q.2.1 ≤ 8) ∧ -8 ≤ q.2.2 ∧ q.2.2 ≤ 8
def bsite (q : Z3) := if inBox q then (2457 + q.1 + 17 * q.2.1 + 289 * q.2.2).toNat else 0
def lin3 (q : Z3) := q.1 + 249 * q.2.1 + 62001 * q.2.2
theorem box_site (a : nrm q ≤ 239) (b : (lin3 q + 498008 - c) % 16777216 = 0) : boxSite (c % 16777216) = bsite q := by
  replace a : (-239 ≤ q.1 ∧ q.1 ≤ 239) ∧ (-239 ≤ q.2.1 ∧ q.2.1 ≤ 239) ∧ -239 ≤ q.2.2 ∧ q.2.2 ≤ 239 := by unfold nrm at a; /-> a : q.1.natAbs + q.2.1.natAbs + q.2.2.natAbs ≤ 239 -/ omega
  obtain ⟨p, e, l, b⟩ : ∃ p, c % 16777216 = p ∧ p < 16777216 ∧ (lin3 q + 498008 - p) % 16777216 = 0 := ⟨_, rfl, om%⟩
  have d : p = p % 249 + 249 * (p / 249 % 249) + 62001 * (p / 62001) ∧ p % 249 < 249 ∧ p / 249 % 249 < 249 := om%
  rw [e, boxSite_eq, bsite]; clear! c
  --> ⊢ (if p % 249 < 17 ∧ p / 249 % 249 < 17 ∧ p / 62001 < 17 then 1 + p % 249 + 17 * (p / 249 % 249) + 289 * (p / 62001) else 0) = if inBox q then (2457 + q.1 + 17 * q.2.1 + 289 * q.2.2).toNat else 0
  generalize p % 249 = x, p / 249 % 249 = y, p / 62001 = z at *
  --> x y z : ℕ;  d : p = x + 249 * y + 62001 * z ∧ x < 249 ∧ y < 249
  --> ⊢ (if x < 17 ∧ y < 17 ∧ z < 17 then 1 + x + 17 * y + 289 * z else 0) = …
  obtain ⟨X, Y, Z⟩ := q
  --> X Y Z : ℤ
  --> a : (-239 ≤ (X, Y, Z).1 ∧ (X, Y, Z).1 ≤ 239) ∧ (-239 ≤ (X, Y, Z).2.1 ∧ (X, Y, Z).2.1 ≤ 239) ∧ -239 ≤ (X, Y, Z).2.2 ∧ (X, Y, Z).2.2 ≤ 239
  --> b : (lin3 (X, Y, Z) + 498008 - ↑p) % 16777216 = 0
  --> ⊢ … = if inBox (X, Y, Z) then (2457 + (X, Y, Z).1 + 17 * (X, Y, Z).2.1 + 289 * (X, Y, Z).2.2).toNat else 0
  simp only [inBox, lin3] at *
  --> a : (-239 ≤ X ∧ X ≤ 239) ∧ (-239 ≤ Y ∧ Y ≤ 239) ∧ -239 ≤ Z ∧ Z ≤ 239
  --> b : (X + 249 * Y + 62001 * Z + 498008 - ↑p) % 16777216 = 0
  --> ⊢ … = if (-8 ≤ X ∧ X ≤ 8) ∧ (-8 ≤ Y ∧ Y ≤ 8) ∧ -8 ≤ Z ∧ Z ≤ 8 then (2457 + X + 17 * Y + 289 * Z).toNat else 0
  by_cases h : (x < 17 ∧ y < 17 ∧ z < 17) ∨ (-8 ≤ X ∧ X ≤ 8) ∧ (-8 ≤ Y ∧ Y ≤ 8) ∧ -8 ≤ Z ∧ Z ≤ 8
  --> h : x < 17 ∧ y < 17 ∧ z < 17 ∨ (-8 ≤ X ∧ X ≤ 8) ∧ (-8 ≤ Y ∧ Y ≤ 8) ∧ -8 ≤ Z ∧ Z ≤ 8
  · replace b : X + 249 * Y + 62001 * Z + 498008 = p := om%
    have : X + 8 = x := om%
    have : Y + 8 = y := om%
    split_ifs <;> omega
  --> h : ¬(x < 17 ∧ y < 17 ∧ z < 17 ∨ (-8 ≤ X ∧ X ≤ 8) ∧ (-8 ≤ Y ∧ Y ≤ 8) ∧ -8 ≤ Z ∧ Z ≤ 8)
  rw [if_neg (h ∘ .inl), if_neg (h ∘ .inr)]
def SS (o c H : ℕ) : ℕ := if H = 0 then 0 else look o (idOf (adv c H)) + SS o (adv c H) (H / 16)
theorem SS_zero (o) : SS o c 0 = 0 := by rw [SS, if_pos rfl]
theorem sum4_mk (o) {a b c d} (h : a < 65536 ∧ b < 65536 ∧ c < 65536 ∧ d < 65536) : sum4 o (a + 65536 * b + 4294967296 * c + 281474976710656 * d) = look o a + look o b + look o c + look o d := by
  rw [sum4_eq]; /-> ⊢ look o (… % 65536) + look o ((a + 65536 * b + 4294967296 * c + 281474976710656 * d) / 65536 % 65536) + look o ((a + 65536 * b + 4294967296 * c + 281474976710656 * d) / 4294967296 % 65536) + look o ((a + 65536 * b + 4294967296 * c + 281474976710656 * d) / 281474976710656 % 65536) = … -/ congrm look o ?_ + look o ?_ + look o ?_ + look o ?_ <;> omega
variable [Fact Facts] (hv : v < nV) (hw : w < 4)
include hv hw
local notation "𝒪" => vOff v w
theorem look_id (c) : idOf c < 65536 ∧ look 𝒪 (idOf c) = item v w (8 * boxSite (c / 4294967296 % 16777216) + c % 8) := by
  rw [idOf_eq, fact0.1 _ om%]
  --> ⊢ withType (siteCode (boxSite (c / 4294967296 % 16777216))) (c % 8) < 65536 ∧ look 𝒪 (withType (siteCode (boxSite (c / 4294967296 % 16777216))) (c % 8)) = …
  have : boxSite (c / 4294967296 % 16777216) < 4914 := by rw [boxSite_eq]; /-> ⊢ (if c / 4294967296 % 16777216 % 249 < 17 ∧ c / 4294967296 % 16777216 / 249 % 249 < 17 ∧ c / 4294967296 % 16777216 / 62001 < 17 then 1 + c / 4294967296 % 16777216 % 249 + 17 * (c / 4294967296 % 16777216 / 249 % 249) + 289 * (c / 4294967296 % 16777216 / 62001) else 0) < 4914 -/ split <;> omega
  generalize boxSite _ = b at *
  --> b : ℕ;  this : b < 4914
  --> ⊢ withType (siteCode b) (c % 8) < 65536 ∧ look 𝒪 (withType (siteCode b) (c % 8)) = item v w (8 * b + c % 8)
  have := fact10 v hv w hw (8 * b + c % 8) om%
  --> this : cid (8 * b + c % 8) < 65536 ∧ look 𝒪 (cid (8 * b + c % 8)) = item v w (8 * b + c % 8)
  rwa [cid_eq, show (8 * b + c % 8) / 8 = b by omega, show (8 * b + c % 8) % 8 = c % 8 by omega] at this
theorem sum4_zero : sum4 𝒪 0 = 0 := by simpa [sum4_eq, fact0.2, item_eq] using fact10 v hv w hw 0
theorem SS_one (e : H % 16 = h % 16) : SS 𝒪 c H = look 𝒪 (idOf (adv c h)) + SS 𝒪 (adv c h) (H / 16) := by
  rw [show adv c h = adv c H by rw [adv_eq, adv_eq, e], SS]
  --> ⊢ (if H = 0 then 0 else look 𝒪 (idOf (adv c H)) + SS 𝒪 (adv c H) (H / 16)) = look 𝒪 (idOf (adv c H)) + SS 𝒪 (adv c H) (H / 16)
  refine ite_eq_right_iff.2 fun z => ?_
  --> z : H = 0  ⊢ 0 = look 𝒪 (idOf (adv c H)) + SS 𝒪 (adv c H) (H / 16)
  rw [z, Nat.zero_div, SS_zero, (look_id hv hw _).2, item_eq, if_pos]
  --> ⊢ 8 * boxSite (adv c 0 / 4294967296 % 16777216) + adv c 0 % 8 < 8 ∨ (8 * boxSite (adv c 0 / 4294967296 % 16777216) + adv c 0 % 8) % 8 = 0
  rw [adv_eq, STEP_eq, if_pos] <;> omega
theorem SS_four (F : Full H) (e : H % 65536 = h % 65536) : SS 𝒪 c H = sum4 𝒪 (ids4z c h) + SS 𝒪 (adv4z c h) (H / 16 ^ 4) := by
  rw [ids4z_eq, adv4z_eq]; split
  --> h✝ : h = 0  ⊢ SS 𝒪 c H = sum4 𝒪 0 + SS 𝒪 0 (H / 16 ^ 4)
  · simp [F.tl.2 om%, SS_zero, sum4_zero hv hw]
  --> h✝ : ¬h = 0  ⊢ SS 𝒪 c H = sum4 𝒪 (ids4 c h) + SS 𝒪 (adv4 c h) (H / 16 ^ 4)
  rw [SS_one hv hw (h := h) om%, SS_one hv hw (h := h / 16) om%, SS_one hv hw (h := h / 256) om%, SS_one hv hw (h := h / 4096) om%, ids4_eq, sum4_mk _ (by simp only [look_id hv hw, and_self]), adv4_eq, show H / 16 / 16 / 16 / 16 = H / 16 ^ 4 by omega]
  omega
theorem SS_word (F : Full H) (e : h = wd H 0) : let c1 := adv4z c h; let c2 := adv4z c1 (h / 65536); let c3 := adv4z c2 (h / 4294967296)
    SS 𝒪 c H = sum16 𝒪 (ids4z c h) (ids4z c1 (h / 65536)) (ids4z c2 (h / 4294967296)) (ids4z c3 (h / 281474976710656)) + SS 𝒪 (adv4z c3 (h / 281474976710656)) (H / 16 ^ 16) := by
  rw [wd] at e
  --> e : h = H / 16 ^ (16 * 0) % 16 ^ 16
  simp only [sum16_eq, sum8_eq]
  --> ⊢ SS 𝒪 c H = sum4 𝒪 (ids4z c h) + sum4 𝒪 (ids4z (adv4z c h) (h / 65536)) + (sum4 𝒪 (ids4z (adv4z (adv4z c h) (h / 65536)) (h / 4294967296)) + sum4 𝒪 (ids4z (adv4z (adv4z (adv4z c h) (h / 65536)) (h / 4294967296)) (h / 281474976710656))) + SS 𝒪 (adv4z (adv4z (adv4z (adv4z c h) (h / 65536)) (h / 4294967296)) (h / 281474976710656)) (H / 16 ^ 16)
  rw [SS_four hv hw F (h := h) om%, SS_four hv hw (F.div 4) (h := h / 65536) om%, SS_four hv hw ((F.div 4).div 4) (h := h / 4294967296) om%, SS_four hv hw (((F.div 4).div 4).div 4) (h := h / 281474976710656) om%, show H / 16 ^ 4 / 16 ^ 4 / 16 ^ 4 / 16 ^ 4 = H / 16 ^ 16 by omega]
  --> ⊢ sum4 𝒪 (ids4z c h) + (… + (… + (… + …))) = sum4 𝒪 (ids4z c h) + sum4 𝒪 (ids4z (adv4z c h) (h / 65536)) + (sum4 𝒪 (ids4z (adv4z (adv4z c h) (h / 65536)) (h / 4294967296)) + sum4 𝒪 (ids4z (adv4z (adv4z (adv4z c h) (h / 65536)) (h / 4294967296)) (h / 281474976710656))) + SS 𝒪 (adv4z (adv4z (adv4z (adv4z c h) (h / 65536)) (h / 4294967296)) (h / 281474976710656)) (H / 16 ^ 16)
  omega
theorem SS_slow (F : Full H) (l : H < (16 ^ 16) ^ n) (a : n ≤ 13) : let f := wd H; SS 𝒪 c H = if f 0 = 0 then 0 else slow n 𝒪 c (f 0) (f 1) (f 2) (f 3) (f 4) (f 5) (f 6) (f 7) (f 8) (f 9) (f 10) (f 11) (f 12) := by
  induction n generalizing c H with
  --> l : H < (16 ^ 16) ^ 0;  a : 0 ≤ 13
  --> ⊢ let f := wd H; SS 𝒪 c H = if f 0 = 0 then 0 else slow 0 𝒪 c (f 0) (f 1) (f 2) (f 3) (f 4) (f 5) (f 6) (f 7) (f 8) (f 9) (f 10) (f 11) (f 12)
  | zero => simp [show H = 0 by omega, SS_zero, wd]
  | succ n ih =>
    --> ih : ∀ {H c : ℕ}, Full H → H < (16 ^ 16) ^ n → n ≤ 13 → let f := wd H; SS 𝒪 c H = if f 0 = 0 then 0 else slow n 𝒪 c (f 0) (f 1) (f 2) (f 3) (f 4) (f 5) (f 6) (f 7) (f 8) (f 9) (f 10) (f 11) (f 12)
    --> l : H < (16 ^ 16) ^ (n + 1);  a : n + 1 ≤ 13
    --> ⊢ let f := wd H; SS 𝒪 c H = if f 0 = 0 then 0 else slow (n + 1) 𝒪 c (f 0) (f 1) (f 2) (f 3) (f 4) (f 5) (f 6) (f 7) (f 8) (f 9) (f 10) (f 11) (f 12)
    dsimp only; split_ifs with z
    --> z : wd H 0 = 0  ⊢ SS 𝒪 c H = 0
    · rw [wd] at z; /-> z : H / 16 ^ (16 * 0) % 16 ^ 16 = 0 -/ rw [F.tl.2 om%, SS_zero]
    --> z : ¬wd H 0 = 0
    --> ⊢ SS 𝒪 c H = slow (n + 1) 𝒪 c (wd H 0) (wd H 1) (wd H 2) (wd H 3) (wd H 4) (wd H 5) (wd H 6) (wd H 7) (wd H 8) (wd H 9) (wd H 10) (wd H 11) (wd H 12)
    rw [pow_succ, ← Nat.div_lt_iff_lt_mul om%] at l
    --> l : H / 16 ^ 16 < (16 ^ 16) ^ n
    rw [slow_eq, SS_word hv hw F rfl, ih (F.div 16) l om%, show wd (H / 16 ^ 16) 12 = 0 by rw [wd, Nat.div_eq_of_lt (l.trans_le (by rw [pow_mul]; gcongr <;> omega)), Nat.zero_mod]]
    simp only [wd_succ H, Nat.add_one_ne_zero, if_false]; rfl
theorem SS_sum (h : Hist n H M) (F : Z3 → Z3) (σ : ℕ → ℕ) (a : nrm (F 0) + n ≤ 239) (b : (lin3 (F 0) + 498008 - c / 4294967296) % 16777216 = 0) (f : c / 16 % 512 = σ 0 + 8 * σ 1 + 64 * σ 3)
    (s : ∀ d < 6, σ d < 6 ∧ op (σ d) = σ (op d) ∧ ∀ q, F (q + E d) = F q + E (σ d)) : SS 𝒪 c H = (M.map fun m => item v w (8 * bsite (F m.1) + if m.2 < 2 then m.2 else σ (m.2 - 2) + 2)).sum := by
  induction h generalizing c F σ with
  --> a : nrm (F 0) + 0 ≤ 239  ⊢ SS 𝒪 c 0 = (List.map … []).sum
  | nil => exact SS_zero _
  | @cons n H M j l h ih =>
    --> j : ℕ;  l : j < 15
    --> ih : ∀ {c : ℕ} (F : Z3 → Z3) (σ : ℕ → ℕ), nrm (F 0) + n ≤ 239 → (lin3 (F 0) + 498008 - ↑c / 4294967296) % 16777216 = 0 → c / 16 % 512 = σ 0 + 8 * σ 1 + 64 * σ 3 → (∀ d < 6, σ d < 6 ∧ op (σ d) = σ (op d) ∧ ∀ (q : Z3), F (q + E d) = F q + E (σ d)) → SS 𝒪 c H = (List.map (fun m => item v w (8 * bsite (F m.1) + if m.2 < 2 then m.2 else σ (m.2 - 2) + 2)) M).sum
    --> a : nrm (F 0) + (n + 1) ≤ 239  ⊢ SS 𝒪 c (16 * H + (j + 1)) = (List.map … (mstep M j)).sum
    have k : j % 5 < 6 := om%
    have ⟨r0, r⟩ := rd_spec _ k
    --> r0 : rd (j % 5) (j % 5) = 0
    --> r : ∀ d < 6, rd (j % 5) d < 6 ∧ rd (j % 5) (op d) = op (rd (j % 5) d) ∧ (∃ e < 6, rd (j % 5) e = d) ∧ ∀ e < 6, rd (j % 5) e = rd (j % 5) d → e = d
    have L d (l : d < 6) : σ d < 6 ∧ σ (rd (j % 5) d) < 6 := ⟨(s d l).1, (s _ (r d l).1).1⟩
    have l0 := L 0 om%; have l1 := L 1 om%; have l3 := L 3 om%
    --> l0 : σ 0 < 6 ∧ σ (rd (j % 5) 0) < 6;  l1 : σ 1 < 6 ∧ σ (rd (j % 5) 1) < 6
    --> l3 : σ 3 < 6 ∧ σ (rd (j % 5) 3) < 6
    have p : F (rot (j % 5) (0 - E (j % 5))) = F 0 - E (σ 0) := by rw [eq_sub_iff_add_eq, ← (s 0 om%).2.2]; /-> ⊢ F ((rot (j % 5)) (0 - E (j % 5)) + E 0) = F 0 -/ simp [rot_self k]
    have e := adv_eq c (16 * H + (j + 1))
    --> e : adv c (16 * H + (j + 1)) = c / 4294967296 * 4294967296 + STEP (c / 16 % 512 * 16 + (16 * H + (j + 1)) % 16)
    rw [STEP_eq, if_neg om%, congrArg₂ stepOf (om% : _ = c / 16 % 512) (om% : _ = j), stepOf_eq, show c / 16 % 512 % 8 = σ 0 by omega, show c / 16 % 512 / 8 % 8 = σ 1 by omega, show c / 16 % 512 / 64 = σ 3 by omega,
      show nextF (j % 5) (σ 0) (σ 1) (σ 3) = σ (rd (j % 5) 0) + 8 * σ (rd (j % 5) 1) + 64 * σ (rd (j % 5) 3) by rw [nextF_eq, opp_op, (s 0 om%).2.1]; have : j % 5 < 5 := om%; interval_cases j % 5 <;> simp [rd, op]] at e
    --> e : adv c (16 * H + (j + 1)) = c / 4294967296 * 4294967296 + ((if j / 5 = 1 then σ 0 + 2 else 1) + 16 * (σ (rd (j % 5) 0) + 8 * σ (rd (j % 5) 1) + 64 * σ (rd (j % 5) 3)) + 4294967296 * (16839467 - (dX (σ 0) + 249 * dY (σ 0) + 62001 * dZ (σ 0))))
    rw [SS_one hv hw rfl, show (16 * H + (j + 1)) / 16 = H by omega]
    --> ⊢ look 𝒪 (idOf (adv c (16 * H + (j + 1)))) + SS 𝒪 (adv c (16 * H + (j + 1))) H = …
    generalize adv _ _ = d at *
    --> d : ℕ
    --> e : d = c / 4294967296 * 4294967296 + ((if j / 5 = 1 then σ 0 + 2 else 1) + 16 * (σ (rd (j % 5) 0) + 8 * σ (rd (j % 5) 1) + 64 * σ (rd (j % 5) 3)) + 4294967296 * (16839467 - (dX (σ 0) + 249 * dY (σ 0) + 62001 * dZ (σ 0))))
    --> ⊢ look 𝒪 (idOf d) + SS 𝒪 d H = …
    have ⟨b, f, t⟩ : (lin3 (F 0 - E (σ 0)) + 498008 - d / 4294967296) % 16777216 = 0 ∧ d / 16 % 512 = σ (rd (j % 5) 0) + 8 * σ (rd (j % 5) 1) + 64 * σ (rd (j % 5) 3) ∧ d % 8 = if j / 5 = 1 then σ 0 + 2 else 1 := by
      have : (16839467 - (dX (σ 0) + 249 * dY (σ 0) + 62001 * dZ (σ 0)) : ℕ) = 16777216 - lin3 (E (σ 0)) := by
        have := l0.1; rw [dX_eq, dY_eq, dZ_eq]; /-> this : σ 0 < 6  ⊢ ↑(16839467 - (((if σ 0 = 0 then 2 else if σ 0 = 5 then 0 else 1) + 249 * if σ 0 = 1 then 2 else if σ 0 = 2 then 0 else 1) + 62001 * if σ 0 = 3 then 2 else if σ 0 = 4 then 0 else 1)) = 16777216 - lin3 (E (σ 0)) -/ interval_cases σ 0 <;> rfl
      rw [show lin3 (F 0 - E (σ 0)) = lin3 (F 0) - lin3 (E (σ 0)) by simp [lin3]; /-> ⊢ (F 0).1 - (E (σ 0)).1 + 249 * ((F 0).2.1 - (E (σ 0)).2.1) + 62001 * ((F 0).2.2 - (E (σ 0)).2.2) = (F 0).1 + 249 * (F 0).2.1 + 62001 * (F 0).2.2 - ((E (σ 0)).1 + 249 * (E (σ 0)).2.1 + 62001 * (E (σ 0)).2.2) -/ ring]
      --> ⊢ (lin3 (F 0) - lin3 (E (σ 0)) + 498008 - ↑d / 4294967296) % 16777216 = 0 ∧ …
      generalize 16839467 - _ = x at *
      --> x : ℕ;  e : d = c / 4294967296 * 4294967296 + (… + 4294967296 * x)
      --> this : ↑x = 16777216 - lin3 (E (σ 0))
      rw [show (d / 4294967296 : ℤ) = c / 4294967296 + x by clear b f; split at e <;> omega]
      --> ⊢ (… - (↑c / 4294967296 + ↑x)) % 16777216 = 0 ∧ …
      exact ⟨by clear * - b this; omega, by clear b f; /-> ⊢ d / 16 % 512 = σ (rd (j % 5) 0) + 8 * σ (rd (j % 5) 1) + 64 * σ (rd (j % 5) 3) ∧ d % 8 = if j / 5 = 1 then σ 0 + 2 else 1 -/ split_ifs at e ⊢ <;> omega⟩
    have := nrm_sub (F 0) (σ 0)
    --> this : nrm (F 0 - E (σ 0)) ≤ nrm (F 0) + 1 ∧ nrm (F 0) ≤ nrm (F 0 - E (σ 0)) + 1
    rw [(look_id hv hw _).2, box_site (q := F 0 - E (σ 0)) om% om%, t, ih (fun q => F (rot (j % 5) (q - E (j % 5)))) (fun d => σ (rd (j % 5) d)) (by simp only [p]; omega) (by simp only [p, b]) f fun d l =>
      ⟨(L d l).2, by simp only [← rot_add k l, s _ (r d l).1, (r d l).2.1, implies_true, and_self]⟩]
    --> ⊢ item v w (8 * bsite (F 0 - E (σ 0)) + if j / 5 = 1 then σ 0 + 2 else 1) + (List.map (fun m => item v w (8 * bsite (F ((rot (j % 5)) (m.1 - E (j % 5)))) + if m.2 < 2 then m.2 else σ (rd (j % 5) (m.2 - 2)) + 2)) M).sum = …
    simp only [mstep, mv, List.map_cons, List.sum_cons, List.map_map, p]
    refine congrArg₂ _ ?_ (congrArg _ (List.map_congr_left fun m i => ?_))
    · split <;> simp [r0, k.not_ge]
    --> m : Z3 × ℕ;  i : m ∈ M
    --> ⊢ … = (… ∘ fun m => ((rot (j % 5)) (m.1 - E (j % 5)), if m.2 < 2 ∨ 8 ≤ m.2 then m.2 else rd (j % 5) (m.2 - 2) + 2)) m
    have := (h.code m i).2.not_ge
    --> this : ¬8 ≤ m.2
    by_cases z : m.2 ≤ 1 <;> simp [z, this]
theorem sc_eq {g s} (e : variant g s = v) (h : Hist n H M) (l : n ≤ 239) : (mkP g s H).sc w = (M.map fun m => item v w (8 * bsite m.1 + m.2)).sum := by
  have F : Full H := ⟨_, _, h⟩
  refine .trans ?_ ((SS_sum hv hw (c := Pos.k0) h id id (by simpa [nrm]) (by decide) (by decide) (by simp)).trans (by simp only [id, show ∀ a, (if a < 2 then a else a - 2 + 2) = a by grind only]))
  --> ⊢ (mkP g s H).sc w = SS 𝒪 Pos.k0 H
  rw [SS_word hv hw F rfl, SS_word hv hw (F.div 16) rfl, SS_slow hv hw ((F.div 16).div 16) (by have := h.lt.trans_le (Nat.pow_le_pow_right om% l); omega) le_rfl]
  have z a b : (if max a b = 0 then 0 else sum8 𝒪 a b) = sum8 𝒪 a b := by simp +contextual [sum8_eq, sum4_zero hv hw]
  simp only [← wd_succ, Pos.sc, Pos.v, mkP, e, scan_eq, z, sum16_eq, Pos.k1, Pos.k2, Pos.k3, Pos.k4, Pos.k5, Pos.k6, Pos.k7, Pos.k8, add_assoc, Nat.reduceAdd]

end Numerics
end
end

section -- P.A3

/-! Switching off one class of loops. -/
noncomputable section
namespace Numerics
open Finset Real BigOperators
theorem avg_near {N : ℕ} (hN : 0 < N) {G W : ℝ → ℝ} {B : ℝ} {e : ℕ → ℝ} (hB : 0 ≤ B) (hW : W 0 - W 1 ≤ B)
    (h : ∀ i < N, N * (G ((i + 1 : ℕ) / N) - G (i / N)) + W (i / N) ∈ Set.Icc (-e i) (W (i / N) - W ((i + 1 : ℕ) / N) + e i)) :
    |G 1 - G 0 + 𝔼 i ∈ range N, W (i / N)| ≤ (B + ∑ i ∈ range N, e i) / N := by
  have a := sum_le_sum fun i m => (h i (mem_range.1 m)).1
  --> a : ∑ i ∈ range N, -e i ≤ ∑ i ∈ range N, (↑N * (G (↑(i + 1) / ↑N) - G (↑i / ↑N)) + W (↑i / ↑N))
  have b := sum_le_sum fun i m => (h i (mem_range.1 m)).2
  --> b : ∑ i ∈ range N, (↑N * (G (↑(i + 1) / ↑N) - G (↑i / ↑N)) + W (↑i / ↑N)) ≤ ∑ i ∈ range N, (W (↑i / ↑N) - W (↑(i + 1) / ↑N) + e i)
  have n : (0 : ℝ) < N := pos%
  simp only [sum_add_distrib, ← mul_sum, sum_range_sub fun i => G (i / N), sum_range_sub' fun i => W (i / N), div_self n.ne', Nat.cast_zero, zero_div, sum_neg_distrib] at a b
  --> a : -∑ x ∈ range N, e x ≤ ↑N * (G 1 - G 0) + ∑ x ∈ range N, W (↑x / ↑N)
  --> b : ↑N * (G 1 - G 0) + ∑ x ∈ range N, W (↑x / ↑N) ≤ W 0 - W 1 + ∑ x ∈ range N, e x
  rw [expect_eq_sum_div_card, card_range, add_div' _ _ _ n.ne', abs_div, abs_of_pos n]
  --> ⊢ |(G 1 - G 0) * ↑N + ∑ i ∈ range N, W (↑i / ↑N)| / ↑N ≤ (B + ∑ i ∈ range N, e i) / ↑N
  gcongr; /-> ⊢ |(G 1 - G 0) * ↑N + ∑ i ∈ range N, W (↑i / ↑N)| ≤ B + ∑ i ∈ range N, e i -/ exact abs_le.2 ⟨lin%, lin%⟩
theorem riemann {ι} [Fintype ι] (a : ι → ℝ) (k : ι → ℕ) (F W : ℝ → ℝ) {B} (ha : ∀ i, 0 ≤ a i) (hF : ∀ t, F t = ∑ i, a i * (1 - t) ^ k i)
    (h : ∀ t, 0 ≤ t → t ≤ 1 → 0 < F t ∧ 0 ≤ W t ∧ W t ≤ B ∧ ∑ i, a i * (k i * (1 - t) ^ (k i - 1)) = W t * F t) {N : ℕ} (hN : 0 < N) :
    |log (F 1) - log (F 0) + 𝔼 i ∈ range N, W (i / N)| ≤ (B + B * (1 + log N)) / N := by
  have g t (i : 0 ≤ t) (j : t ≤ 1) : (1 - t) * (W t * F t) = ∑ i, a i * k i * (1 - t) ^ k i := by
    rw [← (h t i j).2.2.2, mul_sum]; congr 1; ext i; cases k i <;> simp; rw [pow_succ]; /-> i : ι  ⊢ (1 - t) * (a i * ((↑n✝ + 1) * (1 - t) ^ n✝)) = a i * (↑n✝ + 1) * ((1 - t) ^ n✝ * (1 - t)) -/ ac_rfl
  have mono s t (i : 0 ≤ s) (j : s ≤ t) (l : t ≤ 1) : (1 - t) * W t ≤ (1 - s) * W s := by
    refine le_of_mul_le_mul_right ?_ (mul_pos (h s i lin%).1 (h t lin% l).1)
    --> ⊢ (1 - t) * W t * (F s * F t) ≤ (1 - s) * W s * (F s * F t)
    suffices 0 ≤ (1 - s) * (W s * F s) * F t + F t * ((1 - s) * (W s * F s)) - (1 - t) * (W t * F t) * F s - F s * ((1 - t) * (W t * F t)) by linarith
    rw [g s i lin%, g t lin% l]
    --> ⊢ 0 ≤ (∑ i, a i * ↑(k i) * (1 - s) ^ k i) * F t + F t * ∑ i, a i * ↑(k i) * (1 - s) ^ k i - (∑ i, a i * ↑(k i) * (1 - t) ^ k i) * F s - F s * ∑ i, a i * ↑(k i) * (1 - t) ^ k i
    simp only [hF, sum_mul_sum, ← sum_add_distrib, ← sum_sub_distrib]
    --> ⊢ 0 ≤ ∑ x, ∑ x_1, (a x * ↑(k x) * (1 - s) ^ k x * (a x_1 * (1 - t) ^ k x_1) + a x * (1 - t) ^ k x * (a x_1 * ↑(k x_1) * (1 - s) ^ k x_1) - a x * ↑(k x) * (1 - t) ^ k x * (a x_1 * (1 - s) ^ k x_1) - a x * (1 - s) ^ k x * (a x_1 * ↑(k x_1) * (1 - t) ^ k x_1))
    have x0 : 0 ≤ 1 - t := lin%; have xy : 1 - t ≤ 1 - s := lin%
    generalize 1 - t = x, 1 - s = y at *
    --> x y : ℝ;  x0 : 0 ≤ x;  xy : x ≤ y
    --> ⊢ 0 ≤ ∑ x_1, ∑ x_2, (a x_1 * ↑(k x_1) * y ^ k x_1 * (a x_2 * x ^ k x_2) + a x_1 * x ^ k x_1 * (a x_2 * ↑(k x_2) * y ^ k x_2) - a x_1 * ↑(k x_1) * x ^ k x_1 * (a x_2 * y ^ k x_2) - a x_1 * y ^ k x_1 * (a x_2 * ↑(k x_2) * x ^ k x_2))
    have y0 := x0.trans xy
    --> y0 : 0 ≤ y
    have K (m n : ℕ) (l : m ≤ n) : 0 ≤ (n - m : ℝ) * (x ^ m * y ^ n - y ^ m * x ^ n) := by
      obtain ⟨n, rfl⟩ := exists_add_of_le l
      --> l : m ≤ m + n  ⊢ 0 ≤ (↑(m + n) - ↑m) * (x ^ m * y ^ (m + n) - y ^ m * x ^ (m + n))
      refine mul_nonneg (by simp) ?_
      --> ⊢ 0 ≤ x ^ m * y ^ (m + n) - y ^ m * x ^ (m + n)
      rw [sub_nonneg, pow_add, pow_add, mul_left_comm]; /-> ⊢ x ^ m * (y ^ m * x ^ n) ≤ x ^ m * (y ^ m * y ^ n) -/ gcongr
    refine sum_nonneg fun i _ => sum_nonneg fun j _ => ?_
    --> i : ι;  x✝¹ : i ∈ univ;  j : ι;  x✝ : j ∈ univ
    --> ⊢ 0 ≤ a i * ↑(k i) * y ^ k i * (a j * x ^ k j) + a i * x ^ k i * (a j * ↑(k j) * y ^ k j) - a i * ↑(k i) * x ^ k i * (a j * y ^ k j) - a i * y ^ k i * (a j * ↑(k j) * x ^ k j)
    rcases le_total (k i) (k j) with l | l <;> linarith [mul_nonneg (mul_nonneg (ha i) (ha j)) (K _ _ l)]
  have D t (i : 0 ≤ t) (j : t ≤ 1) : HasDerivAt (fun t => log (F t)) (-W t) t := by
    have ⟨p, _, _, e⟩ := h t i j
    --> p : 0 < F t;  left✝¹ : 0 ≤ W t;  left✝ : W t ≤ B
    --> e : ∑ i, a i * (↑(k i) * (1 - t) ^ (k i - 1)) = W t * F t
    have := HasDerivAt.fun_sum (u := univ) fun i _ => (((hasDerivAt_id' t).const_sub 1).fun_pow (k i)).const_mul (a i)
    --> this : HasDerivAt (fun y => ∑ i, a i * (1 - y) ^ k i) (∑ i, a i * (↑(k i) * (1 - t) ^ (k i - 1) * -1)) t
    simp only [← hF] at this
    --> this : HasDerivAt (fun y => F y) (∑ i, a i * (↑(k i) * (1 - t) ^ (k i - 1) * -1)) t
    simpa [e, neg_div, p.ne'] using this.log p.ne'
  have h0 := h 0 le_rfl num%; have h1 := h 1 num% le_rfl
  --> h0 : 0 < F 0 ∧ 0 ≤ W 0 ∧ W 0 ≤ B ∧ ∑ i, a i * (↑(k i) * (1 - 0) ^ (k i - 1)) = W 0 * F 0
  --> h1 : 0 < F 1 ∧ 0 ≤ W 1 ∧ W 1 ≤ B ∧ ∑ i, a i * (↑(k i) * (1 - 1) ^ (k i - 1)) = W 1 * F 1
  have hB : 0 ≤ B := lin%
  have n : (0 : ℝ) < N := pos%
  refine (avg_near (G := fun t => log (F t)) (e := fun i => B * ((N - 1 - i : ℕ) + 1 : ℝ)⁻¹) hN hB lin% fun i l => ?_).trans ?_
  --> i : ℕ;  l : i < N
  --> ⊢ ↑N * (log (F (↑(i + 1) / ↑N)) - log (F (↑i / ↑N))) + W (↑i / ↑N) ∈ Set.Icc (-(B * (↑(N - 1 - i) + 1)⁻¹)) (W (↑i / ↑N) - W (↑(i + 1) / ↑N) + B * (↑(N - 1 - i) + 1)⁻¹)
  · have s0 : (0 : ℝ) ≤ i / N := pos%
    have t1 : ((i + 1 : ℕ) / N : ℝ) ≤ 1 := (div_le_one n).2 (mod_cast l)
    have e1 : N * (1 - (i + 1 : ℕ) / N : ℝ) = (N - 1 - i : ℕ) := by rw [Nat.sub_sub, Nat.cast_sub om%, add_comm]; /-> ⊢ ↑N * (1 - ↑(1 + i) / ↑N) = ↑N - ↑(1 + i) -/ field_simp
    have e2 : N * ((i + 1 : ℕ) / N - i / N : ℝ) = 1 := by field_simp; /-> ⊢ ↑(i + 1) - ↑i = 1 -/ simp
    generalize ((i + 1 : ℕ) / N : ℝ) = t, (i / N : ℝ) = s, N - 1 - i = m at *
    --> t s : ℝ;  m : ℕ;  s0 : 0 ≤ s;  t1 : t ≤ 1;  e1 : ↑N * (1 - t) = ↑m;  e2 : ↑N * (t - s) = 1
    --> ⊢ ↑N * (log (F t) - log (F s)) + W s ∈ Set.Icc (-(B * (↑m + 1)⁻¹)) (W s - W t + B * (↑m + 1)⁻¹)
    obtain ⟨x, ⟨p, q⟩, e⟩ := exists_hasDerivAt_eq_slope _ _ (by nlinarith only [e2, n] : s < t) (fun x ⟨p, q⟩ => (D x lin% lin%).continuousAt.continuousWithinAt) fun x ⟨p, q⟩ => D x lin% lin%
    --> x : ℝ;  e : -W x = (log (F t) - log (F s)) / (t - s);  p : s < x;  q : x < t
    rw [← (eq_div_iff lin%).1 e, mul_left_comm, e2, Set.mem_Icc, neg_le, ← sub_le_iff_le_add', le_mul_inv_iff₀ pos%, le_mul_inv_iff₀ pos%]
    --> ⊢ -(-W x * 1 + W s) * (↑m + 1) ≤ B ∧ (-W x * 1 + W s - (W s - W t)) * (↑m + 1) ≤ B
    have ⟨_, x0, x1, _⟩ := h x lin% lin%
    --> left✝ : 0 < F x;  x0 : 0 ≤ W x;  x1 : W x ≤ B
    --> right✝ : ∑ i, a i * (↑(k i) * (1 - x) ^ (k i - 1)) = W x * F x
    have u := mono s x s0 p.le lin%; have v := mono x t lin% q.le t1
    --> u : (1 - x) * W x ≤ (1 - s) * W s;  v : (1 - t) * W t ≤ (1 - x) * W x
    grw [q.le] at u; grw [← p.le] at v
    --> u : (1 - t) * W x ≤ (1 - s) * W s;  v : (1 - t) * W t ≤ (1 - s) * W x
    exact ⟨by linear_combination (N : ℝ) * u + (W s - W x) * e1 + W s * e2 + x1, by linear_combination (N : ℝ) * v + (W x - W t) * e1 + W x * e2 + (h t lin% t1).2.2.1⟩
  --> ⊢ (B + ∑ i ∈ range N, B * (↑(N - 1 - i) + 1)⁻¹) / ↑N ≤ (B + B * (1 + log ↑N)) / ↑N
  rw [← mul_sum, sum_range_reflect fun i => (i + 1 : ℝ)⁻¹]
  --> ⊢ (B + B * ∑ j ∈ range N, (↑j + 1)⁻¹) / ↑N ≤ (B + B * (1 + log ↑N)) / ↑N
  gcongr; /-> ⊢ ∑ j ∈ range N, (↑j + 1)⁻¹ ≤ 1 + log ↑N -/ simpa [harmonic] using harmonic_le_one_add_log N
variable (V : Type) [DecidableEq V] [AddCommGroup V] [Lat V] [Fintype V] (c : Par) [H : c.Ok]
def fe := log (zf c ([] : Mk V)) / Fintype.card V
theorem fe_loops (h1 : 3 ≤ c.n1) (h2 : c.n2 ≠ 0) {N : ℕ} (hN : N = 2 ^ 63) :
    |fe V {c with t := 1} - fe V {c with t := 0} - -3 / c.n1 * 𝔼 i ∈ range N, QQ {c with t := i / N} (fld {c with t := i / N} V)| ≤ 1e-15 := by
  let χ (n : ℕ) := if c.n1 ≤ n ∧ (n ≤ c.n2 ∨ c.n2 = 1000) then 1 else 0
  let d t : Par := {c with t}
  have O t (a : 0 ≤ t) (b : t ≤ 1) : (d t).Ok := ⟨H.1, H.2, H.3, H.4, a, b, H.7⟩
  have L t (S : Finset (Sym2 V)) : LW ((d t).r false) S = LW ((d 0).r false) S * (1 - t) ^ ∑ C ∈ loops S, χ #C := by
    rw [LW, LW, ← prod_pow_eq_pow_sum, ← prod_mul_distrib]
    --> ⊢ ∏ C ∈ loops S, (1 - (d t).r false #C) = ∏ x ∈ loops S, (1 - (d 0).r false #x) * (1 - t) ^ χ #x
    refine prod_congr rfl fun C _ => ?_
    --> C : Finset (Sym2 V);  x✝ : C ∈ loops S
    --> ⊢ 1 - (d t).r false #C = (1 - (d 0).r false #C) * (1 - t) ^ χ #C
    simp only [Par.r, d, χ, Bool.false_eq_true]; /-> ⊢ (1 - if #C ≤ 2 ∨ c.n2 < #C ∧ c.n2 ≠ 1000 then 0 else if #C < c.n1 then if False then 0 else 1 else if False then ↑c.n1 / ↑(#C) else t) = (1 - if #C ≤ 2 ∨ c.n2 < #C ∧ c.n2 ≠ 1000 then 0 else if #C < c.n1 then if False then 0 else 1 else if False then ↑c.n1 / ↑(#C) else 0) * (1 - t) ^ if c.n1 ≤ #C ∧ (#C ≤ c.n2 ∨ c.n2 = 1000) then 1 else 0 -/ split_ifs <;> first | omega | simp <;> tauto
  have n1 : (3 : ℝ) ≤ c.n1 := mod_cast h1
  have v : (0 : ℝ) < Fintype.card V := pos%
  have R := riemann (fun S => (∏ e ∈ S, ew c.la ([] : Mk V) e) * (VW c.mu (ty []) S * LW ((d 0).r false) S)) (fun S => ∑ C ∈ loops S, χ #C)
    (fun t => zf (d t) ([] : Mk V)) (fun t => Fintype.card V * (3 / c.n1 * QQ (d t) (fld (d t) V))) (B := Fintype.card V * 4)
    (fun S => zf_term (H := O 0 le_rfl num%) ..) (fun t => sum_congr rfl fun S _ => by simp only [L t, mul_assoc]; rfl) (fun t a b => ?_) (N := N) om%
  --> R : |log (zf (d 1) []) - log (zf (d 0) []) + 𝔼 i ∈ range N, ↑(Fintype.card V) * (3 / ↑c.n1 * QQ (d (↑i / ↑N)) (fld (d (↑i / ↑N)) V))| ≤ (↑(Fintype.card V) * 4 + ↑(Fintype.card V) * 4 * (1 + log ↑N)) / ↑N
  · have l : log N ≤ 63 := by rw [hN, Nat.cast_pow, log_pow]; push_cast; /-> ⊢ 63 * log 2 ≤ 63 -/ linarith [log_two_lt_d9]
    simp only [← mul_expect] at R
    --> R : |… + ↑(Fintype.card V) * (3 / ↑c.n1 * 𝔼 i ∈ range N, …)| ≤ …
    refine le_of_mul_le_mul_left ?_ v
    --> ⊢ ↑(Fintype.card V) * … ≤ ↑(Fintype.card V) * 1e-15
    nth_rw 1 [← abs_of_pos v, ← abs_mul]
    --> ⊢ |↑(Fintype.card V) * (… - …)| ≤ ↑(Fintype.card V) * 1e-15
    refine le_trans (le_of_eq ?_) (R.trans ?_)
    --> ⊢ … = |log (zf (d 1) []) - log (zf (d 0) []) + ↑(Fintype.card V) * (3 / ↑c.n1 * 𝔼 i ∈ range N, QQ (d (↑i / ↑N)) (fld (d (↑i / ↑N)) V))|
    · congr 1; simp only [fe, d]; field_simp; /-> ⊢ (log (zf … []) - log (zf … [])) * ↑c.n1 - -(↑(Fintype.card V) * 3 * …) = (log (zf { la := c.la, mu := c.mu, t := 1, n1 := c.n1, n2 := c.n2 } []) - log (zf { la := c.la, mu := c.mu, t := 0, n1 := c.n1, n2 := c.n2 } [])) * ↑c.n1 + ↑(Fintype.card V) * 3 * 𝔼 i ∈ range N, QQ { la := c.la, mu := c.mu, t := ↑i / ↑N, n1 := c.n1, n2 := c.n2 } (fld { la := c.la, mu := c.mu, t := ↑i / ↑N, n1 := c.n1, n2 := c.n2 } V) -/ ring
    --> ⊢ (↑(Fintype.card V) * 4 + ↑(Fintype.card V) * 4 * (1 + log ↑N)) / ↑N ≤ ↑(Fintype.card V) * 1e-15
    grw [l, hN]; norm_num; /-> ⊢ (↑(Fintype.card V) * 4 + ↑(Fintype.card V) * 4 * 64) / 9223372036854775808 ≤ ↑(Fintype.card V) * (1 / 1000000000000000) -/ linarith
  --> t : ℝ;  a : 0 ≤ t;  b : t ≤ 1
  --> ⊢ 0 < zf (d t) [] ∧ 0 ≤ ↑(Fintype.card V) * (3 / ↑c.n1 * QQ (d t) (fld (d t) V)) ∧ ↑(Fintype.card V) * (3 / ↑c.n1 * QQ (d t) (fld (d t) V)) ≤ ↑(Fintype.card V) * 4 ∧ ∑ i, (∏ e ∈ i, ew c.la [] e) * (VW c.mu (ty []) i * LW ((d 0).r false) i) * (↑(∑ C ∈ loops i, χ #C) * (1 - t) ^ (∑ C ∈ loops i, χ #C - 1)) = ↑(Fintype.card V) * (3 / ↑c.n1 * QQ (d t) (fld (d t) V)) * zf (d t) []
  have := O t a b
  --> this : (d t).Ok
  have S := fld_sol (c := d t) (V := V)
  --> S : Sol (d t) (fld (d t) V)
  have ⟨x0, x1⟩ := S.x0 [] 0; have ⟨a0, a1⟩ := S.x0 [(-E 0, 1)] 0; have ⟨p0, p1⟩ := S.p0 true [(-E 0, 1)] (-E 0) 0 1
  --> x0 : 0 ≤ (fld (d t) V).1 [] 0;  x1 : (fld (d t) V).1 [] 0 ≤ 2;  a0 : 0 ≤ (fld (d t) V).1 [(-E 0, 1)] 0
  --> a1 : (fld (d t) V).1 [(-E 0, 1)] 0 ≤ 2;  p0 : 0 ≤ (fld (d t) V).2 true [(-E 0, 1)] (-E 0) 0 1
  --> p1 : (fld (d t) V).2 true [(-E 0, 1)] (-E 0) 0 1 ≤ 1
  have l := this.la0
  --> l : 0 < (d t).la
  refine ⟨zf_pos _, by rw [QQ, if_neg h2]; pos, ?_, ?_⟩
  --> ⊢ ↑(Fintype.card V) * (3 / ↑c.n1 * QQ (d t) (fld (d t) V)) ≤ ↑(Fintype.card V) * 4
  · grw [QQ, if_neg h2, p1, div_le_self x0 (le_add_of_nonneg_right pos%), x1, a1, ← n1]; /-> ⊢ ↑(Fintype.card V) * (3 / 3 * (2 * 2 * 1)) ≤ ↑(Fintype.card V) * 4 -/ norm_num
  --> ⊢ ∑ i, (∏ e ∈ i, ew c.la [] e) * (VW c.mu (ty []) i * LW ((d 0).r false) i) * (↑(∑ C ∈ loops i, χ #C) * (1 - t) ^ (∑ C ∈ loops i, χ #C - 1)) = ↑(Fintype.card V) * (3 / ↑c.n1 * QQ (d t) (fld (d t) V)) * zf (d t) []
  trans ∑ C, χ #C * KK c.mu ((d t).r false) (ew c.la ([] : Mk V)) (ty []) C
  --> ⊢ … = ∑ C, ↑(χ #C) * KK c.mu ((d t).r false) (ew c.la []) (ty []) C
  · simp only [KK, II_mul, II_sum, ← mem_loops, mul_ite, mul_zero, sum_ite_mem, univ_inter, mul_assoc]
    --> ⊢ ∑ x, (∏ e ∈ x, ew c.la [] e) * (VW c.mu (ty []) x * (LW ((d 0).r false) x * (↑(∑ C ∈ loops x, χ #C) * (1 - t) ^ (∑ C ∈ loops x, χ #C - 1)))) = II (ew c.la []) fun S => ∑ x ∈ loops S, ↑(χ #x) * (VW c.mu (ty []) S * LW ((d t).r false) (S \ x))
    refine II_congr fun S => ?_
    --> S : Finset (Sym2 V)
    --> ⊢ VW c.mu (ty []) S * (LW ((d 0).r false) S * (↑(∑ C ∈ loops S, χ #C) * (1 - t) ^ (∑ C ∈ loops S, χ #C - 1))) = …
    by_cases z : VW c.mu (ty []) S = 0; /-> z : VW c.mu (ty []) S = 0 -/ simp [z]
    --> z : ¬VW c.mu (ty []) S = 0
    simp only [Nat.cast_sum, sum_mul, mul_sum]
    --> ⊢ ∑ i ∈ loops S, VW c.mu (ty []) S * (LW ((d 0).r false) S * (↑(χ #i) * (1 - t) ^ (∑ C ∈ loops S, χ #C - 1))) = …
    refine sum_congr rfl fun C m => ?_
    --> C : Finset (Sym2 V);  m : C ∈ loops S
    --> ⊢ VW c.mu (ty []) S * (LW ((d 0).r false) S * (↑(χ #C) * (1 - t) ^ (∑ C ∈ loops S, χ #C - 1))) = ↑(χ #C) * (VW c.mu (ty []) S * LW ((d t).r false) (S \ C))
    obtain e | ⟨e, f⟩ : χ #C = 0 ∨ χ #C = 1 ∧ (d 0).r false #C = 0 := by clear * -; grind [Par.r]
    · simp [e]
    have ⟨_, i⟩ := nonempty_of_ne_empty (mem_loops.1 m).2.1
    --> w✝ : Sym2 V;  i : w✝ ∈ C
    rw [L t]
    --> ⊢ … = ↑(χ #C) * (VW c.mu (ty []) S * (LW ((d 0).r false) (S \ C) * (1 - t) ^ ∑ C ∈ loops (S \ C), χ #C))
    simp [LW, loops_sdiff (VW_two z) m subset_rfl i, ← mul_prod_erase _ _ m, ← add_sum_erase _ _ m, e, f]
  --> ⊢ ∑ C, ↑(χ #C) * KK c.mu ((d t).r false) (ew c.la []) (ty []) C = …
  have e n : (χ n : ℝ) = (c.n1 : ℝ)⁻¹ * (n * (d t).r true n) := by
    simp only [χ, Par.r, d]; split_ifs <;> first | omega | simp
    --> h✝² : c.n1 ≤ n ∧ (n ≤ c.n2 ∨ c.n2 = 1000);  h✝¹ : ¬(n ≤ 2 ∨ c.n2 < n ∧ c.n2 ≠ 1000);  h✝ : ¬n < c.n1
    --> ⊢ 1 = (↑c.n1)⁻¹ * (↑n * (↑c.n1 / ↑n))
    have : n ≠ 0 := om%; field_simp
  simp only [e, mul_assoc, ← mul_sum]
  --> ⊢ (↑c.n1)⁻¹ * ∑ i, ↑(#i) * ((d t).r true #i * KK c.mu ((d t).r false) (ew c.la []) (ty []) i) = ↑(Fintype.card V) * (3 / ↑c.n1 * (QQ (d t) (fld (d t) V) * zf (d t) []))
  linear_combination (c.n1 : ℝ)⁻¹ * zf_loops (c := d t) (V := V) h2

end Numerics
end
end

section -- P.A4


/-! The torus without loops, against the cube. -/
noncomputable section
namespace Numerics
open Finset SimpleGraph Filter Topology
section
variable {V : Type} [Fintype V] [DecidableEq V] {G H K : SimpleGraph V} {S : Finset (Sym2 V)}
def cnt (H : SimpleGraph V) := Nat.card {G // G ≤ H ∧ G.IsAcyclic ∧ ∀ x, (G.neighborSet x).ncard ≤ 2}
def edg (G : SimpleGraph V) := G.edgeSet.toFinite.toFinset
@[simp] theorem mem_edg {e} : e ∈ edg G ↔ e ∈ G.edgeSet := Set.Finite.mem_toFinset _
theorem edg_le : edg G ⊆ edg H ↔ G ≤ H := by simp [edg]
theorem edg_onto (h : S ⊆ edg H) : ∃ G, edg G = S := ⟨fromEdgeSet S, by ext; /-> a✝ : Sym2 V  ⊢ a✝ ∈ edg (fromEdgeSet ↑S) ↔ a✝ ∈ S -/ simpa using fun m => not_isDiag_of_mem_edgeSet _ (mem_edg.1 (h m))⟩
theorem deg_edg (x) : deg (edg G) x = (G.neighborSet x).ncard := by rw [deg, ← Set.ncard_coe_finset]; congr 1; ext; /-> ⊢ x✝ ∈ ↑(nbs (edg G) x) ↔ x✝ ∈ G.neighborSet x -/ simp
theorem acyclic_loops (h : ∀ x, deg (edg G) x ≤ 2) : G.IsAcyclic ↔ loops (edg G) = ∅ := by
  refine ⟨fun a => eq_empty_of_forall_notMem fun C m => ?_, fun a v c k => ?_⟩
  --> a : G.IsAcyclic;  C : Finset (Sym2 V);  m : C ∈ loops (edg G)  ⊢ False
  · obtain ⟨s, n, d, -⟩ := mem_loops.1 m
    --> s : C ⊆ edg G;  n : C ≠ ∅;  d : ∀ (v : V), deg C v ≠ 1
    obtain ⟨K, rfl⟩ := edg_onto s
    --> K : SimpleGraph V;  m : edg K ∈ loops (edg G);  s : edg K ⊆ edg G;  n : edg K ≠ ∅
    --> d : ∀ (v : V), deg (edg K) v ≠ 1
    obtain ⟨⟨x, y⟩, e⟩ := nonempty_of_ne_empty n
    --> w✝ : Sym2 V;  x y : V;  e : Quot.mk (Sym2.Rel V) (x, y) ∈ edg K
    have c : K.IsCycles := fun v n => by
      --> v : V;  n : (K.neighborSet v).Nonempty  ⊢ (K.neighborSet v).ncard = 2
      have := deg_mono s v; have := h v; have := d v; have := n.ncard_pos
      --> this✝² : deg (edg K) v ≤ deg (edg G) v;  this✝¹ : deg (edg G) v ≤ 2;  this✝ : deg (edg K) v ≠ 1
      --> this : 0 < (K.neighborSet v).ncard
      simp only [deg_edg] at *; /-> h : ∀ (x : V), (G.neighborSet x).ncard ≤ 2;  d : ∀ (v : V), (K.neighborSet v).ncard ≠ 1;  this✝¹ : (K.neighborSet v).ncard ≤ (G.neighborSet v).ncard;  this✝ : (G.neighborSet v).ncard ≤ 2;  this : (K.neighborSet v).ncard ≠ 1 -/ omega
    exact isAcyclic_iff_forall_adj_isBridge.1 (a.anti (edg_le.1 s)) (mem_edg.1 e) (c.reachable_deleteEdges (mem_edg.1 e))
  --> a : loops (edg G) = ∅;  v : V;  c : G.Walk v v;  k : c.IsCycle  ⊢ False
  obtain ⟨C, s, m⟩ := exists_minimal_le_of_wellFoundedLT (fun C => C ≠ ∅ ∧ ∀ v, deg C v ≠ 1) (edg c.toSubgraph.spanningCoe)
    ⟨ne_empty_of_mem (a := s(v, c.snd)) (mem_edg.2 (c.toSubgraph_adj_snd k.not_nil)), fun v e => by
      --> c : G.Walk v✝ v✝;  e : deg (edg c.toSubgraph.spanningCoe) v = 1
      rw [deg_edg] at e
      --> e : (c.toSubgraph.spanningCoe.neighborSet v).ncard = 1
      have := k.isCycles_spanningCoe_toSubgraph (v := v) (Set.nonempty_of_ncard_ne_zero om%); /-> this : (c.toSubgraph.spanningCoe.neighborSet v).ncard = 2 -/ omega⟩
  --> C : Finset (Sym2 V);  s : C ⊆ edg c.toSubgraph.spanningCoe
  --> m : Minimal (fun C => C ≠ ∅ ∧ ∀ (v : V), deg C v ≠ 1) C
  exact ne_empty_of_mem (mem_loops.2 ⟨subset_trans s (edg_le.2 (Subgraph.spanningCoe_le _)), m.1.1, m.1.2, fun T s d => or_iff_not_imp_left.2 fun n => m.eq_of_le ⟨n, d⟩ s⟩) a
theorem loop_three (m : S ∈ loops (edg G)) : 2 < #S := by
  obtain ⟨s, n, d, -⟩ := mem_loops.1 m
  --> s : S ⊆ edg G;  n : S ≠ ∅;  d : ∀ (v : V), deg S v ≠ 1
  obtain ⟨⟨x, y⟩, e : s(x, y) ∈ S⟩ := nonempty_of_ne_empty n
  --> w✝ : Sym2 V;  x y : V;  e : s(x, y) ∈ S
  have f {x y} (e : s(x, y) ∈ S) := exists_mem_ne (lt_of_le_of_ne (deg_pos e) (d x).symm) y
  --> f : ∀ {x y : V}, s(x, y) ∈ S → ∃ b ∈ nbs S x, b ≠ y
  obtain ⟨a, i, _⟩ := f e
  --> a : V;  i : a ∈ nbs S x;  right✝ : a ≠ y
  obtain ⟨b, j, _⟩ := f (Sym2.eq_swap ▸ e)
  --> b : V;  j : b ∈ nbs S y;  right✝ : b ≠ x
  have : x ≠ y := G.ne_of_adj (mem_edg.1 (s e))
  exact two_lt_card.2 ⟨_, e, _, mem_nbs.1 i, _, mem_nbs.1 j, by simp; /-> ⊢ (¬y = a ∧ (x = a → ¬y = x)) ∧ ((x = y → ¬y = b) ∧ ¬x = b) ∧ (x = y → ¬a = b) ∧ (x = b → ¬a = y) -/ grind only⟩
theorem PF_cnt {μ r} (h : ∀ n, 2 < n → r n = 1) : PF μ r (fun e => if e ∈ edg H then 1 else 0) 0 = cnt H := by
  classical
  rw [cnt, Nat.card_eq_fintype_card, Fintype.card_subtype, natCast_card_filter]
  --> ⊢ … = ∑ a, if a ≤ H ∧ a.IsAcyclic ∧ ∀ (x : V), (a.neighborSet x).ncard ≤ 2 then 1 else 0
  refine (Fintype.sum_of_injective edg (fun _ _ e => (edg_le.1 e.le).antisymm (edg_le.1 e.ge)) _ _ (fun S n => ?_) fun G => ?_).symm
  --> S : Finset (Sym2 V);  n : S ∉ Set.range edg
  --> ⊢ (∏ e ∈ S, (fun e => if e ∈ edg H then 1 else 0) e) * (fun S => VW μ 0 S * LW r S) S = 0
  · rw [prod_boole, if_neg, zero_mul]; /-> ⊢ ¬∀ i ∈ S, i ∈ edg H -/ exact fun h => n (edg_onto h)
  --> G : SimpleGraph V
  --> ⊢ (if G ≤ H ∧ G.IsAcyclic ∧ ∀ (x : V), (G.neighborSet x).ncard ≤ 2 then 1 else 0) = (∏ e ∈ edg G, … e) * (fun S => VW μ 0 S * LW r S) (edg G)
  have v : VW μ 0 (edg G) = if ∀ x, deg (edg G) x ≤ 2 then 1 else 0 := by simp [VW, wt, cp, prod_boole, Nat.lt_succ_iff]
  simp only [prod_boole, ← subset_iff, edg_le, v, ← deg_edg]
  --> ⊢ (if G ≤ H ∧ G.IsAcyclic ∧ ∀ (x : V), deg (edg G) x ≤ 2 then 1 else 0) = (if G ≤ H then 1 else 0) * ((if ∀ (x : V), deg (edg G) x ≤ 2 then 1 else 0) * LW r (edg G))
  by_cases d : ∀ x, deg (edg G) x ≤ 2; swap; simp only [d]; /-> d : ¬∀ (x : V), deg (edg G) x ≤ 2  ⊢ (if G ≤ H ∧ G.IsAcyclic ∧ False then 1 else 0) = (if G ≤ H then 1 else 0) * ((if False then 1 else 0) * LW r (edg G)) -/ simp
  --> d : ∀ (x : V), deg (edg G) x ≤ 2
  obtain e | ⟨C, m⟩ := (loops (edg G)).eq_empty_or_nonempty
  --> e : loops (edg G) = ∅
  · simp [acyclic_loops d, e, d, LW]
  --> C : Finset (Sym2 V);  m : C ∈ loops (edg G)
  rw [LW, prod_eq_zero m] <;> simp [acyclic_loops d, ne_empty_of_mem m, h _ (loop_three m)]
theorem cnt_pos (H : SimpleGraph V) : 0 < cnt H := Nat.card_pos_iff.2 ⟨⟨⊥, sim%⟩, inferInstance⟩
theorem cnt_mono (h : H ≤ K) : Real.log (cnt H) ≤ Real.log (cnt K) :=
  Real.log_le_log (mod_cast cnt_pos H) (Nat.cast_le.2 (Nat.card_mono (Set.toFinite _) fun _ a => ⟨a.1.trans h, a.2⟩))
theorem cnt_le {ι} [Fintype ι] (f : ι → Sym2 V) (h : ∀ x y, K.Adj x y → H.Adj x y ∨ ∃ i, f i = s(x, y)) : Real.log (cnt K) ≤ Real.log (cnt H) + Fintype.card ι := by
  have : cnt K ≤ cnt H * Nat.card (Set ι) := by
    rw [cnt, cnt, ← Nat.card_prod]
    --> ⊢ Nat.card { G // G ≤ K ∧ G.IsAcyclic ∧ ∀ (x : V), (G.neighborSet x).ncard ≤ 2 } ≤ Nat.card ({ G // G ≤ H ∧ G.IsAcyclic ∧ ∀ (x : V), (G.neighborSet x).ncard ≤ 2 } × Set ι)
    refine Nat.card_le_card_of_injective (fun G => (⟨G.1 ⊓ H, inf_le_right, G.2.2.1.anti inf_le_left, fun x => (Set.ncard_le_ncard fun _ a => a.1).trans (G.2.2.2 x)⟩, f ⁻¹' G.1.edgeSet)) fun a b e => ?_
    --> a b : { G // G ≤ K ∧ G.IsAcyclic ∧ ∀ (x : V), (G.neighborSet x).ncard ≤ 2 }
    --> e : (fun G => (⟨↑G ⊓ H, ⋯⟩, f ⁻¹' (↑G).edgeSet)) a = (fun G => (⟨↑G ⊓ H, ⋯⟩, f ⁻¹' (↑G).edgeSet)) b
    --> ⊢ a = b
    ext x y
    --> x y : V  ⊢ (↑a).Adj x y ↔ (↑b).Adj x y
    by_cases k : K.Adj x y; swap; /-> k : ¬K.Adj x y -/ exact iff_of_false (k <| a.2.1 ·) (k <| b.2.1 ·)
    --> k : K.Adj x y
    obtain k | ⟨i, k⟩ := h x y k
    --> k : H.Adj x y
    exacts [by simpa [k] using congr(($e).1.1.Adj x y), by simpa [k] using congr(i ∈ ($e).2)]
  have a := cnt_pos H; have b := cnt_pos K
  --> a : 0 < cnt H;  b : 0 < cnt K
  grw [this, Nat.cast_mul, Real.log_mul pos% (by simp)]
  --> ⊢ Real.log ↑(cnt H) + Real.log ↑(Nat.card (Set ι)) ≤ Real.log ↑(cnt H) + ↑(Fintype.card ι)
  simpa using mul_le_of_le_one_right pos% (by linarith [Real.log_two_lt_d9])
theorem cnt_bot : cnt (⊥ : SimpleGraph V) = 1 := Nat.card_eq_one_iff_exists.2 ⟨⟨⊥, sim%⟩, fun a => Subtype.ext (le_bot_iff.1 a.2.1)⟩
end
abbrev Tor (n : ℕ) := ZMod n × ZMod n × ZMod n
instance twoNe (n) : NeZero (2 : ZMod (n + 3)) := ⟨fun h => by have := Nat.le_of_dvd two_pos ((ZMod.natCast_eq_zero_iff 2 _).1 h); /-> this : n + 3 ≤ 2  ⊢ False -/ omega⟩
open Problem in
theorem count_le (n) : Real.log (Problem.count n) ≤ 3 * n ^ 3 := by
  refine (cnt_le (H := ⊥) (fun (i, x) => s(x, if h : x.1 + Pi.single i 1 ∈ cube n then ⟨_, h⟩ else x)) ?_).trans (by rw [Fintype.card_prod, Fintype.card_coe, cnt_bot]; /-> ⊢ Real.log ↑1 + ↑(Fintype.card (Fin 3) * #(cube n)) ≤ 3 * ↑n ^ 3 -/ simp [cube])
  --> ⊢ ∀ (x y : ↥(cube n)), (grid n).Adj x y → ⊥.Adj x y ∨ ∃ i, (match i with | (i, x) => s(x, if h : ↑x + Pi.single i 1 ∈ cube n then ⟨↑x + Pi.single i 1, h⟩ else x)) = s(x, y)
  rintro x y ⟨-, ⟨i, e⟩ | ⟨i, e⟩⟩
  --> x y : ↥(cube n);  i : Fin 3;  e : ↑y = ↑x + Pi.single i 1
  exacts [.inr ⟨(i, x), by simp [← e]⟩, .inr ⟨(i, y), by simp [← e]⟩]
open Problem in
theorem torus_count (n) [NeZero n] [NeZero (2 : ZMod n)] {c : Par} (l : c.la = 1) (h : ∀ n, 2 < n → c.r false n = 1) :
    |Real.log (zf c ([] : Mk (Tor n))) - Real.log (Problem.count n)| ≤ 3 * n ^ 2 := by
  let π (x : Site) : Tor n := (x 0, x 1, x 2)
  have B (x : cube n) i : 0 ≤ x.1 i ∧ x.1 i < n := mem_Ico.1 (Fintype.mem_piFinset.1 x.2 i)
  have I {x y : Site} (a : ∀ i, 0 ≤ x i ∧ x i < n) (b : ∀ i, 0 ≤ y i ∧ y i < n) (e : π x = π y) : x = y := by
    simpa [π, ZMod.intCast_eq_intCast_iff', Int.emod_eq_of_lt, a, b, funext_iff, Fin.forall_fin_succ] using e
  let f : cube n ≃ Tor n := .ofBijective (π ·) ((Fintype.bijective_iff_injective_and_card _).2 ⟨fun x y e => Subtype.ext (I (B x) (B y) e), by rw [Fintype.card_coe]; /-> ⊢ #(cube n) = Fintype.card (Tor n) -/ simp [cube, pow_three]⟩)
  let K : SimpleGraph (cube n) := fromRel fun x y => ∃ i, f y = f x + E (![0, 1, 3] i)
  have U x i : π (x + Pi.single i 1) = π x + E (![0, 1, 3] i) := by fin_cases i <;> simp [π, E_def, E3]
  have e : zf c ([] : Mk (Tor n)) = cnt K := by
    refine (PF_inv f (fun x y => ?_) _).trans (PF_cnt h)
    --> x y : ↥(cube n)  ⊢ ew c.la [] s(f x, f y) = if s(x, y) ∈ edg K then 1 else 0
    rw [ew_eq, l]; congr 1; apply propext
    --> ⊢ (∃ k < 6, f y = f x + E k ∧ Opn [] (f x) k) ↔ s(x, y) ∈ edg K
    simp only [mem_edg, mem_edgeSet, K, fromRel_adj, ← f.injective.ne_iff]
    --> ⊢ … ↔ f x ≠ f y ∧ ((∃ i, f y = f x + E (![0, 1, 3] i)) ∨ ∃ i, f x = f y + E (![0, 1, 3] i))
    obtain ⟨d, e⟩ := add_left_surjective (f x) (f y)
    --> d : Tor n;  e : (fun x_1 => f x + x_1) d = f y
    simp only [← e, Opn, add_assoc, left_eq_add, add_eq_zero_iff_eq_neg, ← E_op, add_right_inj, Nat.exists_lt_succ_right, Fin.exists_fin_succ]
    have := E_ne (V := Tor n)
    --> this : ∀ (k : ℕ), E k ≠ 0  ⊢ (long)
    simp [op]; clear * - this; /-> ⊢ ((((d = E 0 ∨ d = E 1) ∨ d = E 2) ∨ d = E 3) ∨ d = E 4) ∨ d = E 5 ↔ ¬d = 0 ∧ ((d = E 0 ∨ d = E 1 ∨ d = E 3) ∨ d = E 5 ∨ d = E 2 ∨ d = E 4) -/ grind
  have a : Real.log (Problem.count n) ≤ Real.log (cnt K) := cnt_mono fun x y a =>
    ⟨a.1, a.2.imp (.imp fun i e => (congrArg π e).trans (U ..)) (.imp fun i e => (congrArg π e).trans (U ..))⟩
  let Y (j : Fin 3 × ZMod n × ZMod n) : Tor n := ![(0, j.2), (j.2.1, 0, j.2.2), (j.2.1, j.2.2, 0)] j.1
  let g j := s(f.symm (Y j - E (![0, 1, 3] j.1)), f.symm (Y j))
  have k x y i (d : x ≠ y) (e : f y = f x + E (![0, 1, 3] i)) : (grid n).Adj x y ∨ ∃ j, g j = s(x, y) := by
    by_cases z : x.1 i + 1 = n
    --> z : ↑x i + 1 = ↑n
    · have z : (x.1 i + 1 : ZMod n) = 0 := by simpa using congrArg (Int.cast (R := ZMod n)) z
      obtain ⟨j, q⟩ : ∃ j, Y (i, j) = f y := by rw [e]; /-> ⊢ ∃ j, Y (i, j) = f x + E (![0, 1, 3] i) -/ fin_cases i <;> simpa [Y, f, π, E_def, E3] using z.symm
      exact .inr ⟨(i, j), by simp only [g, q, sub_eq_of_eq_add e, f.symm_apply_apply]⟩
    --> z : ¬↑x i + 1 = ↑n
    exact .inl ⟨d, .inl ⟨i, I (B y) (fun j => by have := B x j; simp [Pi.single_apply]; clear * - this z; grind) (e.trans (U ..).symm)⟩⟩
  have b : Real.log (cnt K) ≤ Real.log (Problem.count n) + _ := cnt_le g fun x y a =>
    a.2.elim (fun ⟨i, e⟩ => k x y i a.1 e) fun ⟨i, e⟩ => by rw [adj_comm, Sym2.eq_swap]; /-> x y : ↥(cube n);  a : K.Adj x y;  x✝ : (fun x y => ∃ i, f y = f x + E (![0, 1, 3] i)) y x;  i : Fin (Nat.succ 0).succ.succ;  e : f x = f y + E (![0, 1, 3] i)  ⊢ (grid n).Adj y x ∨ ∃ i, g i = s(y, x) -/ exact k y x i a.1.symm e
  --> b : Real.log ↑(cnt K) ≤ Real.log ↑(Problem.count n) + ↑(Fintype.card (Fin 3 × ZMod n × ZMod n))
  simp at b
  --> b : Real.log ↑(cnt K) ≤ Real.log ↑(Problem.count n) + 3 * (↑n * ↑n)
  rw [e, abs_of_nonneg] <;> linarith
theorem exists_ultra : ∃ U : Ultrafilter ℕ, ↑U ≤ (atTop : Filter ℕ) ∧ Tendsto (fun n => Real.log (Problem.count (n + 3)) / ((n + 3 : ℕ) : ℝ) ^ 3) U (𝓝 value) := by
  rw [← mapClusterPt_iff_ultrafilter, value, ← limsup_nat_add _ 3]
  --> ⊢ MapClusterPt (limsup (fun i => Real.log ↑(Problem.count (i + 3)) / ↑(i + 3) ^ 3) atTop) atTop fun n => …
  exact .limsup (isCoboundedUnder_le_of_le _ (x := 0) fun _ => pos%) (isBoundedUnder_of ⟨3, fun n => (div_le_iff₀ pos%).2 (count_le _)⟩)

end Numerics
end
end

section -- P.B1

/-! The zeros of the generating polynomial of 2-matchings. -/
noncomputable section
namespace Numerics
open Finset Polynomial
theorem factor (n) (p : ℂ[X]) (h : p.natDegree ≤ n) (h0 : p.eval 0 ≠ 0) : ∃ (a : ℂ) (r : Fin n → ℂ), p = C a * ∏ i, (1 + C (r i) * X) := by
  induction n generalizing p with
  --> h : p.natDegree ≤ 0
  | zero => exact ⟨p.coeff 0, 0, by simpa using eq_C_of_natDegree_le_zero h⟩
  | succ n ih =>
    --> ih : ∀ (p : ℂ[X]), p.natDegree ≤ n → eval 0 p ≠ 0 → ∃ a r, p = C a * ∏ i, (1 + C (r i) * X)
    --> h : p.natDegree ≤ n + 1
    obtain ⟨b, q, rfl, d⟩ : ∃ b q, p = (1 + C b * X) * q ∧ q.natDegree ≤ n := by
      by_cases d : p.natDegree ≤ n; /-> d : p.natDegree ≤ n -/ exact ⟨0, p, by simp, d⟩
      --> d : ¬p.natDegree ≤ n
      obtain ⟨z, e⟩ := Complex.exists_root (f := p) (natDegree_pos_iff_degree_pos.1 om%)
      --> z : ℂ;  e : p.IsRoot z
      obtain ⟨q, rfl⟩ := dvd_iff_isRoot.2 e
      --> q : ℂ[X];  h : ((X - C z) * q).natDegree ≤ n + 1;  h0 : eval 0 ((X - C z) * q) ≠ 0
      --> d : ¬((X - C z) * q).natDegree ≤ n;  e : ((X - C z) * q).IsRoot z
      --> ⊢ ∃ b q_1, (X - C z) * q = (1 + C b * X) * q_1 ∧ q_1.natDegree ≤ n
      obtain ⟨a, b⟩ : z ≠ 0 ∧ q ≠ 0 := by constructor <;> rintro rfl <;> simp at h0
      rw [natDegree_mul (X_sub_C_ne_zero z) b, natDegree_X_sub_C] at h
      --> h : 1 + q.natDegree ≤ n + 1
      exact ⟨-z⁻¹, C (-z) * q, Polynomial.funext fun y => by simp; field_simp; ring, (natDegree_C_mul_le ..).trans om%⟩
    --> ⊢ ∃ a r, (1 + C b * X) * q = C a * ∏ i, (1 + C (r i) * X)
    obtain ⟨a, r, rfl⟩ := ih q d fun e => by simp [e] at h0
    --> a : ℂ;  r : Fin n → ℂ;  d : (C a * ∏ i, (1 + C (r i) * X)).natDegree ≤ n
    --> h : ((1 + C b * X) * (C a * ∏ i, (1 + C (r i) * X))).natDegree ≤ n + 1
    --> h0 : eval 0 ((1 + C b * X) * (C a * ∏ i, (1 + C (r i) * X))) ≠ 0
    --> ⊢ ∃ a_1 r_1, (1 + C b * X) * (C a * ∏ i, (1 + C (r i) * X)) = C a_1 * ∏ i, (1 + C (r_1 i) * X)
    exact ⟨a, Fin.cons b r, by simp [Fin.prod_univ_succ, mul_left_comm]⟩
def Key (Ω : ℂ → Prop) (w : ℂ) := w ≠ 0 ∧ Ω 0 ∧ (∀ x y, Ω x → Ω y → 1 + x * y ≠ 0) ∧ ∀ r : Fin 6 → ℂ, (∀ i, r i = 0 ∨ ¬Ω (-(r i)⁻¹)) → (w + ∑ i, r i) ^ 2 + w ^ 2 ≠ ∑ i, r i ^ 2
theorem key1 {w : ℂ} (a : 0 ≤ w.re) (b : 0 < (w ^ 2).re) : Key (fun y => y = 0 ∨ 0 < y.re) w := by
  refine ⟨by rintro rfl; simp at b, .inl rfl, ?_, fun r h e => ?_⟩
  --> ⊢ ∀ (x y : ℂ), (fun y => y = 0 ∨ 0 < y.re) x → (fun y => y = 0 ∨ 0 < y.re) y → 1 + x * y ≠ 0
  · rintro x y (rfl | i) (rfl | j) e <;> try simp at e; done
    --> x y : ℂ;  i : 0 < x.re;  j : 0 < y.re;  e : 1 + x * y = 0  ⊢ False
    rw [eq_inv_of_mul_eq_one_left (a := x) (b := -y) gr%] at i
    --> i : 0 < (-y)⁻¹.re
    exact i.not_ge (by simpa [neg_div] using div_nonneg j.le (Complex.normSq_nonneg y))
  --> r : Fin 6 → ℂ;  h : ∀ (i : Fin 6), r i = 0 ∨ ¬(fun y => y = 0 ∨ 0 < y.re) (-(r i)⁻¹)
  --> e : (w + ∑ i, r i) ^ 2 + w ^ 2 = ∑ i, r i ^ 2  ⊢ False
  have x i (_ : i ∈ univ) : 0 ≤ (r i).re := not_lt.1 fun l => by
    --> i : Fin 6;  x✝ : i ∈ univ;  l : (r i).re < 0
    have n : r i ≠ 0 := fun e => by simp [e] at l
    exact (h i).elim n (· (.inr (by simpa using div_neg_of_neg_of_pos l (Complex.normSq_pos.2 n))))
  have e1 := congrArg Complex.re e; have e2 := congrArg Complex.im e
  --> e1 : ((w + ∑ i, r i) ^ 2 + w ^ 2).re = (∑ i, r i ^ 2).re
  --> e2 : ((w + ∑ i, r i) ^ 2 + w ^ 2).im = (∑ i, r i ^ 2).im
  simp only [sq, Complex.add_re, Complex.add_im, Complex.mul_re, Complex.mul_im, Complex.re_sum, Complex.im_sum, sum_sub_distrib, sum_add_distrib, mul_comm (r _).im (r _).re] at e1 e2 b
  --> e1 : (w.re + ∑ i, (r i).re) * (w.re + ∑ i, (r i).re) - (w.im + ∑ i, (r i).im) * (w.im + ∑ i, (r i).im) + (w.re * w.re - w.im * w.im) = ∑ x, (r x).re * (r x).re - ∑ x, (r x).im * (r x).im
  --> e2 : (w.re + ∑ i, (r i).re) * (w.im + ∑ i, (r i).im) + (w.im + ∑ i, (r i).im) * (w.re + ∑ i, (r i).re) + (w.re * w.im + w.im * w.re) = ∑ x, (r x).re * (r x).im + ∑ x, (r x).re * (r x).im
  --> b : 0 < w.re * w.re - w.im * w.im
  simp only [← sq] at e1 b
  --> e1 : (w.re + ∑ i, (r i).re) ^ 2 - (w.im + ∑ i, (r i).im) ^ 2 + (w.re ^ 2 - w.im ^ 2) = ∑ x, (r x).re ^ 2 - ∑ x, (r x).im ^ 2
  --> b : 0 < w.re ^ 2 - w.im ^ 2
  have c := sum_mul_sq_le_sq_mul_sq univ (Fin.cons w.re fun i => (r i).re) (Fin.cons (-w.im) fun i => (r i).im)
  --> c : (∑ i, Fin.cons w.re (fun i => (r i).re) i * Fin.cons (-w.im) (fun i => (r i).im) i) ^ 2 ≤ (∑ i, Fin.cons w.re (fun i => (r i).re) i ^ 2) * ∑ i, Fin.cons (-w.im) (fun i => (r i).im) i ^ 2
  simp only [Fin.sum_univ_succ (n := 6), Fin.cons_zero, Fin.cons_succ] at c
  --> c : (w.re * -w.im + ∑ x, (r x).re * (r x).im) ^ 2 ≤ (w.re ^ 2 + ∑ x, (r x).re ^ 2) * ((-w.im) ^ 2 + ∑ x, (r x).im ^ 2)
  have d := sum_sq_le_sq_sum_of_nonneg x; have p := mul_nonneg a (sum_nonneg x)
  --> d : ∑ i, (r i).re ^ 2 ≤ (∑ i, (r i).re) ^ 2;  p : 0 ≤ w.re * ∑ i, (r i).re
  have q := sq_nonneg w.im
  --> q : 0 ≤ w.im ^ 2
  grw [show w.re ^ 2 + ∑ i, (r i).re ^ 2 ≤ (w.re + ∑ i, (r i).re) ^ 2 by linarith, show w.re * -w.im + ∑ i, (r i).re * (r i).im = (w.re + ∑ i, (r i).re) * (w.im + ∑ i, (r i).im) by linarith, mul_pow] at c
  --> c : (w.re + ∑ i, (r i).re) ^ 2 * (w.im + ∑ i, (r i).im) ^ 2 ≤ (w.re + ∑ i, (r i).re) ^ 2 * ((-w.im) ^ 2 + ∑ x, (r x).im ^ 2)
  linarith [le_of_mul_le_mul_left c (by linarith [sq_nonneg (∑ i, (r i).re)])]
theorem key2 {w : ℂ} (a : 5 < ‖w‖) : Key (‖·‖ < 1) w := by
  refine ⟨norm_pos_iff.1 lin%, by simp, fun x y i j e => ?_, fun r h e => ?_⟩
  --> x y : ℂ;  i : (fun x => ‖x‖ < 1) x;  j : (fun x => ‖x‖ < 1) y;  e : 1 + x * y = 0  ⊢ False
  · have := congrArg norm (eq_neg_of_add_eq_zero_left e); simp at this; /-> this : 1 = ‖x‖ * ‖y‖ -/ nlinarith [norm_nonneg x]
  --> r : Fin 6 → ℂ;  h : ∀ (i : Fin 6), r i = 0 ∨ ¬(fun x => ‖x‖ < 1) (-(r i)⁻¹)
  --> e : (w + ∑ i, r i) ^ 2 + w ^ 2 = ∑ i, r i ^ 2  ⊢ False
  have x i : ‖r i‖ ≤ 1 := by rcases h i with h | h; simp [h]; contrapose! h; /-> h : 1 < ‖r i‖  ⊢ ‖-(r i)⁻¹‖ < 1 -/ simpa using inv_lt_one_of_one_lt₀ h
  have S (n : ℕ) : ‖∑ i, r i ^ n‖ ≤ 6 := by grw [norm_sum_le]; simp only [norm_pow]; grw [x]; /-> ⊢ ∑ x, 1 ^ n ≤ 6 -/ simp
  have s := S 1; have q := S 2
  --> s : ‖∑ i, r i ^ 1‖ ≤ 6;  q : ‖∑ i, r i ^ 2‖ ≤ 6
  simp only [pow_one] at s
  --> s : ‖∑ x, r x‖ ≤ 6
  generalize ∑ i, r i = t at *
  --> t : ℂ;  e : (w + t) ^ 2 + w ^ 2 = ∑ i, r i ^ 2;  s : ‖t‖ ≤ 6
  have f (u : ℂ) (i : u.normSq = 2) : 1 ≤ ‖u * w + t‖ := by
    have : 1.4 ≤ ‖u‖ := by nlinarith [Complex.sq_norm u, norm_nonneg u]
    nlinarith [norm_le_add_norm_add (u * w) t, norm_mul u w]
  have g := norm_sub_le ((1 + .I) * w + t) ((1 - .I) * w + t)
  --> g : ‖(1 + Complex.I) * w + t - ((1 - Complex.I) * w + t)‖ ≤ ‖(1 + Complex.I) * w + t‖ + ‖(1 - Complex.I) * w + t‖
  rw [show (1 + .I) * w + t - ((1 - .I) * w + t) = 2 * .I * w by ring] at g
  --> g : ‖2 * Complex.I * w‖ ≤ ‖(1 + Complex.I) * w + t‖ + ‖(1 - Complex.I) * w + t‖
  rw [← e, show (w + t) ^ 2 + w ^ 2 = ((1 + .I) * w + t) * ((1 - .I) * w + t) by linear_combination w ^ 2 * Complex.I_sq, norm_mul] at q
  --> q : ‖(1 + Complex.I) * w + t‖ * ‖(1 - Complex.I) * w + t‖ ≤ 6
  simp at g
  --> g : 2 * ‖w‖ ≤ ‖(1 + Complex.I) * w + t‖ + ‖(1 - Complex.I) * w + t‖
  nlinarith [f (1 + .I) (by norm_num [Complex.normSq]), f (1 - .I) (by norm_num [Complex.normSq])]
theorem Key.trunc {Ω w ι} (K : Key Ω w) (s : Finset ι) (a : ι → ℂ) (k : ι → ℕ) (d : ∀ i ∈ s, k i ≤ 6) (h : ∀ y, Ω y → ∑ i ∈ s, a i * y ^ k i ≠ 0) :
    ∑ i ∈ s, a i * (if k i ≤ 2 then w⁻¹ ^ k i else 0) ≠ 0 := by
  obtain ⟨b, r, e⟩ := factor 6 (∑ i ∈ s, C (a i) * X ^ k i) (natDegree_sum_le_of_forall_le _ _ fun i m => (natDegree_C_mul_X_pow_le ..).trans (d i m)) (by simpa [eval_finsetSum] using h 0 K.2.1)
  --> b : ℂ;  r : Fin 6 → ℂ;  e : ∑ i ∈ s, C (a i) * X ^ k i = C b * ∏ i, (1 + C (r i) * X)
  have v y (o : Ω y) : b ≠ 0 ∧ ∀ i, 1 + r i * y ≠ 0 := by
    have := congrArg (eval y) e; simp [eval_finsetSum, eval_prod] at this
    --> this : ∑ x ∈ s, a x * y ^ k x = b * ∏ x, (1 + r x * y)
    simpa [this, prod_eq_zero_iff] using h y o
  have c (s : Finset (Fin 6)) (p : ℂ[X]) (e : p = ∏ i ∈ s, (1 + C (r i) * X)) : p.coeff 0 = 1 ∧ p.coeff 1 = ∑ i ∈ s, r i ∧ p.coeff 2 = ((∑ i ∈ s, r i) ^ 2 - ∑ i ∈ s, r i ^ 2) / 2 := by
    subst e; clear * -
    --> ⊢ (∏ i ∈ s, (1 + C (r i) * X)).coeff 0 = 1 ∧ (∏ i ∈ s, (1 + C (r i) * X)).coeff 1 = ∑ i ∈ s, r i ∧ (∏ i ∈ s, (1 + C (r i) * X)).coeff 2 = …
    induction s using Finset.induction <;> simp [*, add_mul, mul_assoc, coeff_one]; /-> a✝² : Fin 6;  a✝¹ : a✝² ∉ s✝;  a✝ : (∏ i ∈ s✝, (1 + C (r i) * X)).coeff 0 = 1 ∧ (∏ i ∈ s✝, (1 + C (r i) * X)).coeff 1 = ∑ i ∈ s✝, r i ∧ (∏ i ∈ s✝, (1 + C (r i) * X)).coeff 2 = ((∑ i ∈ s✝, r i) ^ 2 - ∑ i ∈ s✝, r i ^ 2) / 2  ⊢ ∑ i ∈ s✝, r i + r a✝² = r a✝² + ∑ i ∈ s✝, r i ∧ ((∑ i ∈ s✝, r i) ^ 2 - ∑ i ∈ s✝, r i ^ 2) / 2 + r a✝² * ∑ i ∈ s✝, r i = ((r a✝² + ∑ i ∈ s✝, r i) ^ 2 - (r a✝² ^ 2 + ∑ i ∈ s✝, r i ^ 2)) / 2 -/ grind only
  have : ∑ i ∈ s, a i * (if k i ≤ 2 then w⁻¹ ^ k i else 0) = ∑ n ∈ range 3, (∑ i ∈ s, C (a i) * X ^ k i).coeff n * w⁻¹ ^ n := by
    simp only [finsetSum_coeff, sum_mul]; rw [sum_comm]; /-> ⊢ … = ∑ y ∈ s, ∑ x ∈ range 3, (C (a y) * X ^ k y).coeff x * w⁻¹ ^ x -/ simp [Nat.lt_succ_iff]
  simp only [this, e, sum_range_succ, sum_range_zero, coeff_C_mul, c _ _ rfl]
  --> ⊢ 0 + b * 1 * w⁻¹ ^ 0 + (b * ∑ i, r i) * w⁻¹ ^ 1 + b * (((∑ i, r i) ^ 2 - ∑ i, r i ^ 2) / 2) * w⁻¹ ^ 2 ≠ 0
  refine fun z => K.2.2.2 r (fun i => or_iff_not_imp_left.2 fun n o => (v _ o).2 i (by simp [n])) (mul_left_cancel₀ (v 0 K.2.1).1 ?_)
  --> z : 0 + b * 1 * w⁻¹ ^ 0 + (b * ∑ i, r i) * w⁻¹ ^ 1 + b * (((∑ i, r i) ^ 2 - ∑ i, r i ^ 2) / 2) * w⁻¹ ^ 2 = 0
  --> ⊢ b * ((w + ∑ i, r i) ^ 2 + w ^ 2) = b * ∑ i, r i ^ 2
  have := K.1; field_simp at z; /-> this : w ≠ 0;  z : w * ((0 + b) * w + b * ∑ i, r i) * 2 + b * ((∑ i, r i) ^ 2 - ∑ x, r x ^ 2) = 0 * w ^ 2 * 2 -/ linear_combination z
variable (V : Type) [DecidableEq V] [AddCommGroup V] [Lat V] [Fintype V]
def Ed : Finset (Sym2 V) := {e | ew 1 [] e ≠ 0}
def Mt := {S ∈ (Ed V).powerset | ∀ v, deg S v ≤ 2}
theorem Ed_sum {S} (h : S ∈ (Ed V).powerset) : ∑ v, deg S v = 2 * #S := mod_cast handshake fun e m => (mem_filter.1 (mem_powerset.1 h m)).2
theorem Key.ne {Ω w} (K : Key Ω w) : ∑ S ∈ Mt V, (w⁻¹ ^ 2) ^ #S ≠ 0 := by
  let tr (n : ℕ) := if n ≤ 2 then w⁻¹ ^ n else 0
  suffices ∀ (T : Finset V) (x : V → ℂ), (∀ v, Ω (x v)) → ∑ S ∈ (Ed V).powerset, ∏ v, (if v ∈ T then tr (deg S v) else x v ^ deg S v) ≠ 0 by
    --> this : ∀ (T : Finset V) (x : V → ℂ), (∀ (v : V), Ω (x v)) → (∑ S ∈ (Ed V).powerset, ∏ v, if v ∈ T then tr (deg S v) else x v ^ deg S v) ≠ 0
    convert this univ 0 fun _ => K.2.1 using 1
    --> ⊢ ∑ S ∈ Mt V, (w⁻¹ ^ 2) ^ #S = ∑ S ∈ (Ed V).powerset, ∏ v, if v ∈ univ then tr (deg S v) else 0 v ^ deg S v
    rw [Mt, sum_filter]
    --> ⊢ (∑ a ∈ (Ed V).powerset, if ∀ (v : V), deg a v ≤ 2 then (w⁻¹ ^ 2) ^ #a else 0) = …
    exact sum_congr rfl fun S m => by simp [tr, prod_ite_zero, prod_pow_eq_pow_sum, Ed_sum V m, pow_mul]
  intro T
  --> T : Finset V  ⊢ ∀ (x : V → ℂ), …
  induction T using Finset.induction with intro x h
  | empty =>
    --> x : V → ℂ;  h : ∀ (v : V), Ω (x v)
    --> ⊢ (∑ S ∈ (Ed V).powerset, ∏ v, if v ∈ ∅ then tr (deg S v) else x v ^ deg S v) ≠ 0
    have n v : s(v, v) ∉ Ed V := by simp [Ed, ew_self]
    generalize Ed V = D at n
    --> D : Finset (Sym2 V);  n : ∀ (v : V), s(v, v) ∉ D
    --> ⊢ (∑ S ∈ D.powerset, ∏ v, if v ∈ ∅ then tr (deg S v) else x v ^ deg S v) ≠ 0
    induction D using Finset.induction with
    --> n : ∀ (v : V), s(v, v) ∉ ∅
    --> ⊢ (∑ S ∈ ∅.powerset, ∏ v, if v ∈ ∅ then tr (deg S v) else x v ^ deg S v) ≠ 0
    | empty => simp
    | insert e D m ih =>
      --> e : Sym2 V;  m : e ∉ D
      --> ih : (∀ (v : V), s(v, v) ∉ D) → (∑ S ∈ D.powerset, ∏ v, if v ∈ ∅ then tr (deg S v) else x v ^ deg S v) ≠ 0
      --> n : ∀ (v : V), s(v, v) ∉ insert e D
      --> ⊢ (∑ S ∈ (insert e D).powerset, ∏ v, if v ∈ ∅ then tr (deg S v) else x v ^ deg S v) ≠ 0
      induction e with | _ a b
      --> a b : V;  m : s(a, b) ∉ D;  n : ∀ (v : V), s(v, v) ∉ insert s(a, b) D
      --> ⊢ (∑ S ∈ (insert s(a, b) D).powerset, ∏ v, if v ∈ ∅ then tr (deg S v) else x v ^ deg S v) ≠ 0
      convert mul_ne_zero (ih fun v i => n v (by simp [i])) (K.2.2.1 _ _ (h a) (h b)) using 1
      --> ⊢ … = (∑ S ∈ D.powerset, ∏ v, if v ∈ ∅ then tr (deg S v) else x v ^ deg S v) * (1 + x a * x b)
      rw [sum_powerset_insert m, mul_one_add, sum_mul]
      --> ⊢ ((∑ t ∈ D.powerset, ∏ v, if v ∈ ∅ then tr (deg t v) else x v ^ deg t v) + ∑ t ∈ D.powerset, ∏ v, if v ∈ ∅ then tr (deg (insert s(a, b) t) v) else x v ^ deg (insert s(a, b) t) v) = … + ∑ i ∈ D.powerset, (∏ v, if v ∈ ∅ then tr (deg i v) else x v ^ deg i v) * (x a * x b)
      refine congrArg _ (sum_congr rfl fun S s => ?_)
      --> S : Finset (Sym2 V);  s : S ∈ D.powerset
      --> ⊢ (∏ v, if v ∈ ∅ then tr (deg (insert s(a, b) S) v) else x v ^ deg (insert s(a, b) S) v) = (∏ v, …) * (x a * x b)
      have : a ≠ b := by rintro rfl; /-> m : s(a, a) ∉ D;  n : ∀ (v : V), s(v, v) ∉ insert s(a, a) D  ⊢ False -/ simpa using n a
      simp [deg_ins (mt (mem_powerset.1 s ·) m), pow_add, -mul_ite, prod_mul_distrib, ← prod_filter, this, show ({v | v = a ∨ v = b} : Finset V) = {a, b} by ext; /-> ⊢ a✝ ∈ {v | v = a ∨ v = b} ↔ a✝ ∈ {a, b} -/ simp]
  | insert p T n ih =>
    --> p : V;  n : p ∉ T
    --> ih : ∀ (x : V → ℂ), (∀ (v : V), Ω (x v)) → (∑ S ∈ (Ed V).powerset, ∏ v, if v ∈ T then tr (deg S v) else x v ^ deg S v) ≠ 0
    --> x : V → ℂ;  h : ∀ (v : V), Ω (x v)
    --> ⊢ (∑ S ∈ (Ed V).powerset, ∏ v, if v ∈ insert p T then tr (deg S v) else x v ^ deg S v) ≠ 0
    simp only [← prod_erase_mul _ _ (mem_univ p), mem_insert_self, if_true, if_neg n] at ih ⊢
    --> ih : ∀ (x : V → ℂ), (∀ (v : V), Ω (x v)) → ∑ x_1 ∈ (Ed V).powerset, (∏ v ∈ univ.erase p, if v ∈ T then tr (deg x_1 v) else x v ^ deg x_1 v) * x p ^ deg x_1 p ≠ 0
    --> ⊢ ∑ x_1 ∈ (Ed V).powerset, (∏ v ∈ univ.erase p, if v ∈ insert p T then tr (deg x_1 v) else x v ^ deg x_1 v) * tr (deg x_1 p) ≠ 0
    refine K.trunc _ _ _ (fun S m => (deg_mono (mem_powerset.1 m) p).trans ((card_le_card (t := (range 6).image (p + E ·)) fun u => ?_).trans card_image_le)) fun y o => ?_
    --> S : Finset (Sym2 V);  m : S ∈ (Ed V).powerset;  u : V
    --> ⊢ u ∈ nbs (Ed V) p → u ∈ image (fun x => p + E x) (range 6)
    · simp [Ed, ew_eq, Opn, eq_comm]
    --> y : ℂ;  o : Ω y
    --> ⊢ ∑ i ∈ (Ed V).powerset, (∏ v ∈ univ.erase p, if v ∈ insert p T then tr (deg i v) else x v ^ deg i v) * y ^ deg i p ≠ 0
    convert ih (Function.update x p y) (by clear * - h o; grind) using 4 with S _ v m
    --> S : Finset (Sym2 V);  a✝ : S ∈ (Ed V).powerset;  v : V;  m : v ∈ univ.erase p
    --> ⊢ (if v ∈ insert p T then tr (deg S v) else x v ^ deg S v) = if v ∈ T then tr (deg S v) else Function.update x p y v ^ deg S v
    exacts [by simp [(mem_erase.1 m).1], by simp]
theorem roots : ∃ z : Fin (Fintype.card V) → ℂ, (∀ i, 0 ≤ (z i).re ∧ ‖z i‖ ≤ 25) ∧ ∀ y, ∑ S ∈ Mt V, y ^ #S = ∏ i, (1 + y * z i) := by
  have o : ∑ S ∈ Mt V, (0 : ℂ) ^ #S = 1 := by simp [zero_pow_eq, Mt]
  obtain ⟨a, z, e⟩ := factor (Fintype.card V) (∑ S ∈ Mt V, X ^ #S) (natDegree_sum_le_of_forall_le _ _ fun S m => by
    --> S : Finset (Sym2 V);  m : S ∈ Mt V  ⊢ (X ^ #S).natDegree ≤ Fintype.card V
    simpa [Ed_sum V (mem_filter.1 m).1, mul_comm 2] using sum_le_sum (s := univ) fun v _ => (mem_filter.1 m).2 v) (by simp [eval_finsetSum, o])
  --> a : ℂ;  z : Fin (Fintype.card V) → ℂ;  e : ∑ S ∈ Mt V, X ^ #S = C a * ∏ i, (1 + C (z i) * X)
  have v y : ∑ S ∈ Mt V, y ^ #S = a * ∏ i, (1 + y * z i) := by simpa [eval_finsetSum, eval_prod, mul_comm y] using congrArg (eval y) e
  obtain rfl : 1 = a := by simpa [o] using v 0
  refine ⟨z, fun i => ?_, by simpa using v⟩
  --> i : Fin (Fintype.card V)  ⊢ 0 ≤ (z i).re ∧ ‖z i‖ ≤ 25
  obtain ⟨w, p, q⟩ : ∃ w : ℂ, 0 ≤ w.re ∧ z i = -w ^ 2 := by
    obtain ⟨w, e⟩ := IsAlgClosed.exists_pow_nat_eq (-z i) two_pos
    --> w : ℂ;  e : w ^ 2 = -z i
    exact (le_total 0 w.re).elim (⟨w, ·, by simp [e]⟩) fun h => ⟨-w, by simp [e, h]⟩
  have N {Ω} (K : Key Ω w) : False := K.ne V (by rw [v, prod_eq_zero (mem_univ i)] <;> simp [q, K.1])
  rw [q]
  --> ⊢ 0 ≤ (-w ^ 2).re ∧ ‖-w ^ 2‖ ≤ 25
  exact ⟨not_lt.1 fun h => N (key1 p (by simpa using h)), not_lt.1 fun h => N (key2 (by simp at h; /-> h : 25 < ‖w‖ ^ 2  ⊢ 5 < ‖w‖ -/ nlinarith [norm_nonneg w]))⟩
theorem one_le_pole {l : ℝ} {z : ℂ} (a : 0 ≤ l) (b : 0 ≤ z.re) : 1 ≤ ‖1 + l * z‖ := le_trans (by simp; pos) (Complex.re_le_norm _)
theorem pole_ne {l : ℝ} {z : ℂ} (a : 0 ≤ l) (b : 0 ≤ z.re) : 1 + l * z ≠ 0 := norm_pos_iff.1 (one_pos.trans_le (one_le_pole a b))
theorem zf_roots : ∃ z : Fin (Fintype.card V) → ℂ, (∀ i, 0 ≤ (z i).re ∧ ‖z i‖ ≤ 25) ∧ ∀ (c : Par) [c.Ok], c.n2 = 0 →
    Real.log (zf c ([] : Mk V)) = ∑ i, Real.log ‖1 + c.la * z i‖ ∧ Fintype.card V * QQ c (fld c V) = 2 * ∑ i, (1 - (1 + c.la * z i)⁻¹.re) := by
  obtain ⟨z, b, e⟩ := roots V
  --> z : Fin (Fintype.card V) → ℂ;  b : ∀ (i : Fin (Fintype.card V)), 0 ≤ (z i).re ∧ ‖z i‖ ≤ 25
  --> e : ∀ (y : ℂ), ∑ S ∈ Mt V, y ^ #S = ∏ i, (1 + y * z i)
  refine ⟨z, b, fun c H h => ?_⟩
  --> c : Par;  H : c.Ok;  h : c.n2 = 0
  have I (f : _ → ℝ) : II (ew c.la ([] : Mk V)) (fun S => f S * (VW c.mu (ty []) S * LW (c.r false) S)) = ∑ S ∈ Mt V, c.la ^ #S * f S := by
    have w e : ew c.la [] e = if e ∈ Ed V then c.la else 0 := by simp only [Ed, mem_filter]; unfold ew; /-> ⊢ (if ∃ p, ∃ k < 6, e = s(p, p + E k) ∧ Opn [] p k then c.la else 0) = if e ∈ univ ∧ (if ∃ p, ∃ k < 6, e = s(p, p + E k) ∧ Opn [] p k then 1 else 0) ≠ 0 then c.la else 0 -/ split <;> simp
    rw [II, ← Fintype.sum_ite_mem (Mt V)]
    --> ⊢ ∑ S, (∏ e ∈ S, ew c.la [] e) * (f S * …) = ∑ i, if i ∈ Mt V then c.la ^ #i * f i else 0
    refine sum_congr rfl fun S _ => ?_
    --> S : Finset (Sym2 V);  x✝ : S ∈ univ  ⊢ … = if S ∈ Mt V then c.la ^ #S * f S else 0
    simp [w, prod_ite_zero, VW, LW, c.r_zero h, ty, wt, cp, Mt, subset_iff, Nat.lt_succ_iff, ← ite_and, and_comm]
  have Z : zf c ([] : Mk V) = ∏ i, (1 + c.la * z i) := by simpa [zf, PF, e] using congrArg Complex.ofReal (I 1)
  have p := zf_pos (c := c) ([] : Mk V)
  --> p : 0 < zf c []
  have n i := pole_ne H.la0.le (b i).1
  --> n : ∀ (i : Fin (Fintype.card V)), 1 + ↑c.la * z i ≠ 0
  refine ⟨by rw [← Real.log_prod (by simpa using n), ← norm_prod, ← Z]; simp, mul_right_cancel₀ p.ne' ?_⟩
  --> ⊢ ↑(Fintype.card V) * QQ c (fld c V) * zf c [] = (2 * ∑ i, (1 - (1 + ↑c.la * z i)⁻¹.re)) * zf c []
  rw [mul_assoc, ← zf_edges h, I, mul_assoc]
  --> ⊢ 2 * ∑ S ∈ Mt V, c.la ^ #S * ↑(#S) = 2 * ((∑ i, (1 - (1 + ↑c.la * z i)⁻¹.re)) * zf c [])
  have D := HasDerivAt.fun_sum (u := Mt V) fun S _ => hasDerivAt_pow #S (c.la : ℂ)
  --> D : HasDerivAt (fun y => ∑ i ∈ Mt V, y ^ #i) (∑ i ∈ Mt V, ↑(#i) * ↑c.la ^ (#i - 1)) ↑c.la
  simp only [e] at D
  --> D : HasDerivAt (fun y => ∏ i, (1 + y * z i)) (∑ i ∈ Mt V, ↑(#i) * ↑c.la ^ (#i - 1)) ↑c.la
  have : (∑ S ∈ Mt V, c.la ^ #S * #S : ℝ) = (∑ i, (1 - (1 + c.la * z i)⁻¹)) * zf c ([] : Mk V) := by
    convert congr(c.la * $(D.unique (.fun_finsetProd fun i _ => (hasDerivAt_mul_const (z i)).const_add 1))) using 1 <;> rw [mul_sum]
    --> ⊢ ↑(∑ S ∈ Mt V, c.la ^ #S * ↑(#S)) = ∑ i ∈ Mt V, ↑c.la * (↑(#i) * ↑c.la ^ (#i - 1))
    · push_cast; refine sum_congr rfl fun S _ => ?_; cases #S <;> simp; /-> S : Finset (Sym2 V);  x✝ : S ∈ Mt V;  n✝ : ℕ  ⊢ ↑c.la ^ (n✝ + 1) * (↑n✝ + 1) = ↑c.la * ((↑n✝ + 1) * ↑c.la ^ n✝) -/ ring
    --> ⊢ (∑ i, (1 - (1 + ↑c.la * z i)⁻¹)) * ↑(zf c []) = ∑ i, ↑c.la * (∏ j ∈ univ.erase i, (1 + ↑c.la * z j)) • z i
    rw [sum_mul]; refine sum_congr rfl fun i _ => ?_
    --> i : Fin (Fintype.card V);  x✝ : i ∈ univ
    --> ⊢ (1 - (1 + ↑c.la * z i)⁻¹) * ↑(zf c []) = ↑c.la * (∏ j ∈ univ.erase i, (1 + ↑c.la * z j)) • z i
    have := n i
    --> this : 1 + ↑c.la * z i ≠ 0
    rw [Z, ← prod_erase_mul _ _ (mem_univ i), smul_eq_mul]; field_simp; /-> ⊢ (1 + ↑c.la * z i - 1) * ∏ x ∈ univ.erase i, (1 + ↑c.la * z x) = ↑c.la * z i * ∏ x ∈ univ.erase i, (1 + ↑c.la * z x) -/ ring
  simpa [-Complex.ofReal_sum, -sum_sub_distrib] using congrArg Complex.re this

end Numerics
end
end

section -- P.B2


/-! The quadrature rule for the logarithm. -/
noncomputable section
namespace Numerics
open Finset
theorem lamR_nn (md) : 0 ≤ lamR md := by rw [lamR_eq, inv24_eq]; /-> ⊢ 0 ≤ ↑(mLam md) * (1 / 16777216) -/ pos
theorem cpow_re (k) (a z : ℂ) : cpow k a.re a.im z.re z.im = (a * z ^ k).re := by
  induction k generalizing a with rw [cpow_eq]
  --> ⊢ (if 0 = 0 then a.re else cpow (0 - 1) (a.re * z.re - a.im * z.im) (a.re * z.im + a.im * z.re) z.re z.im) = (a * z ^ 0).re
  | zero => simp
  --> ih : ∀ (a : ℂ), cpow k a.re a.im z.re z.im = (a * z ^ k).re
  --> ⊢ (if k + 1 = 0 then a.re else cpow (k + 1 - 1) (a.re * z.re - a.im * z.im) (a.re * z.im + a.im * z.re) z.re z.im) = (a * z ^ (k + 1)).re
  | succ k ih => rw [pow_succ', ← mul_assoc, ← ih]; /-> ⊢ … = cpow k (a * z).re (a * z).im z.re z.im -/ simp
theorem poleR_re (k a b l) (z : ℂ) : poleR k a b l z.re z.im = (⟨a, b⟩ * (1 + l * z)⁻¹ ^ k : ℂ).re := by
  rw [← cpow_re]; /-> ⊢ poleR k a b l z.re z.im = cpow k { re := a, im := b }.re { re := a, im := b }.im (1 + ↑l * z)⁻¹.re (1 + ↑l * z)⁻¹.im -/ simp [poleR_eq, Complex.normSq_apply]
theorem tailR_ge (n) (l : ℝ) (a : 0 ≤ l) (z g : ℂ) (h : ‖g‖ ≤ 0.177) : ‖g * l * (1 + l * z)⁻¹‖ ^ (n + 1) ≤ tailR n l z.re z.im := by
  grw [norm_mul, norm_mul, h, norm_inv, Complex.norm_def (1 + _)]; /-> ⊢ (0.177 * ‖↑l‖ * (√(Complex.normSq (1 + ↑l * z)))⁻¹) ^ (n + 1) ≤ tailR n l z.re z.im -/ simp [tailR_eq, abs_of_nonneg a, Complex.normSq_apply, div_eq_mul_inv]
def qerr (z : ℂ) := Real.log ‖1 + z‖ + ∑ m ∈ range nQ, 2 * coefR m * ((1 + lamR (MODEL m) * z)⁻¹.re - 1)
theorem cell_le (n) {z w : ℂ} (a : 0 ≤ z.re) (b : 0 ≤ w.re) (h : ‖w - z‖ ≤ 0.177) : |qerr z| ≤ cellR n w.re w.im := by
  generalize e : w - z = g at h
  --> g : ℂ;  e : w - z = g;  h : ‖g‖ ≤ 0.177
  let G k l (j : ℕ) := poleR k (g ^ j).re (g ^ j).im l w.re w.im
  have P (l : ℝ) (p : 0 ≤ l) : |(1 + l * z)⁻¹.re - ∑ k ∈ range (n + 1), l ^ k * G (k + 1) l k| ≤ tailR n l w.re w.im := by
    have this (n) : (1 + l * z)⁻¹ - ∑ k ∈ range n, (l ^ k : ℝ) * (g ^ k * (1 + l * w)⁻¹ ^ (k + 1)) = (g * l * (1 + l * w)⁻¹) ^ n / (1 + l * z) := by
      have := pole_ne p a; have := pole_ne p b
      --> this✝ : 1 + ↑l * z ≠ 0;  this : 1 + ↑l * w ≠ 0
      induction n with
      --> ⊢ (1 + ↑l * z)⁻¹ - ∑ k ∈ range 0, … = (g * ↑l * (1 + ↑l * w)⁻¹) ^ 0 / (1 + ↑l * z)
      | zero => simp
      --> ih : (1 + ↑l * z)⁻¹ - ∑ k ∈ range n, ↑(l ^ k) * (g ^ k * (1 + ↑l * w)⁻¹ ^ (k + 1)) = (g * ↑l * (1 + ↑l * w)⁻¹) ^ n / (1 + ↑l * z)
      --> ⊢ (1 + ↑l * z)⁻¹ - ∑ k ∈ range (n + 1), … = (g * ↑l * (1 + ↑l * w)⁻¹) ^ (n + 1) / (1 + ↑l * z)
      | succ n ih => rw [sum_range_succ, ← sub_sub, ih]; simp only [mul_pow, pow_succ, Complex.ofReal_pow]; field_simp; subst e; /-> h : ‖w - z‖ ≤ 0.177;  ih : (1 + ↑l * z)⁻¹ - ∑ k ∈ range n, ↑(l ^ k) * ((w - z) ^ k * (1 + ↑l * w)⁻¹ ^ (k + 1)) = ((w - z) * ↑l * (1 + ↑l * w)⁻¹) ^ n / (1 + ↑l * z)  ⊢ (w - z) ^ n * ↑l ^ n * (1 + ↑l * w - (1 + ↑l * z)) = (w - z) ^ n * ↑l ^ n * ↑l * (w - z) -/ ring
    refine le_trans ?_ ((congrArg norm (this (n + 1))).trans_le ?_)
    --> ⊢ … ≤ ‖(1 + ↑l * z)⁻¹ - ∑ k ∈ range (n + 1), ↑(l ^ k) * (g ^ k * (1 + ↑l * w)⁻¹ ^ (k + 1))‖
    · grw [← Complex.abs_re_le_norm]; /-> ⊢ … ≤ |((1 + ↑l * z)⁻¹ - …).re| -/ simp only [G, poleR_re, Complex.sub_re, Complex.re_sum, Complex.re_ofReal_mul, le_rfl]
    --> ⊢ ‖(g * ↑l * (1 + ↑l * w)⁻¹) ^ (n + 1) / (1 + ↑l * z)‖ ≤ tailR n l w.re w.im
    grw [norm_div, ← one_le_pole p a, div_one, norm_pow, tailR_ge n l p w g h]
  have L : |Real.log ‖1 + z‖ - Real.log ‖1 + w‖ + ∑ k ∈ range n, G (k + 1) 1 (k + 1) / (k + 1 : ℕ)| ≤ 2 * tailR n 1 w.re w.im := by
    have i := one_le_pole zero_le_one a; have j := one_le_pole zero_le_one b; have t := tailR_ge n 1 num% w g h
    --> i : 1 ≤ ‖1 + ↑1 * z‖;  j : 1 ≤ ‖1 + ↑1 * w‖
    --> t : ‖g * ↑1 * (1 + ↑1 * w)⁻¹‖ ^ (n + 1) ≤ tailR n 1 w.re w.im
    simp only [Complex.ofReal_one, one_mul, mul_one] at i j t
    --> i : 1 ≤ ‖1 + z‖;  j : 1 ≤ ‖1 + w‖;  t : ‖g * (1 + w)⁻¹‖ ^ (n + 1) ≤ tailR n 1 w.re w.im
    have s : ‖-(g * (1 + w)⁻¹)‖ ≤ 1 / 2 := by grw [norm_neg, norm_mul, norm_inv, ← j, h]; /-> ⊢ 0.177 * 1⁻¹ ≤ 1 / 2 -/ norm_num
    have : 1 + w ≠ 0 := norm_pos_iff.1 lin%
    refine le_trans (le_of_eq ?_) (((Complex.abs_re_le_norm _).trans (Complex.norm_log_sub_logTaylor_le n (s.trans_lt num%))).trans ?_)
    --> ⊢ … = |(Complex.log (1 + -(g * (1 + w)⁻¹)) - Complex.logTaylor (n + 1) (-(g * (1 + w)⁻¹))).re|
    · rw [Complex.sub_re, Complex.log_re, show 1 + -(g * (1 + w)⁻¹) = (1 + z) / (1 + w) by subst e; field_simp; ring, norm_div, Real.log_div pos% pos%, Complex.logTaylor, sum_range_succ']
      --> ⊢ … = |Real.log ‖1 + z‖ - Real.log ‖1 + w‖ - (∑ k ∈ range n, (-1) ^ (k + 1 + 1) * (-(g * (1 + w)⁻¹)) ^ (k + 1) / ↑(k + 1) + (-1) ^ (0 + 1) * (-(g * (1 + w)⁻¹)) ^ 0 / ↑0).re|
      have q (k : ℕ) (x : ℂ) : (-1) ^ (k + 1) * (-x) ^ k = -x ^ k := by simp [pow_succ, ← mul_pow]
      simp only [q, G, poleR_re]
      --> ⊢ |Real.log ‖1 + z‖ - Real.log ‖1 + w‖ + ∑ x ∈ range n, ({ re := (g ^ (x + 1)).re, im := (g ^ (x + 1)).im } * (1 + ↑1 * w)⁻¹ ^ (x + 1)).re / ↑(x + 1)| = |Real.log ‖1 + z‖ - Real.log ‖1 + w‖ - (∑ x ∈ range n, -(g * (1 + w)⁻¹) ^ (x + 1) / ↑(x + 1) + -(g * (1 + w)⁻¹) ^ 0 / ↑0).re|
      simp [mul_pow, -Nat.cast_add, -Nat.cast_succ, neg_div, -Complex.mul_re]
    --> ⊢ ‖-(g * (1 + w)⁻¹)‖ ^ (n + 1) * (1 - ‖-(g * (1 + w)⁻¹)‖)⁻¹ / (↑n + 1) ≤ 2 * tailR n 1 w.re w.im
    grw [div_le_self (mul_nonneg pos% (inv_nonneg.2 lin%)) (by simp), ← t]
    --> ⊢ ‖-(g * (1 + w)⁻¹)‖ ^ (n + 1) * (1 - ‖-(g * (1 + w)⁻¹)‖)⁻¹ ≤ 2 * ‖g * (1 + w)⁻¹‖ ^ (n + 1)
    nth_grw 2 [s]; rw [norm_neg]; norm_num; /-> ⊢ (‖g‖ * ‖1 + w‖⁻¹) ^ (n + 1) * 2 ≤ 2 * (‖g‖ * ‖1 + w‖⁻¹) ^ (n + 1) -/ linarith
  have T k : |taylorR k (g ^ k).re (g ^ k).im w.re w.im| ≤ 0.177 ^ k * (|taylorR k 1 0 w.re w.im| + |taylorR k 0 1 w.re w.im|) := by
    have q k a b l : poleR k a b l w.re w.im = a * ((1 + l * w)⁻¹ ^ k).re + b * -((1 + l * w)⁻¹ ^ k).im := by rw [poleR_re, Complex.mul_re]; /-> ⊢ { re := a, im := b }.re * ((1 + ↑l * w)⁻¹ ^ k).re - { re := a, im := b }.im * ((1 + ↑l * w)⁻¹ ^ k).im = … -/ ring
    have this (a b) : taylorR k a b w.re w.im = a * taylorR k 1 0 w.re w.im + b * taylorR k 0 1 w.re w.im := by
      simp only [taylorR_eq, q, mul_sub, mul_sum, sub_add_sub_comm, ← sum_add_distrib]
      congr 1; congr 1; ext; ring; /-> ⊢ (a * ((1 + ↑1 * w)⁻¹ ^ k).re + b * -((1 + ↑1 * w)⁻¹ ^ k).im) / ↑k = a * ((1 * ((1 + ↑1 * w)⁻¹ ^ k).re + 0 * -((1 + ↑1 * w)⁻¹ ^ k).im) / ↑k) + b * ((0 * ((1 + ↑1 * w)⁻¹ ^ k).re + 1 * -((1 + ↑1 * w)⁻¹ ^ k).im) / ↑k) -/ ring
    grw [this, abs_add_le, abs_mul, abs_mul, Complex.abs_re_le_norm, Complex.abs_im_le_norm, norm_pow, h, mul_add]
  grw [cellR_eq, ← L, ← T, ← P _ (lamR_nn _)]
  simp only [show ∀ a b : ℝ, 2 * |a| * |b| = |2 * a * b| by simp]
  grw [← abs_sum_le_sum_abs, ← abs_sum_le_sum_abs, ← abs_add_le, ← abs_add_le, ← abs_add_le]
  apply le_of_eq; congr 1
  have u : Real.log ((1 + w.re) * (1 + w.re) + w.im * w.im) / 2 = Real.log ‖1 + w‖ := by rw [Complex.norm_def, Real.log_sqrt (Complex.normSq_nonneg _)]; /-> ⊢ Real.log ((1 + w.re) * (1 + w.re) + w.im * w.im) / 2 = Real.log (Complex.normSq (1 + w)) / 2 -/ simp [Complex.normSq_apply]
  rw [u]
  --> ⊢ qerr z = Real.log ‖1 + w‖ + ∑ m ∈ range nQ, 2 * coefR m * (poleR 1 1 0 (lamR (MODEL m)) w.re w.im - 1) + ∑ i ∈ range n, taylorR (i + 1) (g ^ (i + 1)).re (g ^ (i + 1)).im w.re w.im + (Real.log ‖1 + z‖ - Real.log ‖1 + w‖ + ∑ k ∈ range n, G (k + 1) 1 (k + 1) / ↑(k + 1)) + ∑ i ∈ range nQ, 2 * coefR i * ((1 + ↑(lamR (MODEL i)) * z)⁻¹.re - ∑ k ∈ range (n + 1), lamR (MODEL i) ^ k * G (k + 1) (lamR (MODEL i)) k)
  simp only [qerr, G, taylorR_eq, sum_range_succ', mul_sub, mul_add, mul_sum, sum_sub_distrib, sum_add_distrib, mul_assoc, pow_zero, one_mul, Complex.one_re, Complex.one_im]
  rw [sum_comm]; abel
theorem qerr_le [Fact Facts] {z : ℂ} (a : 0 ≤ z.re) (b : ‖z‖ ≤ 25) : |qerr z| ≤ epsR := by
  have ⟨y0, y1⟩ := abs_le.1 (z.abs_im_le_norm.trans b); have x1 := z.re_le_norm.trans b
  --> y0 : -25 ≤ z.im;  y1 : z.im ≤ 25;  x1 : z.re ≤ 25
  have q : z.re * z.re + z.im * z.im ≤ 25 ^ 2 := by grw [← Complex.normSq_apply, ← Complex.sq_norm, b]
  have F (x : ℝ) (h : 0 ≤ x) : ∃ n : ℕ, n ≤ x ∧ x < n + 1 := ⟨_, Nat.floor_le h, Nat.lt_floor_add_one x⟩
  obtain ⟨i, i0, i1⟩ := F (4 * z.re) lin%
  --> i : ℕ;  i0 : ↑i ≤ 4 * z.re;  i1 : 4 * z.re < ↑i + 1
  obtain ⟨j, j0, j1⟩ := F (4 * z.im + 100) lin%
  --> j : ℕ;  j0 : ↑j ≤ 4 * z.im + 100;  j1 : 4 * z.im + 100 < ↑j + 1
  refine (cell_le _ (w := ⟨_, _⟩) a (by dsimp only; pos) ?_).trans ((fact13 j (by rify; linarith) i (by rify; linarith)).resolve_left ?_ :)
  --> ⊢ ‖{ re := ↑i / 4 + 0.125, im := ↑j / 4 - 24.875 } - z‖ ≤ 0.177
  · refine Real.sqrt_le_iff.2 ⟨num%, ?_⟩
    --> ⊢ Complex.normSq ({ re := ↑i / 4 + 0.125, im := ↑j / 4 - 24.875 } - z) ≤ 0.177 ^ 2
    simp [Complex.normSq_apply]; /-> ⊢ (↑i / 4 + 0.125 - z.re) * (↑i / 4 + 0.125 - z.re) + (↑j / 4 - 24.875 - z.im) * (↑j / 4 - 24.875 - z.im) ≤ 0.177 ^ 2 -/ nlinarith only [i0, i1, j0, j1]
  --> ⊢ ¬10300 < i * i + adiff j 100 * adiff j 100
  have : (adiff j 100 : ℝ) = |(j - 100 : ℝ)| := by simp [adiff_eq, max_sub_min_eq_abs']
  rify; rw [this, abs_mul_abs_self]
  --> ⊢ ¬10300 < ↑i * ↑i + (↑j - 100) * (↑j - 100)
  nlinarith [mul_self_le_mul_self pos% i0]

end Numerics
end
end

section -- P.A5



/-! The infinite-volume limit. -/
noncomputable section
namespace Numerics
open Finset Filter Topology BigOperators
def pr (n) : Z3 →+ Tor n := .mk' (fun v => (v.1, v.2.1, v.2.2)) sim%
theorem sol_limit {U : Ultrafilter ℕ} (hU : ↑U ≤ (atTop : Filter ℕ)) {c : Par} [H : c.Ok] (s : ∀ n, Fld (Tor (n + 3))) (S : ∀ n, Sol c (s n)) :
    ∃ σ : Fld Z3, Sol c σ ∧ Tendsto (fun n => QQ c (s n)) U (𝓝 (QQ c σ)) := by
  let f n := pr (n + 3)
  have fE n k : f n (E k) = E k := by simp only [E_def, E3]; /-> ⊢ (f n) (if k = 0 then (1, 0, 0) else if k = 1 then (0, 1, 0) else if k = 2 then (0, -1, 0) else if k = 3 then (0, 0, 1) else if k = 4 then (0, 0, -1) else (-1, 0, 0)) = if k = 0 then (1, 0, 0) else if k = 1 then (0, 1, 0) else if k = 2 then (0, -1, 0) else if k = 3 then (0, 0, 1) else if k = 4 then (0, 0, -1) else (-1, 0, 0) -/ split_ifs <;> simp [f, pr]
  have fR n k p : f n (rot k p) = rot k (f n p) := by simp only [rot_def, rot3]; split_ifs <;> simp [f, pr]
  have eI p q : ∀ᶠ n in U, f n p = f n q ↔ p = q := by
    have k (a b : ℤ) : ∀ᶠ n : ℕ in U, (a : ZMod (n + 3)) = b ↔ a = b := by
      filter_upwards [hU (eventually_ge_atTop (b - a).natAbs)] with n (h : _ ≤ n)
      --> n : ℕ;  h : (b - a).natAbs ≤ n
      refine ⟨fun e => ?_, congrArg _⟩
      --> e : ↑a = ↑b  ⊢ a = b
      have := Int.eq_zero_of_dvd_of_natAbs_lt_natAbs ((ZMod.intCast_eq_intCast_iff_dvd_sub ..).1 e) om%; /-> this : b - a = 0 -/ omega
    filter_upwards [k p.1 q.1, k p.2.1 q.2.1, k p.2.2 q.2.2] with n a b c
    --> H : c✝.Ok;  S : ∀ (n : ℕ), Sol c✝ (s n);  n : ℕ;  a : ↑p.1 = ↑q.1 ↔ p.1 = q.1
    --> b : ↑p.2.1 = ↑q.2.1 ↔ p.2.1 = q.2.1;  c : ↑p.2.2 = ↑q.2.2 ↔ p.2.2 = q.2.2
    simp [f, pr, Prod.ext_iff, a, b, c]
  clear_value f
  let F n (M : Mk Z3) : Mk _ := M.map fun m => (f n m.1, m.2)
  have eT M p : ∀ᶠ n in U, ty (F n M) (f n p) = ty M p ∧ ∀ d, (f n p, d) ∈ F n M ↔ (p, d) ∈ M := by
    induction M with
    --> ⊢ ∀ᶠ (n : ℕ) in ↑U, ty (F n []) ((f n) p) = ty [] p ∧ ∀ (d : ℕ), ((f n) p, d) ∈ F n [] ↔ (p, d) ∈ []
    | nil => simp [F, ty]
    --> m : Z3 × ℕ;  M : List (Z3 × ℕ)
    --> ih : ∀ᶠ (n : ℕ) in ↑U, ty (F n M) ((f n) p) = ty M p ∧ ∀ (d : ℕ), ((f n) p, d) ∈ F n M ↔ (p, d) ∈ M
    --> ⊢ ∀ᶠ (n : ℕ) in ↑U, ty (F n (m :: M)) ((f n) p) = ty (m :: M) p ∧ ∀ (d : ℕ), ((f n) p, d) ∈ F n (m :: M) ↔ (p, d) ∈ m :: M
    | cons m M ih => filter_upwards [ih, eI p m.1] with n a b; simp only [F] at a; simp only [F, List.map, ty, List.mem_cons, a, b, Prod.ext_iff (β := ℕ)]; /-> n : ℕ;  a : ty (List.map (fun m => ((f n) m.1, m.2)) M) ((f n) p) = ty M p ∧ ∀ (d : ℕ), ((f n) p, d) ∈ List.map (fun m => ((f n) m.1, m.2)) M ↔ (p, d) ∈ M;  b : (f n) p = (f n) m.1 ↔ p = m.1  ⊢ True ∧ ∀ (d : ℕ), True -/ simp
  have L {g : ℕ → ℝ} {b} (h : ∀ n, g n ∈ Set.Icc 0 b) : ∃ x ∈ Set.Icc 0 b, Tendsto g U (𝓝 x) := isCompact_Icc.ultrafilter_le_nhds' (U.map g) (U.univ_mem' h)
  choose x x0 tx using fun M p => L fun n => (S n).x0 (F n M) (f n p)
  --> x : Mk Z3 → Z3 → ℝ;  x0 : ∀ (M : Mk Z3) (p : Z3), x M p ∈ Set.Icc 0 2
  --> tx : ∀ (M : Mk Z3) (p : Z3), Tendsto (fun n => (s n).1 (F n M) ((f n) p)) (↑U) (𝓝 (x M p))
  choose π p0 tp using fun b M o p l => L fun n => (S n).p0 b (F n M) (f n o) (f n p) l
  --> π : Bool → Mk Z3 → Z3 → Z3 → ℕ → ℝ
  --> p0 : ∀ (b : Bool) (M : Mk Z3) (o p : Z3) (l : ℕ), π b M o p l ∈ Set.Icc 0 1
  --> tp : ∀ (b : Bool) (M : Mk Z3) (o p : Z3) (l : ℕ), Tendsto (fun n => (s n).2 b (F n M) ((f n) o) ((f n) p) l) (↑U) (𝓝 (π b M o p l))
  have fA n p k : f n p + E k = f n (p + E k) := by simp [fE]
  have FC n p k M : (f n p, k) :: F n M = F n ((p, k) :: M) := rfl
  have tv M M' p k : Tendsto (fun n => cv (s n) (F n M) (F n M') (f n p) k) U (𝓝 (cv (x, π) M M' p k)) := ((tx ..).const_mul _).congr' (by
    --> M M' : Mk Z3;  p : Z3;  k : ℕ
    --> ⊢ (fun x => (if Live M p k then 1 else 0) * (s x).1 (F x M') ((f x) (p + E k))) =ᶠ[↑U] fun n => cv (s n) (F n M) (F n M') ((f n) p) k
    filter_upwards [eT M p, eT M (p + E k)] with n a b; /-> n : ℕ;  a : ty (F n M) ((f n) p) = ty M p ∧ ∀ (d : ℕ), ((f n) p, d) ∈ F n M ↔ (p, d) ∈ M;  b : ty (F n M) ((f n) (p + E k)) = ty M (p + E k) ∧ ∀ (d : ℕ), ((f n) (p + E k), d) ∈ F n M ↔ (p + E k, d) ∈ M  ⊢ (if Live M p k then 1 else 0) * (s n).1 (F n M') ((f n) (p + E k)) = cv (s n) (F n M) (F n M') ((f n) p) k -/ simp only [cv, Live, Opn, fA, a, b])
  have ta M p := tv M ((p, 1) :: M) p
  --> ta : ∀ (M : Mk Z3) (p : Z3) (k : ℕ), Tendsto (fun n => cv (s n) (F n M) (F n ((p, 1) :: M)) ((f n) p) k) (↑U) (𝓝 (cv (x, π) M ((p, 1) :: M) p k))
  have tA M p := tendsto_finsetSum (range 6) fun k _ => ta M p k
  --> tA : ∀ (M : Mk Z3) (p : Z3), Tendsto (fun b => ∑ c ∈ range 6, cv (s b) (F b M) (F b ((p, 1) :: M)) ((f b) p) c) (↑U) (𝓝 (∑ c ∈ range 6, cv (x, π) M ((p, 1) :: M) p c))
  have tc M p k l : Tendsto (fun n => cv (s n) (F n M) (shf ((f n p, 1) :: F n M) (f n p + E k)) (f n p) l) U (𝓝 (cv (x, π) M (shf ((p, 1) :: M) (p + E k)) p l)) := (tv ..).congr' (by
    --> M : Mk Z3;  p : Z3;  k l : ℕ
    --> ⊢ (fun n => cv (s n) (F n M) (F n (shf ((p, 1) :: M) (p + E k))) ((f n) p) l) =ᶠ[↑U] fun n => cv (s n) (F n M) (shf (((f n) p, 1) :: F n M) ((f n) p + E k)) ((f n) p) l
    filter_upwards [eT ((p, 1) :: M) (p + E k)] with n a; /-> n : ℕ;  a : ty (F n ((p, 1) :: M)) ((f n) (p + E k)) = ty ((p, 1) :: M) (p + E k) ∧ ∀ (d : ℕ), ((f n) (p + E k), d) ∈ F n ((p, 1) :: M) ↔ (p + E k, d) ∈ (p, 1) :: M  ⊢ cv (s n) (F n M) (F n (shf ((p, 1) :: M) (p + E k))) ((f n) p) l = cv (s n) (F n M) (shf (((f n) p, 1) :: F n M) ((f n) p + E k)) ((f n) p) l -/ simp only [shf, fA, FC, a])
  have tC M p k := tendsto_finsetSum ((range 6).erase k) fun l _ => tc M p k l
  --> tC : ∀ (M : Mk Z3) (p : Z3) (k : ℕ), Tendsto (fun b => ∑ c ∈ (range 6).erase k, cv (s b) (F b M) (shf (((f b) p, 1) :: F b M) ((f b) p + E k)) ((f b) p) c) (↑U) (𝓝 (∑ c ∈ (range 6).erase k, cv (x, π) M (shf ((p, 1) :: M) (p + E k)) p c))
  have tP b M o p l k := (ta M p k).mul (tp b ((p, 1) :: M) o (p + E k) l)
  --> tP : ∀ (b : Bool) (M : Mk Z3) (o p : Z3) (l k : ℕ), Tendsto (fun x => cv (s x) (F x M) (F x ((p, 1) :: M)) ((f x) p) k * (s x).2 b (F x ((p, 1) :: M)) ((f x) o) ((f x) (p + E k)) l) (↑U) (𝓝 (cv (x, π) M ((p, 1) :: M) p k * π b ((p, 1) :: M) o (p + E k) l))
  have FM n k v M : F n (mv k v M) = mv k (f n v) (F n M) := by simp [F, mv, fR]
  have Q {g h : ℕ → ℝ} {a b} := tendsto_nhds_unique_of_eventuallyEq (l := U.1) (f := g) (g := h) (a := a) (b := b)
  --> Q : ∀ {g h : ℕ → ℝ} {a b : ℝ}, Tendsto g (↑U) (𝓝 a) → Tendsto h (↑U) (𝓝 b) → g =ᶠ[↑U] h → a = b
  have A {g : ℕ → ℝ} {a b} (h : Tendsto g U (𝓝 a)) := (h.const_mul c.la).const_add b
  --> A : ∀ {g : ℕ → ℝ} {a b : ℝ}, Tendsto g (↑U) (𝓝 a) → Tendsto (fun x => b + c.la * g x) (↑U) (𝓝 (b + c.la * a))
  refine ⟨(x, π), ⟨x0, fun {M p} h => le_of_tendsto (tx M p) ((eT M p).mono fun n a => (S n).x1 (a.1.trans h)), p0,
    fun {b M o p l} h => Q (tp ..) tendsto_const_nhds ((eT M p).mono fun n a => (S n).pz (a.1 ▸ h)),
    fun {M p} h => Q ((tx ..).mul (A (tA ..))) tendsto_const_nhds ((eT M p).mono fun n a => a.1 ▸ (S n).weak (a.1 ▸ h)),
    fun {M p} h => Q ((((tx ..).const_sub _).const_mul _).mul (A (tA ..))) (((tx ..).mul_const _).mul (tendsto_finsetSum _ fun _ _ => (ta ..).mul ((tC ..).sub (tp ..)))) ((eT M p).mono fun n a => ?_),
    fun {M p k} h l => Q ((tv ..).mul (A ((tA ..).sub (ta ..)))) ((ta ..).mul (A (tC ..))) ((eT M p).mono fun n a => (S n).bf (a.1.trans h) l),
    fun M p k l a b => Q ((ta ..).mul (tc ..)) ((ta ..).mul (tc ..)) (.of_forall fun n => (S n).sym _ _ a b),
    fun {M o p} b l h d => Q ((tp ..).mul (A (tA ..))) ((tendsto_finsetSum _ fun _ _ => tP ..).const_add _) ?_,
    fun v M p h => Q (tx ..) (tx ..) (.of_forall fun n => ?_), fun v b M o p l h => Q (tp ..) (tp ..) (.of_forall fun n => ?_)⟩, ?_⟩
  --> M : Mk Z3;  p : Z3;  h : ty M p = 0;  n : ℕ
  --> a : ty (F n M) ((f n) p) = ty M p ∧ ∀ (d : ℕ), ((f n) p, d) ∈ F n M ↔ (p, d) ∈ M
  --> ⊢ (fun x => 2 * (1 - (s x).1 (F x M) ((f x) p)) * (1 + c.la * ∑ c ∈ range 6, cv (s x) (F x M) (F x ((p, 1) :: M)) ((f x) p) c)) n = (fun x => (s x).1 (F x M) ((f x) p) * c.la ^ 2 * ∑ c ∈ range 6, cv (s x) (F x M) (F x ((p, 1) :: M)) ((f x) p) c * (∑ c_1 ∈ (range 6).erase c, cv (s x) (F x M) (shf (((f x) p, 1) :: F x M) ((f x) p + E c)) ((f x) p) c_1 - (s x).2 false (F x ((p, 1) :: M)) ((f x) p) ((f x) (p + E c)) 1)) n
  · simp only [← fA]; /-> ⊢ 2 * (1 - (s n).1 (F n M) ((f n) p)) * (1 + c.la * ∑ c ∈ range 6, cv (s n) (F n M) (F n ((p, 1) :: M)) ((f n) p) c) = (s n).1 (F n M) ((f n) p) * c.la ^ 2 * ∑ x ∈ range 6, cv (s n) (F n M) (F n ((p, 1) :: M)) ((f n) p) x * (∑ c ∈ (range 6).erase x, cv (s n) (F n M) (shf (((f n) p, 1) :: F n M) ((f n) p + E x)) ((f n) p) c - (s n).2 false (F n ((p, 1) :: M)) ((f n) p) ((f n) p + E x) 1) -/ exact (S n).pair (a.1.trans h)
  --> M : Mk Z3;  o p : Z3;  b : Bool;  l : ℕ;  h : ty M p = 0;  d : ∀ (d : ℕ), (o, d + 2) ∉ M
  --> ⊢ (fun x => (s x).2 b (F x M) ((f x) o) ((f x) p) l * (1 + c.la * ∑ c ∈ range 6, cv (s x) (F x M) (F x ((p, 1) :: M)) ((f x) p) c)) =ᶠ[↑U] fun x => (if ∃ k < 6, o = p + E k then c.r b (l + 1) else 0) + ∑ c ∈ range 6, cv (s x) (F x M) (F x ((p, 1) :: M)) ((f x) p) c * (s x).2 b (F x ((p, 1) :: M)) ((f x) o) ((f x) (p + E c)) (l + 1)
  · filter_upwards [eT M p, eT M o, (range 6).eventually_all.2 fun k _ => eI o (p + E k)] with n i j e
    --> n : ℕ;  i : ty (F n M) ((f n) p) = ty M p ∧ ∀ (d : ℕ), ((f n) p, d) ∈ F n M ↔ (p, d) ∈ M
    --> j : ty (F n M) ((f n) o) = ty M o ∧ ∀ (d : ℕ), ((f n) o, d) ∈ F n M ↔ (o, d) ∈ M
    --> e : ∀ i ∈ range 6, (f n) o = (f n) (p + E i) ↔ o = p + E i
    --> ⊢ (s n).2 b (F n M) ((f n) o) ((f n) p) l * (1 + c.la * ∑ c ∈ range 6, cv (s n) (F n M) (F n ((p, 1) :: M)) ((f n) p) c) = … + ∑ c ∈ range 6, cv (s n) (F n M) (F n ((p, 1) :: M)) ((f n) p) c * (s n).2 b (F n ((p, 1) :: M)) ((f n) o) ((f n) (p + E c)) (l + 1)
    refine ((S n).line b l (i.1.trans h) fun k => (j.2 _).not.2 (d k)).trans ?_
    --> ⊢ (if ∃ k < 6, (f n) o = (f n) p + E k then c.r b (l + 1) else 0) + ∑ k ∈ range 6, ca (s n) (F n M) ((f n) p) k * (s n).2 b (((f n) p, 1) :: F n M) ((f n) o) ((f n) p + E k) (l + 1) = …
    simp only [fA]; congr 2
    --> ⊢ (∃ k < 6, (f n) o = (f n) (p + E k)) = ∃ k < 6, o = p + E k
    exact propext (exists_congr fun k => and_congr_right fun l => e k (mem_range.2 l))
  --> k✝ : ℕ;  v : Z3;  M : Mk Z3;  p : Z3;  h : k✝ < 6;  n : ℕ
  --> ⊢ (fun n => (s n).1 (F n (mv k✝ v M)) ((f n) ((rot k✝) (p - v)))) n = (fun n => (s n).1 (F n M) ((f n) p)) n
  · simp only [FM, fR, (f n).map_sub, (S n).ix _ _ _ h]
  --> k✝ : ℕ;  v : Z3;  b : Bool;  M : Mk Z3;  o p : Z3;  l : ℕ;  h : k✝ < 6;  n : ℕ
  --> ⊢ (fun n => (s n).2 b (F n (mv k✝ v M)) ((f n) ((rot k✝) (o - v))) ((f n) ((rot k✝) (p - v))) l) n = (fun n => (s n).2 b (F n M) ((f n) o) ((f n) p) l) n
  · simp only [FM, fR, (f n).map_sub, (S n).ip _ _ _ _ _ _ h]
  --> ⊢ Tendsto (fun n => QQ c (s n)) (↑U) (𝓝 (QQ c (x, π)))
  have a := tx [] 0; have b := tx [(-E 0, 1)] 0; have d := tp true [(-E 0, 1)] (-E 0) 0 1
  --> a : Tendsto (fun n => (s n).1 (F n []) ((f n) 0)) (↑U) (𝓝 (x [] 0))
  --> b : Tendsto (fun n => (s n).1 (F n [(-E 0, 1)]) ((f n) 0)) (↑U) (𝓝 (x [(-E 0, 1)] 0))
  --> d : Tendsto (fun n => (s n).2 true (F n [(-E 0, 1)]) ((f n) (-E 0)) ((f n) 0) 1) (↑U) (𝓝 (π true [(-E 0, 1)] (-E 0) 0 1))
  simp [F, fE] at a b d
  --> a : Tendsto (fun n => (s n).1 [] 0) (↑U) (𝓝 (x [] 0))
  --> b : Tendsto (fun n => (s n).1 [(-E 0, 1)] 0) (↑U) (𝓝 (x [(-E 0, 1)] 0))
  --> d : Tendsto (fun n => (s n).2 true [(-E 0, 1)] (-E 0) 0 1) (↑U) (𝓝 (π true [(-E 0, 1)] (-E 0) 0 1))
  have e := a.div (A (b := 1) (b.const_mul 6)) (by have := H.la0; have := (x0 [(-E 0, 1)] 0).1; /-> this✝ : 0 < c.la;  this : 0 ≤ x [(-E 0, 1)] 0  ⊢ 1 + c.la * (6 * x [(-E 0, 1)] 0) ≠ 0 -/ pos)
  --> e : Tendsto ((fun n => (s n).1 [] 0) / fun x => 1 + c.la * (6 * (s x).1 [(-E 0, 1)] 0)) (↑U) (𝓝 (x [] 0 / (1 + c.la * (6 * x [(-E 0, 1)] 0))))
  unfold QQ; split
  --> h✝ : c.n2 = 0
  --> ⊢ Tendsto (fun n => 2 - (s n).1 [] 0 - (s n).1 [] 0 / (1 + c.la * (6 * (s n).1 [(-E 0, 1)] 0))) (↑U) (𝓝 (2 - (x, π).1 [] 0 - (x, π).1 [] 0 / (1 + c.la * (6 * (x, π).1 [(-E 0, 1)] 0))))
  exacts [(a.const_sub 2).sub e, (e.mul b).mul d]
@[simps] def mpar (m : ℕ) (t : ℝ) : Par := ⟨lamR (MODEL m), muR (MODEL m), t, mN1 (MODEL m), mN2 (MODEL m)⟩
irreducible_def NN : ℕ := 2 ^ 63
theorem NN_pos : 0 < NN := by simp [NN_def]
theorem inv63_NN (i : ℝ) : i * inv63 = i / NN := by rw [inv63_eq, NN_def]; push_cast; /-> ⊢ i * (1 / 9223372036854775808) = i / 9223372036854775808 -/ ring
theorem lamR_def (md) : lamR md = mLam md / 16777216 := by rw [lamR_eq, inv24_eq]; /-> ⊢ ↑(mLam md) * (1 / 16777216) = ↑(mLam md) / 16777216 -/ ring
theorem muR_def (md) : muR md = mMu md / 4096 := by rw [muR_eq, inv12_eq]; /-> ⊢ ↑(mMu md) * (1 / 4096) = ↑(mMu md) / 4096 -/ ring
theorem t_mem {i} (h : i < NN) : (i / NN : ℝ) ∈ Set.Icc 0 1 := ⟨pos%, div_le_one_of_le₀ (mod_cast h.le) pos%⟩
variable [Fact Facts]
theorem lt_nV {m} (h : m < nM) : m < nV := h.trans_le fact1.2.1
theorem mpar_ok {m t} (h : m < nM) (ht : t ∈ Set.Icc 0 1) : (mpar m t).Ok := by
  have ⟨a, b, c, d, _, _, _, e⟩ := fact2 m (lt_nV h)
  --> a : 0 < mLam (MODEL m);  b : mLam (MODEL m) ≤ 16777216;  c : 2100 ≤ mMu (MODEL m)
  --> d : mMu (MODEL m) ≤ 4096;  left✝² : cls m < 2;  left✝¹ : 0 < unit m 0;  left✝ : 0 < unit m 1
  --> e : mN2 (MODEL m) = 0 ∨ mLam (MODEL m) = 16777216 ∧ amin (cls m) ≤ loN (MODEL m) 5 (5 * hiW (MODEL m) (mMu (MODEL m)) 0) ∧ amin (cls m + 2) ≤ loW (MODEL m) 4096 (5 * hiW (MODEL m) (mMu (MODEL m)) 0)
  rify at a b c d
  --> a : 0 < ↑(mLam (MODEL m));  b : ↑(mLam (MODEL m)) ≤ 16777216;  c : 2100 ≤ ↑(mMu (MODEL m))
  --> d : ↑(mMu (MODEL m)) ≤ 4096
  refine ⟨?_, ?_, ?_, ?_, ht.1, ht.2, e.imp id fun e => by simp [lamR_def, e.1]⟩ <;> simp only [mpar, lamR_def, muR_def] <;> linarith
theorem fe_near (V : Type) [DecidableEq V] [AddCommGroup V] [Lat V] [Fintype V] {m} (a : nQ ≤ m) (b : m < nM) :
    |fe V (mpar m 1) - ∑ m ∈ range (m + 1), weightR m * 𝔼 i ∈ range NN, QQ (mpar m (i / NN)) (fld (mpar m (i / NN)) V)| ≤ epsR + 1e-15 * (m + 1 : ℕ) := by
  have C {c d : Par} (a : c.la = d.la) (b : ∀ n, c.r false n = d.r false n) : fe V c = fe V d := by simp [fe, zf, PF, a, funext b, VW, wt, ty]
  have F {m} (a : nQ ≤ m) (b : m < nM) := (if_neg a.not_gt).mp (fact3 m b).2.2.2
  --> F : ∀ {m : ℕ}, nQ ≤ m → m < nM → 3 ≤ mN1 (MODEL m) ∧ mN1 (MODEL m) ≤ mN2 (MODEL m) ∧ (m + 1 = nM ∨ mN2 (MODEL m) < 1000 ∧ mN1 (MODEL (m + 1)) = mN2 (MODEL m) + 1)
  have L {m} (a : nQ ≤ m) (b : m < nM) : lamR (MODEL m) = 1 := (mpar_ok (t := 0) b num%).lp.resolve_left (by have := F a b; simp; /-> a✝ : nQ ≤ m✝;  b✝ : m✝ < nM;  this : 3 ≤ mN1 (MODEL m) ∧ mN1 (MODEL m) ≤ mN2 (MODEL m) ∧ (m + 1 = nM ∨ mN2 (MODEL m) < 1000 ∧ mN1 (MODEL (m + 1)) = mN2 (MODEL m) + 1)  ⊢ ¬mN2 (MODEL m) = 0 -/ omega)
  induction m using Nat.strong_induction_on with | _ m ih
  --> ih : ∀ m_1 < m, nQ ≤ m_1 → m_1 < nM → |fe V (mpar m_1 1) - ∑ m ∈ range (m_1 + 1), weightR m * 𝔼 i ∈ range NN, QQ (mpar m (↑i / ↑NN)) (fld (mpar m (↑i / ↑NN)) V)| ≤ epsR + 1e-15 * ↑(m_1 + 1)
  have f := F a b
  --> f : 3 ≤ mN1 (MODEL m) ∧ mN1 (MODEL m) ≤ mN2 (MODEL m) ∧ (m + 1 = nM ∨ mN2 (MODEL m) < 1000 ∧ mN1 (MODEL (m + 1)) = mN2 (MODEL m) + 1)
  have e := fe_loops V (H := mpar_ok (t := 0) b num%) _ f.1 (by simp; omega) NN_def
  suffices h : |fe V (mpar m 0) - ∑ m ∈ range m, weightR m * 𝔼 i ∈ range NN, QQ (mpar m (i / NN)) (fld (mpar m (i / NN)) V)| ≤ epsR + 1e-15 * m by
    --> h : |fe V (mpar m 0) - ∑ m ∈ range m, weightR m * 𝔼 i ∈ range NN, QQ (mpar m (↑i / ↑NN)) (fld (mpar m (↑i / ↑NN)) V)| ≤ epsR + 1e-15 * ↑m
    rw [sum_range_succ, weightR_eq, if_neg a.not_gt]; simp only [mpar, abs_le] at e h ⊢; push_cast
    constructor <;> linarith
  obtain rfl | l := a.eq_or_lt
  --> ih : ∀ m < nQ, nQ ≤ m → m < nM → |fe V (mpar m 1) - ∑ m ∈ range (m + 1), …| ≤ epsR + 1e-15 * ↑(m + 1)
  --> a : nQ ≤ nQ;  b : nQ < nM
  --> f : 3 ≤ mN1 (MODEL nQ) ∧ mN1 (MODEL nQ) ≤ mN2 (MODEL nQ) ∧ (nQ + 1 = nM ∨ mN2 (MODEL nQ) < 1000 ∧ mN1 (MODEL (nQ + 1)) = mN2 (MODEL nQ) + 1)
  --> ⊢ |fe V (mpar nQ 0) - ∑ m ∈ range nQ, …| ≤ epsR + 1e-15 * ↑nQ
  · obtain ⟨z, p, q⟩ := zf_roots V
    --> z : Fin (Fintype.card V) → ℂ;  p : ∀ (i : Fin (Fintype.card V)), 0 ≤ (z i).re ∧ ‖z i‖ ≤ 25
    --> q : ∀ (c : Par) [c.Ok], c.n2 = 0 → Real.log (zf c []) = ∑ i, Real.log ‖1 + ↑c.la * z i‖ ∧ ↑(Fintype.card V) * QQ c (fld c V) = 2 * ∑ i, (1 - (1 + ↑c.la * z i)⁻¹.re)
    have v : (0 : ℝ) < Fintype.card V := pos%
    rw [C (c := mpar nQ 0) (d := ⟨1, 1, 0, 0, 0⟩) (L a b) fun n => by simp only [Par.r, mpar, fact1.2.2.2.1]; split_ifs <;> first | rfl | omega | contradiction, fe, (@q _ (by constructor <;> norm_num) rfl).1,
      sum_congr (s₁ := range nQ) (g := fun m => -(∑ i, 2 * coefR m * ((1 + lamR (MODEL m) * z i)⁻¹.re - 1)) / Fintype.card V) rfl]
    --> ⊢ |(∑ i, Real.log ‖1 + ↑{ la := 1, mu := 1, t := 0, n1 := 0, n2 := 0 }.la * z i‖) / ↑(Fintype.card V) - ∑ m ∈ range nQ, (-∑ i, 2 * coefR m * ((1 + ↑(lamR (MODEL m)) * z i)⁻¹.re - 1)) / ↑(Fintype.card V)| ≤ epsR + 1e-15 * ↑nQ
    · have := (abs_sum_le_sum_abs _ univ).trans (sum_le_sum fun i _ => qerr_le (p i).1 (p i).2)
      --> this : |∑ i, qerr (z i)| ≤ ∑ i, epsR
      rw [← sum_div, ← sub_div, sum_neg_distrib, sub_neg_eq_add, sum_comm, ← sum_add_distrib, abs_div, abs_of_pos v]
      --> ⊢ |∑ x, (Real.log ‖1 + … * z x‖ + ∑ x_1 ∈ range nQ, 2 * coefR x_1 * ((1 + ↑(lamR (MODEL x_1)) * z x)⁻¹.re - 1))| / ↑(Fintype.card V) ≤ epsR + 1e-15 * ↑nQ
      exact le_add_of_le_of_nonneg ((div_le_iff₀' v).2 (by simpa [qerr] using this)) pos%
    --> ⊢ ∀ x ∈ range nQ, weightR x * 𝔼 i ∈ range NN, QQ (mpar x (↑i / ↑NN)) (fld (mpar x (↑i / ↑NN)) V) = (-∑ i, 2 * coefR x * ((1 + ↑(lamR (MODEL x)) * z i)⁻¹.re - 1)) / ↑(Fintype.card V)
    intro m l
    --> l : m ∈ range nQ
    --> ⊢ weightR m * 𝔼 i ∈ range NN, QQ (mpar m (↑i / ↑NN)) (fld (mpar m (↑i / ↑NN)) V) = (-∑ i, 2 * coefR m * ((1 + ↑(lamR (MODEL m)) * z i)⁻¹.re - 1)) / ↑(Fintype.card V)
    rw [mem_range] at l
    --> l : m < nQ
    rw [weightR_eq, if_pos l, expect_congr rfl fun i h => (eq_inv_mul_iff_mul_eq₀ v.ne').2 (@q _ (mpar_ok (l.trans b) (t_mem (mem_range.1 h))) ((if_pos l).mp (fact3 m om%).2.2.2).2).2]
    --> ⊢ coefR m * 𝔼 i ∈ range NN, (↑(Fintype.card V))⁻¹ * (2 * ∑ i_1, (1 - (1 + ↑(mpar m (↑i / ↑NN)).la * z i_1)⁻¹.re)) = …
    simp only [expect_const (nonempty_range_iff.2 NN_pos.ne'), ← mul_sum, sum_sub_distrib, mpar]; /-> ⊢ coefR m * ((↑(Fintype.card V))⁻¹ * (2 * (∑ x, 1 - ∑ x, (1 + ↑(lamR (MODEL m)) * z x)⁻¹.re))) = -(2 * coefR m * (∑ x, (1 + ↑(lamR (MODEL m)) * z x)⁻¹.re - ∑ x, 1)) / ↑(Fintype.card V) -/ ring
  --> l : nQ < m
  obtain ⟨m, rfl⟩ := Nat.exists_eq_add_one.2 (om% : 0 < m)
  --> ih : ∀ m_1 < m + 1, …;  a : nQ ≤ m + 1;  b : m + 1 < nM
  --> f : 3 ≤ mN1 (MODEL (m + 1)) ∧ mN1 (MODEL (m + 1)) ≤ mN2 (MODEL (m + 1)) ∧ (m + 1 + 1 = nM ∨ mN2 (MODEL (m + 1)) < 1000 ∧ mN1 (MODEL (m + 1 + 1)) = mN2 (MODEL (m + 1)) + 1)
  --> l : nQ < m + 1  ⊢ |fe V (mpar (m + 1) 0) - ∑ m ∈ range (m + 1), …| ≤ epsR + 1e-15 * ↑(m + 1)
  have g := F (m := m) om% om%
  --> g : 3 ≤ mN1 (MODEL m) ∧ mN1 (MODEL m) ≤ mN2 (MODEL m) ∧ (m + 1 = nM ∨ mN2 (MODEL m) < 1000 ∧ mN1 (MODEL (m + 1)) = mN2 (MODEL m) + 1)
  rw [C (c := mpar (m + 1) 0) (d := mpar m 1) ((L a b).trans (L (m := m) om% om%).symm) fun n => by simp only [Par.r, mpar, Bool.false_eq_true, if_false]; clear * - f g b; /-> n : ℕ  ⊢ (if n ≤ 2 ∨ mN2 (MODEL (m + 1)) < n ∧ mN2 (MODEL (m + 1)) ≠ 1000 then 0 else if n < mN1 (MODEL (m + 1)) then 1 else 0) = if n ≤ 2 ∨ mN2 (MODEL m) < n ∧ mN2 (MODEL m) ≠ 1000 then 0 else if n < mN1 (MODEL m) then 1 else 1 -/ grind only]
  --> ⊢ |fe V (mpar m 1) - …| ≤ epsR + 1e-15 * ↑(m + 1)
  exact ih m om% om% om%
theorem exists_sol : ∃ s : ℕ → ℝ → Fld Z3, (∀ m < nM, ∀ t ∈ Set.Icc 0 1, Sol (mpar m t) (s m t)) ∧
    |value - ∑ m ∈ range nM, weightR m * 𝔼 i ∈ range NN, QQ (mpar m (i / NN)) (s m (i / NN))| ≤ epsR + 1e-15 * nM := by
  obtain ⟨U, hU, T⟩ := exists_ultra
  --> U : Ultrafilter ℕ;  hU : ↑U ≤ atTop
  --> T : Tendsto (fun n => Real.log ↑(Problem.count (n + 3)) / ↑(n + 3) ^ 3) (↑U) (𝓝 value)
  choose! s S Q using fun m t a b => have := mpar_ok (m := m) (t := t) a b; sol_limit hU (c := mpar m t) _ fun _ => fld_sol
  --> s : ℕ → ℝ → Fld Z3;  S : ∀ (m : ℕ) (t : ℝ), m < nM → t ∈ Set.Icc 0 1 → Sol (mpar m t) (s m t)
  --> Q : ∀ (m : ℕ) (t : ℝ), m < nM → t ∈ Set.Icc 0 1 → Tendsto (fun n => QQ (mpar m t) (fld (mpar m t) (Tor (n + 3)))) (↑U) (𝓝 (QQ (mpar m t) (s m t)))
  have ⟨a, _, _, _, b, _⟩ := fact1
  --> a : nQ < nM;  left✝² : nM ≤ nV;  left✝¹ : nL ≤ 6;  left✝ : mN1 (MODEL nQ) = 3
  --> b : mN2 (MODEL (nM - 1)) = 1000;  right✝ : cst 0 0 11 < 4096
  obtain ⟨m, e⟩ := Nat.exists_eq_add_one.2 (om% : 0 < nM)
  --> m : ℕ;  e : nM = m + 1
  rw [e, Nat.add_sub_cancel] at b
  --> b : mN2 (MODEL m) = 1000
  refine ⟨s, fun m a t b => S m t a b, le_of_tendsto' (.abs (.sub (f := fun n => fe (Tor (n + 3)) (mpar m 1)) (T.congr_dist ?_)
    (tendsto_finsetSum _ fun m a => ((tendsto_finsetSum _ fun i b => Q m _ (mem_range.1 a) (t_mem (mem_range.1 b))).const_smul _).const_mul _))) fun n => e ▸ fe_near _ om% om%⟩
  --> ⊢ Tendsto (fun x => dist (Real.log ↑(Problem.count (x + 3)) / ↑(x + 3) ^ 3) (fe (Tor (x + 3)) (mpar m 1))) (↑U) (𝓝 0)
  refine squeeze_zero (fun _ => pos%) (fun n => ?_) (((tendsto_add_atTop_iff_nat 3).2 (tendsto_const_div_atTop_nhds_zero_nat 3)).mono_left hU)
  --> n : ℕ
  --> ⊢ dist (Real.log ↑(Problem.count (n + 3)) / ↑(n + 3) ^ 3) (fe (Tor (n + 3)) (mpar m 1)) ≤ 3 / ↑(n + 3)
  simp only [fe, Fintype.card_prod, ZMod.card, ← pow_three, Nat.cast_pow]
  --> ⊢ dist … (Real.log (zf (mpar m 1) []) / ↑(n + 3) ^ 3) ≤ 3 / ↑(n + 3)
  grw [dist_comm, Real.dist_eq, ← sub_div, abs_div, torus_count _ ((mpar_ok om% num%).lp.resolve_left (by simp [b])) fun n h => by simp [Par.r, b, h], abs_of_pos pos%]
  --> ⊢ 3 * ↑(n + 3) ^ 2 / ↑(n + 3) ^ 3 ≤ 3 / ↑(n + 3)
  field_simp; /-> ⊢ 1 ≤ 1 -/ rfl
def sol := exists_sol.choose
theorem sol_ok {m t} (a : m < nM) (b : t ∈ Set.Icc 0 1) : Sol (mpar m t) (sol m t) := exists_sol.choose_spec.1 m a t b

end Numerics
end
end

section -- P.G2



/-! Valid states, and what the program's words say about them. -/
noncomputable section
namespace Numerics
open Finset
variable {p q : Z3} {j k v w n B : ℕ} {M : Mk Z3} {f : ℕ → ℕ} {m : Z3 × ℕ}
macro_rules | `(tactic| omega) => `(tactic| first | omega +splitNatSub | lia)
def Pk (B n : ℕ) (f : ℕ → ℕ) := ∑ i ∈ range n, B ^ i * f i
theorem Pk_succ : Pk B (n + 1) f = B * Pk B n (fun i => f (i + 1)) + f 0 := by simp [Pk, sum_range_succ', mul_sum, pow_succ', mul_assoc]
theorem Pk_lt (h : ∀ i < n, f i < B) : Pk B n f < B ^ n := by
  induction n with
  --> h : ∀ i < 0, f i < B  ⊢ Pk B 0 f < B ^ 0
  | zero => simp [Pk]
  --> ih : (∀ i < n, f i < B) → Pk B n f < B ^ n;  h : ∀ i < n + 1, f i < B  ⊢ Pk B (n + 1) f < B ^ (n + 1)
  | succ n ih => rw [Pk, sum_range_succ, ← Pk, pow_succ]; /-> ⊢ Pk B n f + B ^ n * f n < B ^ n * B -/ nlinarith [ih gr%, h n om%]
theorem Pk_get (h : ∀ i < n, f i < B) (k) (l : k < n) : Pk B n f / B ^ k % B = f k := by
  induction k generalizing n f with (obtain ⟨n, rfl⟩ := Nat.exists_eq_add_one.2 (om% : 0 < n); have z := h 0 om%; rw [Pk_succ])
  --> h : ∀ i < n + 1, f i < B;  l : 0 < n + 1;  z : f 0 < B
  --> ⊢ ((B * Pk B n fun i => f (i + 1)) + f 0) / B ^ 0 % B = f 0
  | zero => simp [Nat.mod_eq_of_lt z]
  --> ih : ∀ {n : ℕ} {f : ℕ → ℕ}, (∀ i < n, f i < B) → k < n → Pk B n f / B ^ k % B = f k
  --> h : ∀ i < n + 1, f i < B;  l : k + 1 < n + 1;  z : f 0 < B
  --> ⊢ ((B * Pk B n fun i => f (i + 1)) + f 0) / B ^ (k + 1) % B = f (k + 1)
  | succ k ih => rw [pow_succ', ← Nat.div_div_eq_div_mul, Nat.mul_add_div om%, Nat.div_eq_of_lt z]; /-> ⊢ ((Pk B n fun i => f (i + 1)) + 0) / B ^ k % B = f (k + 1) -/ exact ih (fun i l => h _ om%) om%
theorem Pk_five : Pk 4096 5 f = 1 * f 0 + 4096 * f 1 + 16777216 * f 2 + 68719476736 * f 3 + 281474976710656 * f 4 := by simp [Pk, sum_range_succ]
theorem lane_Pk (f) (e : w = Pk 4096 5 f) (h : ∀ i < 5, f i < 4096) (l : k < 5) : lane w k = f k := by rw [lane_eq, POW2_pow, pow_mul, e]; /-> ⊢ Pk 4096 5 f / (2 ^ 12) ^ k % 4096 = f k -/ exact Pk_get h k l
theorem lane_lt (w k) : lane w k < 4096 := by rw [lane_eq]; /-> ⊢ w / POW2 (12 * k) % 4096 < 4096 -/ omega
theorem Pk_list {g : Z3 × ℕ → ℕ → ℕ} : (M.map fun m => Pk B n (g m)).sum = Pk B n fun i => (M.map (g · i)).sum := by
  induction M <;> simp_all [Pk, mul_add, sum_add_distrib]
theorem Pk_congr {g} (h : ∀ i < n, f i = g i) : Pk B n f = Pk B n g := sum_congr rfl sim%
theorem all5 {P : ℕ → Prop} : (∀ k < 5, P k) ↔ P 0 ∧ P 1 ∧ P 2 ∧ P 3 ∧ P 4 := by simp only [Nat.forall_lt_succ_right]; simp [and_assoc]
theorem sum5 {α} [AddCommMonoid α] (f : ℕ → α) : ∑ k ∈ range 5, f k = f 0 + f 1 + f 2 + f 3 + f 4 := by simp [sum_range_succ]
def Tidy (M : Mk Z3) := (∀ m ∈ M, 0 < m.2 ∧ m.2 < 8) ∧ M.Pairwise fun a b => a.1 = b.1 → a.2 = 1 ∧ 2 ≤ b.2
def Dg (p : Z3) (k : ℕ) (m : Z3 × ℕ) := (if m.1 = p + E k then (if m.2 = 1 then 1 else if m.2 = op k + 2 then 5 else 4) else 0) + if m.1 = p ∧ m.2 = k + 2 then 1 else 0
def DS (M : Mk Z3) (p : Z3) (k : ℕ) := (M.map (Dg p k)).sum
theorem Tidy.ty2 (h : Tidy M) (q) : ty M q ≠ 3 ∧ (ty M q = 2 ↔ (q, 1) ∈ M) := by
  induction M with
  --> h : Tidy []  ⊢ ty [] q ≠ 3 ∧ (ty [] q = 2 ↔ (q, 1) ∈ [])
  | nil => simp [ty]
  | cons m M ih =>
    --> m : Z3 × ℕ;  M : List (Z3 × ℕ);  ih : Tidy M → ty M q ≠ 3 ∧ (ty M q = 2 ↔ (q, 1) ∈ M)
    --> h : Tidy (m :: M)  ⊢ ty (m :: M) q ≠ 3 ∧ (ty (m :: M) q = 2 ↔ (q, 1) ∈ m :: M)
    have := ih ⟨fun a i => h.1 a (.tail _ i), h.2.tail⟩; have := h.1 m (.head _); have := (List.pairwise_cons.1 h.2).1 (q, 1)
    --> this✝¹ : ty M q ≠ 3 ∧ (ty M q = 2 ↔ (q, 1) ∈ M);  this✝ : 0 < m.2 ∧ m.2 < 8
    --> this : (q, 1) ∈ M → m.1 = (q, 1).1 → m.2 = 1 ∧ 2 ≤ (q, 1).2
    rw [ty]; /-> ⊢ (if q = m.1 then 3 - min m.2 2 else ty M q) ≠ 3 ∧ ((if q = m.1 then 3 - min m.2 2 else ty M q) = 2 ↔ (q, 1) ∈ m :: M) -/ gz
theorem Tidy.ds (h : Tidy M) (p k) : DS M p k < 8 ∧ (Live M p k ↔ DS M p k % 4 = 0) ∧ (ty M (p + E k) ≠ 2 → DS M p k / 4 = ty M (p + E k)) := by
  suffices ∃ x < 2, (ty M (p + E k) ≠ 2 → x = ty M (p + E k)) ∧ DS M p k = 4 * x + (if ty M (p + E k) = 2 then 1 else 0) + (if (p + E k, op k + 2) ∈ M then 1 else 0) + if (p, k + 2) ∈ M then 1 else 0 by
    --> this : ∃ x < 2, (ty M (p + E k) ≠ 2 → x = ty M (p + E k)) ∧ DS M p k = ((4 * x + if ty M (p + E k) = 2 then 1 else 0) + if (p + E k, op k + 2) ∈ M then 1 else 0) + if (p, k + 2) ∈ M then 1 else 0
    obtain ⟨x, a, b, c⟩ := this
    --> x : ℕ;  a : x < 2;  b : ty M (p + E k) ≠ 2 → x = ty M (p + E k)
    --> c : DS M p k = ((4 * x + if ty M (p + E k) = 2 then 1 else 0) + if (p + E k, op k + 2) ∈ M then 1 else 0) + if (p, k + 2) ∈ M then 1 else 0
    split_ifs at c with i j l <;> refine ⟨om%, ?_, om%⟩ <;> simp [Live, Opn, *] <;> omega
  induction M with
  --> h : Tidy []
  --> ⊢ ∃ x < 2, (ty [] (p + E k) ≠ 2 → x = ty [] (p + E k)) ∧ DS [] p k = ((4 * x + if ty [] (p + E k) = 2 then 1 else 0) + if (p + E k, op k + 2) ∈ [] then 1 else 0) + if (p, k + 2) ∈ [] then 1 else 0
  | nil => simp [ty, DS]
  | cons m M ih =>
    --> m : Z3 × ℕ;  M : List (Z3 × ℕ)
    --> ih : Tidy M → ∃ x < 2, (ty M (p + E k) ≠ 2 → x = ty M (p + E k)) ∧ DS M p k = ((4 * x + if ty M (p + E k) = 2 then 1 else 0) + if (p + E k, op k + 2) ∈ M then 1 else 0) + if (p, k + 2) ∈ M then 1 else 0
    --> h : Tidy (m :: M)
    --> ⊢ ∃ x < 2, (ty (m :: M) (p + E k) ≠ 2 → x = ty (m :: M) (p + E k)) ∧ DS (m :: M) p k = ((4 * x + if ty (m :: M) (p + E k) = 2 then 1 else 0) + if (p + E k, op k + 2) ∈ m :: M then 1 else 0) + if (p, k + 2) ∈ m :: M then 1 else 0
    have T : Tidy M := ⟨fun a i => h.1 a (.tail _ i), h.2.tail⟩
    obtain ⟨x, a, b, c⟩ := ih T
    --> x : ℕ;  a : x < 2;  b : ty M (p + E k) ≠ 2 → x = ty M (p + E k)
    --> c : DS M p k = ((4 * x + if ty M (p + E k) = 2 then 1 else 0) + if (p + E k, op k + 2) ∈ M then 1 else 0) + if (p, k + 2) ∈ M then 1 else 0
    have d := h.1 m (.head _); have e c := (List.pairwise_cons.1 h.2).1 (m.1, c)
    --> d : 0 < m.2 ∧ m.2 < 8;  e : ∀ (c : ℕ), (m.1, c) ∈ M → m.1 = (m.1, c).1 → m.2 = 1 ∧ 2 ≤ (m.1, c).2
    have e1 : ty M m.1 ≠ 2 := by simpa [T.ty2] using e 1
    have e2 (h : m.2 ≠ 1) : ty M m.1 = 0 := ty_zero.2 (by simpa [h] using e)
    have e3 := e (k + 2); have e4 := e (op k + 2); have : p + E k ≠ p := by simp
    --> e3 : (m.1, k + 2) ∈ M → m.1 = (m.1, k + 2).1 → m.2 = 1 ∧ 2 ≤ (m.1, k + 2).2
    --> e4 : (m.1, op k + 2) ∈ M → m.1 = (m.1, op k + 2).1 → m.2 = 1 ∧ 2 ≤ (m.1, op k + 2).2
    rw [DS, List.map_cons, List.sum_cons, ← DS, c, Dg, ty]; clear ih c e
    obtain ⟨r, n⟩ := m
    --> r : Z3;  n : ℕ;  h : Tidy ((r, n) :: M);  d : 0 < (r, n).2 ∧ (r, n).2 < 8;  e1 : ty M (r, n).1 ≠ 2
    --> e2 : (r, n).2 ≠ 1 → ty M (r, n).1 = 0
    --> e3 : ((r, n).1, k + 2) ∈ M → (r, n).1 = ((r, n).1, k + 2).1 → (r, n).2 = 1 ∧ 2 ≤ ((r, n).1, k + 2).2
    --> e4 : ((r, n).1, op k + 2) ∈ M → (r, n).1 = ((r, n).1, op k + 2).1 → (r, n).2 = 1 ∧ 2 ≤ ((r, n).1, op k + 2).2
    --> ⊢ (long)
    generalize p + E k = q at *
    --> q : Z3;  b : ty M q ≠ 2 → x = ty M q;  this : q ≠ p  ⊢ (long)
    use if r = q ∧ n ≠ 1 then 1 else x
    grind -ring -linarith (splits := 40)
def DK (f : Z3 → ℕ → ℕ) (k i : ℕ) := f (if k = 5 then 0 else E k) ((op (k % 5) + 1 + i) % 6)
def ZL (v g k : ℕ) (m : Z3 × ℕ) := if inBox m.1 then at3 (zLane v g k (min (m.2 - 1) 1)) m.1 else 0
theorem bsite_in (h : inBox q) : ∃ i < 4913, bsite q = i + 1 ∧ i % 17 + 248 = enc q.1 ∧ i / 17 % 17 + 248 = enc q.2.1 ∧ i / 289 + 248 = enc q.2.2 := by
  use bsite q - 1; rw [bsite, if_pos h]; unfold enc; unfold inBox at h; /-> h : (-8 ≤ q.1 ∧ q.1 ≤ 8) ∧ (-8 ≤ q.2.1 ∧ q.2.1 ≤ 8) ∧ -8 ≤ q.2.2 ∧ q.2.2 ≤ 8  ⊢ (long) -/ and_intros <;> omega
theorem nrm_box (q) : if inBox q then nrm q ≤ 24 else 8 < nrm q := by unfold nrm; /-> ⊢ if inBox q then q.1.natAbs + q.2.1.natAbs + q.2.2.natAbs ≤ 24 else 8 < q.1.natAbs + q.2.1.natAbs + q.2.2.natAbs -/ split_ifs with h <;> unfold inBox at h <;> omega
theorem item_at (h : 0 < m.2 ∧ m.2 < 8) : item v w (8 * bsite m.1 + m.2) = if w < 2 then Pk 262144 3 fun k => Pk 8 6 (DK (Dg · · m) (3 * w + k)) else Pk 4096 5 fun k => ZL v (w - 2) k m := by
  have N := nrm_box m.1
  --> N : if inBox m.1 then nrm m.1 ≤ 24 else 8 < nrm m.1
  split_ifs at N with b
  --> b : inBox m.1;  N : nrm m.1 ≤ 24
  · obtain ⟨i, -, e, x⟩ := bsite_in b
    --> i : ℕ;  e : bsite m.1 = i + 1
    --> x : i % 17 + 248 = enc m.1.1 ∧ i / 17 % 17 + 248 = enc m.1.2.1 ∧ i / 289 + 248 = enc m.1.2.2
    rw [item_eq, e, if_neg om%, show (8 * (i + 1) + m.2) % 8 = m.2 by omega, show (8 * (i + 1) + m.2) / 8 - 1 = i by omega]
    --> ⊢ (if w < 2 then sWord w (min (m.2 - 1) 1) (m.2 - 2) i else zWord v (w - 2) (min (m.2 - 1) 1) i) = …
    simp only [sWord_eq, zWord_eq, x, ZL, if_pos b]
    --> ⊢ (if w < 2 then ∑ x ∈ range 3, 262144 ^ x * kidStar (3 * w + x) (min (m.2 - 1) 1) (m.2 - 2) (enc m.1.1) (enc m.1.2.1) (enc m.1.2.2) else ∑ x ∈ range 5, 4096 ^ x * zLane v (w - 2) x (min (m.2 - 1) 1) (enc m.1.1) (enc m.1.2.1) (enc m.1.2.2)) = if w < 2 then … else Pk 4096 5 fun k => at3 (zLane v (w - 2) k (min (m.2 - 1) 1)) m.1
    refine ite_congr rfl (fun _ => Pk_congr fun k l => ?_) fun _ => rfl
    --> x✝ : w < 2;  k : ℕ;  l : k < 3
    --> ⊢ kidStar (3 * w + k) (min (m.2 - 1) 1) (m.2 - 2) (enc m.1.1) (enc m.1.2.1) (enc m.1.2.2) = …
    have D p e (n : nrm (m.1 - p) ≤ 250) : at3 (starOf e (min (m.2 - 1) 1) (m.2 - 2)) (m.1 - p) = Pk 8 6 fun i => Dg p ((op e + 1 + i) % 6) m :=
      (starOf_eq ..).trans (Pk_congr fun i _ => by
        --> e✝ : bsite m.1 = i✝ + 1
        --> x : i✝ % 17 + 248 = enc m.1.1 ∧ i✝ / 17 % 17 + 248 = enc m.1.2.1 ∧ i✝ / 289 + 248 = enc m.1.2.2
        --> p : Z3;  e : ℕ;  n : nrm (m.1 - p) ≤ 250;  x✝ : i < 6
        --> ⊢ digit ((opp e + 1 + i) % 6) (min (m.2 - 1) 1) (m.2 - 2) (enc (m.1 - p).1) (enc (m.1 - p).2.1) (enc (m.1 - p).2.2) = Dg p ((op e + 1 + i) % 6) m
        simp only [digit_eq, at_dir n (Nat.mod_lt _ om%), at_dist (n.trans om%), nrm_zero, opp_op, Dg, sub_eq_iff_eq_add', add_zero]
        generalize _ % 6 = k, p + _ = q; clear * - h; /-> q : Z3  ⊢ (if min (m.2 - 1) 1 = 0 then if m.1 = q then 1 else 0 else ((if m.1 = q then 1 else 0) * if m.2 - 2 = op k then 5 else 4) + if m.2 - 2 = k ∧ m.1 = p then 1 else 0) = (if m.1 = q then if m.2 = 1 then 1 else if m.2 = op k + 2 then 5 else 4 else 0) + if m.1 = p ∧ m.2 = k + 2 then 1 else 0 -/ grind -ring -linarith (splits := 40))
    have := nrm_sub m.1 (3 * w + k); have l : 3 * w + k < 6 := om%
    --> this : nrm (m.1 - E (3 * w + k)) ≤ nrm m.1 + 1 ∧ nrm m.1 ≤ nrm (m.1 - E (3 * w + k)) + 1
    unfold DK; simp only [kidStar_eq, at_sub (q := m.1) om% l]; split_ifs with z
    --> z : 3 * w + k = 5
    --> ⊢ starOf 0 (min (m.2 - 1) 1) (m.2 - 2) (enc m.1.1) (enc m.1.2.1) (enc m.1.2.2) = Pk 8 6 fun i => Dg 0 ((op ((3 * w + k) % 5) + 1 + i) % 6) m
    · simpa [z] using D 0 0 (by simp; /-> ⊢ nrm m.1 ≤ 250 -/ omega)
    --> z : ¬3 * w + k = 5
    --> ⊢ starOf (3 * w + k) (min (m.2 - 1) 1) (m.2 - 2) (enc (m.1 - E (3 * w + k)).1) (enc (m.1 - E (3 * w + k)).2.1) (enc (m.1 - E (3 * w + k)).2.2) = Pk 8 6 fun i => Dg (E (3 * w + k)) ((op ((3 * w + k) % 5) + 1 + i) % 6) m
    rw [Nat.mod_eq_of_lt (b := 5) om%]; /-> ⊢ … = Pk 8 6 fun i => Dg (E (3 * w + k)) ((op (3 * w + k) + 1 + i) % 6) m -/ exact D _ _ om%
  --> b : ¬inBox m.1;  N : 8 < nrm m.1
  rw [item_eq, bsite, if_neg b, if_pos om%]
  --> ⊢ 0 = if w < 2 then Pk 262144 3 fun k => Pk 8 6 (DK (fun x1 x2 => Dg x1 x2 m) (3 * w + k)) else Pk 4096 5 fun k => ZL v (w - 2) k m
  have D k i : DK (Dg · · m) k i = 0 := by
    obtain ⟨p, e⟩ : ∃ p : Z3, p = if k = 5 then 0 else E k := ⟨_, rfl⟩
    have : 1 < nrm (m.1 - p) := by have := nrm_sub m.1 k; rw [e]; split; simp; omega; /-> this : nrm (m.1 - E k) ≤ nrm m.1 + 1 ∧ nrm m.1 ≤ nrm (m.1 - E k) + 1;  h✝ : ¬k = 5  ⊢ 1 < nrm (m.1 - E k) -/ omega
    rw [DK, ← e, Dg, if_neg fun e => by simp [e] at this, if_neg fun e => by simp [e, nrm] at this]
  simp [Pk, D, ZL, if_neg b]
theorem ZL_lt [Fact Facts] {g} (h : Tidy M) (a : v < nV) (b : g < 2) (c : k < 5) : (M.map (ZL v g k)).sum + (1 - g) * cWide v < 4096 := by
  have P : (M.map fun m => (m.1, min (m.2 - 1) 1)).Nodup := h.2.map _ fun a b h e => by have := h congr(($e).1); have := congr(($e).2); dsimp at this; /-> a b : Z3 × ℕ;  h : a.1 = b.1 → a.2 = 1 ∧ 2 ≤ b.2;  e : (a.1, min (a.2 - 1) 1) = (b.1, min (b.2 - 1) 1);  this✝ : a.2 = 1 ∧ 2 ≤ b.2;  this : min (a.2 - 1) 1 = min (b.2 - 1) 1  ⊢ False -/ omega
  refine lt_of_le_of_lt (Nat.add_le_add_right ?_ _) (fact9 v a g b k c)
  --> ⊢ (List.map (ZL v g k) M).sum ≤ ∑ wk ∈ range 2, ∑ i ∈ range 4913, zLane v g k wk (i % 17 + 248) (i / 17 % 17 + 248) (i / 289 + 248)
  rw [← List.sum_toFinset _ P.of_map, ← sum_product']; unfold ZL; rw [← sum_filter]
  --> ⊢ ∑ a ∈ List.toFinset M with inBox a.1, at3 (zLane v g k (min (a.2 - 1) 1)) a.1 ≤ ∑ x ∈ range 2 ×ˢ range 4913, zLane v g k x.1 (x.2 % 17 + 248) (x.2 / 17 % 17 + 248) (x.2 / 289 + 248)
  refine le_of_eq_of_le ?_ (sum_le_sum_of_subset (s := {m ∈ M.toFinset | inBox m.1}.image fun m => (min (m.2 - 1) 1, bsite m.1 - 1)) (image_subset_iff.2 fun m i => ?_))
  --> ⊢ … = ∑ x ∈ image (fun m => (min (m.2 - 1) 1, bsite m.1 - 1)) ({m ∈ List.toFinset M | inBox m.1}), …
  refine ((sum_image fun x i y j e => ?_).trans (sum_congr rfl fun m i => ?_)).symm
  --> x : Z3 × ℕ;  i : x ∈ ↑({a ∈ List.toFinset M | inBox a.1});  y : Z3 × ℕ
  --> j : y ∈ ↑({a ∈ List.toFinset M | inBox a.1})
  --> e : (min (x.2 - 1) 1, bsite x.1 - 1) = (min (y.2 - 1) 1, bsite y.1 - 1)  ⊢ x = y
  · simp only [mem_coe, mem_filter, List.mem_toFinset] at i j
    --> i : x ∈ M ∧ inBox x.1;  j : y ∈ M ∧ inBox y.1
    refine List.inj_on_of_nodup_map P i.1 j.1 ?_
    --> ⊢ (x.1, min (x.2 - 1) 1) = (y.1, min (y.2 - 1) 1)
    obtain ⟨_, -, e1, u⟩ := bsite_in i.2; obtain ⟨_, -, e2, w⟩ := bsite_in j.2
    --> e1 : bsite x.1 = w✝¹ + 1
    --> u : w✝¹ % 17 + 248 = enc x.1.1 ∧ w✝¹ / 17 % 17 + 248 = enc x.1.2.1 ∧ w✝¹ / 289 + 248 = enc x.1.2.2
    --> e2 : bsite y.1 = w✝ + 1
    --> w : w✝ % 17 + 248 = enc y.1.1 ∧ w✝ / 17 % 17 + 248 = enc y.1.2.1 ∧ w✝ / 289 + 248 = enc y.1.2.2
    simp only [e1, e2, Prod.ext_iff, Nat.add_sub_cancel] at e ⊢
    --> e : min (x.2 - 1) 1 = min (y.2 - 1) 1 ∧ w✝¹ = w✝
    --> ⊢ (x.1.1 = y.1.1 ∧ x.1.2.1 = y.1.2.1 ∧ x.1.2.2 = y.1.2.2) ∧ min (x.2 - 1) 1 = min (y.2 - 1) 1
    simp only [e.2, w] at u; unfold enc at u; replace i := i.2; replace j := j.2; unfold inBox at i j; clear w; /-> u : (y.1.1 + 256).toNat = (x.1.1 + 256).toNat ∧ (y.1.2.1 + 256).toNat = (x.1.2.1 + 256).toNat ∧ (y.1.2.2 + 256).toNat = (x.1.2.2 + 256).toNat;  i : (-8 ≤ x.1.1 ∧ x.1.1 ≤ 8) ∧ (-8 ≤ x.1.2.1 ∧ x.1.2.1 ≤ 8) ∧ -8 ≤ x.1.2.2 ∧ x.1.2.2 ≤ 8;  j : (-8 ≤ y.1.1 ∧ y.1.1 ≤ 8) ∧ (-8 ≤ y.1.2.1 ∧ y.1.2.1 ≤ 8) ∧ -8 ≤ y.1.2.2 ∧ y.1.2.2 ≤ 8 -/ omega
  --> m : Z3 × ℕ;  i : m ∈ {a ∈ List.toFinset M | inBox a.1}
  --> ⊢ zLane v g k (min (m.2 - 1) 1, bsite m.1 - 1).1 ((min (m.2 - 1) 1, bsite m.1 - 1).2 % 17 + 248) ((min (m.2 - 1) 1, bsite m.1 - 1).2 / 17 % 17 + 248) ((min (m.2 - 1) 1, bsite m.1 - 1).2 / 289 + 248) = at3 (zLane v g k (min (m.2 - 1) 1)) m.1
  all_goals obtain ⟨i, e⟩ := bsite_in (mem_filter.1 i).2; simp [e]
theorem ZL_ge [Fact Facts] {g} (h : ∀ m ∈ M, 0 < m.2 ∧ m.2 < 8) (a : v < nV) (b : g < 2) : ms (Ks v nL g k) M (E k) ≤ (M.map (ZL v g k)).sum * (1024 * unit v g) ∨ 6 ≤ k := by
  refine or_iff_not_imp_right.2 fun l => ?_
  --> l : ¬6 ≤ k  ⊢ ms (Ks v nL g k) M (E k) ≤ (List.map (ZL v g k) M).sum * (1024 * unit v g)
  rw [← List.sum_map_mul_right]; refine List.sum_le_sum fun m i => ?_
  --> m : Z3 × ℕ;  i : m ∈ M  ⊢ Ks v nL g k (3 - min m.2 2) (m.1 - E k) ≤ ZL v g k m * (1024 * unit v g)
  have N := nrm_box m.1; have := nrm_sub m.1 k; have := fact1.2.2.1; have := h m i
  --> N : if inBox m.1 then nrm m.1 ≤ 24 else 8 < nrm m.1
  --> this✝¹ : nrm (m.1 - E k) ≤ nrm m.1 + 1 ∧ nrm m.1 ≤ nrm (m.1 - E k) + 1;  this✝ : nL ≤ 6
  --> this : 0 < m.2 ∧ m.2 < 8
  unfold ZL; split_ifs at N ⊢; swap; /-> h✝ : ¬inBox m.1;  N : 8 < nrm m.1  ⊢ Ks v nL g k (3 - min m.2 2) (m.1 - E k) ≤ 0 * (1024 * unit v g) -/ simp [Ks_far (n := nL) (q := m.1 - E k) om% om%]
  --> h✝ : inBox m.1;  N : nrm m.1 ≤ 24
  --> ⊢ Ks v nL g k (3 - min m.2 2) (m.1 - E k) ≤ at3 (zLane v g k (min (m.2 - 1) 1)) m.1 * (1024 * unit v g)
  have u : 0 < 1024 * unit v g := by have := fact2 v a; /-> this : 0 < mLam (MODEL v) ∧ mLam (MODEL v) ≤ 16777216 ∧ 2100 ≤ mMu (MODEL v) ∧ mMu (MODEL v) ≤ 4096 ∧ cls v < 2 ∧ 0 < unit v 0 ∧ 0 < unit v 1 ∧ (mN2 (MODEL v) = 0 ∨ mLam (MODEL v) = 16777216 ∧ amin (cls v) ≤ loN (MODEL v) 5 (5 * hiW (MODEL v) (mMu (MODEL v)) 0) ∧ amin (cls v + 2) ≤ loW (MODEL v) 4096 (5 * hiW (MODEL v) (mMu (MODEL v)) 0)) -/ interval_cases g <;> omega
  simp only [at3, zLane_eq, at_sub (q := m.1) om% (not_le.1 l), Ks_eq (q := m.1 - E k) om%, show 2 - min (m.2 - 1) 1 = 3 - min m.2 2 by omega]
  --> ⊢ … ≤ (Ks v nL g k (3 - min m.2 2) (m.1 - E k) + 1024 * unit v g - 1) / (1024 * unit v g) * (1024 * unit v g)
  have := @Nat.lt_div_mul_add (Ks v nL g k (3 - min m.2 2) (m.1 - E k) + 1024 * unit v g - 1) _ u; /-> this : Ks v nL g k (3 - min m.2 2) (m.1 - E k) + 1024 * unit v g - 1 < (Ks v nL g k (3 - min m.2 2) (m.1 - E k) + 1024 * unit v g - 1) / (1024 * unit v g) * (1024 * unit v g) + 1024 * unit v g -/ omega
def fwd (M : Mk Z3) (k : ℕ) := {l ∈ (range 6).erase (op k) | Live M (E k) l}
def fwk (M : Mk Z3) (k : ℕ) := ∑ l ∈ fwd M k, ty M (E k + E l)
theorem Tidy.fw (h : Tidy M) (k) : fwk M k + #{l ∈ fwd M k | ty M (E k + E l) = 0} = #(fwd M k) ∧ #(fwd M k) ≤ 5 := by
  refine ⟨?_, (card_filter_le ..).trans (card_five k).le⟩
  --> ⊢ fwk M k + #({l ∈ fwd M k | ty M (E k + E l) = 0}) = #(fwd M k)
  rw [fwk, card_filter, ← sum_add_distrib, card_eq_sum_ones]
  --> ⊢ ∑ x ∈ fwd M k, (ty M (E k + E x) + if ty M (E k + E x) = 0 then 1 else 0) = ∑ x ∈ fwd M k, 1
  exact sum_congr rfl fun l i => by have ⟨a, _, b⟩ := h.ds (E k) l; have := b (mem_filter.1 i).2.1; /-> l : ℕ;  i : l ∈ fwd M k;  a : DS M (E k) l < 8;  left✝ : Live M (E k) l ↔ DS M (E k) l % 4 = 0;  b : ty M (E k + E l) ≠ 2 → DS M (E k) l / 4 = ty M (E k + E l);  this : DS M (E k) l / 4 = ty M (E k + E l)  ⊢ (ty M (E k + E l) + if ty M (E k + E l) = 0 then 1 else 0) = 1 -/ split <;> omega
theorem Tidy.get (h : Tidy M) (k i) (l : i < 5) : Pk 8 6 (DK (DS M) k) % 32768 / 8 ^ i % 8 = DK (DS M) k i := by
  rw [← Pk_get (f := DK _ k) (n := 6) (fun _ _ => (h.ds ..).1) i om%]; /-> ⊢ Pk 8 6 (DK (DS M) k) % 32768 / 8 ^ i % 8 = Pk 8 6 (DK (DS M) k) / 8 ^ i % 8 -/ interval_cases i <;> omega
theorem Tidy.row (h : Tidy M) (l : k < 5) : ROW (Pk 8 6 (DK (DS M) k) % 32768) = #(fwd M k) + 8 * fwk M k := by
  rw [ROW_eq, fwk, card_eq_sum_ones, mul_sum, ← sum_add_distrib, fwd, sum_filter, show (range 6).erase (op k) = (range 5).image fun i => (op k + 1 + i) % 6 by interval_cases k <;> decide, sum_image fun a => by simp; /-> a : ℕ  ⊢ a < 5 → ∀ ⦃x₂ : ℕ⦄, x₂ < 5 → (op k + 1 + a) % 6 = (op k + 1 + x₂) % 6 → a = x₂ -/ omega]
  --> ⊢ (∑ i ∈ range 5, if Pk 8 6 (DK (DS M) k) % 32768 / 8 ^ i % 8 = 0 then 1 else if Pk 8 6 (DK (DS M) k) % 32768 / 8 ^ i % 8 = 4 then 9 else 0) = ∑ x ∈ range 5, if Live M (E k) ((op k + 1 + x) % 6) then 1 + 8 * ty M (E k + E ((op k + 1 + x) % 6)) else 0
  refine sum_congr rfl fun i m => ?_
  --> i : ℕ;  m : i ∈ range 5
  --> ⊢ (if … then 1 else …) = if Live M (E k) ((op k + 1 + i) % 6) then 1 + 8 * ty M (E k + E ((op k + 1 + i) % 6)) else 0
  rw [h.get k i (mem_range.1 m), DK, if_neg l.ne, Nat.mod_eq_of_lt l]
  --> ⊢ (if DS M (E k) ((op k + 1 + i) % 6) = 0 then 1 else if DS M (E k) ((op k + 1 + i) % 6) = 4 then 9 else 0) = …
  generalize _ % 6 = d
  --> d : ℕ
  --> ⊢ (if DS M (E k) d = 0 then 1 else if DS M (E k) d = 4 then 9 else 0) = if Live M (E k) d then 1 + 8 * ty M (E k + E d) else 0
  have ⟨a, b, c⟩ := h.ds (E k) d
  --> a : DS M (E k) d < 8;  b : Live M (E k) d ↔ DS M (E k) d % 4 = 0
  --> c : ty M (E k + E d) ≠ 2 → DS M (E k) d / 4 = ty M (E k + E d)
  by_cases L : Live M (E k) d
  --> L : Live M (E k) d
  · have := b.1 L; have := c L.1; rw [if_pos L]; clear b; /-> this✝ : DS M (E k) d % 4 = 0;  this : DS M (E k) d / 4 = ty M (E k + E d)  ⊢ (if DS M (E k) d = 0 then 1 else if DS M (E k) d = 4 then 9 else 0) = 1 + 8 * ty M (E k + E d) -/ split_ifs <;> omega
  --> L : ¬Live M (E k) d
  rw [if_neg L]; rw [b] at L; clear b; /-> L : ¬DS M (E k) d % 4 = 0  ⊢ (if DS M (E k) d = 0 then 1 else if DS M (E k) d = 4 then 9 else 0) = 0 -/ split_ifs <;> omega
theorem symMult_le (a) : ∑ k ∈ range 5, symMult a k ≤ 6 := by rcases a with _|_|_|a <;> simp +arith [sum5, symMult_eq]
structure Sg where (g s H : ℕ) (M : Mk Z3)
def org (s : ℕ) : Z3 := (sX s - 256, sY s - 256, sZ s - 256)
def Flat (a : ℕ) (m : Z3 × ℕ) := (a = 0 → m.1.1 = 0 ∧ m.2 = 1) ∧ (a ≤ 1 → m.1.2.1 = 0 ∧ m.2 ≠ 3 ∧ m.2 ≠ 4) ∧ (a ≤ 2 → m.1.2.2 = 0 ∧ m.2 ≠ 5 ∧ m.2 ≠ 6)
namespace Sg
variable (S : Sg)
def P := mkP S.g S.s S.H
def step (j : ℕ) : Sg := ⟨stepG S.g j, stepS S.P.s1 j, hstep S.H j, mstep S.M j⟩
@[simp] theorem Pg : S.P.g = S.g := (rfl)
@[simp] theorem Ps : S.P.s = S.s := (rfl)
theorem step_P (j) : S.P.step (stepS S.P.s1 j) j = (S.step j).P := mkP_step ..
structure Good : Prop where
  m : gM S.g < nM
  dep : gD S.g < 240
  hist : Hist (gD S.g) S.H S.M
  tidy : Tidy S.M
  cur : ty S.M 0 ≠ 2
  ent : Ent (S.s % 4 ≠ 2) S.M 0 0
  root : if gAx S.g = 0 then S.M = [] else ¬Live S.M 0 5
  flat : ∀ m ∈ S.M, Flat (gAx S.g) m
  line : S.s ≠ 0 → ty S.M 0 = 0 ∧ mN2 S.P.md ≠ 0 ∧ Cnt (sC S.s) S.M (org S.s) ∧ nrm (org S.s) ≤ gD S.g ∧ sLen S.s ≤ gD S.g
namespace Good
variable {S} [Fact Facts] (G : S.Good)
include G
theorem var {t} (h : t ∈ Set.Icc 0 1) : Var S.P.v (mpar (gM S.g) t) (sol (gM S.g) t) (S.s % 4 ≠ 2) := by
  have ⟨a, b, c, _⟩ := fact3 _ G.m
  --> a : rootVar (gM S.g) < nV;  b : mLam (MODEL (rootVar (gM S.g))) = mLam (MODEL (gM S.g))
  --> c : mN2 (MODEL (rootVar (gM S.g))) = mN2 (MODEL (gM S.g))
  --> right✝ : if gM S.g < nQ then mN1 (MODEL (gM S.g)) = 0 ∧ mN2 (MODEL (gM S.g)) = 0 else 3 ≤ mN1 (MODEL (gM S.g)) ∧ mN1 (MODEL (gM S.g)) ≤ mN2 (MODEL (gM S.g)) ∧ (gM S.g + 1 = nM ∨ mN2 (MODEL (gM S.g)) < 1000 ∧ mN1 (MODEL (gM S.g + 1)) = mN2 (MODEL (gM S.g)) + 1)
  refine ⟨sol_ok G.m h, mpar_ok G.m h, ?_, ?_, ?_, ?_⟩ <;> by_cases z : S.s % 4 = 2 <;> simp [Pos.v, variant_eq, z, a, b, c, lamR_def, muR_def, lt_nV G.m]
theorem vlt : S.P.v < nV := (G.var (t := 0) num%).lt
theorem sc (h : w < 4) : S.P.sc w = if w < 2 then Pk 262144 3 fun k => Pk 8 6 (DK (DS S.M) (3 * w + k)) else Pk 4096 5 fun k => (S.M.map (ZL S.P.v (w - 2) k)).sum := by
  refine (sc_eq G.vlt h rfl G.hist (Nat.le_of_lt_succ G.dep)).trans ?_
  --> ⊢ (List.map (fun m => item S.P.v w (8 * bsite m.1 + m.2)) S.M).sum = …
  rw [List.map_congr_left fun m i => item_at (G.tidy.1 m i)]
  --> ⊢ (List.map (fun m => if w < 2 then Pk 262144 3 fun k => Pk 8 6 (DK (fun x1 x2 => Dg x1 x2 m) (3 * w + k)) else Pk 4096 5 fun k => ZL S.P.v (w - 2) k m) S.M).sum = …
  split <;> simp only [Pk_list] <;> rfl
theorem stars : let f k := Pk 8 6 (DK (DS S.M) k) % 32768; S.P.sc 0 / 1 % 32768 = f 0 ∧ S.P.sc 0 / 262144 % 32768 = f 1 ∧ S.P.sc 0 / 68719476736 % 32768 = f 2 ∧
    S.P.sc 1 / 1 % 32768 = f 3 ∧ S.P.sc 1 / 262144 % 32768 = f 4 ∧ S.P.sc 1 / 68719476736 % 32768 = f 5 ∧ S.P.sc 0 / 131072 % 2 = ty S.M 0 := by
  have B k i (_ : i < 6) : DK (DS S.M) k i < 8 := (G.tidy.ds ..).1
  have := all5.1 fun k _ => Pk_lt (B k)
  --> this : Pk 8 6 (DK (DS S.M) 0) < 8 ^ 6 ∧ Pk 8 6 (DK (DS S.M) 1) < 8 ^ 6 ∧ Pk 8 6 (DK (DS S.M) 2) < 8 ^ 6 ∧ Pk 8 6 (DK (DS S.M) 3) < 8 ^ 6 ∧ Pk 8 6 (DK (DS S.M) 4) < 8 ^ 6
  have a := Pk_get (B 0) 5 om%; have b := (G.tidy.ds (E 0) (op 0)).2.2
  --> a : Pk 8 6 (DK (DS S.M) 0) / 8 ^ 5 % 8 = DK (DS S.M) 0 5
  --> b : ty S.M (E 0 + E (op 0)) ≠ 2 → DS S.M (E 0) (op 0) / 4 = ty S.M (E 0 + E (op 0))
  rw [E_op, add_neg_cancel] at b; replace b := b G.cur
  --> b : DS S.M (E 0) (op 0) / 4 = ty S.M 0
  change _ = DS S.M (E 0) (op 0) at a
  --> a : Pk 8 6 (DK (DS S.M) 0) / 8 ^ 5 % 8 = DS S.M (E 0) (op 0)
  simp [G.sc, Pk.eq_1 262144, sum_range_succ]; and_intros <;> omega
theorem row (l : k < 5) : lane S.P.rw k = #(fwd S.M k) + 8 * fwk S.M k + 64 * DS S.M 0 k := by
  refine lane_Pk (fun k => #(fwd S.M k) + 8 * fwk S.M k + 64 * DS S.M 0 k) ?_ (fun k _ => by have := G.tidy.fw k; have := (G.tidy.ds 0 k).1; omega) l
  --> ⊢ S.P.rw = Pk 4096 5 fun k => #(fwd S.M k) + 8 * fwk S.M k + 64 * DS S.M 0 k
  have e k (l : k < 5) : S.P.sc 1 / (8 ^ (k + 12)) % 8 = DS S.M 0 k := by
    have := G.tidy.get 5 k l; have := G.stars.2.2.2.2.2.1
    --> this✝ : Pk 8 6 (DK (DS S.M) 5) % 32768 / 8 ^ k % 8 = DK (DS S.M) 5 k
    --> this : S.P.sc 1 / 68719476736 % 32768 = (fun k => Pk 8 6 (DK (DS S.M) k) % 32768) 5
    interval_cases k <;> simp [DK, op] at * <;> omega
  rw [all5] at e; norm_num only at e
  --> e : S.P.sc 1 / 68719476736 % 8 = DS S.M 0 0 ∧ S.P.sc 1 / 549755813888 % 8 = DS S.M 0 1 ∧ S.P.sc 1 / 4398046511104 % 8 = DS S.M 0 2 ∧ S.P.sc 1 / 35184372088832 % 8 = DS S.M 0 3 ∧ S.P.sc 1 / 281474976710656 % 8 = DS S.M 0 4
  simp only [Pos.rw, rows_eq, G.stars, e, Pk_five, G.tidy.row, Nat.reduceLT]
theorem lanes (l : k < 5) : lane S.P.lw k = (if Live S.M 0 k then laneLo S.P.v (ty S.M (0 + E k)) #(fwd S.M k) (fwk S.M k) (lane (S.P.sc 2 + 281543712968705 * wide S.P.v S.P.s S.P.rw) k / 4) else 0) ∧
    lane S.P.hw k = if Live S.M 0 k then laneHi S.P.v (ty S.M (0 + E k)) #(fwd S.M k) (fwk S.M k) (lane (S.P.sc 3) k / 4) else 0 := by
  have K {T : ℕ → ℕ} (F : ℕ → ℕ → ℕ → ℕ → ℕ → ℕ) (a : ∀ i, T i = F (i / 131072) (i / 65536 % 2) (i / 1024 % 8) (i / 8192 % 8) (i % 1024)) (b : ∀ i, T i ≤ 4095) {w z}
      (c : w = Pk 4096 5 fun k => ifLive (lane S.P.rw k) (T (rowAt S.P.v (lane S.P.rw k) (lane z k)))) : lane w k = if Live S.M 0 k then F S.P.v (ty S.M (0 + E k)) #(fwd S.M k) (fwk S.M k) (lane z k / 4) else 0 := by
    rw [lane_Pk _ c (fun i _ => by grw [ifLive_eq, b]; omega) l, ifLive_eq, a, rowAt_eq]
    have ⟨x, y, u⟩ := G.tidy.ds 0 k; have := G.tidy.fw k; have := lane_lt z k; have r := G.row l
    --> x : DS S.M 0 k < 8;  y : Live S.M 0 k ↔ DS S.M 0 k % 4 = 0
    --> u : ty S.M (0 + E k) ≠ 2 → DS S.M 0 k / 4 = ty S.M (0 + E k)
    --> this✝ : fwk S.M k + #({l ∈ fwd S.M k | ty S.M (E k + E l) = 0}) = #(fwd S.M k) ∧ #(fwd S.M k) ≤ 5
    --> this : lane z k < 4096;  r : lane S.P.rw k = #(fwd S.M k) + 8 * fwk S.M k + 64 * DS S.M 0 k  ⊢ (long)
    split_ifs with L; swap; rw [y] at L; clear y; /-> L : ¬DS S.M 0 k % 4 = 0  ⊢ (long) -/ exact mul_eq_zero_of_right _ om%
    --> L : Live S.M 0 k  ⊢ (long)
    replace y := y.1 L; replace u := u L.1
    --> y : DS S.M 0 k % 4 = 0;  u : DS S.M 0 k / 4 = ty S.M (0 + E k)  ⊢ (long)
    have f v t m w z (h : t < 2 ∧ m < 8 ∧ w < 8 ∧ z < 1024) : let i := v * 131072 + t * 65536 + (m + 8 * w) * 1024 + z; i / 131072 = v ∧ i / 65536 % 2 = t ∧ i / 1024 % 8 = m ∧ i / 8192 % 8 = w ∧ i % 1024 = z := by
      clear * - h; intro i; /-> i : ℕ  ⊢ i / 131072 = v ∧ i / 65536 % 2 = t ∧ i / 1024 % 8 = m ∧ i / 8192 % 8 = w ∧ i % 1024 = z -/ and_intros <;> omega
    rw [show 1 - lane S.P.rw k / 64 % 4 = 1 by omega, mul_one, show lane S.P.rw k / 256 = ty S.M (0 + E k) by omega, show lane S.P.rw k % 64 = #(fwd S.M k) + 8 * fwk S.M k by omega]
    simp only [f S.P.v (ty S.M (0 + E k)) #(fwd S.M k) (fwk S.M k) (lane z k / 4) om%]
  exact ⟨K _ LO_eq (by simp [LO_eq, laneLo_eq]) (by simp only [Pos.lw, lows_eq, Pk_five, lane_lit]), K _ HI_eq (by simp [HI_eq, laneHi_eq]) (by simp only [Pos.hw, highs_eq, Pk_five, lane_lit])⟩
theorem zlane {g} (l : k < 5) (i : g < 2) (h : w ≤ (1 - g) * cWide S.P.v) : lane (S.P.sc (g + 2) + 281543712968705 * w) k = (S.M.map (ZL S.P.v g k)).sum + w :=
  lane_Pk (fun k => (S.M.map (ZL S.P.v g k)).sum + w) (by rw [G.sc om%, if_neg om%, Pk_five, Pk_five, Nat.add_sub_cancel]; ring) (fun _ l => by grw [h]; exact ZL_lt G.tidy G.vlt i l) l
theorem zbound {g W} (l : k < 5) (i : g < 2) (h : w ≤ (1 - g) * cWide S.P.v) (X : Ext W S.M 0 k M) (n : g = 1 ∨ w = cWide S.P.v ∨ Nar S.M 0 M) :
    ms (Ks S.P.v nL g k) M (0 + E k) ≤ 4096 * (cExt S.P.v g + (lane (S.P.sc (g + 2) + 281543712968705 * w) k / 4 + 1) * unit S.P.v g) := by
  grw [X.Ks_le om% G.vlt i n, zero_add, (ZL_ge (k := k) G.tidy.1 G.vlt i).resolve_right om%, G.zlane l i h]
  --> ⊢ (List.map (ZL S.P.v g k) S.M).sum * (1024 * unit S.P.v g) + (4096 * cExt S.P.v g + 1024 * unit S.P.v g * w) ≤ 4096 * (cExt S.P.v g + (((List.map (ZL S.P.v g k) S.M).sum + w) / 4 + 1) * unit S.P.v g)
  linear_combination 1024 * unit S.P.v g * (om% : ∀ a, a ≤ 4 * (a / 4 + 1)) ((S.M.map (ZL S.P.v g k)).sum + w)
theorem ds0 (z : ty S.M 0 = 0) : DS S.M 0 k = 0 ↔ ty S.M (0 + E k) = 0 := by
  have ⟨_, y, u⟩ := G.tidy.ds 0 k
  --> left✝ : DS S.M 0 k < 8;  y : Live S.M 0 k ↔ DS S.M 0 k % 4 = 0
  --> u : ty S.M (0 + E k) ≠ 2 → DS S.M 0 k / 4 = ty S.M (0 + E k)
  exact ⟨fun e => by rw [← u (y.2 (by rw [e])).1, e], fun e => by replace y := y.1 (live_norm z e); /-> e : ty S.M (0 + E k) = 0;  y : DS S.M 0 k % 4 = 0  ⊢ DS S.M 0 k = 0 -/ omega⟩
theorem cm (z : ty S.M 0 = 0) : Cnt S.P.cm ((0, 1) :: S.M) 0 := by
  have e n : S.P.cm ≤ n ↔ ∀ k < 5, marked (lane S.P.rw k) ≤ n := by simp only [Pos.cm, marks_eq, all5, lane_lit, max_le_iff, and_assoc]
  have f k (l : k < 5) : marked (lane S.P.rw k) = if DS S.M 0 k = 0 then 5 - #{l ∈ fwd S.M k | ty S.M (E k + E l) = 0} else 0 := by
    have := G.tidy.fw k; have := G.row l
    --> this✝ : fwk S.M k + #({l ∈ fwd S.M k | ty S.M (E k + E l) = 0}) = #(fwd S.M k) ∧ #(fwd S.M k) ≤ 5
    --> this : lane S.P.rw k = #(fwd S.M k) + 8 * fwk S.M k + 64 * DS S.M 0 k
    rw [marked_eq]; split; rw [show 1 - lane S.P.rw k / 64 = 1 by omega]; omega; /-> h✝ : ¬DS S.M 0 k = 0  ⊢ (5 + lane S.P.rw k / 8 - lane S.P.rw k % 8) * (1 - lane S.P.rw k / 64) = 0 -/ exact mul_eq_zero_of_right _ om%
  refine .new z (Nat.lt_succ_of_le ((e 5).2 fun k l => by rw [f k l]; split <;> omega)) fun k l t => ?_
  --> k : ℕ;  l : k < 6;  t : ty ((0, 1) :: S.M) (0 + E k) = 0
  --> ⊢ 5 ≤ S.P.cm + #({l ∈ range 6 | ty ((0, 1) :: S.M) (0 + E k + E l) = 0})
  replace t := (ty_cons0.1 t).2
  --> t : ty S.M (0 + E k) = 0
  by_cases h : k < 5
  --> h : k < 5
  · have := (e _).1 le_rfl k h
    --> this : marked (lane S.P.rw k) ≤ S.P.cm
    rw [f k h, if_pos ((G.ds0 z).2 t), tsub_le_iff_right] at this
    --> this : 5 ≤ S.P.cm + #({l ∈ fwd S.M k | ty S.M (E k + E l) = 0})
    refine this.trans (add_le_add le_rfl (card_le_card fun j i => ?_))
    --> j : ℕ;  i : j ∈ {l ∈ fwd S.M k | ty S.M (E k + E l) = 0}
    --> ⊢ j ∈ {l ∈ range 6 | ty ((0, 1) :: S.M) (0 + E k + E l) = 0}
    simp [fwd, ty_cons0] at i ⊢
    --> i : ((¬j = op k ∧ j < 6) ∧ Live S.M (E k) j) ∧ ty S.M (E k + E j) = 0
    --> ⊢ j < 6 ∧ ¬E k + E j = 0 ∧ ty S.M (E k + E j) = 0
    exact ⟨i.1.1.2, fun e => by simpa [e, nrm] using E_two k l j i.1.1.2 i.1.1.1, i.2⟩
  --> h : ¬k < 5
  obtain rfl : k = 5 := om%
  --> ⊢ 5 ≤ S.P.cm + #({l ∈ range 6 | ty ((0, 1) :: S.M) (0 + E 5 + E l) = 0})
  have := G.root; split at this
  --> h✝ : gAx S.g = 0;  this : S.M = []
  exacts [le_add_left (by rw [this]; decide), (this (live_norm z t)).elim]
theorem nw : kindOf S.P.nw = (if ty S.M 0 = 0 then (if S.s = 0 then 0 else 2) else 1) ∧ ∀ k < 5, mult S.P.nw k = (if Live S.M 0 k then symMult (gAx S.g) k else 0) ∧
    mult S.P.nw (k + 5) = (if (ty S.M 0 = 0 ∧ S.s = 0) ∧ Live S.M 0 k then symMult (gAx S.g) k else 0) ∧ mult S.P.nw (k + 10) = if (ty S.M 0 = 0 ∧ S.P.tw ≠ 0) ∧ DS S.M 0 k = 0 then symMult (gAx S.g) k else 0 := by
  have K {x y z : ℕ → ℕ} {t w} (h : ∀ k < 5, x k < 16 ∧ y k < 16 ∧ z k < 16) (e : w = Pk 16 5 x + Pk 16 5 y * 2 ^ 20 + Pk 16 5 z * 2 ^ 40 + t * 2 ^ 60) :
      kindOf w = t ∧ ∀ k < 5, mult w k = x k ∧ mult w (k + 5) = y k ∧ mult w (k + 10) = z k := by
    simp only [forall₂_and] at h
    --> h : (∀ x_1 < 5, x x_1 < 16) ∧ (∀ x < 5, y x < 16) ∧ ∀ x < 5, z x < 16
    have := Pk_lt h.1; have := Pk_lt h.2.1; have := Pk_lt h.2.2
    --> this✝¹ : Pk 16 5 x < 16 ^ 5;  this✝ : Pk 16 5 y < 16 ^ 5;  this : Pk 16 5 z < 16 ^ 5
    refine ⟨by rw [kindOf_eq]; omega, fun k l => ?_⟩
    --> k : ℕ;  l : k < 5
    rw [← Pk_get h.1 k l, ← Pk_get h.2.1 k l, ← Pk_get h.2.2 k l]
    --> ⊢ mult w k = Pk 16 5 x / 16 ^ k % 16 ∧ mult w (k + 5) = Pk 16 5 y / 16 ^ k % 16 ∧ mult w (k + 10) = Pk 16 5 z / 16 ^ k % 16
    interval_cases k <;> simp only [Nat.reduceAdd, mult_lit] <;> and_intros <;> omega
  refine K (fun k l => by have : symMult (gAx S.g) k < 16 := (by rw [symMult_eq]; split_ifs <;> omega); and_intros <;> split <;> omega) ?_
  --> ⊢ S.P.nw = (Pk 16 5 fun k => …) + (Pk 16 5 fun k => …) * 2 ^ 20 + (Pk 16 5 fun k => …) * 2 ^ 40 + (if ty S.M 0 = 0 then if S.s = 0 then 0 else 2 else 1) * 2 ^ 60
  have e : MUL (Pk 8 6 (DK (DS S.M) 5) % 32768 * 4 + gAx S.g) = Pk 16 5 (fun k => if Live S.M 0 k then symMult (gAx S.g) k else 0) + Pk 16 5 (fun k => if DS S.M 0 k = 0 then symMult (gAx S.g) k else 0) * 2 ^ 40 := by
    have a x : (x * 4 + gAx S.g) % 4 = gAx S.g ∧ (x * 4 + gAx S.g) / 4 = x := by rw [gAx_eq]; /-> ⊢ (x * 4 + S.g % 4) % 4 = S.g % 4 ∧ (x * 4 + S.g % 4) / 4 = x -/ omega
    simp only [MUL_eq, a, Pk.eq_1 16, sum_mul, ← sum_add_distrib]
    --> ⊢ (∑ x ∈ range 5, 16 ^ x * symMult (gAx S.g) x * if Pk 8 6 (DK (DS S.M) 5) % 32768 / 8 ^ x % 8 = 0 then 1099511627777 else if Pk 8 6 (DK (DS S.M) 5) % 32768 / 8 ^ x % 8 = 4 then 1 else 0) = ∑ x ∈ range 5, ((16 ^ x * if Live S.M 0 x then symMult (gAx S.g) x else 0) + (16 ^ x * if DS S.M 0 x = 0 then symMult (gAx S.g) x else 0) * 2 ^ 40)
    refine sum_congr rfl fun k l => ?_
    --> k : ℕ;  l : k ∈ range 5
    --> ⊢ (16 ^ k * symMult (gAx S.g) k * if Pk 8 6 (DK (DS S.M) 5) % 32768 / 8 ^ k % 8 = 0 then 1099511627777 else if Pk 8 6 (DK (DS S.M) 5) % 32768 / 8 ^ k % 8 = 4 then 1 else 0) = (16 ^ k * if Live S.M 0 k then symMult (gAx S.g) k else 0) + (16 ^ k * if DS S.M 0 k = 0 then symMult (gAx S.g) k else 0) * 2 ^ 40
    have ⟨x, y, _⟩ := G.tidy.ds 0 k
    --> x : DS S.M 0 k < 8;  y : Live S.M 0 k ↔ DS S.M 0 k % 4 = 0
    --> right✝ : ty S.M (0 + E k) ≠ 2 → DS S.M 0 k / 4 = ty S.M (0 + E k)
    rw [mem_range] at l
    --> l : k < 5
    simp only [G.tidy.get 5 k l, DK, if_true, show (op (5 % 5) + 1 + k) % 6 = k by simp [op]; /-> ⊢ k < 6 -/ omega]
    --> ⊢ (16 ^ k * symMult (gAx S.g) k * if DS S.M 0 k = 0 then 1099511627777 else if DS S.M 0 k = 4 then 1 else 0) = …
    rw [if_congr y rfl rfl]; clear y; interval_cases DS S.M 0 k <;> norm_num; /-> x : 0 < 8;  right✝ : ty S.M (0 + E k) ≠ 2 → 0 / 4 = ty S.M (0 + E k)  ⊢ 16 ^ k * symMult (gAx S.g) k * 1099511627777 = 16 ^ k * symMult (gAx S.g) k + 16 ^ k * symMult (gAx S.g) k * 1099511627776 -/ omega
  have : Pk 16 5 (fun k => if Live S.M 0 k then symMult (gAx S.g) k else 0) < 16 ^ 5 := Pk_lt fun _ _ => by rw [symMult_eq]; /-> x✝¹ : ℕ;  x✝ : x✝¹ < 5  ⊢ (if Live S.M 0 x✝¹ then if x✝¹ = 0 then if gAx S.g = 0 then 6 else 1 else if x✝¹ + 1 < 2 * gAx S.g then 1 else if x✝¹ + 1 = 2 * gAx S.g then 6 - 2 * gAx S.g else 0 else 0) < 16 -/ split_ifs <;> omega
  simp only [Pos.nw, mults_eq, Pg, Ps, G.stars, e]
  obtain t | t : ty S.M 0 = 0 ∨ ty S.M 0 = 1 := by have := G.stars.2.2.2.2.2.2; /-> this : S.P.sc 0 / 131072 % 2 = ty S.M 0 -/ omega
  all_goals by_cases a : S.s = 0 <;> by_cases b : S.P.tw = 0 <;> simp only [t, a, b, ne_eq, not_true, not_false_iff, true_and, false_and, if_true, if_false, Nat.reduceEqDiff, show Pk 16 5 (fun _ => 0) = 0 from rfl] <;> omega
end Good
end Sg

end Numerics
end
end

section -- P.G3

/-! The children of a valid state are valid, and satisfy the recursion. -/
noncomputable section
namespace Numerics
open Finset
set_option synthInstance.maxSize 2000
variable {p q : Z3} {j k s n : ℕ} {M : Mk Z3} {t : ℝ}
theorem stepG_get {g} (a : gD g < 239) (b : j ≤ 15) (c : j = 15 → gFlag g = 0) : gM (stepG g j) = gM g ∧ gD (stepG g j) = gD g + 1 ∧ gAx (stepG g j) = max (gAx g) ((j % 5 + 3) / 2) ∧ gFlag (stepG g j) = gFlag g + j / 15 := by
  have : max (gAx g) ((j % 5 + 3) / 2) < 4 := by rw [gAx_eq]; /-> ⊢ max (g % 4) ((j % 5 + 3) / 2) < 4 -/ omega
  rw [stepG_eq]; generalize max (gAx g) _ = x at *
  --> x : ℕ;  this : x < 4
  --> ⊢ gM (g / 4 * 4 + x + if j < 15 then 8 else 12) = gM g ∧ gD (g / 4 * 4 + x + if j < 15 then 8 else 12) = gD g + 1 ∧ gAx (g / 4 * 4 + x + if j < 15 then 8 else 12) = x ∧ gFlag (g / 4 * 4 + x + if j < 15 then 8 else 12) = gFlag g + j / 15
  simp only [gM_eq, gD_eq, gAx_eq, gFlag_eq] at *; /-> a : g / 8 % 256 < 239;  c : j = 15 → g / 4 % 2 = 0  ⊢ … / 2048 = g / 2048 ∧ … / 8 % 256 = g / 8 % 256 + 1 ∧ … % 4 = x ∧ … / 4 % 2 = g / 4 % 2 + j / 15 -/ split <;> and_intros <;> omega
theorem s_get {a c x y z : ℕ} (h : a < 4 ∧ c < 6 ∧ n < 256 ∧ x < 512 ∧ y < 512) (e : s = a + 4 * c + 32 * n + 8192 * (x + 512 * y + 262144 * z)) : s % 4 = a ∧ sC s = c ∧ sLen s = n ∧ org s = ((x - 256, y - 256, z - 256) : Z3) := by
  rw [org, show sX s = x by rw [sX_eq]; omega, show sY s = y by rw [sY_eq]; omega, show sZ s = z by rw [sZ_eq]; omega, sC_eq, sLen_eq]
  --> ⊢ s % 4 = a ∧ s / 4 % 8 = c ∧ s / 32 % 256 = n ∧ (↑x - 256, ↑y - 256, ↑z - 256) = (↑x - 256, ↑y - 256, ↑z - 256)
  exact ⟨om%, om%, om%, rfl⟩
theorem s_dec (s) : s % 8192 = s % 4 + 4 * sC s + 32 * sLen s ∧ s = s % 8192 + 8192 * (sX s + 512 * sY s + 262144 * sZ s) := by
  rw [sX_eq, sY_eq, sZ_eq, sC_eq, sLen_eq]; /-> ⊢ s % 8192 = s % 4 + 4 * (s / 4 % 8) + 32 * (s / 32 % 256) ∧ s = s % 8192 + 8192 * (s / 8192 % 512 + 512 * (s / 4194304 % 512) + 262144 * (s / 2147483648)) -/ omega
theorem sDist_nrm (s) : sDist s = nrm (org s) := by rw [sDist_eq, dist3_eq, nrm]; /-> ⊢ adiff (sX s) 256 + adiff (sY s) 256 + adiff (sZ s) 256 = (org s).1.natAbs + (org s).2.1.natAbs + (org s).2.2.natAbs -/ congr <;> simp only [adiff_eq, org] <;> omega
theorem org_bd (h : nrm (org s) ≤ 250) : (0 < sX s ∧ 0 < sY s ∧ 0 < sZ s) ∧ sX s < 512 ∧ sY s < 512 ∧ sZ s < 512 := by simp only [nrm, org] at h; /-> h : (↑(sX s) - 256).natAbs + (↑(sY s) - 256).natAbs + (↑(sZ s) - 256).natAbs ≤ 250 -/ omega
theorem stepS_get (a : 10 ≤ j) (b : s % 4 + j / 15 < 4) (c : sC s < 6) (d : nrm (org s) ≤ 250) : stepS s j % 4 = s % 4 + j / 15 ∧ sC (stepS s j) = sC s ∧ sLen (stepS s j) = sLen s ∧ org (stepS s j) = rot (j % 5) (org s - E (j % 5)) := by
  replace d := org_bd d
  --> d : (0 < sX s ∧ 0 < sY s ∧ 0 < sZ s) ∧ sX s < 512 ∧ sY s < 512 ∧ sZ s < 512
  have e := stepS_eq s j
  --> e : stepS s j = if j < 10 then 0 else s % 8192 + j / 15 + 8192 * stepO (j % 5) (sX s) (sY s) (sZ s)
  rw [if_neg om%, show s % 8192 + j / 15 = s % 4 + j / 15 + 4 * sC s + 32 * sLen s by rw [(s_dec s).1]; ring, stepO_eq] at e
  --> e : stepS s j = s % 4 + j / 15 + 4 * sC s + 32 * sLen s + 8192 * (((if j % 5 = 0 then sX s else if j % 5 = 1 then sY s else if j % 5 = 2 then 512 - sY s else if j % 5 = 3 then sZ s else 512 - sZ s) - 1 + 512 * if j % 5 = 0 then sY s else sX s) + 262144 * if j % 5 < 3 then sZ s else sY s)
  have l : j % 5 < 5 := om%
  generalize j % 5 = k at *
  --> k : ℕ
  --> e : stepS s j = … + 8192 * (((if k = 0 then sX s else if k = 1 then sY s else if k = 2 then 512 - sY s else if k = 3 then sZ s else 512 - sZ s) - 1 + 512 * if k = 0 then sY s else sX s) + 262144 * if k < 3 then sZ s else sY s)
  --> l : k < 5
  --> ⊢ stepS s j % 4 = s % 4 + j / 15 ∧ sC (stepS s j) = sC s ∧ sLen (stepS s j) = sLen s ∧ org (stepS s j) = (rot k) (org s - E k)
  convert s_get ⟨b, c, by rw [sLen_eq]; omega, by clear e; split_ifs <;> omega⟩ e using 4; clear e
  --> ⊢ (rot k) (org s - E k) = (↑((if k = 0 then sX s else if k = 1 then sY s else if k = 2 then 512 - sY s else if k = 3 then sZ s else 512 - sZ s) - 1) - 256, ↑(if k = 0 then sY s else sX s) - 256, ↑(if k < 3 then sZ s else sY s) - 256)
  interval_cases k <;> simp [rot_def, rot3, E_def, E3, org] <;> omega
theorem nrm_rot : nrm (rot k q) = nrm q := by rw [rot_def, rot3]; /-> ⊢ nrm (if k = 0 then q else if k = 1 then (q.2.1, q.1, q.2.2) else if k = 2 then (-q.2.1, q.1, q.2.2) else if k = 3 then (q.2.2, q.1, q.2.1) else if k = 4 then (-q.2.2, q.1, q.2.1) else (-q.1, q.2)) = nrm q -/ split_ifs <;> simp [nrm] <;> ring
theorem mem_mv {d} (h : (q, d + 2) ∈ mv k p M) : ∃ r e, (r, e + 2) ∈ M ∧ q = rot k (r - p) ∧ (e < 6 → d = rd k e) := by
  obtain ⟨⟨r, e⟩, a, b⟩ := List.mem_map.1 h
  --> r : Z3;  e : ℕ;  a : (r, e) ∈ M
  --> b : ((rot k) ((r, e).1 - p), if (r, e).2 < 2 ∨ 8 ≤ (r, e).2 then (r, e).2 else rd k ((r, e).2 - 2) + 2) = (q, d + 2)
  simp only [Prod.mk.injEq] at b
  --> b : (rot k) (r - p) = q ∧ (if e < 2 ∨ 8 ≤ e then e else rd k (e - 2) + 2) = d + 2
  obtain ⟨e, rfl⟩ : ∃ x, e = x + 2 := ⟨e - 2, by split at b <;> omega⟩
  exact ⟨r, e, a, b.1.symm, fun h => by simpa [h.not_ge] using b.2.symm⟩
theorem Cnt.mv (C : Cnt n M q) (h : k < 6) : Cnt n (mv k p M) (rot k (q - p)) := by
  have R := (rd_spec k h).2
  --> R : ∀ d < 6, rd k d < 6 ∧ rd k (op d) = op (rd k d) ∧ (∃ e < 6, rd k e = d) ∧ ∀ e < 6, rd k e = rd k d → e = d
  refine ⟨C.1, ty_mv.trans C.2.1, fun d m => ?_, fun l a => ?_⟩
  --> d : ℕ;  m : ((rot k) (q - p), d + 2) ∈ Numerics.mv k p M  ⊢ False
  · obtain ⟨r, e, a, b, -⟩ := mem_mv m
    --> r : Z3;  e : ℕ;  a : (r, e + 2) ∈ M;  b : (rot k) (q - p) = (rot k) (r - p)
    exact C.2.2.1 e (sub_left_inj.1 (rot_inj k b) ▸ a)
  --> l : ℕ;  a : l < 6
  --> ⊢ ty (Numerics.mv k p M) ((rot k) (q - p) + E l) = 0 → 5 ≤ n + #({l_1 ∈ range 6 | ty (Numerics.mv k p M) ((rot k) (q - p) + E l + E l_1) = 0})
  obtain ⟨l, i, rfl⟩ := (R l a).2.2.1
  --> i : l < 6;  a : rd k l < 6
  --> ⊢ ty (Numerics.mv k p M) ((rot k) (q - p) + E (rd k l)) = 0 → 5 ≤ n + #({l_1 ∈ range 6 | ty (Numerics.mv k p M) ((rot k) (q - p) + E (rd k l) + E l_1) = 0})
  rw [rot_add h i, ty_mv]
  --> ⊢ ty M (q + E l) = 0 → 5 ≤ n + #({l_1 ∈ range 6 | ty (Numerics.mv k p M) ((rot k) (q + E l - p) + E l_1) = 0})
  refine fun z => (C.2.2.2 l i z).trans (add_le_add le_rfl (card_le_card_of_injOn (rd k) (fun d m => ?_) fun d m e n => ?_)) <;> simp only [coe_filter, mem_range, Set.mem_setOf] at *
  --> z : ty M (q + E l) = 0;  d : ℕ;  m : d < 6 ∧ ty M (q + E l + E d) = 0
  --> ⊢ rd k d < 6 ∧ ty (Numerics.mv k p M) ((rot k) (q + E l - p) + E (rd k d)) = 0
  exacts [⟨(R d m.1).1, by rw [rot_add h m.1, ty_mv, m.2]⟩, (R e n.1).2.2.2 d m.1]
theorem Flat.step {a m} (F : Flat a m) (l : k < 5) (c : m.2 < 8) : Flat (max a ((k + 3) / 2)) (rot k (m.1 - E k), if m.2 < 2 ∨ 8 ≤ m.2 then m.2 else rd k (m.2 - 2) + 2) := by
  by_cases 3 ≤ k; unfold Flat; /-> h✝ : 3 ≤ k  ⊢ (long) -/ omega
  --> h✝ : ¬3 ≤ k
  obtain ⟨⟨x, y, z⟩, e⟩ := m
  --> e : ℕ;  x y z : ℤ;  F : Flat a ((x, y, z), e);  c : ((x, y, z), e).2 < 8
  --> ⊢ Flat (max a ((k + 3) / 2)) ((rot k) (((x, y, z), e).1 - E k), if ((x, y, z), e).2 < 2 ∨ 8 ≤ ((x, y, z), e).2 then ((x, y, z), e).2 else rd k (((x, y, z), e).2 - 2) + 2)
  dsimp [Flat] at F c
  --> F : (a = 0 → x = 0 ∧ e = 1) ∧ (a ≤ 1 → y = 0 ∧ ¬e = 3 ∧ ¬e = 4) ∧ (a ≤ 2 → z = 0 ∧ ¬e = 5 ∧ ¬e = 6)
  --> c : e < 8
  interval_cases k <;> interval_cases e <;> simp [Flat, rot_def, rot3, E_def, E3, rd] <;> omega
theorem flat_sum {a} (F : ∀ m ∈ M, Flat a m) (o : Flat a (q, 1)) (f : Mk Z3 → Z3 → ℝ) (z : a ≠ 0 → f (mv 5 (E 5) M) (rot 5 (q - E 5)) = 0) : ∑ k ∈ range 6, f (mv k (E k) M) (rot k (q - E k)) = ∑ k ∈ range 5, symMult a k * f (mv k (E k) M) (rot k (q - E k)) := by
  have e k (l : k < 5 ∨ a = 0 ∧ k = 5) (b : 2 * a ≤ k) : mv k (E k) ((q, 1) :: M) = mv (2 * a - 1) (E (2 * a - 1)) ((q, 1) :: M) := List.map_congr_left fun m i => by
    --> k : ℕ;  l : k < 5 ∨ a = 0 ∧ k = 5;  b : 2 * a ≤ k;  m : Z3 × ℕ;  i : m ∈ (q, 1) :: M
    --> ⊢ ((rot k) (m.1 - E k), if m.2 < 2 ∨ 8 ≤ m.2 then m.2 else rd k (m.2 - 2) + 2) = ((rot (2 * a - 1)) (m.1 - E (2 * a - 1)), if m.2 < 2 ∨ 8 ≤ m.2 then m.2 else rd (2 * a - 1) (m.2 - 2) + 2)
    replace F := List.forall_mem_cons.2 ⟨o, F⟩ m i
    --> F : Flat a m
    obtain ⟨⟨x, y, z⟩, e⟩ := m
    --> e : ℕ;  x y z : ℤ;  i : ((x, y, z), e) ∈ (q, 1) :: M;  F : Flat a ((x, y, z), e)
    --> ⊢ ((rot k) (((x, y, z), e).1 - E k), if ((x, y, z), e).2 < 2 ∨ 8 ≤ ((x, y, z), e).2 then ((x, y, z), e).2 else rd k (((x, y, z), e).2 - 2) + 2) = ((rot (2 * a - 1)) (((x, y, z), e).1 - E (2 * a - 1)), if ((x, y, z), e).2 < 2 ∨ 8 ≤ ((x, y, z), e).2 then ((x, y, z), e).2 else rd (2 * a - 1) (((x, y, z), e).2 - 2) + 2)
    dsimp [Flat] at F; clear o i
    --> F : (a = 0 → x = 0 ∧ e = 1) ∧ (a ≤ 1 → y = 0 ∧ ¬e = 3 ∧ ¬e = 4) ∧ (a ≤ 2 → z = 0 ∧ ¬e = 5 ∧ ¬e = 6)
    refine Prod.ext ?_ (ite_congr rfl (fun _ => rfl) fun h => congrArg (· + 2) ?_)
    --> ⊢ ((rot k) (((x, y, z), e).1 - E k), if ((x, y, z), e).2 < 2 ∨ 8 ≤ ((x, y, z), e).2 then ((x, y, z), e).2 else rd k (((x, y, z), e).2 - 2) + 2).1 = ((rot (2 * a - 1)) (((x, y, z), e).1 - E (2 * a - 1)), if ((x, y, z), e).2 < 2 ∨ 8 ≤ ((x, y, z), e).2 then ((x, y, z), e).2 else rd (2 * a - 1) (((x, y, z), e).2 - 2) + 2).1
    · have : k < 6 := om%; have : a < 3 := om%
      interval_cases k <;> interval_cases a <;> simp [rot_def, rot3, E_def, E3] <;> omega
    --> h : ¬(((x, y, z), e).2 < 2 ∨ 8 ≤ ((x, y, z), e).2)
    --> ⊢ rd k (((x, y, z), e).2 - 2) = rd (2 * a - 1) (((x, y, z), e).2 - 2)
    exact (by decide +kernel : ∀ a < 3, ∀ k < 5, ∀ e < 6, 0 < a ∧ 2 * a ≤ k ∧ (e < 2 * a - 1 ∨ e = 5) → rd k e = rd (2 * a - 1) e) a om% k om% (e - 2) om% om%
  replace e k l b : f (mv k (E k) M) (rot k (q - E k)) = f (mv (2 * a - 1) (E (2 * a - 1)) M) (rot (2 * a - 1) (q - E (2 * a - 1))) := congr(f ($(e k l b)).tail ($(e k l b)).head!.1)
  obtain ⟨g, h⟩ : ∃ g : ℕ → ℝ, ∀ k, f (mv k (E k) M) (rot k (q - E k)) = g k := ⟨_, fun _ => rfl⟩
  simp only [h] at e z ⊢; clear * - e z
  --> e : ∀ (k : ℕ), k < 5 ∨ a = 0 ∧ k = 5 → 2 * a ≤ k → g k = g (2 * a - 1);  z : a ≠ 0 → g 5 = 0
  --> ⊢ ∑ x ∈ range 6, g x = ∑ x ∈ range 5, ↑(symMult a x) * g x
  have := e 1; have := e 2; have := e 3; have := e 4; have := e 5; clear e
  --> this✝³ : 1 < 5 ∨ a = 0 ∧ 1 = 5 → 2 * a ≤ 1 → g 1 = g (2 * a - 1)
  --> this✝² : 2 < 5 ∨ a = 0 ∧ 2 = 5 → 2 * a ≤ 2 → g 2 = g (2 * a - 1)
  --> this✝¹ : 3 < 5 ∨ a = 0 ∧ 3 = 5 → 2 * a ≤ 3 → g 3 = g (2 * a - 1)
  --> this✝ : 4 < 5 ∨ a = 0 ∧ 4 = 5 → 2 * a ≤ 4 → g 4 = g (2 * a - 1)
  --> this : 5 < 5 ∨ a = 0 ∧ 5 = 5 → 2 * a ≤ 5 → g 5 = g (2 * a - 1)
  rcases a with _|_|_|a <;> simp_all +arith [sum_range_succ, symMult_eq] <;> ring
def sm (nw : ℕ) (y : ℕ → ℝ) := ∑ k ∈ range 5, mult nw k * y k
theorem sm_mono {f g : ℕ → ℝ} (h : ∀ k < 5, mult n k ≠ 0 → f k ≤ g k) : sm n f ≤ sm n g ∧ ∀ k < 5, mult n k ≠ 0 → sm n f - f k ≤ sm n g - g k := by
  have p k (l : k ∈ range 5) : 0 ≤ mult n k * g k - mult n k * f k := by by_cases z : mult n k = 0; simp [z]; /-> z : ¬mult n k = 0 -/ grw [h k (mem_range.1 l) z, sub_self]
  refine ⟨by simpa [sm] using sum_nonneg p, fun k l z => ?_⟩
  --> k : ℕ;  l : k < 5;  z : mult n k ≠ 0
  have := single_le_sum p (mem_range.2 l); have o : (1 : ℝ) ≤ mult n k := mod_cast om%
  --> this : ↑(mult n k) * g k - ↑(mult n k) * f k ≤ ∑ x ∈ range 5, (↑(mult n x) * g x - ↑(mult n x) * f x)
  rw [sum_sub_distrib] at this; unfold sm; /-> this : ↑(mult n k) * g k - ↑(mult n k) * f k ≤ ∑ x ∈ range 5, ↑(mult n x) * g x - ∑ x ∈ range 5, ↑(mult n x) * f x  ⊢ ∑ k ∈ range 5, ↑(mult n k) * f k - f k ≤ ∑ k ∈ range 5, ↑(mult n k) * g k - g k -/ nlinarith [h k l z]
theorem sm_congr {f g : ℕ → ℝ} (h : ∀ k < 5, mult n k ≠ 0 → f k = g k) : sm n f = sm n g :=
  (sm_mono fun k l z => (h k l z).le).1.antisymm (sm_mono fun k l z => (h k l z).ge).1
def sP (nw : ℕ) (y : ℕ → ℝ) := sm nw fun k => y k * (y (k + 5) + y (k + 10))
def resG (k : ℕ) (l u r x a b p : ℝ) := if k = 0 then (1 - x) * (1 + l * a) - x * l * 0.5 * (u * (b - a) + l * (a * b - p)) else if k = 1 then 1 - x * (u + l * a) else r + p - x * (1 + l * a)
def Pos.res (P : Pos) (t x : ℝ) (y : ℕ → ℝ) := resG (kindOf P.nw) (lamR P.md) (muR P.md) (rewR P.s P.md t) x (sm P.nw y) (sm P.nw fun k => y (k + 5)) (sP P.nw y)
namespace Sg
def root (m : ℕ) : Sg := ⟨m * 2048, 0, 0, []⟩
theorem root_g (m) : gM (m * 2048) = m ∧ gD (m * 2048) = 0 ∧ gAx (m * 2048) = 0 ∧ gFlag (m * 2048) = 0 := by rw [gM_eq, gD_eq, gAx_eq, gFlag_eq]; /-> ⊢ m * 2048 / 2048 = m ∧ m * 2048 / 8 % 256 = 0 ∧ m * 2048 % 4 = 0 ∧ m * 2048 / 4 % 2 = 0 -/ omega
theorem root_good {m} (h : m < nM) : (root m).Good := by
  constructor <;> simp [root, root_g, h, Hist.nil, Tidy, ty]; /-> ⊢ Ent True [] 0 0 -/ constructor <;> simp
variable [Fact Facts] (S : Sg) (t)
def Can (j : ℕ) := gD S.g < 239 ∧ (j < 15 ∧ mult S.P.nw j ≠ 0 ∨ j = 15 ∧ mN2 S.P.md ≠ 0 ∧ ∃ m, S = root m)
abbrev f := sol (gM S.g) t
def x := (S.f t).1 S.M 0
def o := if S.s = 0 then 0 else org S.s
def val := if S.s = 0 then S.x t else (S.f t).2 (S.s % 4 = 2) S.M (org S.s) 0 (sLen S.s)
def y (j : ℕ) := if mult S.P.nw j = 0 then 0 else (S.step j).val t
def yp (b : Bool) (k : ℕ) := (S.f t).2 b ((0, 1) :: S.M) S.o (0 + E k) (sLen S.s + 1)
def Rw (κ : ℝ) := 0 ≤ κ ∧ ∀ n, (S.s ≠ 0 → sLen S.s + sDist S.s ≤ n) → (mpar (gM S.g) t).r (S.s % 4 = 2) n ≤ κ
variable {S t} in
theorem Rw.le {κ} (R : S.Rw t κ) (k n) (i : sLen S.s + 1 + nrm (S.o - (0 + E k)) ≤ n) : (mpar (gM S.g) t).r (S.s % 4 = 2) n ≤ κ :=
  R.2 n fun h => by rw [o, if_neg h, zero_add] at i; have := nrm_sub (org S.s) k; rw [sDist_nrm]; /-> i : sLen S.s + 1 + nrm (org S.s - E k) ≤ n;  this : nrm (org S.s - E k) ≤ nrm (org S.s) + 1 ∧ nrm (org S.s) ≤ nrm (org S.s - E k) + 1  ⊢ sLen S.s + nrm (org S.s) ≤ n -/ omega
namespace Good
variable {S t} (G : S.Good)
include G
theorem kind : kindOf S.P.nw ≤ 2 ∧ (kindOf S.P.nw = 2 ↔ S.s ≠ 0) ∧ ty S.M 0 = kindOf S.P.nw % 2 := by
  have := fun h => (G.line h).1; have := G.stars.2.2.2.2.2.2
  --> this✝ : S.s ≠ 0 → ty S.M 0 = 0;  this : S.P.sc 0 / 131072 % 2 = ty S.M 0
  rw [G.nw.1]; /-> ⊢ (if ty S.M 0 = 0 then if S.s = 0 then 0 else 2 else 1) ≤ 2 ∧ ((if ty S.M 0 = 0 then if S.s = 0 then 0 else 2 else 1) = 2 ↔ S.s ≠ 0) ∧ ty S.M 0 = (if ty S.M 0 = 0 then if S.s = 0 then 0 else 2 else 1) % 2 -/ split_ifs <;> simp <;> omega
theorem can (C : S.Can j) : Live S.M 0 (j % 5) ∧ j ≤ 15 ∧ (5 ≤ j → ty S.M 0 = 0) ∧ (j / 5 % 2 = 1 → S.s = 0) ∧ (10 ≤ j → ty S.M (0 + E (j % 5)) = 0 ∧ mN2 S.P.md ≠ 0) ∧ (j = 15 → gFlag S.g = 0) := by
  obtain ⟨-, ⟨l, n⟩ | ⟨rfl, n, m, rfl⟩⟩ := C; swap; simp only [ne_eq, n]; /-> m : ℕ;  G : (Sg.root m).Good;  n : mN2 (Sg.root m).P.md ≠ 0  ⊢ Live (Sg.root m).M 0 (15 % 5) ∧ 15 ≤ 15 ∧ (5 ≤ 15 → ty (Sg.root m).M 0 = 0) ∧ (True → (Sg.root m).s = 0) ∧ (10 ≤ 15 → ty (Sg.root m).M (0 + E (15 % 5)) = 0 ∧ ¬False) ∧ (True → gFlag (Sg.root m).g = 0) -/ simp [Sg.root, Live, Opn, ty, root_g]
  --> l : j < 15;  n : mult S.P.nw j ≠ 0
  have ⟨a, b, c⟩ := G.nw.2 (j % 5) om%
  --> a : mult S.P.nw (j % 5) = if Live S.M 0 (j % 5) then symMult (gAx S.g) (j % 5) else 0
  --> b : mult S.P.nw (j % 5 + 5) = if (ty S.M 0 = 0 ∧ S.s = 0) ∧ Live S.M 0 (j % 5) then symMult (gAx S.g) (j % 5) else 0
  --> c : mult S.P.nw (j % 5 + 10) = if (ty S.M 0 = 0 ∧ S.P.tw ≠ 0) ∧ DS S.M 0 (j % 5) = 0 then symMult (gAx S.g) (j % 5) else 0
  obtain e | e | e : j = j % 5 ∨ j = j % 5 + 5 ∨ j = j % 5 + 10 := om%
  · rw [e, a, ite_ne_right_iff] at n; /-> n : Live S.M 0 (j % 5) ∧ symMult (gAx S.g) (j % 5) ≠ 0 -/ exact ⟨n.1, om%⟩
  · rw [e, b, ite_ne_right_iff] at n; /-> n : ((ty S.M 0 = 0 ∧ S.s = 0) ∧ Live S.M 0 (j % 5)) ∧ symMult (gAx S.g) (j % 5) ≠ 0 -/ exact ⟨n.1.2, om%⟩
  rw [e, c, ite_ne_right_iff] at n
  --> n : ((ty S.M 0 = 0 ∧ S.P.tw ≠ 0) ∧ DS S.M 0 (j % 5) = 0) ∧ symMult (gAx S.g) (j % 5) ≠ 0
  have z := (G.ds0 n.1.1.1).1 n.1.2
  --> z : ty S.M (0 + E (j % 5)) = 0
  have : mN2 S.P.md ≠ 0 := fun h => n.1.1.2 (by rw [Pos.tw, tops_eq, if_pos h])
  exact ⟨live_norm n.1.1.1 z, om%⟩
theorem stepg (C : S.Can j) : gM (S.step j).g = gM S.g ∧ gD (S.step j).g = gD S.g + 1 ∧ gAx (S.step j).g = max (gAx S.g) ((j % 5 + 3) / 2) ∧ gFlag (S.step j).g = gFlag S.g + j / 15 :=
  have := (G.can C).2; stepG_get C.1 om% om%
theorem s1 (z : ty S.M 0 = 0) : (S.P.s1 % 4 = if S.s = 0 then 1 else S.s % 4) ∧ sLen S.P.s1 = sLen S.s + 1 ∧ org S.P.s1 = S.o ∧ Cnt (sC S.P.s1) ((0, 1) :: S.M) S.o ∧ nrm S.o ≤ gD S.g ∧ sLen S.s ≤ gD S.g := by
  have e : S.P.s1 = _ := nextS_eq S.s _
  --> e : S.P.s1 = if S.s = 0 then 550831652897 + 4 * S.P.cm else S.s + if sDist S.s = 2 ∧ sC S.s < 5 then 36 else 32
  unfold o; by_cases h : S.s = 0
  --> h : S.s = 0
  --> ⊢ … ∧ sLen S.P.s1 = sLen S.s + 1 ∧ (org S.P.s1 = if S.s = 0 then 0 else org S.s) ∧ Cnt (sC S.P.s1) ((0, 1) :: S.M) (if S.s = 0 then 0 else org S.s) ∧ nrm (if S.s = 0 then 0 else org S.s) ≤ gD S.g ∧ sLen S.s ≤ gD S.g
  · have := (G.cm z).1
    --> this : S.P.cm < 6
    rw [if_pos h] at e
    --> e : S.P.s1 = 550831652897 + 4 * S.P.cm
    simp [@s_get S.P.s1 1 1 S.P.cm 256 256 256 om% om%, h, G.cm z, sLen_eq 0, nrm]
  --> h : ¬S.s = 0
  --> ⊢ … ∧ sLen S.P.s1 = sLen S.s + 1 ∧ (org S.P.s1 = if S.s = 0 then 0 else org S.s) ∧ Cnt (sC S.P.s1) ((0, 1) :: S.M) (if S.s = 0 then 0 else org S.s) ∧ nrm (if S.s = 0 then 0 else org S.s) ≤ gD S.g ∧ sLen S.s ≤ gD S.g
  have ⟨_, _, C, a, b⟩ := G.line h
  --> left✝ : mN2 S.P.md ≠ 0;  C : Cnt (sC S.s) S.M (org S.s);  a : nrm (org S.s) ≤ gD S.g
  --> b : sLen S.s ≤ gD S.g
  have := G.dep; have := org_bd (s := S.s) om%; have := s_dec S.s
  --> this✝¹ : gD S.g < 240
  --> this✝ : (0 < sX S.s ∧ 0 < sY S.s ∧ 0 < sZ S.s) ∧ sX S.s < 512 ∧ sY S.s < 512 ∧ sZ S.s < 512
  --> this : S.s % 8192 = S.s % 4 + 4 * sC S.s + 32 * sLen S.s ∧ S.s = S.s % 8192 + 8192 * (sX S.s + 512 * sY S.s + 262144 * sZ S.s)
  replace C := C.step z
  --> C : Cnt (if nrm (org S.s - 0) = 2 ∧ sC S.s < 5 then sC S.s + 1 else sC S.s) ((0, 1) :: S.M) (org S.s)
  rw [sub_zero] at C; rw [if_neg h, sDist_nrm] at e
  --> e : S.P.s1 = S.s + if nrm (org S.s) = 2 ∧ sC S.s < 5 then 36 else 32
  --> C : Cnt (if nrm (org S.s) = 2 ∧ sC S.s < 5 then sC S.s + 1 else sC S.s) ((0, 1) :: S.M) (org S.s)
  simp only [@s_get S.P.s1 (sLen S.s + 1) (S.s % 4) _ (sX S.s) (sY S.s) (sZ S.s) ⟨om%, C.1, om%⟩ (by split_ifs at e ⊢ <;> omega), if_neg h, true_and]
  --> ⊢ (↑(sX S.s) - 256, ↑(sY S.s) - 256, ↑(sZ S.s) - 256) = org S.s ∧ Cnt (if nrm (org S.s) = 2 ∧ sC S.s < 5 then sC S.s + 1 else sC S.s) ((0, 1) :: S.M) (org S.s) ∧ nrm (org S.s) ≤ gD S.g ∧ sLen S.s ≤ gD S.g
  exact ⟨rfl, C, a, b⟩
theorem steps (C : S.Can j) : if j < 10 then (S.step j).s = 0 else (S.step j).s ≠ 0 ∧ ((S.step j).s % 4 = 2 ↔ S.s % 4 = 2 ∨ j = 15) ∧ sC (S.step j).s = sC S.P.s1 ∧ sLen (S.step j).s = sLen S.s + 1 ∧ org (S.step j).s = rot (j % 5) (S.o - E (j % 5)) := by
  split_ifs with l; /-> l : j < 10  ⊢ (S.step j).s = 0 -/ exact (stepS_eq ..).trans (if_pos l)
  --> l : ¬j < 10
  --> ⊢ (S.step j).s ≠ 0 ∧ ((S.step j).s % 4 = 2 ↔ S.s % 4 = 2 ∨ j = 15) ∧ sC (S.step j).s = sC S.P.s1 ∧ sLen (S.step j).s = sLen S.s + 1 ∧ org (S.step j).s = (rot (j % 5)) (S.o - E (j % 5))
  have := (G.can C).2; have := G.dep
  --> this✝ : j ≤ 15 ∧ (5 ≤ j → ty S.M 0 = 0) ∧ (j / 5 % 2 = 1 → S.s = 0) ∧ (10 ≤ j → ty S.M (0 + E (j % 5)) = 0 ∧ mN2 S.P.md ≠ 0) ∧ (j = 15 → gFlag S.g = 0)
  --> this : gD S.g < 240
  have ⟨a, b, c, d, e, _⟩ := G.s1 om%
  --> a : S.P.s1 % 4 = if S.s = 0 then 1 else S.s % 4;  b : sLen S.P.s1 = sLen S.s + 1
  --> c : org S.P.s1 = S.o;  d : Cnt (sC S.P.s1) ((0, 1) :: S.M) S.o;  e : nrm S.o ≤ gD S.g
  --> right✝ : sLen S.s ≤ gD S.g
  have ⟨x, y⟩ := stepS_get (s := S.P.s1) (j := j) om% (by split at a <;> omega) d.1 (by rw [c]; /-> ⊢ nrm S.o ≤ 250 -/ omega)
  --> x : stepS S.P.s1 j % 4 = S.P.s1 % 4 + j / 15
  --> y : sC (stepS S.P.s1 j) = sC S.P.s1 ∧ sLen (stepS S.P.s1 j) = sLen S.P.s1 ∧ org (stepS S.P.s1 j) = (rot (j % 5)) (org S.P.s1 - E (j % 5))
  rw [b, c] at y
  --> y : sC (stepS S.P.s1 j) = sC S.P.s1 ∧ sLen (stepS S.P.s1 j) = sLen S.s + 1 ∧ org (stepS S.P.s1 j) = (rot (j % 5)) (S.o - E (j % 5))
  exact ⟨fun h : stepS _ _ = 0 => by simp [h, sLen_eq 0] at y, by simp only [step]; split at a <;> omega, y⟩
theorem kid (C : S.Can j) : (S.step j).Good := by
  have ⟨L, c⟩ := G.can C; have ⟨gm, gd, ga, _⟩ := G.stepg C; have ss := G.steps C; have := C.1
  --> L : Live S.M 0 (j % 5)
  --> c : j ≤ 15 ∧ (5 ≤ j → ty S.M 0 = 0) ∧ (j / 5 % 2 = 1 → S.s = 0) ∧ (10 ≤ j → ty S.M (0 + E (j % 5)) = 0 ∧ mN2 S.P.md ≠ 0) ∧ (j = 15 → gFlag S.g = 0)
  --> gm : gM (S.step j).g = gM S.g;  gd : gD (S.step j).g = gD S.g + 1
  --> ga : gAx (S.step j).g = max (gAx S.g) ((j % 5 + 3) / 2)
  --> right✝ : gFlag (S.step j).g = gFlag S.g + j / 15
  --> ss : if j < 10 then (S.step j).s = 0 else (S.step j).s ≠ 0 ∧ ((S.step j).s % 4 = 2 ↔ S.s % 4 = 2 ∨ j = 15) ∧ sC (S.step j).s = sC S.P.s1 ∧ sLen (S.step j).s = sLen S.s + 1 ∧ org (S.step j).s = (rot (j % 5)) (S.o - E (j % 5))
  --> this : gD S.g < 239
  have l : j % 5 < 6 := om%
  have H := G.hist.step c.1
  --> H : Hist (gD S.g + 1) (hstep S.H j) (mstep S.M j)
  have X : Ext ((S.step j).s % 4 ≠ 2) S.M 0 (j % 5) ((0, if j / 5 = 1 then j % 5 + 2 else 1) :: S.M) := by
    split; /-> h✝ : j / 5 = 1  ⊢ Ext ((S.step j).s % 4 ≠ 2) S.M 0 (j % 5) ((0, j % 5 + 2) :: S.M) -/ exacts [.inr (.inl ⟨rfl, by rw [if_pos om%] at ss; omega⟩), .inl rfl]
  have o : rot (j % 5) (0 + E (j % 5) - E (j % 5) : Z3) = 0 := by simp
  have T : ty (S.step j).M 0 = ty S.M (0 + E (j % 5)) := (congrArg _ o.symm).trans (ty_mv.trans (X.ty1 l))
  have ⟨r0, R⟩ := rd_spec _ l
  --> r0 : rd (j % 5) (j % 5) = 0
  --> R : ∀ d < 6, rd (j % 5) d < 6 ∧ rd (j % 5) (op d) = op (rd (j % 5) d) ∧ (∃ e < 6, rd (j % 5) e = d) ∧ ∀ e < 6, rd (j % 5) e = rd (j % 5) d → e = d
  refine ⟨gm ▸ G.m, om%, gd ▸ H, ⟨H.code, .map _ (fun a b h e => ?_) (.cons (fun a i e => ?_) G.tidy.2)⟩, T ▸ L.1, ⟨om%, fun q d m => ?_⟩, ?_, List.forall_mem_map.2 fun m i => ?_, fun h => ?_⟩
  --> a b : Z3 × ℕ;  h : a.1 = b.1 → a.2 = 1 ∧ 2 ≤ b.2
  --> e : ((rot (j % 5)) (a.1 - E (j % 5)), if a.2 < 2 ∨ 8 ≤ a.2 then a.2 else rd (j % 5) (a.2 - 2) + 2).1 = ((rot (j % 5)) (b.1 - E (j % 5)), if b.2 < 2 ∨ 8 ≤ b.2 then b.2 else rd (j % 5) (b.2 - 2) + 2).1
  --> ⊢ ((rot (j % 5)) (a.1 - E (j % 5)), if a.2 < 2 ∨ 8 ≤ a.2 then a.2 else rd (j % 5) (a.2 - 2) + 2).2 = 1 ∧ 2 ≤ ((rot (j % 5)) (b.1 - E (j % 5)), if b.2 < 2 ∨ 8 ≤ b.2 then b.2 else rd (j % 5) (b.2 - 2) + 2).2
  · have := h (sub_left_inj.1 (rot_inj _ e)); clear * - this; dsimp; /-> this : a.2 = 1 ∧ 2 ≤ b.2  ⊢ (if a.2 < 2 ∨ 8 ≤ a.2 then a.2 else rd (j % 5) (a.2 - 2) + 2) = 1 ∧ 2 ≤ … -/ split_ifs <;> omega
  --> a : Z3 × ℕ;  i : a ∈ S.M;  e : (0, if j / 5 = 1 then j % 5 + 2 else 1).1 = a.1
  --> ⊢ (0, if j / 5 = 1 then j % 5 + 2 else 1).2 = 1 ∧ 2 ≤ a.2
  · obtain ⟨_, a⟩ := a; cases e
    --> a : ℕ;  i : ((0, 0), a) ∈ S.M  ⊢ (0, if j / 5 = 1 then j % 5 + 2 else 1).2 = 1 ∧ 2 ≤ ((0, 0), a).2
    have : ty S.M 0 ≠ 0 := mt (ty_zero.1 · a) (not_not.2 i); have := G.tidy.1 _ i
    --> this : 0 < ((0, 0), a).2 ∧ ((0, 0), a).2 < 8
    have : a ≠ 1 := fun e => G.cur ((G.tidy.ty2 0).2.2 (e ▸ i))
    exact ⟨if_neg om%, om%⟩
  --> q : Z3;  d : ℕ;  m : (q, d + 2) ∈ (S.step j).M
  --> ⊢ (S.step j).s % 4 ≠ 2 ∧ ty (S.step j).M q % 3 ≠ 0 ∧ (ty (S.step j).M (q + E d) % 3 = 0 → q + E d = 0 ∧ d = 0)
  · obtain ⟨r, e, a, rfl, b⟩ := mem_mv m
    --> r : Z3;  e : ℕ;  a : (r, e + 2) ∈ (0, if j / 5 = 1 then j % 5 + 2 else 1) :: S.M
    --> b : e < 6 → d = rd (j % 5) e;  m : ((rot (j % 5)) (r - E (j % 5)), d + 2) ∈ (S.step j).M
    --> ⊢ (S.step j).s % 4 ≠ 2 ∧ ty (S.step j).M ((rot (j % 5)) (r - E (j % 5))) % 3 ≠ 0 ∧ (ty (S.step j).M ((rot (j % 5)) (r - E (j % 5)) + E d) % 3 = 0 → (rot (j % 5)) (r - E (j % 5)) + E d = 0 ∧ d = 0)
    have i : e < 6 := by have := G.tidy.1 (r, e + 2); clear * - a this; /-> this : (r, e + 2) ∈ S.M → 0 < (r, e + 2).2 ∧ (r, e + 2).2 < 8 -/ gz
    have I : Ent ((S.step j).s % 4 ≠ 2) S.M 0 0 := ⟨om%, fun q d m => (G.ent.wk q d m).imp_left fun w => by
      --> b : e < 6 → d✝ = rd (j % 5) e;  m✝ : ((rot (j % 5)) (r - E (j % 5)), d✝ + 2) ∈ (S.step j).M
      --> m : (q, d + 2) ∈ S.M;  w : S.s % 4 ≠ 2  ⊢ (S.step j).s % 4 ≠ 2
      obtain ⟨_, _⟩ | ⟨-, -, m, rfl⟩ := C.2
      --> left✝ : j < 15;  right✝ : mult S.P.nw j ≠ 0
      split at ss <;> omega
      --> G : (Sg.root m✝¹).Good;  C : (Sg.root m✝¹).Can j;  L : Live (Sg.root m✝¹).M 0 (j % 5)
      --> c : j ≤ 15 ∧ (5 ≤ j → ty (Sg.root m✝¹).M 0 = 0) ∧ (j / 5 % 2 = 1 → (Sg.root m✝¹).s = 0) ∧ (10 ≤ j → ty (Sg.root m✝¹).M (0 + E (j % 5)) = 0 ∧ mN2 (Sg.root m✝¹).P.md ≠ 0) ∧ (j = 15 → gFlag (Sg.root m✝¹).g = 0)
      --> gm : gM ((Sg.root m✝¹).step j).g = gM (Sg.root m✝¹).g
      --> gd : gD ((Sg.root m✝¹).step j).g = gD (Sg.root m✝¹).g + 1
      --> ga : gAx ((Sg.root m✝¹).step j).g = max (gAx (Sg.root m✝¹).g) ((j % 5 + 3) / 2)
      --> right✝ : gFlag ((Sg.root m✝¹).step j).g = gFlag (Sg.root m✝¹).g + j / 15
      --> ss : if j < 10 then ((Sg.root m✝¹).step j).s = 0 else ((Sg.root m✝¹).step j).s ≠ 0 ∧ (((Sg.root m✝¹).step j).s % 4 = 2 ↔ (Sg.root m✝¹).s % 4 = 2 ∨ j = 15) ∧ sC ((Sg.root m✝¹).step j).s = sC (Sg.root m✝¹).P.s1 ∧ sLen ((Sg.root m✝¹).step j).s = sLen (Sg.root m✝¹).s + 1 ∧ org ((Sg.root m✝¹).step j).s = (rot (j % 5)) ((Sg.root m✝¹).o - E (j % 5))
      --> this : gD (Sg.root m✝¹).g < 239
      --> H : Hist (gD (Sg.root m✝¹).g + 1) (hstep (Sg.root m✝¹).H j) (mstep (Sg.root m✝¹).M j)
      --> X : Ext (((Sg.root m✝¹).step j).s % 4 ≠ 2) (Sg.root m✝¹).M 0 (j % 5) (… :: (Sg.root m✝¹).M)
      --> T : ty ((Sg.root m✝¹).step j).M 0 = ty (Sg.root m✝¹).M (0 + E (j % 5))
      --> a : (r, e + 2) ∈ (0, if j / 5 = 1 then j % 5 + 2 else 1) :: (Sg.root m✝¹).M
      --> m✝ : ((rot (j % 5)) (r - E (j % 5)), d✝ + 2) ∈ ((Sg.root m✝¹).step j).M
      --> m : (q, d + 2) ∈ (Sg.root m✝¹).M;  w : (Sg.root m✝¹).s % 4 ≠ 2  ⊢ ((Sg.root m✝¹).step j).s % 4 ≠ 2
      cases m⟩
    refine ((X.ent I l).wk r e a).imp_right (.imp (by simp only [step, mstep, ty_mv]; exact id) fun h z => ?_)
    --> h : ty ((0, if j / 5 = 1 then j % 5 + 2 else 1) :: S.M) (r + E e) % 3 = 0 → r + E e = 0 + E (j % 5) ∧ e = j % 5
    --> z : ty (S.step j).M ((rot (j % 5)) (r - E (j % 5)) + E d) % 3 = 0
    --> ⊢ (rot (j % 5)) (r - E (j % 5)) + E d = 0 ∧ d = 0
    rw [b i, rot_add l i] at z ⊢
    --> z : ty (S.step j).M ((rot (j % 5)) (r + E e - E (j % 5))) % 3 = 0
    --> ⊢ (rot (j % 5)) (r + E e - E (j % 5)) = 0 ∧ rd (j % 5) e = 0
    simp only [step, mstep, ty_mv] at z; rw [(h z).1, (h z).2]; /-> z : ty ((0, if j / 5 = 1 then j % 5 + 2 else 1) :: S.M) (r + E e) % 3 = 0  ⊢ (rot (j % 5)) (0 + E (j % 5) - E (j % 5)) = 0 ∧ rd (j % 5) (j % 5) = 0 -/ exact ⟨o, r0⟩
  --> ⊢ if gAx (S.step j).g = 0 then (S.step j).M = [] else ¬Live (S.step j).M 0 5
  · have := X.dead l
    --> this : ¬Live ((0, if j / 5 = 1 then j % 5 + 2 else 1) :: S.M) (0 + E (j % 5)) (op (j % 5))
    rw [Live, ← opn_mv (v := E (j % 5)) l (op_lt _), ← ty_mv (k := j % 5) (v := E (j % 5)), ← rot_add l (op_lt _), o, (R _ l).2.1, r0] at this
    --> this : ¬(ty (mv (j % 5) (E (j % 5)) …) (0 + E (op 0)) ≠ 2 ∧ Opn (mv (j % 5) (E (j % 5)) ((0, if j / 5 = 1 then j % 5 + 2 else 1) :: S.M)) 0 (op 0))
    rwa [if_neg om%]
  --> m : Z3 × ℕ;  i : m ∈ (0, if j / 5 = 1 then j % 5 + 2 else 1) :: S.M
  --> ⊢ Flat (gAx (S.step j).g) ((rot (j % 5)) (m.1 - E (j % 5)), if m.2 < 2 ∨ 8 ≤ m.2 then m.2 else rd (j % 5) (m.2 - 2) + 2)
  · rw [ga]
    --> ⊢ Flat (max (gAx S.g) ((j % 5 + 3) / 2)) …
    obtain rfl | i := List.mem_cons.1 i; swap; /-> i : m ∈ S.M -/ exact (G.flat m i).step om% (G.tidy.1 m i).2
    --> i : (0, if j / 5 = 1 then j % 5 + 2 else 1) ∈ (0, if j / 5 = 1 then j % 5 + 2 else 1) :: S.M
    --> ⊢ Flat (max (gAx S.g) ((j % 5 + 3) / 2)) ((rot (j % 5)) ((0, if j / 5 = 1 then j % 5 + 2 else 1).1 - E (j % 5)), if (0, if j / 5 = 1 then j % 5 + 2 else 1).2 < 2 ∨ 8 ≤ (0, if j / 5 = 1 then j % 5 + 2 else 1).2 then (0, if j / 5 = 1 then j % 5 + 2 else 1).2 else rd (j % 5) ((0, if j / 5 = 1 then j % 5 + 2 else 1).2 - 2) + 2)
    refine ⟨om%, ?_⟩
    by_cases h : j / 5 = 1 <;> simp [h, rot_self l, r0, l.not_ge] <;> simp [E_def, E3]
  --> h : (S.step j).s ≠ 0
  --> ⊢ ty (S.step j).M 0 = 0 ∧ mN2 (S.step j).P.md ≠ 0 ∧ Cnt (sC (S.step j).s) (S.step j).M (org (S.step j).s) ∧ nrm (org (S.step j).s) ≤ gD (S.step j).g ∧ sLen (S.step j).s ≤ gD (S.step j).g
  rw [if_neg fun l => h (by rwa [if_pos l] at ss)] at ss
  --> ss : (S.step j).s ≠ 0 ∧ ((S.step j).s % 4 = 2 ↔ S.s % 4 = 2 ∨ j = 15) ∧ sC (S.step j).s = sC S.P.s1 ∧ sLen (S.step j).s = sLen S.s + 1 ∧ org (S.step j).s = (rot (j % 5)) (S.o - E (j % 5))
  have l10 : 10 ≤ j := not_lt.1 fun l => h ((stepS_eq ..).trans (if_pos l))
  have ⟨_, _, _, d, e⟩ := G.s1 om%; have := nrm_sub S.o (j % 5)
  --> left✝² : S.P.s1 % 4 = if S.s = 0 then 1 else S.s % 4;  left✝¹ : sLen S.P.s1 = sLen S.s + 1
  --> left✝ : org S.P.s1 = S.o;  d : Cnt (sC S.P.s1) ((0, 1) :: S.M) S.o
  --> e : nrm S.o ≤ gD S.g ∧ sLen S.s ≤ gD S.g
  --> this : nrm (S.o - E (j % 5)) ≤ nrm S.o + 1 ∧ nrm S.o ≤ nrm (S.o - E (j % 5)) + 1
  simp only [ss, T, Pos.md, Pg, gm, nrm_rot] at c ⊢
  --> c : j ≤ 15 ∧ (5 ≤ j → ty S.M 0 = 0) ∧ (j / 5 % 2 = 1 → S.s = 0) ∧ (10 ≤ j → ty S.M (0 + E (j % 5)) = 0 ∧ mN2 (MODEL (gM S.g)) ≠ 0) ∧ (j = 15 → gFlag S.g = 0)
  --> ⊢ ty S.M (0 + E (j % 5)) = 0 ∧ mN2 (MODEL (gM S.g)) ≠ 0 ∧ Cnt (sC S.P.s1) (S.step j).M ((rot (j % 5)) (S.o - E (j % 5))) ∧ nrm (S.o - E (j % 5)) ≤ gD (S.step j).g ∧ sLen S.s + 1 ≤ gD (S.step j).g
  exact ⟨om%, om%, by simp only [step, mstep, if_neg (om% : j / 5 ≠ 1)]; exact d.mv l, om%⟩
theorem zero : {S with s := 0}.Good := {G with ent := ⟨om%, fun q d m => ⟨by simp, (G.ent.wk q d m).2⟩⟩, line := nofun}
theorem par : 0 < lamR S.P.md ∧ lamR S.P.md ≤ 1 ∧ 2100 ≤ mMu S.P.md ∧ mMu S.P.md ≤ 4096 ∧ (mN2 S.P.md ≠ 0 ∨ kindOf S.P.nw = 2 → lamR S.P.md = 1) :=
  have O := mpar_ok (t := 0) G.m num%
  have ⟨_, _, a, b, _⟩ := fact2 _ (lt_nV G.m)
  ⟨O.1, O.2, a, b, fun h => O.lp.resolve_left (h.elim id fun h => (G.line (G.kind.2.1.1 h)).2.1)⟩
theorem mults (l : k < 5) : mult S.P.nw (k + 5) = (if kindOf S.P.nw = 0 then mult S.P.nw k else 0) ∧ (mult S.P.nw (k + 10) = 0 ∨ mult S.P.nw (k + 10) = mult S.P.nw k ∧ kindOf S.P.nw ≠ 1) := by
  simp only [G.nw.2 k l, G.nw.1, (G.tidy.ds 0 k).2.1]; gz
theorem mult6 : ∑ k ∈ range 5, mult S.P.nw k ≤ 6 := (sum_le_sum fun k l => by rw [(G.nw.2 k (mem_range.1 l)).1]; split <;> simp).trans (symMult_le (gAx S.g))
theorem tw (z : ty S.M 0 = 0) (h : mN2 S.P.md ≠ 0) (l : k < 5) : lane S.P.tw k = Hb (cls S.P.v) (sC S.P.s1) (min (mN2 S.P.md - sLen S.P.s1) 10) k (org S.P.s1 - E k) := by
  have ⟨_, _, a, b, c, _⟩ := G.s1 z
  --> left✝¹ : S.P.s1 % 4 = if S.s = 0 then 1 else S.s % 4;  left✝ : sLen S.P.s1 = sLen S.s + 1
  --> a : org S.P.s1 = S.o;  b : Cnt (sC S.P.s1) ((0, 1) :: S.M) S.o;  c : nrm S.o ≤ gD S.g
  --> right✝ : sLen S.s ≤ gD S.g
  rw [Pos.tw, tops_eq, if_neg h, fact11 _ om% _ (fact2 _ G.vlt).2.2.2.2.1 _ om% _ om% _ om% _ b.1, lane_Pk _ (topWord_eq ..) (fun _ _ => hb_lt ..) l]
  --> ⊢ hb (cls S.P.v) (sC S.P.s1) (min (mN2 S.P.md - sLen S.P.s1) 10) k (min (sX S.P.s1 - 240) 31 + 240 + 1 - dX k) (min (sY S.P.s1 - 240) 31 + 240 + 1 - dY k) (min (sZ S.P.s1 - 240) 31 + 240 + 1 - dZ k) = …
  have ⟨x, y, z⟩ := at_sub (q := org S.P.s1) (k := k) (by rw [a]; have := G.dep; omega) om%
  --> x : enc (org S.P.s1).1 + 1 - dX k = enc (org S.P.s1 - E k).1
  --> y : enc (org S.P.s1).2.1 + 1 - dY k = enc (org S.P.s1 - E k).2.1
  --> z : enc (org S.P.s1).2.2 + 1 - dZ k = enc (org S.P.s1 - E k).2.2
  rw [Hb, at3, ← x, ← y, ← z]; simp only [org, enc, sub_add_cancel, Int.toNat_natCast]
  --> ⊢ … = hb (cls S.P.v) (sC S.P.s1) (min (mN2 S.P.md - sLen S.P.s1) 10) k (sX S.P.s1 + 1 - dX k) (sY S.P.s1 + 1 - dY k) (sZ S.P.s1 + 1 - dZ k)
  have f x d (h : d ≤ 2) : min (x - 240) 31 + 240 = x ∨ 13 < adiff (min (x - 240) 31 + 240 + 1 - d) 256 ∧ 13 < adiff (x + 1 - d) 256 := by simp only [adiff_eq]; /-> ⊢ min (x - 240) 31 + 240 = x ∨ 13 < max (min (x - 240) 31 + 240 + 1 - d) 256 - min (min (x - 240) 31 + 240 + 1 - d) 256 ∧ 13 < max (x + 1 - d) 256 - min (x + 1 - d) 256 -/ omega
  have := f (sX S.P.s1) (dX k) (by rw [dX_eq]; /-> ⊢ (if k = 0 then 2 else if k = 5 then 0 else 1) ≤ 2 -/ split_ifs <;> omega)
  --> this : min (sX S.P.s1 - 240) 31 + 240 = sX S.P.s1 ∨ 13 < adiff (min (sX S.P.s1 - 240) 31 + 240 + 1 - dX k) 256 ∧ 13 < adiff (sX S.P.s1 + 1 - dX k) 256
  have := f (sY S.P.s1) (dY k) (by rw [dY_eq]; /-> ⊢ (if k = 1 then 2 else if k = 2 then 0 else 1) ≤ 2 -/ split_ifs <;> omega)
  --> this : min (sY S.P.s1 - 240) 31 + 240 = sY S.P.s1 ∨ 13 < adiff (min (sY S.P.s1 - 240) 31 + 240 + 1 - dY k) 256 ∧ 13 < adiff (sY S.P.s1 + 1 - dY k) 256
  have := f (sZ S.P.s1) (dZ k) (by rw [dZ_eq]; /-> ⊢ (if k = 3 then 2 else if k = 4 then 0 else 1) ≤ 2 -/ split_ifs <;> omega)
  --> this : min (sZ S.P.s1 - 240) 31 + 240 = sZ S.P.s1 ∨ 13 < adiff (min (sZ S.P.s1 - 240) 31 + 240 + 1 - dZ k) 256 ∧ 13 < adiff (sZ S.P.s1 + 1 - dZ k) 256
  clear x y z f
  --> z : ty S.M 0 = 0
  generalize min (sX _ - _) _ + _ = x, min (sY _ - _) _ + _ = y, min (sZ _ - _) _ + _ = z at *
  --> x y z : ℕ
  --> this✝¹ : x = sX S.P.s1 ∨ 13 < adiff (x + 1 - dX k) 256 ∧ 13 < adiff (sX S.P.s1 + 1 - dX k) 256
  --> this✝ : y = sY S.P.s1 ∨ 13 < adiff (y + 1 - dY k) 256 ∧ 13 < adiff (sY S.P.s1 + 1 - dY k) 256
  --> this : z = sZ S.P.s1 ∨ 13 < adiff (z + 1 - dZ k) 256 ∧ 13 < adiff (sZ S.P.s1 + 1 - dZ k) 256
  --> ⊢ hb (cls S.P.v) (sC S.P.s1) (min (mN2 S.P.md - sLen S.P.s1) 10) k (x + 1 - dX k) (y + 1 - dY k) (z + 1 - dZ k) = …
  by_cases e : x = sX S.P.s1 ∧ y = sY S.P.s1 ∧ z = sZ S.P.s1; /-> e : x = sX S.P.s1 ∧ y = sY S.P.s1 ∧ z = sZ S.P.s1 -/ simp only [e]
  --> e : ¬(x = sX S.P.s1 ∧ y = sY S.P.s1 ∧ z = sZ S.P.s1)
  rw [hb_eq, hb_eq, dist3_eq, dist3_eq]; exact (if_pos om%).trans (if_pos om%).symm
theorem first (z : ty S.M 0 = 0) (e : S.o - (0 + E k) = E (op k)) : sLen S.s + 1 < 2 := by
  by_cases s : S.s = 0; /-> s : S.s = 0 -/ simp [s, sLen_eq]
  --> s : ¬S.s = 0
  simp [E_op, o, s] at e; /-> e : org S.s = 0 -/ simpa [e, z] using (G.line s).2.2.1.2.1
variable (T : t ∈ Set.Icc 0 1)
include T
theorem val_bd : S.val t ∈ Set.Icc 0 2 := by
  unfold val; split; /-> h✝ : S.s = 0  ⊢ x t S ∈ Set.Icc 0 2 -/ exacts [(G.var T).x0 .., Set.Icc_subset_Icc_right num% ((G.var T).p0 ..)]
theorem val_kid (C : S.Can j) : (S.step j).x t = cv (S.f t) S.M ((0, if j / 5 = 1 then j % 5 + 2 else 1) :: S.M) 0 (j % 5) ∧ (S.step j).val t = if j < 10 then (S.step j).x t else S.yp t (S.s % 4 = 2 ∨ j = 15) (j % 5) := by
  have V := G.var T; have s := G.steps C
  --> V : Var S.P.v (mpar (gM S.g) t) (sol (gM S.g) t) (S.s % 4 ≠ 2)
  --> s : if j < 10 then (S.step j).s = 0 else (S.step j).s ≠ 0 ∧ ((S.step j).s % 4 = 2 ↔ S.s % 4 = 2 ∨ j = 15) ∧ sC (S.step j).s = sC S.P.s1 ∧ sLen (S.step j).s = sLen S.s + 1 ∧ org (S.step j).s = (rot (j % 5)) (S.o - E (j % 5))
  rw [cv_eq, if_pos (G.can C).1, yp, ← V.ix (k := j % 5) (E (j % 5)) _ _ om%, ← V.ip (k := j % 5) (E (j % 5)) _ _ _ _ _ om%]
  --> ⊢ x t (S.step j) = (sol (gM S.g) t).1 (mv (j % 5) (E (j % 5)) …) ((rot (j % 5)) (0 + E (j % 5) - E (j % 5))) ∧ val t (S.step j) = if j < 10 then x t (S.step j) else (sol (gM S.g) t).2 (decide (S.s % 4 = 2 ∨ j = 15)) (mv (j % 5) (E (j % 5)) ((0, 1) :: S.M)) ((rot (j % 5)) (S.o - E (j % 5))) ((rot (j % 5)) (0 + E (j % 5) - E (j % 5))) (sLen S.s + 1)
  simp only [val, x, f, G.stepg C]
  --> ⊢ (sol (gM S.g) t).1 (S.step j).M 0 = … ∧ (if (S.step j).s = 0 then (sol (gM S.g) t).1 (S.step j).M 0 else (sol (gM S.g) t).2 (decide ((S.step j).s % 4 = 2)) (S.step j).M (org (S.step j).s) 0 (sLen (S.step j).s)) = if j < 10 then (sol (gM S.g) t).1 (S.step j).M 0 else …
  split_ifs at s with l <;> simp [s, l, show (S.step j).M = mstep _ _ from rfl, mstep]; rw [if_neg om%]
theorem yp_le {κ} (z : ty S.M 0 = 0) (l : k < 5) (R : S.Rw t κ) : 2048 * S.yp t (S.s % 4 = 2) k ≤ κ * lane S.P.tw k := by
  have V := G.var T; have := R.1
  --> V : Var S.P.v (mpar (gM S.g) t) (sol (gM S.g) t) (S.s % 4 ≠ 2);  this : 0 ≤ κ
  by_cases h : mN2 S.P.md = 0; rw [yp, V.pz (.inr h), mul_zero]; /-> h : mN2 S.P.md = 0  ⊢ 0 ≤ κ * ↑(lane S.P.tw k) -/ pos
  --> h : ¬mN2 S.P.md = 0
  have ⟨_, a, b, c, _, d⟩ := G.s1 z; have := G.dep
  --> left✝¹ : S.P.s1 % 4 = if S.s = 0 then 1 else S.s % 4;  a : sLen S.P.s1 = sLen S.s + 1
  --> b : org S.P.s1 = S.o;  c : Cnt (sC S.P.s1) ((0, 1) :: S.M) S.o;  left✝ : nrm S.o ≤ gD S.g
  --> d : sLen S.s ≤ gD S.g;  this : gD S.g < 240
  have X : Ext (S.s % 4 ≠ 2) S.M 0 k _ := .inl rfl
  --> X : Ext (S.s % 4 ≠ 2) S.M 0 k ((0, 1) :: S.M)
  rw [G.tw z h l, a, b]
  --> ⊢ … ≤ κ * ↑(Hb (cls S.P.v) (sC S.P.s1) (min (mN2 S.P.md - (sLen S.s + 1)) 10) k (S.o - E k))
  simpa only [yp, zero_add, mul_zero, add_zero] using V.pi_le (r := min (mN2 S.P.md - (sLen S.s + 1)) 10) R.1 (X.ent G.ent om%) ty_back (Cnt_iff.1 c) om% om% (by simp only [mpar, Pos.md, Pg]; omega) (G.first z) (R.le k)
theorem rw_top : S.Rw t (topScale S.P.md S.s / 8192) := by
  have := (G.var T).ok; refine ⟨pos%, fun n i => ?_⟩
  --> this : (mpar (gM S.g) t).Ok;  n : ℕ;  i : S.s ≠ 0 → sLen S.s + sDist S.s ≤ n
  --> ⊢ (mpar (gM S.g) t).r (decide (S.s % 4 = 2)) n ≤ ↑(topScale S.P.md S.s) / 8192
  rw [topScale_eq]; split_ifs with s; swap; /-> s : ¬S.s % 4 = 2  ⊢ (mpar (gM S.g) t).r (decide (S.s % 4 = 2)) n ≤ ↑8192 / 8192 -/ simpa using (Par.r01 ..).2
  --> s : S.s % 4 = 2  ⊢ … ≤ ↑(8192 * mN1 S.P.md / max (mN1 S.P.md) (sLen S.s + sDist S.s) + 1) / 8192
  replace i := i om%
  --> i : sLen S.s + sDist S.s ≤ n
  simp only [Par.r, s, decide_true, if_true]; split_ifs with _ m; pos; /-> _ : ¬(n ≤ 2 ∨ (mpar (gM S.g) t).n2 < n ∧ (mpar (gM S.g) t).n2 ≠ 1000);  m : n < (mpar (gM S.g) t).n1  ⊢ 0 ≤ ↑(8192 * mN1 S.P.md / max (mN1 S.P.md) (sLen S.s + sDist S.s) + 1) / 8192 -/ pos
  --> _ : ¬(n ≤ 2 ∨ (mpar (gM S.g) t).n2 < n ∧ (mpar (gM S.g) t).n2 ≠ 1000);  m : ¬n < (mpar (gM S.g) t).n1
  --> ⊢ ↑(mpar (gM S.g) t).n1 / ↑n ≤ ↑(8192 * mN1 S.P.md / max (mN1 S.P.md) (sLen S.s + sDist S.s) + 1) / 8192
  change ¬n < mN1 S.P.md at m; change (mN1 S.P.md / n : ℝ) ≤ _
  --> ⊢ ↑(mN1 S.P.md) / ↑n ≤ ↑(8192 * mN1 S.P.md / max (mN1 S.P.md) (sLen S.s + sDist S.s) + 1) / 8192
  obtain e | e := (mN1 S.P.md).eq_zero_or_pos; /-> e : mN1 S.P.md = 0 -/ simp [e]
  --> e : mN1 S.P.md > 0
  grw [← le_fl1, max_le (not_lt.1 m) i]; apply le_of_eq; push_cast; /-> ⊢ ↑(mN1 S.P.md) / ↑n = 8192 * ↑(mN1 S.P.md) / ↑n / 8192 -/ ring
variable (D : gD S.g < 239)
include D
theorem y_bd (l : j < 15) : S.y t j ∈ Set.Icc 0 2 := by
  unfold y; split_ifs with n; simp; /-> n : ¬mult S.P.nw j = 0  ⊢ val t (S.step j) ∈ Set.Icc 0 2 -/ exact (G.kid ⟨D, .inl ⟨l, n⟩⟩).val_bd T
theorem y_eq (l : k < 5) (n : mult S.P.nw k ≠ 0) : S.y t k = ca (S.f t) S.M 0 k ∧ S.y t (k + 5) = (if kindOf S.P.nw = 0 then cv (S.f t) S.M ((0, k + 2) :: S.M) 0 k else 0) ∧ (ty S.M 0 = 0 → S.y t (k + 10) = S.yp t (S.s % 4 = 2) k) := by
  have v {j} (n : mult S.P.nw j ≠ 0) l := G.val_kid T ⟨D, .inl ⟨l, n⟩⟩
  --> v : ∀ {j : ℕ}, mult S.P.nw j ≠ 0 → j < 15 → x t (S.step j) = cv (f t S) S.M ((0, if j / 5 = 1 then j % 5 + 2 else 1) :: S.M) 0 (j % 5) ∧ val t (S.step j) = if j < 10 then x t (S.step j) else yp t S (decide (S.s % 4 = 2 ∨ j = 15)) (j % 5)
  have e := Nat.mod_eq_of_lt l; have d := Nat.div_eq_of_lt l; have m := (G.mults l).1
  --> e : k % 5 = k;  d : k / 5 = 0
  --> m : mult S.P.nw (k + 5) = if kindOf S.P.nw = 0 then mult S.P.nw k else 0
  refine ⟨by simp [y, n, v n om%, e, d, l.trans, ca], ?_, fun z => ?_⟩
  --> ⊢ y t S (k + 5) = if kindOf S.P.nw = 0 then cv (f t S) S.M ((0, k + 2) :: S.M) 0 k else 0
  · split_ifs at m ⊢; simp [y, m, n, v (m ▸ n) om%, e, d, show k + 5 < 10 by omega]; /-> h✝ : ¬kindOf S.P.nw = 0;  m : mult S.P.nw (k + 5) = 0  ⊢ y t S (k + 5) = 0 -/ exact if_pos m
  --> z : ty S.M 0 = 0  ⊢ y t S (k + 10) = yp t S (decide (S.s % 4 = 2)) k
  unfold y; split_ifs with m; swap; /-> m : ¬mult S.P.nw (k + 10) = 0  ⊢ val t (S.step (k + 10)) = yp t S (decide (S.s % 4 = 2)) k -/ simp [v m om%, show (k + 10) % 5 = k by omega, l.ne]
  --> m : mult S.P.nw (k + 10) = 0  ⊢ 0 = yp t S (decide (S.s % 4 = 2)) k
  have V := G.var T
  --> V : Var S.P.v (mpar (gM S.g) t) (sol (gM S.g) t) (S.s % 4 ≠ 2)
  rw [(G.nw.2 k l).1, ite_ne_right_iff] at n
  --> n : Live S.M 0 k ∧ symMult (gAx S.g) k ≠ 0
  by_cases w : S.P.tw = 0; /-> w : S.P.tw = 0 -/ exact (V.p0 ..).1.antisymm (by have := G.yp_le T z l (G.rw_top T); simp [w, lane_eq, yp, -zero_add] at this; /-> this : 2048 * (f t S).2 (decide (S.s % 4 = 2)) ((0, 1) :: S.M) S.o (0 + E k) (sLen S.s + 1) ≤ 0  ⊢ (sol (gM S.g) t).2 (decide (S.s % 4 = 2)) ((0, 1) :: S.M) S.o (0 + E k) (sLen S.s + 1) ≤ 0 -/ linarith)
  --> w : ¬S.P.tw = 0
  exact (V.pz (.inl (by simpa [G.nw.2 k l, n.2, z, w, G.ds0, ty] using m))).symm
omit D in
theorem sym (F : ℝ → ℝ → ℝ → ℝ) (z : ∀ p, F 0 0 p = 0) (b) : let g k := F (ca (S.f t) S.M 0 k) (cv (S.f t) S.M ((0, k + 2) :: S.M) 0 k) (S.yp t b k); ∑ k ∈ range 6, g k = sm S.P.nw g := by
  intro g
  --> g : ℕ → ℝ  ⊢ ∑ k ∈ range 6, g k = sm S.P.nw g
  have V := G.var T
  --> V : Var S.P.v (mpar (gM S.g) t) (sol (gM S.g) t) (S.s % 4 ≠ 2)
  let f M q := if Live M (-E 0) 0 then F ((S.f t).1 ((-E 0, 1) :: M) 0) ((S.f t).1 ((-E 0, 2) :: M) 0) ((S.f t).2 b ((-E 0, 1) :: M) q 0 (sLen S.s + 1)) else 0
  have e k (l : k < 6) : g k = f (mv k (E k) S.M) (rot k (S.o - E k)) := by
    have : Live (mv k (E k) S.M) (rot k (0 - E k)) (rd k k) ↔ Live S.M 0 k := by rw [Live, opn_mv l l, rot_add l l, ty_mv]
    rw [(rd_spec k l).1, zero_sub, map_neg, rot_self l] at this
    --> this : Live (mv k (E k) S.M) (-E 0) 0 ↔ Live S.M 0 k
    simp only [g, f, this, ca, cv_eq, yp]; split; swap; /-> h✝ : ¬Live S.M 0 k  ⊢ F 0 0 ((Sg.f t S).2 b ((0, 1) :: S.M) S.o (0 + E k) (sLen S.s + 1)) = 0 -/ exact z _
    --> h✝ : Live S.M 0 k
    --> ⊢ F ((Sg.f t S).1 ((0, 1) :: S.M) (0 + E k)) ((Sg.f t S).1 ((0, k + 2) :: S.M) (0 + E k)) ((Sg.f t S).2 b ((0, 1) :: S.M) S.o (0 + E k) (sLen S.s + 1)) = F ((Sg.f t S).1 ((-E 0, 1) :: mv k (E k) S.M) 0) ((Sg.f t S).1 ((-E 0, 2) :: mv k (E k) S.M) 0) ((Sg.f t S).2 b ((-E 0, 1) :: mv k (E k) S.M) ((rot k) (S.o - E k)) 0 (sLen S.s + 1))
    rw [← V.ix (E k) _ _ l, ← V.ix (E k) ((0, _) :: _) _ l, ← V.ip (E k) _ _ _ _ _ l]; /-> ⊢ F ((sol (gM S.g) t).1 (mv k (E k) ((0, 1) :: S.M)) ((rot k) (0 + E k - E k))) ((sol (gM S.g) t).1 (mv k (E k) ((0, k + 2) :: S.M)) ((rot k) (0 + E k - E k))) ((sol (gM S.g) t).2 b (mv k (E k) ((0, 1) :: S.M)) ((rot k) (S.o - E k)) ((rot k) (0 + E k - E k)) (sLen S.s + 1)) = … -/ simp [mv, rot_self l, l.not_ge, (rd_spec k l).1]
  rw [sum_congr rfl fun k l => e k (mem_range.1 l), flat_sum G.flat]
  --> ⊢ ∑ k ∈ range 5, ↑(symMult (gAx S.g) k) * f (mv k (E k) S.M) ((rot k) (S.o - E k)) = sm S.P.nw g
  · refine sum_congr rfl fun k l => ?_
    --> k : ℕ;  l : k ∈ range 5
    --> ⊢ ↑(symMult (gAx S.g) k) * f (mv k (E k) S.M) ((rot k) (S.o - E k)) = ↑(mult S.P.nw k) * g k
    rw [mem_range] at l; rw [← e k om%, (G.nw.2 k l).1]; split_ifs with L; /-> l : k < 5;  L : Live S.M 0 k  ⊢ ↑(symMult (gAx S.g) k) * g k = ↑(symMult (gAx S.g) k) * g k -/ rfl
    --> l : k < 5;  L : ¬Live S.M 0 k  ⊢ ↑(symMult (gAx S.g) k) * g k = ↑0 * g k
    simp only [g, ca, cv_eq, if_neg L, z, mul_zero]
  swap; intro h; rw [← e 5 om%]; /-> h : gAx S.g ≠ 0  ⊢ g 5 = 0 -/ simp only [g, ca, cv_eq, if_neg ((if_neg h).mp G.root), z]
  --> ⊢ Flat (gAx S.g) (S.o, 1)
  unfold o; split_ifs with s; /-> s : S.s = 0  ⊢ Flat (gAx S.g) (0, 1) -/ simp [Flat]
  --> s : ¬S.s = 0  ⊢ Flat (gAx S.g) (org S.s, 1)
  exact G.flat _ ((G.tidy.ty2 _).2.1 (G.line s).2.2.1.2.1)
theorem sumA : cA (S.f t) S.M 0 = sm S.P.nw (S.y t) := (G.sym T (fun a _ _ => a) sim% true).trans (sm_congr fun _ l n => (G.y_eq T D l n).1.symm)
theorem eqn : S.P.res t (S.val t) (S.y t) = 0 := by
  have V := G.var T; have K := G.kind; have Y k := G.y_eq (k := k) T D
  --> V : Var S.P.v (mpar (gM S.g) t) (sol (gM S.g) t) (S.s % 4 ≠ 2)
  --> K : kindOf S.P.nw ≤ 2 ∧ (kindOf S.P.nw = 2 ↔ S.s ≠ 0) ∧ ty S.M 0 = kindOf S.P.nw % 2
  --> Y : ∀ k < 5, mult S.P.nw k ≠ 0 → y t S k = ca (f t S) S.M 0 k ∧ (y t S (k + 5) = if kindOf S.P.nw = 0 then cv (f t S) S.M ((0, k + 2) :: S.M) 0 k else 0) ∧ (ty S.M 0 = 0 → y t S (k + 10) = yp t S (decide (S.s % 4 = 2)) k)
  have P := G.sym T (fun a _ p => a * p) (by simp) (S.s % 4 = 2)
  --> P : have g := fun k => ca (f t S) S.M 0 k * yp t S (decide (S.s % 4 = 2)) k; ∑ k ∈ range 6, g k = sm S.P.nw g
  rw [Pos.res, resG, ← G.sumA T D, val, sP]; split_ifs with k s w s s <;> try omega
  --> k : kindOf S.P.nw = 0;  s : S.s = 0
  --> ⊢ (1 - x t S) * (1 + lamR S.P.md * cA (f t S) S.M 0) - x t S * lamR S.P.md * 0.5 * (muR S.P.md * ((sm S.P.nw fun k => y t S (k + 5)) - cA (f t S) S.M 0) + lamR S.P.md * ((cA (f t S) S.M 0 * sm S.P.nw fun k => y t S (k + 5)) - sm S.P.nw fun k => y t S k * (y t S (k + 5) + y t S (k + 10)))) = 0
  · have z : ty S.M 0 = 0 := om%
    rw [sm_congr fun k l n => (Y k l n).2.1.trans (if_pos ‹_›), ← G.sym T (fun _ b _ => b) (by simp) true, sm_congr fun i l n => by rw [(Y i l n).1, (Y i l n).2.1, (Y i l n).2.2 z, if_pos k], ← G.sym T (fun a b p => a * (b + p)) (by simp)]
    --> ⊢ … - x t S * lamR S.P.md * 0.5 * (muR S.P.md * (∑ k ∈ range 6, (fun k => cv (f t S) S.M ((0, k + 2) :: S.M) 0 k) k - cA (f t S) S.M 0) + lamR S.P.md * (cA (f t S) S.M 0 * ∑ k ∈ range 6, (fun k => cv (f t S) S.M ((0, k + 2) :: S.M) 0 k) k - ∑ k ∈ range 6, (fun k => ca (f t S) S.M 0 k * (cv (f t S) S.M ((0, k + 2) :: S.M) 0 k + yp t S (decide (S.s % 4 = 2)) k)) k)) = 0
    have a := V.pair z; have b := sum_congr (s₁ := range 6) rfl fun k l => V.bf z (mem_range.1 l)
    --> a : 2 * (1 - (sol (gM S.g) t).1 S.M 0) * (1 + (mpar (gM S.g) t).la * cA (sol (gM S.g) t) S.M 0) = (sol (gM S.g) t).1 S.M 0 * (mpar (gM S.g) t).la ^ 2 * ∑ k ∈ range 6, ca (sol (gM S.g) t) S.M 0 k * (cC (sol (gM S.g) t) S.M 0 k - (sol (gM S.g) t).2 false ((0, 1) :: S.M) 0 (0 + E k) 1)
    --> b : ∑ k ∈ range 6, cv (sol (gM S.g) t) S.M ((0, k + 2) :: S.M) 0 k * ((mpar (gM S.g) t).mu + (mpar (gM S.g) t).la * (cA (sol (gM S.g) t) S.M 0 - ca (sol (gM S.g) t) S.M 0 k)) = ∑ k ∈ range 6, ca (sol (gM S.g) t) S.M 0 k * ((mpar (gM S.g) t).mu + (mpar (gM S.g) t).la * cC (sol (gM S.g) t) S.M 0 k)
    simp only [cA, sum_range_succ, sum_range_zero, yp, o, s, sLen_eq, x, f, mpar, Pos.md, Pg] at a b ⊢; norm_num at a b ⊢
    linear_combination a / 2 - (S.f t).1 S.M 0 * lamR (MODEL (gM S.g)) / 2 * b
  --> k : ¬kindOf S.P.nw = 0;  w : kindOf S.P.nw = 1;  s : S.s = 0
  --> ⊢ 1 - x t S * (muR S.P.md + lamR S.P.md * cA (f t S) S.M 0) = 0
  · have := V.weak (M := S.M) (p := 0) om%; rw [if_pos om%] at this; /-> this : (sol (gM S.g) t).1 S.M 0 * ((mpar (gM S.g) t).mu + (mpar (gM S.g) t).la * cA (sol (gM S.g) t) S.M 0) = 1 -/ exact sub_eq_zero.2 this.symm
  --> k : ¬kindOf S.P.nw = 0;  w : ¬kindOf S.P.nw = 1;  s : ¬S.s = 0
  --> ⊢ (rewR S.P.s S.P.md t + sm S.P.nw fun k => y t S k * (y t S (k + 5) + y t S (k + 10))) - (f t S).2 (decide (S.s % 4 = 2)) S.M (org S.s) 0 (sLen S.s) * (1 + lamR S.P.md * cA (f t S) S.M 0) = 0
  have ⟨z, _, C, _, l⟩ := G.line s; have := G.dep
  --> z : ty S.M 0 = 0;  left✝¹ : mN2 S.P.md ≠ 0;  C : Cnt (sC S.s) S.M (org S.s)
  --> left✝ : nrm (org S.s) ≤ gD S.g;  l : sLen S.s ≤ gD S.g;  this : gD S.g < 240
  rw [sm_congr fun i l n => by rw [(Y i l n).1, (Y i l n).2.1, (Y i l n).2.2 z, if_neg k, zero_add], ← P]
  --> ⊢ rewR S.P.s S.P.md t + ∑ k ∈ range 6, (fun k => ca (f t S) S.M 0 k * yp t S (decide (S.s % 4 = 2)) k) k - … = 0
  refine sub_eq_zero.2 (.trans ?_ (V.line _ _ z C.2.2.1).symm)
  --> ⊢ … = (if ∃ k < 6, org S.s = 0 + E k then (mpar (gM S.g) t).r (decide (S.s % 4 = 2)) (sLen S.s + 1) else 0) + ∑ k ∈ range 6, ca (sol (gM S.g) t) S.M 0 k * (sol (gM S.g) t).2 (decide (S.s % 4 = 2)) ((0, 1) :: S.M) (org S.s) (0 + E k) (sLen S.s + 1)
  simp only [yp, o, if_neg s, zero_add, ← nrm_one, add_left_inj, rewR_eq, rewKind_eq, sDist_nrm, Par.r, mpar, Pos.md, Pg, Ps]
  clear * - l this; gz
end Good
end Sg

end Numerics
end
end

section -- P.G4

/-! The a priori bounds on the children and on the ratios. -/
noncomputable section
namespace Numerics
open Finset
set_option synthInstance.maxSize 2000
variable {j k : ℕ} {M : Mk Z3} {t : ℝ}
theorem lerp_le {u b h : ℝ} (p q : ℝ) (l : u ≤ b) (r : b ≤ h) (x : q * u ≤ p) (y : q * h ≤ p) : q * b ≤ p := by rcases le_total 0 q with c | c <;> nlinarith
theorem fl_mul (a : ℕ) {b : ℕ} (h : 0 < b) : (a : ℝ) ≤ (a / b + 1 : ℕ) * b := (div_le_iff₀ pos%).1 (le_fl1 a b)
theorem corner_ok {d u h g m r : ℕ} {b : ℝ} (p : 0 < d) (l : u ≤ b) (i : b ≤ h) (c : corner d u h g m ≤ r) : 4096 * (2 ^ 24 + b) * m ≤ r * (d + (b - u) * g) := by
  rw [corner_eq, ← max_add_add_right, max_le_iff] at c
  --> c : 4096 * (16777216 + u) * m / d + 1 ≤ r ∧ 4096 * (16777216 + h) * m / (d + (h - u) * g) + 1 ≤ r
  have F {a b : ℕ} (c : a / b + 1 ≤ r) (h : 0 < b) : (a : ℝ) ≤ r * b := by grw [← c, ← fl_mul a h]
  have x := F c.1 p; have y := F c.2 pos%
  --> x : ↑(4096 * (16777216 + u) * m) ≤ ↑r * ↑d
  --> y : ↑(4096 * (16777216 + h) * m) ≤ ↑r * ↑(d + (h - u) * g)
  push_cast [Nat.cast_le.1 (l.trans i)] at x y
  --> x : 4096 * (16777216 + ↑u) * ↑m ≤ ↑r * ↑d
  --> y : 4096 * (16777216 + ↑h) * ↑m ≤ ↑r * (↑d + (↑h - ↑u) * ↑g)
  linarith [lerp_le (r * (d - u * g) - 2 ^ 36 * m) (4096 * m - r * g) l i lin% lin%]
theorem boxD {a u : ℕ → ℝ} {v : ℕ → ℕ → ℝ} {L Q m : ℝ} (K : k ∈ range 6) (hl : ∑ i ∈ range 6, u i = L) (hq : ∑ i ∈ range 6, u i ^ 2 = Q) (U : ∀ i ∈ range 6, 0 ≤ u i ∧ u i ≤ a i ∧ u i ≤ m)
    (V : ∀ i ∈ range 6, ∀ j ∈ (range 6).erase i, a i * u j ≤ a i * v i j ∧ a i * v i j = a j * v j i) : let C i := ∑ j ∈ (range 6).erase i, v i j; let A := ∑ i ∈ range 6, a i - a k; let w := max (L - 2 * m) 0; let B := L - u k; let R := Q - u k ^ 2
    2 * a k * C k + B ^ 2 - R + w * (A - B) ≤ ∑ i ∈ range 6, a i * C i ∧ w * B ≤ B ^ 2 - R ∧ B ^ 2 ≤ 5 * R ∧ 0 ≤ B ∧ a k * B ≤ a k * C k ∧ B ≤ A := by
  intro C A w B R
  --> C : ℕ → ℝ;  A w B R : ℝ
  --> ⊢ 2 * a k * C k + B ^ 2 - R + w * (A - B) ≤ ∑ i ∈ range 6, a i * C i ∧ w * B ≤ B ^ 2 - R ∧ B ^ 2 ≤ 5 * R ∧ 0 ≤ B ∧ a k * B ≤ a k * C k ∧ B ≤ A
  have e : B = ∑ i ∈ (range 6).erase k, u i ∧ R = ∑ i ∈ (range 6).erase k, u i ^ 2 ∧ A = ∑ i ∈ (range 6).erase k, a i := by simp only [sum_erase_eq_sub K, hl, hq, A, B, R, and_self]
  have W i (h : i ∈ (range 6).erase k) := U i (mem_erase.1 h).2
  --> W : ∀ i ∈ (range 6).erase k, 0 ≤ u i ∧ u i ≤ a i ∧ u i ≤ m
  have X i (h : i ∈ (range 6).erase k) : w ≤ B - u i := max_le (by linarith [W i h, U k K, show B = L - u k from rfl]) (sub_nonneg.2 (e.1 ▸ single_le_sum (fun i h => (W i h).1) h))
  have x := sum_le_sum (f := fun i => a k * v k i + B * u i - u i ^ 2 + w * (a i - u i)) (g := fun i => a i * C i) fun i (h : i ∈ (range 6).erase k) => by
    --> i : ℕ;  h : i ∈ (range 6).erase k  ⊢ a k * v k i + B * u i - u i ^ 2 + w * (a i - u i) ≤ a i * C i
    have ⟨p, q⟩ := mem_erase.1 h; have j := mem_erase.2 ⟨p.symm, K⟩; have ⟨b, c, _⟩ := W i h
    --> p : i ≠ k;  q : i ∈ range 6;  j : k ∈ (range 6).erase i;  b : 0 ≤ u i;  c : u i ≤ a i
    --> right✝ : u i ≤ m
    have := single_le_sum (fun j h => sub_nonneg.2 (V i q j h).1) j
    --> this : a i * v i k - a i * u k ≤ ∑ x ∈ (range 6).erase i, (a i * v i x - a i * u x)
    rw [sum_sub_distrib, ← mul_sum, ← mul_sum, sum_erase_eq_sub q (f := u), hl] at this
    --> this : a i * v i k - a i * u k ≤ a i * ∑ i_1 ∈ (range 6).erase i, v i i_1 - a i * (L - u i)
    linear_combination this + mul_le_mul_of_nonneg_left (X i h) (sub_nonneg.2 c) - (V i q k j).2
  --> x : ∑ i ∈ (range 6).erase k, (a k * v k i + B * u i - u i ^ 2 + w * (a i - u i)) ≤ ∑ i ∈ (range 6).erase k, a i * C i
  have y := sum_le_sum fun i h => mul_le_mul_of_nonneg_right (X i h) (W i h).1
  --> y : ∑ i ∈ (range 6).erase k, w * u i ≤ ∑ i ∈ (range 6).erase k, (B - u i) * u i
  simp only [sub_mul, ← sq, sum_add_distrib, sum_sub_distrib, ← mul_sum, ← e.1, ← e.2.1, ← e.2.2] at x y
  --> x : a k * ∑ i ∈ (range 6).erase k, v k i + B ^ 2 - R + w * (A - B) ≤ ∑ i ∈ (range 6).erase k, a i * C i
  --> y : w * B ≤ B ^ 2 - R
  refine ⟨by rw [← add_sum_erase _ _ K]; linear_combination x, y, ?_⟩
  --> ⊢ B ^ 2 ≤ 5 * R ∧ 0 ≤ B ∧ a k * B ≤ a k * C k ∧ B ≤ A
  rw [e.1, e.2.1, e.2.2]
  --> ⊢ (∑ i ∈ (range 6).erase k, u i) ^ 2 ≤ 5 * ∑ i ∈ (range 6).erase k, u i ^ 2 ∧ 0 ≤ ∑ i ∈ (range 6).erase k, u i ∧ a k * ∑ i ∈ (range 6).erase k, u i ≤ a k * C k ∧ ∑ i ∈ (range 6).erase k, u i ≤ ∑ i ∈ (range 6).erase k, a i
  exact ⟨sq_sum_le_card_mul_sum_sq.trans (by simp [card_erase_of_mem K]), sum_nonneg fun i h => (W i h).1, by simp only [C, mul_sum]; exact sum_le_sum fun i h => (V k K i h).1, sum_le_sum fun i h => (W i h).2.1⟩
theorem boxN_ok {D c e μ w σ u a b L Q A C d N : ℝ} (H : w * L ≤ L ^ 2 - Q ∧ L ^ 2 ≤ 5 * Q ∧ 0 ≤ L ∧ a * L ≤ a * C ∧ L ≤ A) (K : c + e * (a + A) + 2 * a * C + L ^ 2 - Q + w * (A - L) ≤ D) (u0 : 0 ≤ u) (ua : u ≤ a) (E : 2 ≤ e ∧ c ≤ e + 1 / 2) (m0 : 0 ≤ μ) (m1 : μ ≤ 1)
    (s0 : 0 ≤ σ) (s1 : σ ≤ e + w) (s2 : σ * μ ≤ c) (d1 : d ≤ 16) (d2 : d ≤ c + e * (u + L) + 2 * u * L + L ^ 2 - Q) (B : b * (μ + A) = a * (μ + C)) (n : μ + A ≤ N) :
    (2 + a) * d ≤ (2 + u) * D ∧ (μ + A) * (d + (σ + 2 * u) * (N - μ - L) + 2 * N * (b - u)) ≤ N * D := by
  have ⟨q1, q2, l0, lc, la⟩ := H; have a0 := u0.trans ua; have M0 : 0 ≤ μ + A := lin%; have := M0.trans n
  --> q1 : w * L ≤ L ^ 2 - Q;  q2 : L ^ 2 ≤ 5 * Q;  l0 : 0 ≤ L;  lc : a * L ≤ a * C;  la : L ≤ A
  --> a0 : 0 ≤ a;  this : 0 ≤ N
  have P {a b c d : ℝ} (h : a ≤ b) (k : c ≤ d) := mul_nonneg (sub_nonneg.2 h) (sub_nonneg.2 k)
  --> P : ∀ {a b c d : ℝ}, a ≤ b → c ≤ d → 0 ≤ (b - a) * (d - c)
  have h : d ≤ (e + 2 * L) * (2 + u) := by
    rcases le_total 8 (e + 2 * L) with h | h; /-> h : 8 ≤ e + 2 * L -/ linarith [P h u0]
    --> h : e + 2 * L ≤ 8
    linarith [P h (lin% : 4 ≤ 4 * L + 3 * e), sq_nonneg (e - 3)]
  have g : 2 * μ ≤ e := lin%
  exact ⟨by linear_combination P h ua + (2 + u) * (K + d2 + 2 * lc + P (s0.trans s1) la), by
    --> ⊢ (μ + A) * (d + (σ + 2 * u) * (N - μ - L) + 2 * N * (b - u)) ≤ N * D
    linear_combination N * (K + 2 * B + P g ua + P s1 la) + (μ + A) * d2 + P n (by linarith [P g u0, P s1 l0] : (σ + 2 * u) * (μ + L) ≤ c + e * (u + L) + 2 * u * L + L ^ 2 - Q)⟩
theorem mLa_bd (md) : mLa md ≤ 4096 * lamR md ∧ 4096 * lamR md ≤ (mLa md + 1 : ℕ) ∧ (lamR md = 1 → mLa md = 4096) := by
  rw [mLa_eq, lamR_def]
  --> ⊢ ↑(mLam md / 4096) ≤ 4096 * (↑(mLam md) / 16777216) ∧ 4096 * (↑(mLam md) / 16777216) ≤ ↑(mLam md / 4096 + 1) ∧ (↑(mLam md) / 16777216 = 1 → mLam md / 4096 = 4096)
  exact ⟨by grw [fl_le]; push_cast; linarith, by grw [← le_fl1]; push_cast; linarith, fun h => by rw [show mLam md = 16777216 by rify; /-> h : ↑(mLam md) / 16777216 = 1  ⊢ ↑(mLam md) = 16777216 -/ linarith]⟩
theorem topLane_ok {lo d x l : ℕ} (st f : ℕ) {K : ℕ → ℕ} {a e : ℕ → ℝ} (hK : ∀ i < 5, K i < 4096) (he : ∑ i ∈ range 5, e i ≤ x) (hl : l ≤ ∑ i ∈ range 5, min (a i) lo) (ha : ∀ i < 5, 0 ≤ e i ∧ (st / 8 ^ i % 8 = 0 → a i ≤ lo + d + e i)) :
    f * 2 ^ 23 + ∑ i ∈ range 5, a i * (if st / 8 ^ i % 8 = 0 then K i else 0 : ℕ) ≤ topLane lo d x l (Pk 4096 5 K + 1152921504606846976 * f) st * (4096 + ∑ i ∈ range 5, a i) := by
  obtain ⟨h, hh⟩ : ∃ h : ℕ → ℕ, ∀ i, (if st / 8 ^ i % 8 = 0 then K i else 0) = h i := ⟨_, fun _ => rfl⟩
  generalize hw : Pk 4096 5 K + _ = w
  --> w : ℕ;  hw : Pk 4096 5 K + 1152921504606846976 * f = w
  --> ⊢ … ≤ ↑(topLane lo d x l w st) * (4096 + ∑ i ∈ range 5, a i)
  have F : w / 1152921504606846976 = f := by have := Pk_lt hK; /-> this : Pk 4096 5 K < 4096 ^ 5 -/ omega
  have E i (l : i < 5) : w / 4096 ^ i % 4096 - st / 8 ^ i % 8 * 4096 = h i := by
    have := hK i l
    --> this : K i < 4096
    rw [show w / 4096 ^ i % 4096 = K i by rw [← Pk_get hK i l, ← hw]; interval_cases i <;> omega, ← hh]; generalize _ % 8 = y; /-> y : ℕ  ⊢ K i - y * 4096 = if y = 0 then K i else 0 -/ split <;> omega
  simp only [all5, Nat.reducePow] at E
  --> E : w / 1 % 4096 - st / 1 % 8 * 4096 = h 0 ∧ w / 4096 % 4096 - st / 8 % 8 * 4096 = h 1 ∧ w / 16777216 % 4096 - st / 64 % 8 * 4096 = h 2 ∧ w / 68719476736 % 4096 - st / 512 % 8 * 4096 = h 3 ∧ w / 281474976710656 % 4096 - st / 4096 % 8 * 4096 = h 4
  simp only [topLane_eq, E, hh, F]; clear E F
  generalize polMean _ _ _ _ = g; generalize hH : max _ (h 4) = H
  --> g H : ℕ;  hH : max (max (max (max (h 0) (h 1)) (h 2)) (h 3)) (h 4) = H
  --> ⊢ ↑f * 2 ^ 23 + ∑ x ∈ range 5, a x * ↑(h x) ≤ ↑(max g ((f * 8388608 + lo * (h 0 + h 1 + h 2 + h 3 + h 4) + d * (h 0 - g + (h 1 - g) + (h 2 - g) + (h 3 - g) + (h 4 - g)) + x * (H - g)) / (4096 + l) + 1)) * (4096 + ∑ i ∈ range 5, a i)
  generalize hq : _ / (4096 + l) = q
  --> q : ℕ
  --> hq : (f * 8388608 + lo * (h 0 + h 1 + h 2 + h 3 + h 4) + d * (h 0 - g + (h 1 - g) + (h 2 - g) + (h 3 - g) + (h 4 - g)) + x * (H - g)) / (4096 + l) = q
  --> ⊢ ↑f * 2 ^ 23 + ∑ x ∈ range 5, a x * ↑(h x) ≤ ↑(max g (q + 1)) * (4096 + ∑ i ∈ range 5, a i)
  generalize hG : max g (q + 1) = G; subst hq
  --> G : ℕ
  --> hG : max g ((f * 8388608 + lo * (h 0 + h 1 + h 2 + h 3 + h 4) + d * (h 0 - g + (h 1 - g) + (h 2 - g) + (h 3 - g) + (h 4 - g)) + x * (H - g)) / (4096 + l) + 1) = G
  --> ⊢ ↑f * 2 ^ 23 + ∑ x ∈ range 5, a x * ↑(h x) ≤ ↑G * (4096 + ∑ i ∈ range 5, a i)
  have ⟨u, v⟩ := max_le_iff.1 hG.le
  --> u : g ≤ G
  --> v : (f * 8388608 + lo * (h 0 + h 1 + h 2 + h 3 + h 4) + d * (h 0 - g + (h 1 - g) + (h 2 - g) + (h 3 - g) + (h 4 - g)) + x * (H - g)) / (4096 + l) + 1 ≤ G
  replace v := ((Nat.div_lt_iff_lt_mul pos%).1 v).le
  --> v : … + x * (H - g) ≤ G * (4096 + l)
  have P i (l : i < 5) : a i * h i ≤ lo * h i + d * (h i - g : ℕ) + e i * (H - g : ℕ) + G * (a i - min (a i) lo) := by
    have ⟨p, q⟩ := ha i l
    --> p : 0 ≤ e i;  q : st / 8 ^ i % 8 = 0 → a i ≤ ↑lo + ↑d + e i
    grw [← show h i ≤ H by rw [← hH]; /-> ⊢ h i ≤ max (max (max (max (h 0) (h 1)) (h 2)) (h 3)) (h 4) -/ interval_cases i <;> simp]
    --> ⊢ a i * ↑(h i) ≤ ↑lo * ↑(h i) + ↑d * ↑(h i - g) + e i * ↑(h i - g) + ↑G * (a i - min (a i) ↑lo)
    rcases le_total (a i) lo with m | m
    --> m : a i ≤ ↑lo
    · rw [min_eq_left m, sub_self, add_assoc, add_assoc]; /-> ⊢ a i * ↑(h i) ≤ ↑lo * ↑(h i) + (↑d * ↑(h i - g) + (e i * ↑(h i - g) + ↑G * 0)) -/ exact le_add_of_le_of_nonneg (by grw [m]) pos%
    --> m : ↑lo ≤ a i
    have := sub_nonneg.2 m; have k := hh i
    --> this : 0 ≤ a i - ↑lo;  k : (if st / 8 ^ i % 8 = 0 then K i else 0) = h i
    grw [min_eq_right m, ← u]; split_ifs at k with z; swap; rw [← k, Nat.cast_zero, mul_zero]; /-> z : ¬st / 8 ^ i % 8 = 0;  k : 0 = h i  ⊢ 0 ≤ ↑lo * 0 + ↑d * ↑(0 - g) + e i * ↑(0 - g) + ↑g * (a i - ↑lo) -/ pos
    --> z : st / 8 ^ i % 8 = 0;  k : K i = h i
    --> ⊢ a i * ↑(h i) ≤ ↑lo * ↑(h i) + ↑d * ↑(h i - g) + e i * ↑(h i - g) + ↑g * (a i - ↑lo)
    linear_combination ((h i - g : ℕ) : ℝ) * q z + mul_le_mul_of_nonneg_left (le_ts (h i) g) this
  have ⟨p0, p1, p2, p3, p4⟩ := all5.1 P
  --> p0 : a 0 * ↑(h 0) ≤ ↑lo * ↑(h 0) + ↑d * ↑(h 0 - g) + e 0 * ↑(H - g) + ↑G * (a 0 - min (a 0) ↑lo)
  --> p1 : a 1 * ↑(h 1) ≤ ↑lo * ↑(h 1) + ↑d * ↑(h 1 - g) + e 1 * ↑(H - g) + ↑G * (a 1 - min (a 1) ↑lo)
  --> p2 : a 2 * ↑(h 2) ≤ ↑lo * ↑(h 2) + ↑d * ↑(h 2 - g) + e 2 * ↑(H - g) + ↑G * (a 2 - min (a 2) ↑lo)
  --> p3 : a 3 * ↑(h 3) ≤ ↑lo * ↑(h 3) + ↑d * ↑(h 3 - g) + e 3 * ↑(H - g) + ↑G * (a 3 - min (a 3) ↑lo)
  --> p4 : a 4 * ↑(h 4) ≤ ↑lo * ↑(h 4) + ↑d * ↑(h 4 - g) + e 4 * ↑(H - g) + ↑G * (a 4 - min (a 4) ↑lo)
  rw [← Nat.cast_le (α := ℝ)] at v; push_cast at v; rw [sum5] at he hl ⊢; rw [sum5]
  --> he : e 0 + e 1 + e 2 + e 3 + e 4 ≤ ↑x
  --> hl : ↑l ≤ min (a 0) ↑lo + min (a 1) ↑lo + min (a 2) ↑lo + min (a 3) ↑lo + min (a 4) ↑lo
  --> v : ↑f * 8388608 + ↑lo * (↑(h 0) + ↑(h 1) + ↑(h 2) + ↑(h 3) + ↑(h 4)) + ↑d * (↑(h 0 - g) + ↑(h 1 - g) + ↑(h 2 - g) + ↑(h 3 - g) + ↑(h 4 - g)) + ↑x * ↑(H - g) ≤ ↑G * (4096 + ↑l)
  --> ⊢ ↑f * 2 ^ 23 + (a 0 * ↑(h 0) + a 1 * ↑(h 1) + a 2 * ↑(h 2) + a 3 * ↑(h 3) + a 4 * ↑(h 4)) ≤ ↑G * (4096 + (a 0 + a 1 + a 2 + a 3 + a 4))
  linear_combination p0 + p1 + p2 + p3 + p4 + v + (G : ℝ) * hl + ((H - g : ℕ) : ℝ) * he
theorem Var.pi_step [Fact Facts] {v c s W p o m r b n st x} {l : ℕ} {κ : ℝ} (S : Var v c s W) (k0 : 0 ≤ κ) (I : Ent W M p k) (d : ty M (p + E (op k)) = 2) (z : ty M p = 0 ∧ c.n2 ≠ 0) (C : Cnt m M o)
    (hr : r = 10 ∨ r < 10 ∧ c.n2 ≤ n + r ∧ c.n2 ≠ 1000) (hn : o - p = E (op k) → n < 2) (hk : ∀ l, n + nrm (o - p) ≤ l → c.r b l ≤ κ) (hq : nrm (o - p) ≤ 250)
    (hs : ∀ i < 5, st / 8 ^ i % 8 = 0 ↔ ty M (p + E ((op k + 1 + i) % 6)) = 0) (hx : ms (Ks v nL 0 k) M p ≤ 4096 * x) (hl : l ≤ ∑ l ∈ range 6, min (4096 * ca s M p l) (cMid v nL 1)) :
    2048 * s.2 b M o p n ≤ κ * topLane (cMid v nL 1) (cMid v nL 0 - cMid v nL 1) x l (at3 (kidWord (cls v) m r k) (o - p)) st := by
  have F (f : ℕ → ℝ) : ∑ l ∈ (range 6).erase (op k), f l = ∑ i ∈ range 5, f ((op k + 1 + i) % 6) := by
    rw [(by decide : ∀ k < 6, (range 6).erase k = (range 5).image fun i => (k + 1 + i) % 6) _ (op_lt k), sum_image fun a => by simp; omega]
  have Z : ca s M p (op k) = 0 := by simp [ca, cv_eq, Live, d]
  have R := S.line b n z.1 C.2.2.1
  --> R : s.2 b M o p n * (1 + c.la * cA s M p) = (if ∃ k < 6, o = p + E k then c.r b (n + 1) else 0) + ∑ k ∈ range 6, ca s M p k * s.2 b ((p, 1) :: M) o (p + E k) (n + 1)
  rw [← sum_erase (a := op k) _ (by simp [Z]), F] at hl R
  --> hl : ↑l ≤ ∑ i ∈ range 5, min (4096 * ca s M p ((op k + 1 + i) % 6)) ↑(cMid v nL 1)
  --> R : … = … + ∑ i ∈ range 5, ca s M p ((op k + 1 + i) % 6) * s.2 b ((p, 1) :: M) o (p + E ((op k + 1 + i) % 6)) (n + 1)
  rw [S.ok.lp.resolve_left z.2, cA, ← sum_erase _ Z, F] at R
  --> R : s.2 b M o p n * (1 + 1 * ∑ i ∈ range 5, ca s M p ((op k + 1 + i) % 6)) = …
  rw [← ms_Ks] at hx; rify at hx; rw [F, ← div_le_iff₀' pos%, sum_div] at hx
  --> hx : ∑ i ∈ range 5, ↑(ms (Kn v nL 0 ((op k + 1 + i) % 6)) M (p + E ((op k + 1 + i) % 6))) / 4096 ≤ ↑x
  have X k : Ext W M p k _ := .inl rfl
  --> X : ∀ (k : ℕ), Ext W M p k ((p, 1) :: M)
  have B := topLane_ok (d := cMid v nL 0 - cMid v nL 1) (K := fun i => hbKid (cls v) m r k (enc (o - p).1) (enc (o - p).2.1) (enc (o - p).2.2) ((op k + 1 + i) % 6)) st (if nrm (o - p) = 1 ∧ o - p ≠ E (op k) then 1 else 0)
    (fun _ _ => by rw [hbKid_eq]; split <;> simp [hb_lt]) hx hl fun i l => ⟨pos%, fun h => by
      --> hl : ↑l✝ ≤ ∑ i ∈ range 5, min (4096 * ca s M p ((op k + 1 + i) % 6)) ↑(cMid v nL 1);  i : ℕ
      --> l : i < 5;  h : st / 8 ^ i % 8 = 0
      --> ⊢ 4096 * ca s M p ((op k + 1 + i) % 6) ≤ ↑(cMid v nL 1) + ↑(cMid v nL 0 - cMid v nL 1) + ↑(ms (Kn v nL 0 ((op k + 1 + i) % 6)) M (p + E ((op k + 1 + i) % 6))) / 4096
      rw [hs i l] at h
      --> h : ty M (p + E ((op k + 1 + i) % 6)) = 0
      grw [← le_ts, ca, cv_eq, if_pos (live_norm z.1 h), (S.kid_bd (S.claim le_rfl) le_rfl I om% (live_norm z.1 h) (X _)).2, Df, cOn_eq, if_pos h]; push_cast; /-> ⊢ 4096 * ((4096 * ↑(cMid v nL 0) + (… + 0)) / 2 ^ 24) ≤ ↑(cMid v nL 1) + (↑(cMid v nL 0) - ↑(cMid v nL 1)) + ↑(ms (Kn v nL 0 ((op k + 1 + i) % 6)) M (p + E ((op k + 1 + i) % 6))) / 4096 -/ linarith only⟩
  simp only [at3, kidWord_eq, opp_op, at_dist (hq.trans om%), at_dir hq (op_lt k), ite_eq_right_iff, one_ne_zero, imp_false, Pk, ne_eq] at B ⊢
  --> ⊢ 2048 * s.2 b M o p n ≤ κ * ↑(topLane (cMid v nL 1) (cMid v nL 0 - cMid v nL 1) x l (∑ x ∈ range 5, 4096 ^ x * hbKid (cls v) m r k (enc (o - p).1) (enc (o - p).2.1) (enc (o - p).2.2) ((op k + 1 + x) % 6) + 1152921504606846976 * if nrm (o - p) = 1 ∧ ¬o - p = E (op k) then 1 else 0) st)
  generalize topLane _ _ _ _ _ _ = G at B ⊢
  --> G : ℕ
  --> B : ↑(if nrm (o - p) = 1 ∧ ¬o - p = E (op k) then 1 else 0) * 2 ^ 23 + ∑ i ∈ range 5, 4096 * ca s M p ((op k + 1 + i) % 6) * ↑(if st / 8 ^ i % 8 = 0 then hbKid (cls v) m r k (enc (o - p).1) (enc (o - p).2.1) (enc (o - p).2.2) ((op k + 1 + i) % 6) else 0) ≤ ↑G * (4096 + ∑ i ∈ range 5, 4096 * ca s M p ((op k + 1 + i) % 6))
  --> ⊢ 2048 * s.2 b M o p n ≤ κ * ↑G
  generalize hU : Finset.sum (M := ℝ) _ _ = U at B
  --> U : ℝ
  --> hU : ∑ i ∈ range 5, 4096 * ca s M p ((op k + 1 + i) % 6) * ↑(if st / 8 ^ i % 8 = 0 then hbKid (cls v) m r k (enc (o - p).1) (enc (o - p).2.1) (enc (o - p).2.2) ((op k + 1 + i) % 6) else 0) = U
  --> B : ↑(if nrm (o - p) = 1 ∧ ¬o - p = E (op k) then 1 else 0) * 2 ^ 23 + U ≤ ↑G * (4096 + ∑ i ∈ range 5, 4096 * ca s M p ((op k + 1 + i) % 6))
  have r2 : 2 ^ 23 * ∑ i ∈ range 5, ca s M p ((op k + 1 + i) % 6) * s.2 b ((p, 1) :: M) o (p + E ((op k + 1 + i) % 6)) (n + 1) ≤ κ * U := by
    rw [← hU, mul_sum, mul_sum]; refine sum_le_sum fun i l => ?_
    --> hl : ↑l✝ ≤ ∑ i ∈ range 5, min (4096 * ca s M p ((op k + 1 + i) % 6)) ↑(cMid v nL 1);  i : ℕ
    --> l : i ∈ range 5
    --> ⊢ 2 ^ 23 * (ca s M p ((op k + 1 + i) % 6) * …) ≤ κ * (4096 * ca s M p ((op k + 1 + i) % 6) * ↑(if st / 8 ^ i % 8 = 0 then hbKid (cls v) m r k (enc (o - p).1) (enc (o - p).2.1) (enc (o - p).2.2) ((op k + 1 + i) % 6) else 0))
    rw [mem_range] at l; simp only [hs i l]
    --> l : i < 5  ⊢ … ≤ κ * (… * ↑(if ty M (p + E ((op k + 1 + i) % 6)) = 0 then … else 0))
    generalize hj : (op k + 1 + i) % 6 = j
    --> j : ℕ;  hj : (op k + 1 + i) % 6 = j
    --> ⊢ 2 ^ 23 * (ca s M p j * s.2 b ((p, 1) :: M) o (p + E j) (n + 1)) ≤ κ * (4096 * ca s M p j * ↑(if ty M (p + E j) = 0 then hbKid (cls v) m r k (enc (o - p).1) (enc (o - p).2.1) (enc (o - p).2.2) j else 0))
    have ⟨l, ne⟩ : j < 6 ∧ j ≠ op k := om%
    have a0 := S.ca0 M p j; have := nrm_sub (o - p) j; rw [sub_sub] at this
    --> a0 : 0 ≤ ca s M p j
    --> this : nrm (o - (p + E j)) ≤ nrm (o - p) + 1 ∧ nrm (o - p) ≤ nrm (o - (p + E j)) + 1
    split_ifs with t; swap; /-> t : ¬ty M (p + E j) = 0  ⊢ 2 ^ 23 * (ca s M p j * s.2 b ((p, 1) :: M) o (p + E j) (n + 1)) ≤ κ * (4096 * ca s M p j * ↑0) -/ simp [S.pz (.inl ((X j).ty1 l ▸ t))]
    --> t : ty M (p + E j) = 0
    --> ⊢ … ≤ κ * (4096 * ca s M p j * ↑(hbKid (cls v) m r k (enc (o - p).1) (enc (o - p).2.1) (enc (o - p).2.2) j))
    have u : o - p ≠ E j := fun e => by simp [← e, C.2.1] at t
    have w : o - p ≠ 0 := sub_ne_zero.2 fun e => by simp [← e, C.2.1] at z
    have := S.pi_le (n := n + 1) (r := if r = 10 then r else r - 1) k0 ((X j).ent I l) ty_back (Cnt_iff.1 (C.step z.1)) om% om% (by split <;> omega) (by simp [E_op, ← sub_sub, w]) fun l h => hk l om%
    --> this : 2048 * s.2 b ((p, 1) :: M) o (p + E j) (n + 1) ≤ κ * ↑(Hb (cls v + 2 * 0) (if nrm (o - p) = 2 ∧ m < 5 then m + 1 else m) (if r = 10 then r else r - 1) j (o - (p + E j)))
    simp only [hbKid_eq, opp_op, at_dir hq l, at_sub hq l, at_dist (hq.trans om%), ne, u, if_false, zero_ne_one, or_self, Hb, at3, mul_zero, add_zero, ← sub_sub] at this ⊢
    --> this : … ≤ κ * ↑(hb (cls v) … (if r = 10 then r else r - 1) j (enc (o - p - E j).1) (enc (o - p - E j).2.1) (enc (o - p - E j).2.2))
    --> ⊢ … ≤ κ * (4096 * ca s M p j * ↑(hb (cls v) (if nrm (o - p) = 2 ∧ m < 5 then m + 1 else m) (if r = 10 then r else r - 1) j (enc (o - p - E j).1) (enc (o - p - E j).2.1) (enc (o - p - E j).2.2)))
    linear_combination 4096 * ca s M p j * this
  have r1 := rew_le k0 hn hk
  --> r1 : (if ∃ k < 6, o = p + E k then c.r b (n + 1) else 0) * 2048 ≤ κ * if nrm (o - p) = 1 ∧ o - p ≠ E (op k) then 2048 else 0
  rw [← mul_sum] at B
  --> B : … ≤ ↑G * (4096 + 4096 * ∑ i ∈ range 5, ca s M p ((op k + 1 + i) % 6))
  have A0 := sum_nonneg (s := range 5) fun i _ => S.ca0 M p ((op k + 1 + i) % 6)
  --> A0 : 0 ≤ ∑ i ∈ range 5, ca s M p ((op k + 1 + i) % 6)
  refine le_of_mul_le_mul_right ?_ (add_pos_of_pos_of_nonneg one_pos A0)
  --> ⊢ 2048 * s.2 b M o p n * (1 + ∑ i ∈ range 5, ca s M p ((op k + 1 + i) % 6)) ≤ κ * ↑G * (1 + ∑ i ∈ range 5, ca s M p ((op k + 1 + i) % 6))
  rw [show ∀ (P) [Decidable P], (if P then 2048 else 0 : ℝ) = 2048 * (if P then 1 else 0 : ℕ) by simp] at r1
  --> r1 : … ≤ κ * (2048 * ↑(if nrm (o - p) = 1 ∧ o - p ≠ E (op k) then 1 else 0))
  linear_combination 2048 * R + r1 + r2 / 4096 + κ / 4096 * B
namespace Sg
variable [Fact Facts] (S : Sg) (t)
def l6 (w k : ℕ) := if k < 5 then lane w k else (1 - gAx S.g) * lane w 0
def D := (1 + if kindOf S.P.nw = 1 then 0 else lamR S.P.md * sm S.P.nw (S.y t)) * (2 / S.x t + lamR S.P.md)
def Mq (k : ℕ) := muR S.P.md + lamR S.P.md * (sm S.P.nw (S.y t) - S.y t k)
def nq (j : ℕ) := if j / 5 = 1 then (2 + lamR S.P.md * S.y t (j % 5 + 5)) * S.Mq t (j % 5) else 2 + lamR S.P.md * S.y t (j % 5)
def Wd (M : Mk Z3) := S.s = 0 ∨ (∃ i < 6, Live S.M 0 i ∧ ty S.M (0 + E i) ≠ 0) ∨ Nar S.M 0 M
theorem wd0 {S : Sg} : S.Wd ((0, 1) :: S.M) := .inr (.inr (.inl rfl))
namespace Good
variable {S t} (G : S.Good) (T : t ∈ Set.Icc 0 1)
include G T
theorem lane_live (l : k < 5) (X : Ext (S.s % 4 ≠ 2) S.M 0 k M) (n : S.Wd M) (L : Live S.M 0 k) : lowSum S.P.v #(fwd S.M k) (fwk S.M k) (lane (S.P.sc 3) k / 4) ≤ ∑ l ∈ range 6, min (4096 * ca (S.f t) M (0 + E k) l) (cMid S.P.v nL 1) ∧
    lane S.P.lw k ≤ 2048 * cv (S.f t) S.M M 0 k ∧ 2048 * cv (S.f t) S.M M 0 k ≤ lane S.P.hw k := by
  have w : wide S.P.v S.P.s S.P.rw = cWide S.P.v ∨ Nar S.M 0 M := (or_assoc.2 n).imp_left fun n => (wide_eq ..).trans <| if_neg fun ⟨a, b⟩ => by
    --> n : S.s = 0 ∨ ∃ i < 6, Live S.M 0 i ∧ ty S.M (0 + E i) ≠ 0
    --> x✝ : 0 < S.P.s ∧ max (max (max (max (S.P.rw / 1 % 4096) (S.P.rw / 4096 % 4096)) (S.P.rw / 16777216 % 4096)) (S.P.rw / 68719476736 % 4096)) (S.P.rw / 281474976710656 % 4096) < 256
    --> a : 0 < S.P.s
    --> b : max (max (max (max (S.P.rw / 1 % 4096) (S.P.rw / 4096 % 4096)) (S.P.rw / 16777216 % 4096)) (S.P.rw / 68719476736 % 4096)) (S.P.rw / 281474976710656 % 4096) < 256
    --> ⊢ False
    obtain ⟨i, l, L, z⟩ := n.resolve_left a.ne'
    --> i : ℕ;  l : i < 6;  L : Live S.M 0 i;  z : ty S.M (0 + E i) ≠ 0
    replace l : i < 5 := lt_of_le_of_ne om% (by rintro rfl; have := G.root; split at this; simp [this, ty] at z; /-> l : 5 < 6;  L : Live S.M 0 5;  z : ty S.M (0 + E 5) ≠ 0;  h✝ : ¬gAx S.g = 0;  this : ¬Live S.M 0 5 -/ exact this L)
    replace b : ∀ i < 5, lane S.P.rw i < 256 := by simpa only [all5, lane_lit, max_lt_iff, and_assoc] using b
    have := b i l; have := G.row l; have := (G.tidy.ds 0 i).2.2 L.1; /-> this✝¹ : lane S.P.rw i < 256;  this✝ : lane S.P.rw i = #(fwd S.M i) + 8 * fwk S.M i + 64 * DS S.M 0 i;  this : DS S.M 0 i / 4 = ty S.M (0 + E i) -/ omega
  simpa [fwk, G.lanes l, cv_eq, eq_true L] using (G.var T).lanes G.ent om% L X (fun q => (G.tidy.ty2 q).1) (D := fwd S.M k) (by simp [fwd]) (fun g => lane (S.P.sc (g + 2) + 281543712968705 * ((1 - g) * wide S.P.v S.P.s S.P.rw)) k / 4) fun g i =>
    G.zbound l i (by rw [wide_eq]; split <;> simp) X (by interval_cases g; simpa using w; /-> g : ℕ;  i : 1 < 2  ⊢ 1 = 1 ∨ (1 - 1) * wide S.P.v S.P.s S.P.rw = cWide S.P.v ∨ Nar S.M 0 M -/ simp)
theorem lane_bd (l : k < 5) (X : Ext (S.s % 4 ≠ 2) S.M 0 k M) (n : S.Wd M) : lane S.P.lw k ≤ 2048 * cv (S.f t) S.M M 0 k ∧ 2048 * cv (S.f t) S.M M 0 k ≤ lane S.P.hw k := by
  by_cases L : Live S.M 0 k; /-> L : Live S.M 0 k -/ exact (G.lane_live T l X n L).2
  --> L : ¬Live S.M 0 k
  simp only [G.lanes l, cv_eq, if_neg L]; /-> ⊢ ↑0 ≤ 2048 * 0 ∧ 2048 * 0 ≤ ↑0 -/ simp
theorem yx_le {κ} (z : ty S.M 0 = 0) (l : k < 5) (R : S.Rw t κ) : 2048 * S.yp t (S.s % 4 = 2) k ≤ κ * lane S.P.tx k := by
  have Y := G.yp_le T z l R
  --> Y : 2048 * yp t S (decide (S.s % 4 = 2)) k ≤ κ * ↑(lane S.P.tw k)
  rw [Pos.tx, tight_eq]; split_ifs with h; /-> h : S.P.tw = 0 ∨ sLen S.P.s1 < minLen ∨ 14 < sDist S.P.s1  ⊢ 2048 * yp t S (decide (S.s % 4 = 2)) k ≤ κ * ↑(lane S.P.tw k) -/ exact Y
  --> h : ¬(S.P.tw = 0 ∨ sLen S.P.s1 < minLen ∨ 14 < sDist S.P.s1)
  --> ⊢ … ≤ κ * ↑(lane (tighter S.P.v (kidsAt (cls S.P.v) (sC S.P.s1) (min (mN2 S.P.md - sLen S.P.s1) 10) (sX S.P.s1) (sY S.P.s1) (sZ S.P.s1)) (LAYER (S.P.v * 4 + 0)) (LAYER (S.P.v * 4 + 1)) (LAYER (S.P.v * 4 + 2)) (LAYER (S.P.v * 4 + 3)) S.P.tw (S.P.sc 0) (S.P.sc 1) S.P.rw (S.P.sc 2) (S.P.sc 3)) k)
  generalize hi : kidsAt _ _ _ _ _ _ = i
  --> i : ℕ
  --> hi : kidsAt (cls S.P.v) (sC S.P.s1) (min (mN2 S.P.md - sLen S.P.s1) 10) (sX S.P.s1) (sY S.P.s1) (sZ S.P.s1) = i
  --> ⊢ … ≤ κ * ↑(lane (tighter S.P.v i (LAYER (S.P.v * 4 + 0)) (LAYER (S.P.v * 4 + 1)) (LAYER (S.P.v * 4 + 2)) (LAYER (S.P.v * 4 + 3)) S.P.tw (S.P.sc 0) (S.P.sc 1) S.P.rw (S.P.sc 2) (S.P.sc 3)) k)
  simp only [LAYER_eq, Nat.mul_add_mod_of_lt, Nat.reduceLT, Nat.reduceEqDiff, if_true, if_false, show ∀ i < 4, (S.P.v * 4 + i) / 4 = S.P.v by omega]
  --> ⊢ … ≤ κ * ↑(lane (tighter S.P.v i (cMid S.P.v nL 1) (cMid S.P.v nL 0 - cMid S.P.v nL 1) (cExt S.P.v 0) (unit S.P.v 0) S.P.tw (S.P.sc 0) (S.P.sc 1) S.P.rw (S.P.sc 2) (S.P.sc 3)) k)
  rw [lane_Pk (fun k => if lane S.P.tw k = 0 ∨ 64 ≤ lane S.P.rw k then lane S.P.tw k else min (lane S.P.tw k) (topLane (cMid S.P.v nL 1) (cMid S.P.v nL 0 - cMid S.P.v nL 1) (cExt S.P.v 0 + (lane (S.P.sc 2) k / 4 + 1) * unit S.P.v 0)
    (LSUM (S.P.v * 65536 + lane S.P.rw k * 1024 + lane (S.P.sc 3) k / 4)) (KIDS (i + k)) (Pk 8 6 (DK (DS S.M) k) % 32768))) (by simp only [tighter_eq, Pk_five, lane_lit, G.stars]) (fun _ _ => by split <;> simp [lane_lt]) l]
  --> ⊢ … ≤ κ * ↑(if lane S.P.tw k = 0 ∨ 64 ≤ lane S.P.rw k then lane S.P.tw k else min (lane S.P.tw k) (topLane (cMid S.P.v nL 1) (cMid S.P.v nL 0 - cMid S.P.v nL 1) (cExt S.P.v 0 + (lane (S.P.sc 2) k / 4 + 1) * unit S.P.v 0) (LSUM (S.P.v * 65536 + lane S.P.rw k * 1024 + lane (S.P.sc 3) k / 4)) (KIDS (i + k)) (Pk 8 6 (DK (DS S.M) k) % 32768)))
  split_ifs with w; /-> w : lane S.P.tw k = 0 ∨ 64 ≤ lane S.P.rw k  ⊢ 2048 * yp t S (decide (S.s % 4 = 2)) k ≤ κ * ↑(lane S.P.tw k) -/ exact Y
  --> w : ¬(lane S.P.tw k = 0 ∨ 64 ≤ lane S.P.rw k)  ⊢ … ≤ κ * ↑(min (lane S.P.tw k) …)
  rw [min_def]; split; /-> h✝ : lane S.P.tw k ≤ topLane (cMid S.P.v nL 1) (cMid S.P.v nL 0 - cMid S.P.v nL 1) (cExt S.P.v 0 + (lane (S.P.sc 2) k / 4 + 1) * unit S.P.v 0) (LSUM (S.P.v * 65536 + lane S.P.rw k * 1024 + lane (S.P.sc 3) k / 4)) (KIDS (i + k)) (Pk 8 6 (DK (DS S.M) k) % 32768)  ⊢ 2048 * yp t S (decide (S.s % 4 = 2)) k ≤ κ * ↑(lane S.P.tw k) -/ exact Y
  --> h✝ : ¬lane S.P.tw k ≤ topLane (cMid S.P.v nL 1) (cMid S.P.v nL 0 - cMid S.P.v nL 1) (cExt S.P.v 0 + (lane (S.P.sc 2) k / 4 + 1) * unit S.P.v 0) (LSUM (S.P.v * 65536 + lane S.P.rw k * 1024 + lane (S.P.sc 3) k / 4)) (KIDS (i + k)) (Pk 8 6 (DK (DS S.M) k) % 32768)
  --> ⊢ 2048 * yp t S (decide (S.s % 4 = 2)) k ≤ κ * ↑(topLane (cMid S.P.v nL 1) (cMid S.P.v nL 0 - cMid S.P.v nL 1) (cExt S.P.v 0 + (lane (S.P.sc 2) k / 4 + 1) * unit S.P.v 0) (LSUM (S.P.v * 65536 + lane S.P.rw k * 1024 + lane (S.P.sc 3) k / 4)) (KIDS (i + k)) (Pk 8 6 (DK (DS S.M) k) % 32768))
  have r := G.row l; have := G.tidy.fw k; have := lane_lt (S.P.sc 3) k
  --> r : lane S.P.rw k = #(fwd S.M k) + 8 * fwk S.M k + 64 * DS S.M 0 k
  --> this✝ : fwk S.M k + #({l ∈ fwd S.M k | ty S.M (E k + E l) = 0}) = #(fwd S.M k) ∧ #(fwd S.M k) ≤ 5
  --> this : lane (S.P.sc 3) k < 4096
  have d : DS S.M 0 k = 0 := om%
  have y := (G.ds0 z).1 d
  --> y : ty S.M (0 + E k) = 0
  have n : mN2 S.P.md ≠ 0 := fun e => h (.inl (by rw [Pos.tw, tops_eq, if_pos e]))
  have ⟨_, a, b, c, _, _⟩ := G.s1 z; have := G.dep; have := nrm_sub S.o k
  --> left✝¹ : S.P.s1 % 4 = if S.s = 0 then 1 else S.s % 4;  a : sLen S.P.s1 = sLen S.s + 1
  --> b : org S.P.s1 = S.o;  c : Cnt (sC S.P.s1) ((0, 1) :: S.M) S.o;  left✝ : nrm S.o ≤ gD S.g
  --> right✝ : sLen S.s ≤ gD S.g;  this✝ : gD S.g < 240
  --> this : nrm (S.o - E k) ≤ nrm S.o + 1 ∧ nrm S.o ≤ nrm (S.o - E k) + 1
  replace h : sDist S.P.s1 ≤ 14 := om%
  have q : nrm S.o ≤ 14 := by rwa [← b, ← sDist_nrm]
  have X : Ext (S.s % 4 ≠ 2) S.M 0 k _ := .inl rfl
  --> X : Ext (S.s % 4 ≠ 2) S.M 0 k ((0, 1) :: S.M)
  refine ((G.var T).pi_step (r := min (mN2 S.P.md - (sLen S.s + 1)) 10) (st := Pk 8 6 (DK (DS S.M) k) % 32768) R.1 (X.ent G.ent om%) ty_back ⟨(X.ty1 om%).trans y, n⟩ c (by simp only [mpar, Pos.md, Pg]; omega) (G.first z) (R.le k) (by rw [zero_add]; /-> ⊢ nrm (S.o - E k) ≤ 250 -/ omega)
    (fun i m => ?_) (G.zbound (g := 0) l om% (Nat.zero_le _) X (.inr (.inr (.inl rfl)))) (G.lane_live T l X wd0 (live_norm z y)).1).trans_eq ?_
  --> hi : kidsAt (cls S.P.v) (sC S.P.s1) (min (mN2 S.P.md - sLen S.P.s1) 10) (sX S.P.s1) (sY S.P.s1) (sZ S.P.s1) = i✝
  --> h✝ : ¬lane S.P.tw k ≤ topLane (cMid S.P.v nL 1) (cMid S.P.v nL 0 - cMid S.P.v nL 1) … … (KIDS (i✝ + k)) (Pk 8 6 (DK (DS S.M) k) % 32768)
  --> m : i < 5
  --> ⊢ Pk 8 6 (DK (DS S.M) k) % 32768 / 8 ^ i % 8 = 0 ↔ ty ((0, 1) :: S.M) (0 + E k + E ((op k + 1 + i) % 6)) = 0
  · have := op_lt k
    --> this : op k < 6
    rw [G.tidy.get k i m, DK, if_neg l.ne, Nat.mod_eq_of_lt l, (X.ty2 om% (by simp; clear * - m this; omega)).1]
    --> ⊢ DS S.M (E k) ((op k + 1 + i) % 6) = 0 ↔ ty S.M (0 + E k + E ((op k + 1 + i) % 6)) = 0
    rw [zero_add] at y ⊢
    --> y : ty S.M (E k) = 0
    --> ⊢ DS S.M (E k) ((op k + 1 + i) % 6) = 0 ↔ ty S.M (E k + E ((op k + 1 + i) % 6)) = 0
    have ⟨_, v, u⟩ := G.tidy.ds (E k) ((op k + 1 + i) % 6)
    --> left✝ : DS S.M (E k) ((op k + 1 + i) % 6) < 8
    --> v : Live S.M (E k) ((op k + 1 + i) % 6) ↔ DS S.M (E k) ((op k + 1 + i) % 6) % 4 = 0
    --> u : ty S.M (E k + E ((op k + 1 + i) % 6)) ≠ 2 → DS S.M (E k) ((op k + 1 + i) % 6) / 4 = ty S.M (E k + E ((op k + 1 + i) % 6))
    exact ⟨fun e => by rw [← u (v.2 (by rw [e])).1, e], fun e => by replace v := v.1 (live_norm y e); clear * - u v e; /-> e : ty S.M (E k + E ((op k + 1 + i) % 6)) = 0;  v : DS S.M (E k) ((op k + 1 + i) % 6) % 4 = 0  ⊢ DS S.M (E k) ((op k + 1 + i) % 6) = 0 -/ omega⟩
  --> ⊢ κ * ↑(topLane (cMid S.P.v nL 1) (cMid S.P.v nL 0 - cMid S.P.v nL 1) (cExt S.P.v 0 + (lane (S.P.sc (0 + 2) + 281543712968705 * 0) k / 4 + 1) * unit S.P.v 0) (lowSum S.P.v (#(fwd S.M k)) (fwk S.M k) (lane (S.P.sc 3) k / 4)) (at3 (kidWord (cls S.P.v) (sC S.P.s1) (min (mN2 S.P.md - (sLen S.s + 1)) 10) k) (S.o - (0 + E k))) (Pk 8 6 (DK (DS S.M) k) % 32768)) = …
  simp only [mul_zero, add_zero, Nat.zero_add]; refine congrArg _ (congrArg _ (congrFun (congrArg₂ _ ?_ ?_) _))
  --> ⊢ lowSum S.P.v (#(fwd S.M k)) (fwk S.M k) (lane (S.P.sc 3) k / 4) = LSUM …
  · rw [LSUM_eq, r, d]; /-> ⊢ … = lowSum ((S.P.v * 65536 + (#(fwd S.M k) + 8 * fwk S.M k + 64 * 0) * 1024 + lane (S.P.sc 3) k / 4) / 65536) ((S.P.v * 65536 + (#(fwd S.M k) + 8 * fwk S.M k + 64 * 0) * 1024 + lane (S.P.sc 3) k / 4) / 1024 % 8) ((S.P.v * 65536 + (#(fwd S.M k) + 8 * fwk S.M k + 64 * 0) * 1024 + lane (S.P.sc 3) k / 4) / 8192 % 8) ((S.P.v * 65536 + (#(fwd S.M k) + 8 * fwk S.M k + 64 * 0) * 1024 + lane (S.P.sc 3) k / 4) % 1024) -/ congrm lowSum ?_ ?_ ?_ ?_ <;> omega
  --> ⊢ at3 … (S.o - (0 + E k)) = KIDS (i + k)
  have ⟨e1, e2, e3⟩ := at_sub (q := S.o) (k := k) om% om%
  --> e1 : enc S.o.1 + 1 - dX k = enc (S.o - E k).1;  e2 : enc S.o.2.1 + 1 - dY k = enc (S.o - E k).2.1
  --> e3 : enc S.o.2.2 + 1 - dZ k = enc (S.o - E k).2.2
  rw [zero_add, at3, ← e1, ← e2, ← e3, ← kidOf_eq, ← hi, ← b, a]; simp only [org, enc, sub_add_cancel, Int.toNat_natCast]
  --> ⊢ kidOf (cls S.P.v) (sC S.P.s1) … k (sX S.P.s1) (sY S.P.s1) (sZ S.P.s1) = KIDS (kidsAt (cls S.P.v) (sC S.P.s1) (min (mN2 S.P.md - (sLen S.s + 1)) 10) (sX S.P.s1) (sY S.P.s1) (sZ S.P.s1) + k)
  rw [sDist_eq] at h; have c6 := c.1; have v := (fact2 _ G.vlt).2.2.2.2.1; clear * - h c6 v l
  --> h : dist3 (sX S.P.s1) (sY S.P.s1) (sZ S.P.s1) ≤ 14;  c6 : sC S.P.s1 < 6;  v : cls S.P.v < 2
  have f := dist3_eq .. ▸ h
  --> f : adiff (sX S.P.s1) 256 + adiff (sY S.P.s1) 256 + adiff (sZ S.P.s1) 256 ≤ 14
  have g a (h : adiff a 256 ≤ 14) : ∃ x < 29, a = x + 242 := ⟨a - 242, by rw [adiff_eq] at h; /-> a : ℕ;  h : max a 256 - min a 256 ≤ 14  ⊢ a - 242 < 29 ∧ a = a - 242 + 242 -/ omega⟩
  obtain ⟨x, i, X⟩ := g (sX S.P.s1) om%; obtain ⟨y, j, Y⟩ := g (sY S.P.s1) om%; obtain ⟨z, m, Z⟩ := g (sZ S.P.s1) om%
  --> x : ℕ;  i : x < 29;  X : sX S.P.s1 = x + 242;  y : ℕ;  j : y < 29;  Y : sY S.P.s1 = y + 242;  z : ℕ
  --> m : z < 29;  Z : sZ S.P.s1 = z + 242
  rw [X, Y, Z] at h ⊢
  --> h : dist3 (x + 242) (y + 242) (z + 242) ≤ 14
  --> ⊢ kidOf (cls S.P.v) (sC S.P.s1) … k (x + 242) (y + 242) (z + 242) = KIDS (kidsAt (cls S.P.v) (sC S.P.s1) … (x + 242) (y + 242) (z + 242) + k)
  symm; /-> ⊢ … = kidOf (cls S.P.v) (sC S.P.s1) (min (mN2 S.P.md - (sLen S.s + 1)) 10) k (x + 242) (y + 242) (z + 242) -/ exact (fact12 x i y j z m).resolve_left h.not_gt _ v _ c6 (min (mN2 S.P.md - (sLen S.s + 1)) 10) (Nat.lt_succ_of_le (min_le_right ..)) _ l
theorem rw_lin {tm} (h : linT tm S.s S.P.md ≠ 0) : S.Rw t t ∧ topScale S.P.md S.s = 8192 ∧ ¬tm < 9223372036854775808 := by
  rw [linT_eq, ite_ne_right_iff] at h
  --> h : (9223372036854775808 ≤ tm ∧ S.s % 4 ≠ 2 ∧ mN1 S.P.md ≤ if S.s = 0 then 3 else max 3 (sLen S.s + sDist S.s)) ∧ 1 ≠ 0
  obtain ⟨⟨a, b, c⟩, -⟩ := h
  --> a : 9223372036854775808 ≤ tm;  b : S.s % 4 ≠ 2
  --> c : mN1 S.P.md ≤ if S.s = 0 then 3 else max 3 (sLen S.s + sDist S.s)
  refine ⟨⟨T.1, fun n i => ?_⟩, by rw [topScale_eq, if_neg b], om%⟩
  --> n : ℕ;  i : S.s ≠ 0 → sLen S.s + sDist S.s ≤ n  ⊢ (mpar (gM S.g) t).r (decide (S.s % 4 = 2)) n ≤ t
  simp only [Par.r, b, decide_false, mpar, Pos.md, Pg, Bool.false_eq_true, if_false] at c ⊢
  --> c : mN1 (MODEL (gM S.g)) ≤ if S.s = 0 then 3 else max 3 (sLen S.s + sDist S.s)
  --> ⊢ (if n ≤ 2 ∨ mN2 (MODEL (gM S.g)) < n ∧ mN2 (MODEL (gM S.g)) ≠ 1000 then 0 else if n < mN1 (MODEL (gM S.g)) then 1 else t) ≤ t
  split_ifs at c ⊢ <;> first | exact T.1 | rfl | omega
theorem l6_bd (l : k < 6) (X : Ext (S.s % 4 ≠ 2) S.M 0 k M) (n : S.Wd M) : S.l6 S.P.lw k / 2048 ≤ cv (S.f t) S.M M 0 k ∧ cv (S.f t) S.M M 0 k ≤ S.l6 S.P.hw k / 2048 := by
  rw [div_le_iff₀' pos%, le_div_iff₀' pos%]
  --> ⊢ ↑(S.l6 S.P.lw k) ≤ 2048 * cv (f t S) S.M M 0 k ∧ 2048 * cv (f t S) S.M M 0 k ≤ ↑(S.l6 S.P.hw k)
  unfold l6; split; /-> h✝ : k < 5  ⊢ ↑(lane S.P.lw k) ≤ 2048 * cv (f t S) S.M M 0 k ∧ 2048 * cv (f t S) S.M M 0 k ≤ ↑(lane S.P.hw k) -/ exact G.lane_bd T ‹_› X n
  --> h✝ : ¬k < 5
  --> ⊢ ↑((1 - gAx S.g) * lane S.P.lw 0) ≤ 2048 * cv (f t S) S.M M 0 k ∧ 2048 * cv (f t S) S.M M 0 k ≤ ↑((1 - gAx S.g) * lane S.P.hw 0)
  obtain rfl : k = 5 := om%
  --> ⊢ ↑((1 - gAx S.g) * lane S.P.lw 0) ≤ 2048 * cv (f t S) S.M M 0 5 ∧ 2048 * cv (f t S) S.M M 0 5 ≤ ↑((1 - gAx S.g) * lane S.P.hw 0)
  have r := G.root
  --> r : if gAx S.g = 0 then S.M = [] else ¬Live S.M 0 5
  split_ifs at r with z; swap; rw [cv_eq, if_neg r]; /-> z : ¬gAx S.g = 0;  r : ¬Live S.M 0 5  ⊢ ↑((1 - gAx S.g) * lane S.P.lw 0) ≤ 2048 * 0 ∧ 2048 * 0 ≤ ↑((1 - gAx S.g) * lane S.P.hw 0) -/ simp [show 1 - gAx S.g = 0 by omega]
  --> z : gAx S.g = 0;  r : S.M = []
  obtain ⟨N, Y, e⟩ : ∃ N, Ext (S.s % 4 ≠ 2) S.M 0 0 N ∧ mv 5 (E 5) M = mv 0 (E 0) N := by
    clear n; rw [r] at X ⊢
    --> X : Ext (S.s % 4 ≠ 2) [] 0 5 M  ⊢ ∃ N, Ext (S.s % 4 ≠ 2) [] 0 0 N ∧ mv 5 (E 5) M = mv 0 (E 0) N
    rcases X with rfl | ⟨rfl, w⟩ | ⟨j, a, b, rfl⟩
    --> ⊢ ∃ N, Ext (S.s % 4 ≠ 2) [] 0 0 N ∧ mv 5 (E 5) [(0, 1)] = mv 0 (E 0) N
    refine ⟨_, .inl rfl, by decide⟩; /-> w : S.s % 4 ≠ 2  ⊢ ∃ N, Ext (S.s % 4 ≠ 2) [] 0 0 N ∧ mv 5 (E 5) [(0, 5 + 2)] = mv 0 (E 0) N -/ refine ⟨_, .inr (.inl ⟨rfl, w⟩), by decide⟩
    --> j : ℕ;  a : j < 6;  b : j ≠ 5
    --> ⊢ ∃ N, Ext (S.s % 4 ≠ 2) [] 0 0 N ∧ mv 5 (E 5) (shf [(0, 1)] (0 + E j)) = mv 0 (E 0) N
    refine ⟨_, .inr (.inr ⟨rd 5 j, ?_, ?_, rfl⟩), ?_⟩ <;> revert j <;> decide
  have := G.lane_bd T om% Y (.inl (by_contra fun h => by simpa [r, ty] using (G.line h).2.2.1.2.1))
  --> this : ↑(lane S.P.lw 0) ≤ 2048 * cv (f t S) S.M N 0 0 ∧ 2048 * cv (f t S) S.M N 0 0 ≤ ↑(lane S.P.hw 0)
  rw [cv_eq, ← (G.var T).ix (E 5) _ _ l, e]; rw [cv_eq, ← (G.var T).ix (k := 0) (E 0) _ _ om%] at this
  --> this : (↑(lane S.P.lw 0) ≤ 2048 * if Live S.M 0 0 then (sol (gM S.g) t).1 (mv 0 (E 0) N) ((rot 0) (0 + E 0 - E 0)) else 0) ∧ (2048 * if Live S.M 0 0 then (sol (gM S.g) t).1 (mv 0 (E 0) N) ((rot 0) (0 + E 0 - E 0)) else 0) ≤ ↑(lane S.P.hw 0)
  --> ⊢ (↑((1 - gAx S.g) * lane S.P.lw 0) ≤ 2048 * if Live S.M 0 5 then (sol (gM S.g) t).1 (mv 0 (E 0) N) ((rot 5) (0 + E 5 - E 5)) else 0) ∧ (2048 * if Live S.M 0 5 then (sol (gM S.g) t).1 (mv 0 (E 0) N) ((rot 5) (0 + E 5 - E 5)) else 0) ≤ ↑((1 - gAx S.g) * lane S.P.hw 0)
  simpa [r, z, Live, Opn, ty] using this
variable (D : gD S.g < 239)
include D
theorem y_in (l : j < 15) (n : mult S.P.nw j ≠ 0) : if j < 10 then lane S.P.lw (j % 5) ≤ 2048 * S.y t j ∧ 2048 * S.y t j ≤ lane S.P.hw (j % 5) else S.y t j ≤ (lane S.P.tx (j % 5) * topScale S.P.md S.s : ℕ) / 2 ^ 24 := by
  have C : S.Can j := ⟨D, .inl ⟨l, n⟩⟩
  have := (G.can C).2
  --> this : j ≤ 15 ∧ (5 ≤ j → ty S.M 0 = 0) ∧ (j / 5 % 2 = 1 → S.s = 0) ∧ (10 ≤ j → ty S.M (0 + E (j % 5)) = 0 ∧ mN2 S.P.md ≠ 0) ∧ (j = 15 → gFlag S.g = 0)
  simp only [y, if_neg n, G.val_kid T C, l.ne, or_false]; split; swap; push_cast; /-> h✝ : ¬j < 10  ⊢ yp t S (decide (S.s % 4 = 2)) (j % 5) ≤ ↑(lane S.P.tx (j % 5)) * ↑(topScale S.P.md S.s) / 2 ^ 24 -/ linarith [G.yx_le (k := j % 5) T om% om% (G.rw_top T)]
  --> h✝ : j < 10
  --> ⊢ ↑(lane S.P.lw (j % 5)) ≤ 2048 * cv (f t S) S.M ((0, if j / 5 = 1 then j % 5 + 2 else 1) :: S.M) 0 (j % 5) ∧ 2048 * cv (f t S) S.M ((0, if j / 5 = 1 then j % 5 + 2 else 1) :: S.M) 0 (j % 5) ≤ ↑(lane S.P.hw (j % 5))
  exact G.lane_bd T om% (by split; exacts [.inr (.inl ⟨rfl, om%⟩), .inl rfl]) (by split; /-> h✝ : j / 5 = 1  ⊢ S.Wd ((0, j % 5 + 2) :: S.M) -/ exacts [.inl om%, wd0])
theorem sm_nn : 0 ≤ sm S.P.nw (S.y t) ∧ ∀ k < 5, mult S.P.nw k ≠ 0 → 0 ≤ sm S.P.nw (S.y t) - S.y t k := by
  simpa [sm] using sm_mono (n := S.P.nw) fun k l _ => (G.y_bd (j := k) T D om%).1
theorem D_eq : 0 < S.x t ∧ 0 < S.D t ∧ S.D t = if kindOf S.P.nw = 1 then 2 * (muR S.P.md + lamR S.P.md * sm S.P.nw (S.y t)) + lamR S.P.md else
    (2 + lamR S.P.md) * (1 + lamR S.P.md * sm S.P.nw (S.y t)) + lamR S.P.md ^ 2 * ∑ k ∈ range 6, ca (S.f t) S.M 0 k * (cC (S.f t) S.M 0 k - (S.f t).2 false ((0, 1) :: S.M) 0 (0 + E k) 1) := by
  have V := G.var T; have K := G.kind; have := G.par.1; have := (G.sm_nn T D).1
  --> V : Var S.P.v (mpar (gM S.g) t) (sol (gM S.g) t) (S.s % 4 ≠ 2)
  --> K : kindOf S.P.nw ≤ 2 ∧ (kindOf S.P.nw = 2 ↔ S.s ≠ 0) ∧ ty S.M 0 = kindOf S.P.nw % 2
  --> this✝ : 0 < lamR S.P.md;  this : 0 ≤ sm S.P.nw (y t S)
  have w := @V.weak S.M 0; have p := @V.pair S.M 0
  --> w : ty S.M 0 % 2 = 1 → (sol (gM S.g) t).1 S.M 0 * ((if ty S.M 0 = 1 then (mpar (gM S.g) t).mu else 1) + (mpar (gM S.g) t).la * cA (sol (gM S.g) t) S.M 0) = 1
  --> p : ty S.M 0 = 0 → 2 * (1 - (sol (gM S.g) t).1 S.M 0) * (1 + (mpar (gM S.g) t).la * cA (sol (gM S.g) t) S.M 0) = (sol (gM S.g) t).1 S.M 0 * (mpar (gM S.g) t).la ^ 2 * ∑ k ∈ range 6, ca (sol (gM S.g) t) S.M 0 k * (cC (sol (gM S.g) t) S.M 0 k - (sol (gM S.g) t).2 false ((0, 1) :: S.M) 0 (0 + E k) 1)
  rw [G.sumA T D, show (mpar (gM S.g) t).la = lamR S.P.md from rfl] at w p; rw [show (mpar (gM S.g) t).mu = muR S.P.md from rfl] at w; rw [← x] at w p
  --> w : ty S.M 0 % 2 = 1 → x t S * ((if ty S.M 0 = 1 then muR S.P.md else 1) + lamR S.P.md * sm S.P.nw (y t S)) = 1
  --> p : ty S.M 0 = 0 → 2 * (1 - x t S) * (1 + lamR S.P.md * sm S.P.nw (y t S)) = x t S * lamR S.P.md ^ 2 * …
  have z : 0 < S.x t := (V.x0 ..).1.lt_of_ne' fun (e : S.x t = 0) => by simp [e, show 1 + lamR S.P.md * sm S.P.nw (S.y t) ≠ 0 by pos] at w p; /-> e : x t S = 0;  w : ty S.M 0 % 2 = 0;  p : ¬ty S.M 0 = 0  ⊢ False -/ omega
  unfold Sg.D; refine ⟨z, pos%, ?_⟩; split <;> field_simp
  --> h✝ : kindOf S.P.nw = 1  ⊢ (1 + 0) * (2 + x t S * lamR S.P.md) = x t S * (… + lamR S.P.md)
  · rw [if_pos om%] at w; /-> w : ty S.M 0 % 2 = 1 → x t S * (muR S.P.md + lamR S.P.md * sm S.P.nw (y t S)) = 1 -/ linarith [w om%]
  --> h✝ : ¬kindOf S.P.nw = 1
  --> ⊢ … * (2 + lamR S.P.md * x t S) = x t S * ((1 + lamR S.P.md * sm S.P.nw (y t S)) * (2 + lamR S.P.md) + lamR S.P.md ^ 2 * ∑ x ∈ range 6, ca (f t S) S.M 0 x * (cC (f t S) S.M 0 x - (f t S).2 false ((0, 1) :: S.M) 0 (0 + E x) 1))
  linarith [p om%]
theorem box_D (i : k < 5) : let u := mLa S.P.md * lane S.P.lw k; let m := hiM S.P.md S.P.bx (lane S.P.hw k); let a := lamR S.P.md * ca (S.f t) S.M 0 k
    0 < bxD S.P.bx ∧ if kindOf S.P.nw = 1 then bxD S.P.bx + 8192 * a - u / 1024 ≤ 4096 * S.D t else (2 + a) * bxD S.P.bx ≤ (8192 + u / 2048) * S.D t ∧
    (muR S.P.md + lamR S.P.md * sm S.P.nw (S.y t) - a) * (hiD S.P.bx u (m - loM S.P.md S.P.bx (lane S.P.lw k)) + (2 ^ 23 * lamR S.P.md * cv (S.f t) S.M ((0, k + 2) :: S.M) 0 k - u) * (2 * m)) ≤ 2 ^ 23 * m * S.D t := by
  have V := G.var T; have K := G.kind; have ⟨l0, l1, m0, m1, l2⟩ := G.par; have ⟨e1, e2, e3⟩ := mLa_bd S.P.md
  --> V : Var S.P.v (mpar (gM S.g) t) (sol (gM S.g) t) (S.s % 4 ≠ 2)
  --> K : kindOf S.P.nw ≤ 2 ∧ (kindOf S.P.nw = 2 ↔ S.s ≠ 0) ∧ ty S.M 0 = kindOf S.P.nw % 2
  --> l0 : 0 < lamR S.P.md;  l1 : lamR S.P.md ≤ 1;  m0 : 2100 ≤ mMu S.P.md;  m1 : mMu S.P.md ≤ 4096
  --> l2 : mN2 S.P.md ≠ 0 ∨ kindOf S.P.nw = 2 → lamR S.P.md = 1;  e1 : ↑(mLa S.P.md) ≤ 4096 * lamR S.P.md
  --> e2 : 4096 * lamR S.P.md ≤ ↑(mLa S.P.md + 1);  e3 : lamR S.P.md = 1 → mLa S.P.md = 4096
  have B : S.P.bx = _ := box_eq S.g S.P.v S.P.md S.P.nw S.P.lw S.P.hw S.P.cm
  have s6 w : sum6 S.g w = ∑ k ∈ range 6, S.l6 w k := by simp [sum6_eq, sum_range_succ, l6, lane_lit]
  have b6 w : sum6 S.g w < 32768 := by grw [sum6_eq, Nat.sub_le]; /-> ⊢ w / 1 % 4096 + w / 4096 % 4096 + w / 16777216 % 4096 + w / 68719476736 % 4096 + w / 281474976710656 % 4096 + 1 * (w % 4096) < 32768 -/ omega
  have dec {b l h σ d} (e : b = l + 32768 * (h + 32768 * (σ + 131072 * d))) (_ : l < 32768) (_ : h < 32768) (_ : σ < 131072) : b % 32768 = l ∧ b / 32768 % 32768 = h ∧ b / 1073741824 % 131072 = σ ∧ bxD b = d := by
    clear B; rw [bxD_eq]; /-> ⊢ b % 32768 = l ∧ b / 32768 % 32768 = h ∧ b / 1073741824 % 131072 = σ ∧ b / 140737488355328 = d -/ and_intros <;> omega
  have j : k ∈ range 6 := mem_range.2 om%
  obtain ⟨u, hu⟩ : ∃ u : ℕ → ℝ, ∀ k, u k = mLa S.P.md / 4096 * (S.l6 S.P.lw k / 2048) := ⟨_, fun _ => rfl⟩
  have U {k M} (i : k ∈ range 6) (X : Ext (S.s % 4 ≠ 2) S.M 0 k M) (n : S.Wd M) : u k ≤ lamR S.P.md * cv (S.f t) S.M M 0 k := by grw [hu, e1, ← (G.l6_bd T (mem_range.1 i) X n).1]; /-> ⊢ 4096 * lamR S.P.md / 4096 * (↑(S.l6 S.P.lw k) / 2048) ≤ lamR S.P.md * (↑(S.l6 S.P.lw k) / 2048) -/ simp
  have L : ∑ k ∈ range 6, u k = mLa S.P.md / 4096 * (sum6 S.g S.P.lw / 2048) := by simp [hu, s6, sum_div, mul_sum]
  have uk := hu k; rw [l6, if_pos i] at uk
  --> uk : u k = ↑(mLa S.P.md) / 4096 * (↑(lane S.P.lw k) / 2048)
  rw [(G.D_eq T D).2.2, ← G.sumA T D, muR_def]; dsimp only at B ⊢
  by_cases w : kindOf S.P.nw = 1 <;> simp only [w, if_true, if_false] at B ⊢
  --> w : kindOf S.P.nw = 1
  --> B : S.P.bx = sum6 S.g S.P.lw + 32768 * (sum6 S.g S.P.hw + 32768 * (131072 * (2 * mMu S.P.md + mLa S.P.md + mLa S.P.md * sum6 S.g S.P.lw / 1024)))
  --> ⊢ 0 < bxD S.P.bx ∧ ↑(bxD S.P.bx) + 8192 * (lamR S.P.md * ca (f t S) S.M 0 k) - ↑(mLa S.P.md * lane S.P.lw k) / 1024 ≤ 4096 * (2 * (↑(mMu S.P.md) / 4096 + lamR S.P.md * cA (f t S) S.M 0) + lamR S.P.md)
  · rw [← zero_add (131072 * _)] at B; rw [(dec B (b6 _) (b6 _) om%).2.2.2]
    --> B : S.P.bx = sum6 S.g S.P.lw + 32768 * (sum6 S.g S.P.hw + 32768 * (0 + 131072 * …))
    --> ⊢ 0 < 2 * mMu S.P.md + mLa S.P.md + mLa S.P.md * sum6 S.g S.P.lw / 1024 ∧ ↑(2 * mMu S.P.md + mLa S.P.md + mLa S.P.md * sum6 S.g S.P.lw / 1024) + … - … ≤ …
    have := single_le_sum (fun k i => sub_nonneg.2 (U i (.inl rfl) wd0)) j
    --> this : lamR S.P.md * cv (f t S) S.M ((0, 1) :: S.M) 0 k - u k ≤ ∑ x ∈ range 6, (lamR S.P.md * cv (f t S) S.M ((0, 1) :: S.M) 0 x - u x)
    simp only [sum_sub_distrib, L, ← mul_sum, ← ca.eq_1, ← cA.eq_1] at this
    --> this : lamR S.P.md * ca (f t S) S.M 0 k - u k ≤ lamR S.P.md * cA (f t S) S.M 0 - ↑(mLa S.P.md) / 4096 * (↑(sum6 S.g S.P.lw) / 2048)
    refine ⟨by clear B; omega, ?_⟩; push_cast; grw [fl_le]; push_cast; /-> ⊢ 2 * ↑(mMu S.P.md) + ↑(mLa S.P.md) + ↑(mLa S.P.md) * ↑(sum6 S.g S.P.lw) / 1024 + … - ↑(mLa S.P.md) * ↑(lane S.P.lw k) / 1024 ≤ … -/ linarith only [this, uk, e1]
  --> w : ¬kindOf S.P.nw = 1  ⊢ (long)
  have z : ty S.M 0 = 0 := by clear B; omega
  have C := G.cm z; have c6 := C.1
  --> C : Cnt S.P.cm ((0, 1) :: S.M) 0;  c6 : S.P.cm < 6  ⊢ (long)
  rw [boxN_eq, PTOP_eq, Nat.mul_add_mod_of_lt c6, show (S.P.v * 6 + S.P.cm) / 6 = S.P.v by clear B; omega] at B
  generalize hp : ite (mN2 _ = 0) 0 _ = p, hm : max (max _ _) ((_ : ℕ) % 4096) = m, hq : _ + (1 - gAx S.g) * _ * _ = q at B
  --> p m q : ℕ;  hp : (if mN2 S.P.md = 0 then 0 else pTop S.P.v S.P.cm) = p
  --> hm : max (max (max (max (S.P.lw / 1 % 4096) (S.P.lw / 4096 % 4096)) (S.P.lw / 16777216 % 4096)) (S.P.lw / 68719476736 % 4096)) (S.P.lw / 281474976710656 % 4096) = m
  --> hq : S.P.lw / 1 % 4096 * (S.P.lw / 1 % 4096) + S.P.lw / 4096 % 4096 * (S.P.lw / 4096 % 4096) + S.P.lw / 16777216 % 4096 * (S.P.lw / 16777216 % 4096) + S.P.lw / 68719476736 % 4096 * (S.P.lw / 68719476736 % 4096) + S.P.lw / 281474976710656 % 4096 * (S.P.lw / 281474976710656 % 4096) + (1 - gAx S.g) * (S.P.lw % 4096) * (S.P.lw % 4096) = q
  --> ⊢ (long)
  generalize hs : min (_ / 2048) _ = σ, hd : min _ 65536 = d at B
  --> σ d : ℕ
  --> hs : min ((16777216 + 2048 * mLa S.P.md - 4096 * p + (mLa S.P.md * sum6 S.g S.P.lw - 2 * (mLa S.P.md * m))) / 2048) (2 * (16777216 + 2048 * mLa S.P.md) / mMu S.P.md) = σ
  --> hd : min (((16777216 + 2048 * mLa S.P.md) * 8388608 + (16777216 + 2048 * mLa S.P.md - 4096 * p) * (mLa S.P.md * sum6 S.g S.P.lw) + (mLa S.P.md * sum6 S.g S.P.lw * (mLa S.P.md * sum6 S.g S.P.lw) - mLa S.P.md * mLa S.P.md * q)) / 17179869184) 65536 = d
  --> B : S.P.bx = sum6 S.g S.P.lw + 32768 * (sum6 S.g S.P.hw + 32768 * (σ + 131072 * d))  ⊢ (long)
  have s := hs.ge; have dl := hd.ge
  --> s : σ ≤ min ((16777216 + 2048 * mLa S.P.md - 4096 * p + (mLa S.P.md * sum6 S.g S.P.lw - 2 * (mLa S.P.md * m))) / 2048) (2 * (16777216 + 2048 * mLa S.P.md) / mMu S.P.md)
  --> dl : d ≤ min (((16777216 + 2048 * mLa S.P.md) * 8388608 + (16777216 + 2048 * mLa S.P.md - 4096 * p) * (mLa S.P.md * sum6 S.g S.P.lw) + (mLa S.P.md * sum6 S.g S.P.lw * (mLa S.P.md * sum6 S.g S.P.lw) - mLa S.P.md * mLa S.P.md * q)) / 17179869184) 65536
  --> ⊢ (long)
  simp only [le_min_iff, Nat.le_div_iff_mul_le, Nat.ofNat_pos, (om% : 0 < mMu S.P.md)] at s dl
  --> s : σ * 2048 ≤ … + … ∧ σ * mMu S.P.md ≤ 2 * (16777216 + 2048 * mLa S.P.md)
  --> dl : d * 17179869184 ≤ … + … ∧ d ≤ 65536  ⊢ (long)
  have la : mLa S.P.md ≤ 4096 := by rify; /-> ⊢ ↑(mLa S.P.md) ≤ 4096 -/ linarith only [e1, l1]
  replace B := dec B (b6 _) (b6 _) (by nlinarith only [s.2, la, m0])
  --> B : S.P.bx % 32768 = sum6 S.g S.P.lw ∧ S.P.bx / 32768 % 32768 = sum6 S.g S.P.hw ∧ S.P.bx / 1073741824 % 131072 = σ ∧ bxD S.P.bx = d
  --> ⊢ (long)
  simp only [hiD_eq, loM_eq, B]; refine ⟨by clear * - hd; omega, ?_⟩
  clear hs hd dec
  have ⟨p1, p2⟩ : p ≤ 1024 ∧ 2 * p ≤ mLa S.P.md := by
    have := (fact5 _ G.vlt _ (c6.trans num%)).1; clear s dl B; split_ifs at hp with h; omega; have := e3 (l2 (.inl h)); /-> this✝ : pTop S.P.v S.P.cm ≤ 1024;  h : ¬mN2 S.P.md = 0;  hp : pTop S.P.v S.P.cm = p;  this : mLa S.P.md = 4096 -/ omega
  have Q : q = ∑ k ∈ range 6, S.l6 S.P.lw k ^ 2 := by rcases e : gAx S.g <;> simp [sum_range_succ, l6, lane_lit, ← hq, e, sq]
  have ql : mLa S.P.md * mLa S.P.md * q ≤ mLa S.P.md * sum6 S.g S.P.lw * (mLa S.P.md * sum6 S.g S.P.lw) := by grw [Q, sum_sq_le_sq_sum_of_nonneg (by simp), s6, sq, mul_mul_mul_comm]
  have ⟨X, H⟩ := boxD (a := fun k => lamR S.P.md * ca (S.f t) S.M 0 k) (v := fun i j => lamR S.P.md * cv (S.f t) S.M (shf ((0, 1) :: S.M) (0 + E i)) 0 j) (Q := (mLa S.P.md / 4096) ^ 2 * (q / 2048 ^ 2)) (m := mLa S.P.md / 4096 * (m / 2048)) j L
    (by simp [hu, Q, sum_div, mul_sum, mul_pow, div_pow]) (fun k i => ⟨by rw [hu]; pos, U i (.inl rfl) wd0, by
      --> i✝ : k✝ < 5;  j : k✝ ∈ range 6;  uk : u k✝ = ↑(mLa S.P.md) / 4096 * (↑(lane S.P.lw k✝) / 2048)
      --> i : k ∈ range 6  ⊢ u k ≤ ↑(mLa S.P.md) / 4096 * (↑m / 2048)
      rw [hu]; gcongr; have := hm.le; simp only [max_le_iff] at this; clear * - this
      --> this : (((S.P.lw / 1 % 4096 ≤ m ∧ S.P.lw / 4096 % 4096 ≤ m) ∧ S.P.lw / 16777216 % 4096 ≤ m) ∧ S.P.lw / 68719476736 % 4096 ≤ m) ∧ S.P.lw / 281474976710656 % 4096 ≤ m
      --> ⊢ S.l6 S.P.lw k ≤ m
      unfold l6; split; /-> ⊢ lane S.P.lw k ≤ m -/ interval_cases k <;> simp only [this, lane_lit]
      --> h✝ : ¬k < 5  ⊢ (1 - gAx S.g) * lane S.P.lw 0 ≤ m
      grw [Nat.sub_le, one_mul]; simp only [this, lane_lit]⟩) fun i a j b => by
      --> i : ℕ;  a : i ∈ range 6;  j : ℕ;  b : j ∈ (range 6).erase i
      --> ⊢ lamR S.P.md * ca (f t S) S.M 0 i * u j ≤ lamR S.P.md * ca (f t S) S.M 0 i * (lamR S.P.md * cv (f t S) S.M (shf ((0, 1) :: S.M) (0 + E i)) 0 j) ∧ lamR S.P.md * ca (f t S) S.M 0 i * (lamR S.P.md * cv (f t S) S.M (shf ((0, 1) :: S.M) (0 + E i)) 0 j) = lamR S.P.md * ca (f t S) S.M 0 j * (lamR S.P.md * cv (f t S) S.M (shf ((0, 1) :: S.M) (0 + E j)) 0 i)
      have ⟨c, b⟩ := mem_erase.1 b; rw [mem_range] at a
      --> a : i < 6;  c : j ≠ i;  b : j ∈ range 6
      refine ⟨?_, by linear_combination lamR S.P.md ^ 2 * V.sym S.M 0 a (mem_range.1 b)⟩
      --> ⊢ lamR S.P.md * ca (f t S) S.M 0 i * u j ≤ lamR S.P.md * ca (f t S) S.M 0 i * (lamR S.P.md * cv (f t S) S.M (shf ((0, 1) :: S.M) (0 + E i)) 0 j)
      by_cases L : Live S.M 0 i; swap; rw [ca, cv_eq, if_neg L]; /-> L : ¬Live S.M 0 i  ⊢ lamR S.P.md * 0 * u j ≤ lamR S.P.md * 0 * (lamR S.P.md * cv (f t S) S.M (shf ((0, 1) :: S.M) (0 + E i)) 0 j) -/ simp
      --> L : Live S.M 0 i
      exact mul_le_mul_of_nonneg_left (U b (.inr (.inr ⟨i, a, c.symm, rfl⟩)) (.inr ((em' _).imp (⟨i, a, L, ·⟩) fun h => .inr (by simpa [shf, ty] using h)))) (mul_nonneg l0.le (V.ca0 ..))
  simp only [← mul_sum, ← cC.eq_1, ← cA.eq_1] at X H; simp only [mul_mul_mul_comm (lamR S.P.md) _ (lamR S.P.md), ← mul_sum] at X
  have P : lamR S.P.md * ∑ k ∈ range 6, ca (S.f t) S.M 0 k * (S.f t).2 false ((0, 1) :: S.M) 0 (0 + E k) 1 ≤ cA (S.f t) S.M 0 * (p / 2048) := by
    rw [cA, sum_mul, mul_sum]; refine sum_le_sum fun k i => ?_
    --> i✝ : k✝ < 5;  j : k✝ ∈ range 6;  uk : u k✝ = ↑(mLa S.P.md) / 4096 * (↑(lane S.P.lw k✝) / 2048)
    --> i : k ∈ range 6  ⊢ lamR S.P.md * (ca (f t S) S.M 0 k * …) ≤ ca (f t S) S.M 0 k * (↑p / 2048)
    have := V.ca0 S.M 0 k; have := (V.p0 false ((0, 1) :: S.M) 0 (0 + E k) 1).1
    --> this✝ : 0 ≤ ca (sol (gM S.g) t) S.M 0 k
    --> this : 0 ≤ (sol (gM S.g) t).2 false ((0, 1) :: S.M) 0 (0 + E k) 1
    grw [l1, one_mul, ← hp]; gcongr; split_ifs with h; simp [V.pz (.inr h)]; /-> h : ¬mN2 S.P.md = 0  ⊢ (f t S).2 false ((0, 1) :: S.M) 0 (0 + E k) 1 ≤ ↑(pTop S.P.v S.P.cm) / 2048 -/ simpa [le_div_iff₀'] using V.pi_top G.ent (Cnt_iff.1 C) (by simp) (mem_range.1 i)
  have N : 2048 * mMu S.P.md + 2 ^ 23 * lamR S.P.md * (cA (S.f t) S.M 0 - ca (S.f t) S.M 0 k) ≤ hiM S.P.md S.P.bx (lane S.P.hw k) := by
    rw [hiM_eq, B.2.1, cA, ← sum_erase_eq_sub j, s6, ← sum_erase_add _ _ j, l6, if_pos i, Nat.add_sub_cancel]
    --> ⊢ 2048 * ↑(mMu S.P.md) + 2 ^ 23 * lamR S.P.md * ∑ x ∈ (range 6).erase k, ca (f t S) S.M 0 x ≤ ↑(2048 * mMu S.P.md + (mLa S.P.md + 1) * ∑ x ∈ (range 6).erase k, S.l6 S.P.hw x)
    simp only [Nat.cast_add (2048 * _), Nat.cast_mul, Nat.cast_sum, ca]
    --> ⊢ 2048 * ↑(mMu S.P.md) + 2 ^ 23 * lamR S.P.md * ∑ x ∈ (range 6).erase k, cv (f t S) S.M ((0, 1) :: S.M) 0 x ≤ ↑2048 * ↑(mMu S.P.md) + ↑(mLa S.P.md + 1) * ∑ x ∈ (range 6).erase k, ↑(S.l6 S.P.hw x)
    grw [← e2, sum_le_sum fun k i => (G.l6_bd T (mem_range.1 (mem_erase.1 i).2) (.inl rfl) wd0).2, ← sum_div]; push_cast; /-> ⊢ 2048 * ↑(mMu S.P.md) + 2 ^ 23 * lamR S.P.md * ((∑ i ∈ (range 6).erase k, ↑(S.l6 S.P.hw i)) / 2048) ≤ 2048 * ↑(mMu S.P.md) + 4096 * lamR S.P.md * … -/ linarith only
  generalize hiM _ _ _ = n at N ⊢
  --> n : ℕ;  N : 2048 * ↑(mMu S.P.md) + 2 ^ 23 * lamR S.P.md * (cA (f t S) S.M 0 - ca (f t S) S.M 0 k) ≤ ↑n
  --> ⊢ (long)
  have lk : lane S.P.lw k ≤ sum6 S.g S.P.lw := by rw [s6, ← sum_erase_add _ _ j, l6, if_pos i]; /-> ⊢ lane S.P.lw k ≤ ∑ x ∈ (range 6).erase k, S.l6 S.P.lw x + lane S.P.lw k -/ exact le_add_self
  have pc : 4096 * p ≤ 16777216 + 2048 * mLa S.P.md := by clear * - p1; omega
  rify [ql, pc] at s dl p1 p2 m1
  --> s : ↑σ * 2048 ≤ 16777216 + 2048 * ↑(mLa S.P.md) - 4096 * ↑p + ↑… ∧ ↑σ * ↑(mMu S.P.md) ≤ 2 * (16777216 + 2048 * ↑(mLa S.P.md))
  --> dl : ↑d * 17179869184 ≤ (16777216 + 2048 * ↑(mLa S.P.md)) * 8388608 + (16777216 + 2048 * ↑(mLa S.P.md) - 4096 * ↑p) * (↑(mLa S.P.md) * ↑(sum6 S.g S.P.lw)) + (↑(mLa S.P.md) * ↑(sum6 S.g S.P.lw) * (↑(mLa S.P.md) * ↑(sum6 S.g S.P.lw)) - ↑(mLa S.P.md) * ↑(mLa S.P.md) * ↑q) ∧ ↑d ≤ 65536
  --> p1 : ↑p ≤ 1024;  p2 : 2 * ↑p ≤ ↑(mLa S.P.md);  m1 : ↑(mMu S.P.md) ≤ 4096  ⊢ (long)
  have F := V.bf z (mem_range.1 j)
  --> F : cv (sol (gM S.g) t) S.M ((0, k + 2) :: S.M) 0 k * ((mpar (gM S.g) t).mu + (mpar (gM S.g) t).la * (cA (sol (gM S.g) t) S.M 0 - ca (sol (gM S.g) t) S.M 0 k)) = ca (sol (gM S.g) t) S.M 0 k * ((mpar (gM S.g) t).mu + (mpar (gM S.g) t).la * cC (sol (gM S.g) t) S.M 0 k)
  --> ⊢ (long)
  rw [show (mpar (gM S.g) t).la = lamR S.P.md from rfl, show (mpar (gM S.g) t).mu = _ from muR_def S.P.md] at F
  --> F : … * (↑(mMu S.P.md) / 4096 + lamR S.P.md * …) = ca (sol (gM S.g) t) S.M 0 k * (↑(mMu S.P.md) / 4096 + lamR S.P.md * cC (sol (gM S.g) t) S.M 0 k)
  --> ⊢ (long)
  have A0 : 0 ≤ cA (S.f t) S.M 0 := sum_nonneg fun _ _ => V.ca0 ..
  have ua := U j (.inl rfl) wd0; have u0 : 0 ≤ u k := by rw [uk]; /-> ua : u k ≤ lamR S.P.md * cv (f t S) S.M ((0, 1) :: S.M) 0 k  ⊢ 0 ≤ ↑(mLa S.P.md) / 4096 * (↑(lane S.P.lw k) / 2048) -/ pos
  --> ua : u k ≤ lamR S.P.md * cv (f t S) S.M ((0, 1) :: S.M) 0 k  ⊢ (long)
  rw [uk] at X H ua u0; rw [← ca] at ua; clear * - X H P N F A0 ua u0 lk s dl p1 p2 m1 e1 l0
  --> ua : ↑(mLa S.P.md) / 4096 * (↑(lane S.P.lw k) / 2048) ≤ lamR S.P.md * ca (f t S) S.M 0 k
  --> u0 : 0 ≤ ↑(mLa S.P.md) / 4096 * (↑(lane S.P.lw k) / 2048)  ⊢ (long)
  have ⟨x, y⟩ := boxN_ok (c := 2 + mLa S.P.md / 4096) (e := 2 + mLa S.P.md / 4096 - p / 2048) (μ := mMu S.P.md / 4096) (σ := σ / 4096) (d := d / 4096) (N := n / 2 ^ 23) (b := lamR S.P.md * cv (S.f t) S.M ((0, k + 2) :: S.M) 0 k) H le_rfl u0 ua ⟨lin%, lin%⟩ pos% lin% pos% (by
    --> ⊢ ↑σ / 4096 ≤ 2 + ↑(mLa S.P.md) / 4096 - ↑p / 2048 + max (↑(mLa S.P.md) / 4096 * (↑(sum6 S.g S.P.lw) / 2048) - 2 * (↑(mLa S.P.md) / 4096 * (↑m / 2048))) 0
    rw [← sub_le_iff_le_add', le_max_iff]; have := s.1; rw [← sub_le_iff_le_add', ts_eq, le_max_iff] at this; push_cast at this
    --> this : ↑σ * 2048 - (16777216 + 2048 * ↑(mLa S.P.md) - 4096 * ↑p) ≤ ↑(mLa S.P.md) * ↑(sum6 S.g S.P.lw) - 2 * (↑(mLa S.P.md) * ↑m) ∨ ↑σ * 2048 - (16777216 + 2048 * ↑(mLa S.P.md) - 4096 * ↑p) ≤ 0
    --> ⊢ ↑σ / 4096 - (2 + ↑(mLa S.P.md) / 4096 - ↑p / 2048) ≤ … - … ∨ ↑σ / 4096 - (2 + ↑(mLa S.P.md) / 4096 - ↑p / 2048) ≤ 0
    exact this.imp (fun h => by linarith only [h]) fun h => by linarith only [h]) (by linarith only [s.2]) (by linarith only [dl.2]) (by linarith only [dl.1]) (by linear_combination lamR S.P.md * F) (by linarith only [N])
  have o : 2048 * mMu S.P.md + mLa S.P.md * (sum6 S.g S.P.lw - lane S.P.lw k) ≤ n := by rify [lk]; /-> ⊢ 2048 * ↑(mMu S.P.md) + ↑(mLa S.P.md) * (↑(sum6 S.g S.P.lw) - ↑(lane S.P.lw k)) ≤ ↑n -/ linarith only [N, H.2.2.2.2]
  generalize hD : (2 + lamR _) * _ + _ = D
  --> D : ℝ
  --> hD : (2 + lamR S.P.md) * (1 + lamR S.P.md * cA (f t S) S.M 0) + lamR S.P.md ^ 2 * ∑ k ∈ range 6, ca (f t S) S.M 0 k * (cC (f t S) S.M 0 k - (f t S).2 false ((0, 1) :: S.M) 0 (0 + E k) 1) = D
  --> ⊢ (2 + lamR S.P.md * ca (f t S) S.M 0 k) * ↑d ≤ (8192 + ↑(mLa S.P.md * lane S.P.lw k) / 2048) * D ∧ (↑(mMu S.P.md) / 4096 + lamR S.P.md * cA (f t S) S.M 0 - lamR S.P.md * ca (f t S) S.M 0 k) * (↑(d * 17179869184 + (σ * 2048 + 2 * (mLa S.P.md * lane S.P.lw k)) * (n - (2048 * mMu S.P.md + mLa S.P.md * (sum6 S.g S.P.lw - lane S.P.lw k)))) + (… - ↑(mLa S.P.md * lane S.P.lw k)) * (2 * ↑n)) ≤ 2 ^ 23 * ↑n * D
  generalize hE : _ + max _ (0 : ℝ) * _ = F at x y
  --> F : ℝ
  --> x : (2 + lamR S.P.md * ca (f t S) S.M 0 k) * (↑d / 4096) ≤ (2 + ↑(mLa S.P.md) / 4096 * (↑(lane S.P.lw k) / 2048)) * F
  have h : F ≤ D := by
    simp only [← hD, ← hE, mul_sub (ca ..), sum_sub_distrib]; linear_combination X + lamR S.P.md * P + (1 + lamR S.P.md * cA (S.f t) S.M 0) / 4096 * e1
  grw [← h]; push_cast [lk, o]; /-> ⊢ … ≤ (8192 + ↑(mLa S.P.md) * ↑(lane S.P.lw k) / 2048) * F ∧ … * (↑d * 17179869184 + (↑σ * 2048 + 2 * (↑(mLa S.P.md) * ↑(lane S.P.lw k))) * (↑n - (2048 * ↑(mMu S.P.md) + ↑(mLa S.P.md) * (↑(sum6 S.g S.P.lw) - ↑(lane S.P.lw k)))) + (… - ↑(mLa S.P.md) * ↑(lane S.P.lw k)) * (2 * ↑n)) ≤ 2 ^ 23 * ↑n * F -/ exact ⟨by linarith only [x], by linarith only [y]⟩
omit D in
theorem la_bd (i : k < 5) (X : Ext (S.s % 4 ≠ 2) S.M 0 k M) (n : S.Wd M) : (mLa S.P.md * lane S.P.lw k : ℕ) ≤ 2 ^ 23 * lamR S.P.md * cv (S.f t) S.M M 0 k ∧ 2 ^ 23 * lamR S.P.md * cv (S.f t) S.M M 0 k ≤ ((mLa S.P.md + 1) * lane S.P.hw k : ℕ) := by
  have ⟨a, b⟩ := G.lane_bd T i X n; have ⟨c, d, _⟩ := mLa_bd S.P.md; have := G.par.1
  --> a : ↑(lane S.P.lw k) ≤ 2048 * cv (f t S) S.M M 0 k
  --> b : 2048 * cv (f t S) S.M M 0 k ≤ ↑(lane S.P.hw k);  c : ↑(mLa S.P.md) ≤ 4096 * lamR S.P.md
  --> d : 4096 * lamR S.P.md ≤ ↑(mLa S.P.md + 1);  right✝ : lamR S.P.md = 1 → mLa S.P.md = 4096
  --> this : 0 < lamR S.P.md
  grw [Nat.cast_mul, Nat.cast_mul, c, ← d, a, ← b]; /-> ⊢ 4096 * lamR S.P.md * (2048 * cv (f t S) S.M M 0 k) ≤ … ∧ … ≤ 4096 * lamR S.P.md * (2048 * cv (f t S) S.M M 0 k) -/ exact ⟨lin%, lin%⟩
theorem ro_ok : 4096 * (2 / S.D t) ≤ S.P.ro := by
  have ⟨d, B⟩ := G.box_D T D (k := 0) om%; have p := (G.D_eq T D).2.1; have a := (G.la_bd T (k := 0) om% (.inl rfl) wd0).1
  --> d : 0 < bxD S.P.bx;  p : 0 < Sg.D t S
  --> a : ↑(mLa S.P.md * lane S.P.lw 0) ≤ 2 ^ 23 * lamR S.P.md * cv (f t S) S.M ((0, 1) :: S.M) 0 0
  grw [Pos.ro, rhoA_eq, ← le_fl1]; push_cast; field_simp
  --> ⊢ 4096 * 2 * ↑(bxD S.P.bx) ≤ Sg.D t S * 33554432
  rw [ca] at B; split at B; /-> h✝ : kindOf S.P.nw = 1;  B : ↑(bxD S.P.bx) + 8192 * (lamR S.P.md * cv (f t S) S.M ((0, 1) :: S.M) 0 0) - ↑(mLa S.P.md * lane S.P.lw 0) / 1024 ≤ 4096 * Sg.D t S -/ linarith
  --> h✝ : ¬kindOf S.P.nw = 1
  generalize mLa _ * _ = u at a B
  --> u : ℕ;  a : ↑u ≤ 2 ^ 23 * lamR S.P.md * cv (f t S) S.M ((0, 1) :: S.M) 0 0
  nlinarith only [a, B.1, p, u.cast_nonneg (α := ℝ)]
theorem rhoP_ok (l : k < 5) (n : mult S.P.nw k ≠ 0) (z : kindOf S.P.nw ≠ 1) (m : mN2 S.P.md ≠ 0) : 4096 * (2 / S.D t * S.y t k) ≤ rhoP S.P.ro (lane S.P.lw k) (lane S.P.hw k) := by
  have ⟨d, B⟩ := G.box_D T D l; have p := (G.D_eq T D).2.1; have e := G.par.2.2.2.2 (.inl m)
  --> d : 0 < bxD S.P.bx;  p : 0 < Sg.D t S;  e : lamR S.P.md = 1
  have y := (G.lane_bd T l (.inl rfl) wd0).2; have y0 := (G.y_bd (j := k) T D om%).1
  --> y : 2048 * cv (f t S) S.M ((0, 1) :: S.M) 0 k ≤ ↑(lane S.P.hw k);  y0 : 0 ≤ Sg.y t S k
  rw [if_neg z, (mLa_bd _).2.2 e, e] at B; rw [← ca] at y; rw [← (G.y_eq T D l n).1] at y B
  --> y : 2048 * Sg.y t S k ≤ ↑(lane S.P.hw k)
  grw [rhoP_eq, Pos.ro, rhoA_eq, ← le_fl1, Nat.cast_mul, ← le_fl1, ← le_fl1]; push_cast at B ⊢; field_simp
  --> ⊢ 4096 * 2 * Sg.y t S k * ↑(bxD S.P.bx) * (4096 + ↑(lane S.P.hw k)) * 2048 ≤ Sg.D t S * 33554432 * ↑(lane S.P.hw k) * (4096 + ↑(lane S.P.lw k))
  nlinarith only [mul_le_mul_of_nonneg_left B.1 (lane S.P.hw k).cast_nonneg, mul_le_mul_of_nonneg_left y (bxD S.P.bx).cast_nonneg]
theorem box_ok (n : mult S.P.nw (j % 5) ≠ 0) (z : j / 5 = 1 → kindOf S.P.nw = 0) : 4096 * S.nq t j ≤ rho S.P.md (kindOf S.P.nw) j S.P.bx S.P.lw S.P.hw * S.D t ∧
    (j / 5 = 1 → 8192 * S.Mq t (j % 5) ≤ rhoB S.P.md S.P.bx (lane S.P.lw (j % 5)) (lane S.P.hw (j % 5)) * S.D t) := by
  have l : j % 5 < 5 := om%
  have ⟨d, B⟩ := G.box_D T D l; have p := (G.D_eq T D).2.1; have a := G.la_bd T l (.inl rfl) wd0; have ⟨e, f, _⟩ := G.y_eq T D l n; have ⟨l0, _, m0, _⟩ := G.par
  --> d : 0 < bxD S.P.bx;  p : 0 < Sg.D t S
  --> a : ↑(mLa S.P.md * lane S.P.lw (j % 5)) ≤ 2 ^ 23 * lamR S.P.md * cv (f t S) S.M ((0, 1) :: S.M) 0 (j % 5) ∧ 2 ^ 23 * lamR S.P.md * cv (f t S) S.M ((0, 1) :: S.M) 0 (j % 5) ≤ ↑((mLa S.P.md + 1) * lane S.P.hw (j % 5))
  --> e : y t S (j % 5) = ca (Sg.f t S) S.M 0 (j % 5)
  --> f : y t S (j % 5 + 5) = if kindOf S.P.nw = 0 then cv (Sg.f t S) S.M ((0, j % 5 + 2) :: S.M) 0 (j % 5) else 0
  --> right✝¹ : ty S.M 0 = 0 → y t S (j % 5 + 10) = yp t S (decide (S.s % 4 = 2)) (j % 5)
  --> l0 : 0 < lamR S.P.md;  left✝ : lamR S.P.md ≤ 1;  m0 : 2100 ≤ mMu S.P.md
  --> right✝ : mMu S.P.md ≤ 4096 ∧ (mN2 S.P.md ≠ 0 ∨ kindOf S.P.nw = 2 → lamR S.P.md = 1)
  have h u x : 0 < hiD S.P.bx u x := by rw [hiD_eq]; /-> ⊢ 0 < bxD S.P.bx * 17179869184 + (S.P.bx / 1073741824 % 131072 * 2048 + 2 * u) * x -/ pos
  simp only [nq, rho_eq, rhoB_eq]; rw [← ca, ← e] at a; rw [← e] at B
  --> a : ↑(mLa S.P.md * lane S.P.lw (j % 5)) ≤ 2 ^ 23 * lamR S.P.md * y t S (j % 5) ∧ 2 ^ 23 * lamR S.P.md * y t S (j % 5) ≤ …
  --> ⊢ (long)
  by_cases b : j / 5 = 1; swap
  --> b : ¬j / 5 = 1  ⊢ (long)
  · simp only [b, if_false, false_imp_iff, and_true]; split_ifs at B ⊢
    --> h✝ : kindOf S.P.nw = 1
    --> B : ↑(bxD S.P.bx) + 8192 * (lamR S.P.md * y t S (j % 5)) - ↑(mLa S.P.md * lane S.P.lw (j % 5)) / 1024 ≤ 4096 * Sg.D t S
    --> ⊢ 4096 * (2 + lamR S.P.md * y t S (j % 5)) ≤ ↑(rhoQ S.P.bx (mLa S.P.md * lane S.P.lw (j % 5)) ((mLa S.P.md + 1) * lane S.P.hw (j % 5)) 8388608 8388608) * Sg.D t S
    · generalize hr : rhoQ _ _ _ _ _ = r; rw [rhoQ_eq] at hr
      --> r : ℕ
      --> hr : corner (hiD S.P.bx (mLa S.P.md * lane S.P.lw (j % 5)) (8388608 - 8388608)) (mLa S.P.md * lane S.P.lw (j % 5)) ((mLa S.P.md + 1) * lane S.P.hw (j % 5)) (2 * 8388608) 8388608 = r
      --> ⊢ 4096 * (2 + lamR S.P.md * y t S (j % 5)) ≤ ↑r * Sg.D t S
      have := corner_ok (h ..) a.1 a.2 hr.le
      --> this : 4096 * (2 ^ 24 + 2 ^ 23 * lamR S.P.md * y t S (j % 5)) * ↑8388608 ≤ ↑r * (↑(hiD S.P.bx (mLa S.P.md * lane S.P.lw (j % 5)) (8388608 - 8388608)) + (2 ^ 23 * lamR S.P.md * y t S (j % 5) - ↑(mLa S.P.md * lane S.P.lw (j % 5))) * ↑(2 * 8388608))
      rw [hiD_eq] at this; push_cast at this B; /-> this : … * 8388608 ≤ ↑r * (↑(bxD S.P.bx) * 17179869184 + (↑(S.P.bx / 1073741824 % 131072) * 2048 + 2 * (↑(mLa S.P.md) * ↑(lane S.P.lw (j % 5)))) * 0 + (… - ↑(mLa S.P.md) * ↑(lane S.P.lw (j % 5))) * 16777216);  B : … - ↑(mLa S.P.md) * ↑(lane S.P.lw (j % 5)) / 1024 ≤ 4096 * Sg.D t S -/ linear_combination this / 2 ^ 46 + r / 4096 * B
    --> h✝ : ¬kindOf S.P.nw = 1
    --> ⊢ 4096 * (2 + lamR S.P.md * y t S (j % 5)) ≤ ↑(2 * (16777216 + mLa S.P.md * lane S.P.lw (j % 5)) / bxD S.P.bx + 1) * Sg.D t S
    grw [← le_fl1]; push_cast at B ⊢; field_simp; /-> ⊢ … * ↑(bxD S.P.bx) ≤ 2 * (16777216 + ↑(mLa S.P.md) * ↑(lane S.P.lw (j % 5))) * Sg.D t S -/ linarith only [B.1]
  --> b : j / 5 = 1  ⊢ (long)
  have ⟨x, y⟩ := G.la_bd T l (.inr (.inl ⟨rfl, by have := G.kind; omega⟩)) (.inl (by have := G.kind; /-> this : kindOf S.P.nw ≤ 2 ∧ (kindOf S.P.nw = 2 ↔ S.s ≠ 0) ∧ ty S.M 0 = kindOf S.P.nw % 2  ⊢ S.s = 0 -/ omega))
  --> x : ↑(mLa S.P.md * lane S.P.lw (j % 5)) ≤ 2 ^ 23 * lamR S.P.md * cv (Sg.f t S) S.M ((0, j % 5 + 2) :: S.M) 0 (j % 5)
  --> y : 2 ^ 23 * lamR S.P.md * cv (Sg.f t S) S.M ((0, j % 5 + 2) :: S.M) 0 (j % 5) ≤ ↑((mLa S.P.md + 1) * lane S.P.hw (j % 5))
  --> ⊢ (long)
  simp only [b, z b, zero_ne_one, if_true, if_false, true_imp_iff] at B f ⊢
  --> f : Sg.y t S (j % 5 + 5) = cv (Sg.f t S) S.M ((0, j % 5 + 2) :: S.M) 0 (j % 5)  ⊢ (long)
  replace B := B.2; rw [← f] at x y B; rw [add_sub_assoc, ← mul_sub, ← Mq] at B
  --> x : ↑(mLa S.P.md * lane S.P.lw (j % 5)) ≤ 2 ^ 23 * lamR S.P.md * Sg.y t S (j % 5 + 5)
  --> y : 2 ^ 23 * lamR S.P.md * Sg.y t S (j % 5 + 5) ≤ ↑((mLa S.P.md + 1) * lane S.P.hw (j % 5))
  --> B : Mq t S (j % 5) * (↑(hiD S.P.bx (mLa S.P.md * lane S.P.lw (j % 5)) (hiM S.P.md S.P.bx (lane S.P.hw (j % 5)) - loM S.P.md S.P.bx (lane S.P.lw (j % 5)))) + (2 ^ 23 * lamR S.P.md * Sg.y t S (j % 5 + 5) - ↑(mLa S.P.md * lane S.P.lw (j % 5))) * (2 * ↑(hiM S.P.md S.P.bx (lane S.P.hw (j % 5))))) ≤ 2 ^ 23 * ↑(hiM S.P.md S.P.bx (lane S.P.hw (j % 5))) * Sg.D t S
  --> ⊢ (long)
  have M : 0 ≤ S.Mq t (j % 5) := by have := (G.sm_nn T D).2 _ l n; rw [Mq, muR_def]; /-> this : 0 ≤ sm S.P.nw (Sg.y t S) - Sg.y t S (j % 5)  ⊢ 0 ≤ ↑(mMu S.P.md) / 4096 + lamR S.P.md * (sm S.P.nw (Sg.y t S) - Sg.y t S (j % 5)) -/ pos
  have m : 0 < hiM S.P.md S.P.bx (lane S.P.hw (j % 5)) := by rw [hiM_eq]; /-> ⊢ 0 < 2048 * mMu S.P.md + (mLa S.P.md + 1) * (S.P.bx / 32768 % 32768 - lane S.P.hw (j % 5)) -/ omega
  generalize hr : rhoQ _ _ _ _ _ = r; rw [rhoQ_eq] at hr
  --> r : ℕ
  --> hr : corner (hiD S.P.bx (mLa S.P.md * lane S.P.lw (j % 5)) (hiM S.P.md S.P.bx (lane S.P.hw (j % 5)) - loM S.P.md S.P.bx (lane S.P.lw (j % 5)))) (mLa S.P.md * lane S.P.lw (j % 5)) ((mLa S.P.md + 1) * lane S.P.hw (j % 5)) (2 * hiM S.P.md S.P.bx (lane S.P.hw (j % 5))) (hiM S.P.md S.P.bx (lane S.P.hw (j % 5))) = r
  --> ⊢ 4096 * ((2 + lamR S.P.md * Sg.y t S (j % 5 + 5)) * Mq t S (j % 5)) ≤ ↑r * Sg.D t S ∧ 8192 * Mq t S (j % 5) ≤ ↑(hiM S.P.md S.P.bx (lane S.P.hw (j % 5)) * 68719476736 / hiD S.P.bx (mLa S.P.md * lane S.P.lw (j % 5)) (hiM S.P.md S.P.bx (lane S.P.hw (j % 5)) - loM S.P.md S.P.bx (lane S.P.lw (j % 5))) + 1) * Sg.D t S
  have := corner_ok (h ..) x y hr.le
  --> this : 4096 * (2 ^ 24 + 2 ^ 23 * lamR S.P.md * Sg.y t S (j % 5 + 5)) * ↑(hiM S.P.md S.P.bx (lane S.P.hw (j % 5))) ≤ ↑r * (↑(hiD S.P.bx (mLa S.P.md * lane S.P.lw (j % 5)) (hiM S.P.md S.P.bx (lane S.P.hw (j % 5)) - loM S.P.md S.P.bx (lane S.P.lw (j % 5)))) + (2 ^ 23 * lamR S.P.md * Sg.y t S (j % 5 + 5) - ↑(mLa S.P.md * lane S.P.lw (j % 5))) * ↑(2 * hiM S.P.md S.P.bx (lane S.P.hw (j % 5))))
  refine ⟨le_of_mul_le_mul_left ?_ (Nat.cast_pos.2 m), ?_⟩
  --> ⊢ ↑(hiM S.P.md S.P.bx (lane S.P.hw (j % 5))) * (4096 * …) ≤ ↑(hiM S.P.md S.P.bx (lane S.P.hw (j % 5))) * (↑r * Sg.D t S)
  · push_cast at this B; /-> this : … ≤ ↑r * (… + (… - ↑(mLa S.P.md) * ↑(lane S.P.lw (j % 5))) * (2 * ↑(hiM S.P.md S.P.bx (lane S.P.hw (j % 5)))));  B : Mq t S (j % 5) * (… + (… - ↑(mLa S.P.md) * ↑(lane S.P.lw (j % 5))) * …) ≤ … -/ linear_combination (S.Mq t (j % 5) * this + (r : ℝ) * B) / 2 ^ 23
  --> ⊢ 8192 * Mq t S (j % 5) ≤ ↑(hiM S.P.md S.P.bx (lane S.P.hw (j % 5)) * 68719476736 / hiD S.P.bx (mLa S.P.md * lane S.P.lw (j % 5)) (hiM S.P.md S.P.bx (lane S.P.hw (j % 5)) - loM S.P.md S.P.bx (lane S.P.lw (j % 5))) + 1) * Sg.D t S
  grw [← x, sub_self, zero_mul, add_zero] at B
  --> B : Mq t S (j % 5) * … ≤ …
  grw [← le_fl1, div_mul_eq_mul_div, le_div_iff₀ (Nat.cast_pos.2 (h ..))]; push_cast; /-> ⊢ 8192 * Mq t S (j % 5) * ↑(hiD S.P.bx (mLa S.P.md * lane S.P.lw (j % 5)) …) ≤ ↑(hiM S.P.md S.P.bx (lane S.P.hw (j % 5))) * 68719476736 * Sg.D t S -/ linarith only [B]
end Good
end Sg

end Numerics
end
end

section -- P.R

/-! Interval recursion, and the final bounds on the ratios. -/
noncomputable section
namespace Numerics
open Finset
variable {j k a b nw : ℕ} {t x : ℝ} {w : ℕ → ℕ} {u : ℕ → ℝ}
def Iv (r : ℕ) (x : ℝ) := lo32 r ≤ 16384 * x ∧ 16384 * x ≤ hi32 r
theorem mk32 (b) (h : a < 4294967296) : lo32 (a + 4294967296 * b) = a ∧ hi32 (a + 4294967296 * b) = b := by rw [lo32_eq, hi32_eq]; /-> ⊢ (a + 4294967296 * b) % 4294967296 = a ∧ (a + 4294967296 * b) / 4294967296 = b -/ omega
theorem dec32 (a) : lo32 a + 4294967296 * hi32 a = a := by rw [lo32_eq, hi32_eq]; /-> ⊢ a % 4294967296 + 4294967296 * (a / 4294967296) = a -/ omega
theorem Iv.mk (h : x ≤ 2) (l : a ≤ 16384 * x) (u : 16384 * x ≤ b) : Iv (a + 4294967296 * b) x := by simp only [Iv, @mk32 a b (by rify; linarith), l, u, and_self]
theorem Iv.nn (h : Iv a x) : 0 ≤ x := by linarith [(Nat.cast_nonneg _).trans h.1]
theorem Iv.meet (h : x ≤ 2) (i : Iv a x) (j : Iv b x) : Iv (meet a b) x := by rw [meet_eq]; /-> ⊢ Iv (max (lo32 a) (lo32 b) + 4294967296 * min (hi32 a) (hi32 b)) x -/ exact .mk h (by simp [i.1, j.1]) (by simp [i.2, j.2])
theorem Iv.scaled {md} (l : lamR md ≤ 1) (h : x ≤ 2) (i : Iv a x) : Iv (scaled md a) (lamR md * x) ∧ lamR md * x ≤ 2 := by
  have := (mul_le_of_le_one_left i.nn l).trans h
  --> this : lamR md * x ≤ 2
  rw [scaled_eq]; refine ⟨.mk this ?_ ?_, this⟩
  --> ⊢ ↑(mLam md * lo32 a / 16777216) ≤ 16384 * (lamR md * x)
  · grw [fl_le, Nat.cast_mul, i.1, lamR_def]; push_cast; /-> ⊢ ↑(mLam md) * (16384 * x) / 16777216 ≤ 16384 * (↑(mLam md) / 16777216 * x) -/ linarith
  --> ⊢ 16384 * (lamR md * x) ≤ ↑(mLam md * hi32 a / 16777216 + 1)
  grw [← le_fl1, Nat.cast_mul, ← i.2, lamR_def]; push_cast; /-> ⊢ 16384 * (↑(mLam md) / 16777216 * x) ≤ ↑(mLam md) * (16384 * x) / 16777216 -/ linarith
theorem mult_lt (a b) : mult a b ≤ 15 := by rw [mult_eq]; /-> ⊢ a / POW2 (4 * b) % 16 ≤ 15 -/ omega
theorem sum32 (s : Finset ℕ) (n w : ℕ → ℕ) (c : #s ≤ 5) (h : ∀ k ∈ s, n k ≤ 15 ∧ lo32 (w k) ≤ 2 ^ 25) : lo32 (∑ k ∈ s, n k * w k) = ∑ k ∈ s, n k * lo32 (w k) ∧ hi32 (∑ k ∈ s, n k * w k) = ∑ k ∈ s, n k * hi32 (w k) := by
  have := mk32 (∑ k ∈ s, n k * hi32 (w k)) ((sum_le_card_nsmul s _ _ fun k m => Nat.mul_le_mul (h k m).1 (h k m).2).trans_lt (by rw [smul_eq_mul]; /-> ⊢ #s * (15 * 2 ^ 25) < 4294967296 -/ omega))
  --> this : lo32 (∑ k ∈ s, n k * lo32 (w k) + 4294967296 * ∑ k ∈ s, n k * hi32 (w k)) = ∑ k ∈ s, n k * lo32 (w k) ∧ hi32 (∑ k ∈ s, n k * lo32 (w k) + 4294967296 * ∑ k ∈ s, n k * hi32 (w k)) = ∑ k ∈ s, n k * hi32 (w k)
  simpa only [mul_sum, ← sum_add_distrib, mul_left_comm 4294967296, ← mul_add, dec32] using this
def smN (nw : ℕ) (w : ℕ → ℕ) := ∑ k ∈ range 5, mult nw k * w k
theorem smN_eq (nw) (w : ℕ → ℕ) : nw / 1 % 16 * w 0 + nw / 16 % 16 * w 1 + nw / 256 % 16 * w 2 + nw / 4096 % 16 * w 3 + nw / 65536 % 16 * w 4 = smN nw w := by simp only [smN, sum5, mult_lit]
theorem sm_mul (x) : sm nw (fun k => x * u k) = x * sm nw u := by simp only [sm, sum5]; /-> ⊢ ↑(mult nw 0) * (x * u 0) + ↑(mult nw 1) * (x * u 1) + ↑(mult nw 2) * (x * u 2) + ↑(mult nw 3) * (x * u 3) + ↑(mult nw 4) * (x * u 4) = x * (↑(mult nw 0) * u 0 + ↑(mult nw 1) * u 1 + ↑(mult nw 2) * u 2 + ↑(mult nw 3) * u 3 + ↑(mult nw 4) * u 4) -/ ring
theorem Iv.sum (nw) (h : ∀ k < 5, Iv (w k) (u k) ∧ u k ≤ 2) : Iv (smN nw w) (sm nw u) ∧ ∀ k < 5, mult nw k ≠ 0 →
    lo32 (smN nw w) - lo32 (w k) ≤ 16384 * (sm nw u - u k) ∧ 16384 * (sm nw u - u k) ≤ hi32 (smN nw w) - hi32 (w k) := by
  have e := sum32 (range 5) (mult nw) w (by simp) fun k l => ⟨mult_lt .., by have := h k (mem_range.1 l); rify; /-> k : ℕ;  l : k ∈ range 5;  this : Iv (w k) (u k) ∧ u k ≤ 2  ⊢ ↑(lo32 (w k)) ≤ 2 ^ 25 -/ linarith [this.1.1]⟩
  --> e : lo32 (∑ k ∈ range 5, mult nw k * w k) = ∑ k ∈ range 5, mult nw k * lo32 (w k) ∧ hi32 (∑ k ∈ range 5, mult nw k * w k) = ∑ k ∈ range 5, mult nw k * hi32 (w k)
  have a := sm_mono (n := nw) fun k l _ => (h k l).1.1; have b := sm_mono (n := nw) fun k l _ => (h k l).1.2
  --> a : ((sm nw fun k => ↑(lo32 (w k))) ≤ sm nw fun k => 16384 * u k) ∧ ∀ k < 5, mult nw k ≠ 0 → (sm nw fun k => ↑(lo32 (w k))) - ↑(lo32 (w k)) ≤ (sm nw fun k => 16384 * u k) - 16384 * u k
  --> b : ((sm nw fun k => 16384 * u k) ≤ sm nw fun k => ↑(hi32 (w k))) ∧ ∀ k < 5, mult nw k ≠ 0 → (sm nw fun k => 16384 * u k) - 16384 * u k ≤ (sm nw fun k => ↑(hi32 (w k))) - ↑(hi32 (w k))
  simp only [sm_mul, ← mul_sub] at a b
  --> a : (sm nw fun k => ↑(lo32 (w k))) ≤ 16384 * sm nw u ∧ ∀ k < 5, mult nw k ≠ 0 → … ≤ 16384 * (sm nw u - u k)
  --> b : (16384 * sm nw u ≤ sm nw fun k => ↑(hi32 (w k))) ∧ ∀ k < 5, mult nw k ≠ 0 → 16384 * (sm nw u - u k) ≤ …
  simp only [Iv, smN, e]; push_cast
  --> ⊢ (∑ x ∈ range 5, ↑(mult nw x) * ↑(lo32 (w x)) ≤ 16384 * sm nw u ∧ 16384 * sm nw u ≤ ∑ x ∈ range 5, ↑(mult nw x) * ↑(hi32 (w x))) ∧ ∀ k < 5, mult nw k ≠ 0 → ∑ x ∈ range 5, ↑(mult nw x) * ↑(lo32 (w x)) - ↑(lo32 (w k)) ≤ 16384 * (sm nw u - u k) ∧ 16384 * (sm nw u - u k) ≤ ∑ x ∈ range 5, ↑(mult nw x) * ↑(hi32 (w x)) - ↑(hi32 (w k))
  exact ⟨⟨a.1, b.1⟩, fun k l n => ⟨a.2 k l n, b.2 k l n⟩⟩
theorem mean_le (nw) (h : ∀ k < 5, Iv (w k) (u k) ∧ u k ≤ 2) (e : ℕ) (d : ℕ → ℕ) (x : ℝ) (D : ℕ → ℝ) {r} (hr : r = ap5 (ap5 (meanHi e) d) fun k => mult nw k * w k) (he : x ≤ e) (hd : ∀ k < 5, mult nw k ≠ 0 → D k ≤ d k) :
    x + sm nw (fun k => u k * D k) ≤ r * (1 + sm nw u) := by
  grw [he, (sm_mono fun k l n => mul_le_mul_of_nonneg_left (hd k l n) (h k l).1.nn).1]
  --> ⊢ (↑e + sm nw fun k => u k * ↑(d k)) ≤ ↑r * (1 + sm nw u)
  replace h k (l : k ∈ range 5) : Iv (mult nw k * w k) (mult nw k * u k) := by
    have ⟨⟨a, b⟩, c⟩ := h k (mem_range.1 l)
    --> a : ↑(lo32 (w k)) ≤ 16384 * u k;  b : 16384 * u k ≤ ↑(hi32 (w k));  c : u k ≤ 2
    have := sum32 {k} (mult nw) w (by simp) (by simp [mult_lt]; rify; /-> ⊢ ↑(lo32 (w k)) ≤ 33554432 -/ linarith)
    --> this : lo32 (∑ k ∈ {k}, mult nw k * w k) = ∑ k ∈ {k}, mult nw k * lo32 (w k) ∧ hi32 (∑ k ∈ {k}, mult nw k * w k) = ∑ k ∈ {k}, mult nw k * hi32 (w k)
    simp only [sum_singleton] at this; simp only [Iv, this, Nat.cast_mul, mul_left_comm (16384 : ℝ)]; /-> this : lo32 (mult nw k * w k) = mult nw k * lo32 (w k) ∧ hi32 (mult nw k * w k) = mult nw k * hi32 (w k)  ⊢ ↑(mult nw k) * ↑(lo32 (w k)) ≤ ↑(mult nw k) * (16384 * u k) ∧ ↑(mult nw k) * (16384 * u k) ≤ ↑(mult nw k) * ↑(hi32 (w k)) -/ constructor <;> gcongr
  simp only [sm, ← mul_assoc]
  --> ⊢ ↑e + ∑ x ∈ range 5, ↑(mult nw x) * u x * ↑(d x) ≤ ↑r * (1 + ∑ k ∈ range 5, ↑(mult nw k) * u k)
  obtain ⟨v, hv⟩ : ∃ v : ℕ → ℕ, ∀ k, mult nw k * w k = v k := ⟨_, fun _ => rfl⟩
  simp only [hv] at h hr
  --> h : ∀ k ∈ range 5, Iv (v k) (↑(mult nw k) * u k);  hr : r = ap5 (ap5 (meanHi e) d) fun k => v k
  rw [ap5, ap5, meanHi_eq] at hr; extract_lets n m at hr; clear_value m
  --> n m : ℕ
  --> hr : r = m + (16384 * e + hi32 (v 0) * (d 0 - m) + hi32 (v 1) * (d 1 - m) + hi32 (v 2) * (d 2 - m) + hi32 (v 3) * (d 3 - m) + hi32 (v 4) * (d 4 - m) - (16384 * m + lo32 (v 0) * (m - d 0) + lo32 (v 1) * (m - d 1) + lo32 (v 2) * (m - d 2) + lo32 (v 3) * (m - d 3) + lo32 (v 4) * (m - d 4))) / n + 1
  have n0 : 0 < n := om%
  have n1 : n ≤ 16384 * (1 + ∑ k ∈ range 5, mult nw k * u k) := by
    have := sum_le_sum fun k l => (h k l).1; simp only [sum5, n] at this ⊢; push_cast; linarith
  have s := sum_le_sum fun k l => sub_le_sub (mul_le_mul_of_nonneg_right (h k l).2 (d k - m).cast_nonneg) (mul_le_mul_of_nonneg_right (h k l).1 (m - d k).cast_nonneg)
  --> s : ∑ i ∈ range 5, (16384 * (↑(mult nw i) * u i) * ↑(d i - m) - 16384 * (↑(mult nw i) * u i) * ↑(m - d i)) ≤ ∑ i ∈ range 5, (↑(hi32 (v i)) * ↑(d i - m) - ↑(lo32 (v i)) * ↑(m - d i))
  simp only [← mul_sub, show ∀ a b : ℕ, ((a - b : ℕ) - (b - a : ℕ) : ℝ) = a - b from fun a b => by rw [sub_eq_sub_iff_add_eq_add]; norm_cast; omega] at s
  --> s : ∑ x ∈ range 5, 16384 * (↑(mult nw x) * u x) * (↑(d x) - ↑m) ≤ …
  generalize hz : (_ : ℕ) + _ - _ = z at hr
  --> z : ℕ
  --> hz : 16384 * e + hi32 (v 0) * (d 0 - m) + hi32 (v 1) * (d 1 - m) + hi32 (v 2) * (d 2 - m) + hi32 (v 3) * (d 3 - m) + hi32 (v 4) * (d 4 - m) - (16384 * m + lo32 (v 0) * (m - d 0) + lo32 (v 1) * (m - d 1) + lo32 (v 2) * (m - d 2) + lo32 (v 3) * (m - d 3) + lo32 (v 4) * (m - d 4)) = z
  --> hr : r = m + z / n + 1
  have z1 := (Nat.cast_le (α := ℝ)).2 hz.le; grw [← le_ts, (div_le_iff₀ pos%).1 (le_fl1 z n), n1] at z1
  --> z1 : ↑(16384 * e + hi32 (v 0) * (d 0 - m) + hi32 (v 1) * (d 1 - m) + hi32 (v 2) * (d 2 - m) + hi32 (v 3) * (d 3 - m) + hi32 (v 4) * (d 4 - m)) - ↑(16384 * m + lo32 (v 0) * (m - d 0) + lo32 (v 1) * (m - d 1) + lo32 (v 2) * (m - d 2) + lo32 (v 3) * (m - d 3) + lo32 (v 4) * (m - d 4)) ≤ ↑(z / n + 1) * (16384 * (1 + ∑ k ∈ range 5, ↑(mult nw k) * u k))
  simp only [hr, sum5] at s z1 ⊢; push_cast at z1 ⊢; /-> ⊢ ↑e + (↑(mult nw 0) * u 0 * ↑(d 0) + ↑(mult nw 1) * u 1 * ↑(d 1) + ↑(mult nw 2) * u 2 * ↑(d 2) + ↑(mult nw 3) * u 3 * ↑(d 3) + ↑(mult nw 4) * u 4 * ↑(d 4)) ≤ (↑m + ↑(z / n) + 1) * (1 + (↑(mult nw 0) * u 0 + ↑(mult nw 1) * u 1 + ↑(mult nw 2) * u 2 + ↑(mult nw 3) * u 3 + ↑(mult nw 4) * u 4)) -/ linarith
theorem Iv.recip (x0 : 0 ≤ x) (h : x ≤ 2) (l : x * a ≤ 32768) (u : 32768 ≤ x * b) : Iv (recip a b) x := by
  rw [recip_eq]; refine .mk h ?_ ?_
  --> ⊢ ↑(536870912 / b) ≤ 16384 * x
  · grw [fl_le]; /-> ⊢ ↑536870912 / ↑b ≤ 16384 * x -/ exact div_le_of_le_mul₀ pos% pos% (by push_cast; /-> ⊢ 536870912 ≤ 16384 * x * ↑b -/ linarith)
  --> ⊢ 16384 * x ≤ ↑(536870912 / max a 16384 + 1)
  grw [← le_fl1, le_div_iff₀ pos%, max_def]; /-> ⊢ 16384 * x * ↑(if a ≤ 16384 then 16384 else a) ≤ ↑536870912 -/ split <;> push_cast <;> linarith
theorem rewR_bd (s md) (T : t ∈ Set.Icc 0 1) : 16384 * (1 - rewR s md t) ≤ (if rewKind s md = 1 then 0 else 16384 : ℕ) ∧ 16384 * rewR s md t ≤ (if rewKind s md = 0 then 0 else 16384 : ℕ) := by
  have e := rewKind_eq s md
  --> e : rewKind s md = if sLen s < 2 ∨ sDist s ≠ 1 ∨ mN2 md ≤ sLen s then 0 else if sLen s + 1 < mN1 md then if s % 4 = 2 then 0 else 1 else if s % 4 = 2 then 3 else 2
  split_ifs at e <;> simp [rewR_eq, e, T.1, T.2]; /-> h✝² : ¬(sLen s < 2 ∨ sDist s ≠ 1 ∨ mN2 md ≤ sLen s);  h✝¹ : ¬sLen s + 1 < mN1 md;  h✝ : s % 4 = 2;  e : rewKind s md = 3  ⊢ 0 ≤ ↑(mN1 md) / (↑(sLen s) + 1) ∧ ↑(mN1 md) / (↑(sLen s) + 1) ≤ 1 -/ exact ⟨pos%, div_le_one_of_le₀ (mod_cast om%) pos%⟩
theorem refOut_ok (P : Pos) (T : t ∈ Set.Icc 0 1) (X : x ∈ Set.Icc 0 2) (K : kindOf P.nw ≤ 1 ∨ lamR P.md = 1) (e : P.res t x u = 0) (h : ∀ j < 15, Iv (w j) (lamR P.md * u j) ∧ lamR P.md * u j ≤ 2) (Z : kindOf P.nw ≠ 0 → ∀ k < 5, u (k + 5) = 0) : Iv (ap15 (refOut P.s P.md P.nw) w) x := by
  obtain ⟨u, Z, h, e⟩ : ∃ u : ℕ → ℝ, (kindOf P.nw ≠ 0 → ∀ k < 5, u (k + 5) = 0) ∧ (∀ j < 15, Iv (w j) (u j) ∧ u j ≤ 2) ∧ resG (kindOf P.nw) 1 (mMu P.md / 4096) (rewR P.s P.md t) x (sm P.nw u) (sm P.nw fun k => u (k + 5)) (sP P.nw u) = 0 := by
    refine ⟨_, fun z k l => by simp [Z z k l], h, .trans ?_ e⟩
    --> ⊢ resG (kindOf P.nw) 1 (↑(mMu P.md) / 4096) (rewR P.s P.md t) x (sm P.nw fun j => lamR P.md * u j) (sm P.nw fun k => lamR P.md * u (k + 5)) (sP P.nw fun j => lamR P.md * u j) = P.res t x u
    simp only [Pos.res, resG, sP, sm, sum5, muR_def]; split_ifs; ring; ring; rw [K.resolve_left om%]; /-> h✝¹ : ¬kindOf P.nw = 0;  h✝ : ¬kindOf P.nw = 1  ⊢ (long) -/ ring
  have ha k (l : k < 5) := h k om%
  --> ha : ∀ k < 5, Iv (w k) (u k) ∧ u k ≤ 2
  have A := (Iv.sum P.nw ha).1; have ⟨B, C⟩ := Iv.sum P.nw fun k l => h (k + 5) om%
  --> A : Iv (smN P.nw w) (sm P.nw u);  B : Iv (smN P.nw fun k => w (k + 5)) (sm P.nw fun k => u (k + 5))
  --> C : ∀ k < 5, mult P.nw k ≠ 0 → ↑(lo32 (smN P.nw fun k => w (k + 5))) - ↑(lo32 (w (k + 5))) ≤ 16384 * ((sm P.nw fun k => u (k + 5)) - u (k + 5)) ∧ 16384 * ((sm P.nw fun k => u (k + 5)) - u (k + 5)) ≤ ↑(hi32 (smN P.nw fun k => w (k + 5))) - ↑(hi32 (w (k + 5)))
  have A0 : 0 < 1 + sm P.nw u := by linarith [A.nn]
  have ⟨x0, x2⟩ := X
  --> x0 : 0 ≤ x;  x2 : x ≤ 2
  rw [ap15, refOut_eq]; simp only [smN_eq P.nw w, show _ + _ * w 9 = _ from smN_eq P.nw fun k => w (k + 5)]
  unfold resG at e; by_cases k0 : kindOf P.nw = 0
  --> e : (if kindOf P.nw = 0 then (1 - x) * (1 + 1 * sm P.nw u) - x * 1 * 0.5 * (↑(mMu P.md) / 4096 * ((sm P.nw fun k => u (k + 5)) - sm P.nw u) + 1 * ((sm P.nw u * sm P.nw fun k => u (k + 5)) - sP P.nw u)) else if kindOf P.nw = 1 then 1 - x * (↑(mMu P.md) / 4096 + 1 * sm P.nw u) else rewR P.s P.md t + sP P.nw u - x * (1 + 1 * sm P.nw u)) = 0
  --> k0 : kindOf P.nw = 0  ⊢ (long)
  · rw [if_pos k0] at e ⊢
    --> e : (1 - x) * (1 + 1 * sm P.nw u) - x * 1 * 0.5 * (↑(mMu P.md) / 4096 * ((sm P.nw fun k => u (k + 5)) - sm P.nw u) + 1 * ((sm P.nw u * sm P.nw fun k => u (k + 5)) - sP P.nw u)) = 0
    --> ⊢ (long)
    generalize hp : meanHi _ _ _ _ _ _ _ _ _ _ _ = p; generalize hq : meanHi _ _ _ _ _ _ _ _ _ _ _ = q
    --> p q : ℕ  ⊢ Iv (recip (524288 - p) q) x
    set B' := sm P.nw fun k => u (k + 5); set b := smN P.nw fun k => w (k + 5)
    have a := mean_le P.nw ha (491520 - mMu P.md * lo32 b / 4096) (fun k => 491520 + 4 * mMu P.md + hi32 (w (k + 10)) + lo32 (w (k + 5)) - lo32 b) (491520 - 4 * mMu P.md * B') (fun k => 491520 + 4 * mMu P.md + 16384 * (u (k + 10) + u (k + 5) - B')) (r := p)
      (by simp only [ap5, mult_lit, Nat.reduceAdd, hp]) (by grw [← le_ts, fl_le, Nat.cast_mul, B.1]; push_cast; linarith) fun k l n => by grw [← le_ts]; push_cast; /-> k : ℕ;  l : k < 5;  n : mult P.nw k ≠ 0  ⊢ 491520 + 4 * ↑(mMu P.md) + 16384 * (u (k + 10) + u (k + 5) - B') ≤ 491520 + 4 * ↑(mMu P.md) + ↑(hi32 (w (k + 10))) + ↑(lo32 (w (k + 5))) - ↑(lo32 b) -/ linarith [C k l n, (h (k + 10) om%).1.2]
    --> a : (491520 - 4 * ↑(mMu P.md) * B' + sm P.nw fun k => u k * (491520 + 4 * ↑(mMu P.md) + 16384 * (u (k + 10) + u (k + 5) - B'))) ≤ ↑p * (1 + sm P.nw u)
    have c := mean_le P.nw ha (32769 + mMu P.md * hi32 b / 4096) (fun k => 32768 + hi32 b - (4 * mMu P.md + lo32 (w (k + 10)) + hi32 (w (k + 5)))) (32768 + 4 * mMu P.md * B') (fun k => 32768 - 4 * mMu P.md - 16384 * (u (k + 10) + u (k + 5) - B')) (r := q)
      (by simp only [ap5, mult_lit, Nat.reduceAdd, hq]) (by grw [Nat.cast_add, ← le_fl, Nat.cast_mul, ← B.2]; push_cast; linarith) fun k l n => by grw [← le_ts]; push_cast; /-> k : ℕ;  l : k < 5;  n : mult P.nw k ≠ 0  ⊢ 32768 - 4 * ↑(mMu P.md) - 16384 * (u (k + 10) + u (k + 5) - B') ≤ 32768 + ↑(hi32 b) - (4 * ↑(mMu P.md) + ↑(lo32 (w (k + 10))) + ↑(hi32 (w (k + 5)))) -/ linarith [C k l n, (h (k + 10) om%).1.1]
    --> c : (32768 + 4 * ↑(mMu P.md) * B' + sm P.nw fun k => u k * (32768 - 4 * ↑(mMu P.md) - 16384 * (u (k + 10) + u (k + 5) - B'))) ≤ ↑q * (1 + sm P.nw u)
    clear_value B'
    refine .recip x0 x2 (by
      --> ⊢ x * ↑(524288 - p) ≤ 32768
      rw [ts_eq, mul_max_of_nonneg _ _ x0]; refine max_le (le_of_mul_le_mul_right ?_ A0) (by simp)
      --> ⊢ x * (↑524288 - ↑p) * (1 + sm P.nw u) ≤ 32768 * (1 + sm P.nw u)
      simp only [sP, sm, sum5] at a e ⊢; push_cast; linear_combination x * a - 32768 * e) (le_of_mul_le_mul_right ?_ A0)
    --> ⊢ 32768 * (1 + sm P.nw u) ≤ x * ↑q * (1 + sm P.nw u)
    simp only [sP, sm, sum5] at c e ⊢; /-> ⊢ 32768 * (1 + (↑(mult P.nw 0) * u 0 + ↑(mult P.nw 1) * u 1 + ↑(mult P.nw 2) * u 2 + ↑(mult P.nw 3) * u 3 + ↑(mult P.nw 4) * u 4)) ≤ x * ↑q * (1 + (↑(mult P.nw 0) * u 0 + ↑(mult P.nw 1) * u 1 + ↑(mult P.nw 2) * u 2 + ↑(mult P.nw 3) * u 3 + ↑(mult P.nw 4) * u 4)) -/ linear_combination x * c + 32768 * e
  --> e : (if kindOf P.nw = 0 then (1 - x) * (1 + 1 * sm P.nw u) - x * 1 * 0.5 * (↑(mMu P.md) / 4096 * ((sm P.nw fun k => u (k + 5)) - sm P.nw u) + 1 * ((sm P.nw u * sm P.nw fun k => u (k + 5)) - sP P.nw u)) else if kindOf P.nw = 1 then 1 - x * (↑(mMu P.md) / 4096 + 1 * sm P.nw u) else rewR P.s P.md t + sP P.nw u - x * (1 + 1 * sm P.nw u)) = 0
  --> k0 : ¬kindOf P.nw = 0  ⊢ (long)
  rw [if_neg k0] at e ⊢; by_cases k1 : kindOf P.nw = 1
  --> e : (if kindOf P.nw = 1 then … else …) = 0;  k1 : kindOf P.nw = 1  ⊢ (long)
  · rw [if_pos k1] at e ⊢
    --> e : 1 - x * (↑(mMu P.md) / 4096 + 1 * sm P.nw u) = 0
    --> ⊢ Iv (recip (8 * mMu P.md + 2 * lo32 (smN P.nw w)) (8 * mMu P.md + 2 * hi32 (smN P.nw w))) x
    refine .recip x0 x2 ?_ ?_ <;> push_cast; grw [A.1]; linarith; grw [← A.2]; /-> ⊢ 32768 ≤ x * (8 * ↑(mMu P.md) + 2 * (16384 * sm P.nw u)) -/ linarith
  --> e : (if kindOf P.nw = 1 then … else …) = 0;  k1 : ¬kindOf P.nw = 1  ⊢ (long)
  rw [if_neg k1] at e ⊢
  --> e : rewR P.s P.md t + sP P.nw u - x * (1 + 1 * sm P.nw u) = 0  ⊢ (long)
  generalize hp : meanHi _ _ _ _ _ _ _ _ _ _ _ = p; generalize hq : meanHi _ _ _ _ _ _ _ _ _ _ _ = q
  --> p : ℕ
  --> hp : meanHi (if rewKind P.s P.md = 1 then 0 else 16384) (16384 - lo32 (w 10)) (16384 - lo32 (w 11)) (16384 - lo32 (w 12)) (16384 - lo32 (w 13)) (16384 - lo32 (w 14)) (P.nw / 1 % 16 * w 0) (P.nw / 16 % 16 * w 1) (P.nw / 256 % 16 * w 2) (P.nw / 4096 % 16 * w 3) (P.nw / 65536 % 16 * w 4) = p
  --> q : ℕ
  --> hq : meanHi (if rewKind P.s P.md = 0 then 0 else 16384) (hi32 (w 10)) (hi32 (w 11)) (hi32 (w 12)) (hi32 (w 13)) (hi32 (w 14)) (P.nw / 1 % 16 * w 0) (P.nw / 16 % 16 * w 1) (P.nw / 256 % 16 * w 2) (P.nw / 4096 % 16 * w 3) (P.nw / 65536 % 16 * w 4) = q
  --> ⊢ Iv (16384 - p + 4294967296 * q) x
  have a := mean_le P.nw ha _ (fun k => 16384 - lo32 (w (k + 10))) _ (fun k => 16384 * (1 - u (k + 10) - u (k + 5))) (r := p) (by simp only [ap5, mult_lit, Nat.reduceAdd, hp]) (rewR_bd P.s P.md T).1 fun k l n => by
    --> k : ℕ;  l : k < 5;  n : mult P.nw k ≠ 0
    --> ⊢ 16384 * (1 - u (k + 10) - u (k + 5)) ≤ ↑(16384 - lo32 (w (k + 10)))
    grw [← le_ts]; push_cast; /-> ⊢ 16384 * (1 - u (k + 10) - u (k + 5)) ≤ 16384 - ↑(lo32 (w (k + 10))) -/ linarith [Z k0 k l, (h (k + 10) om%).1.1]
  --> a : (16384 * (1 - rewR P.s P.md t) + sm P.nw fun k => u k * (16384 * (1 - u (k + 10) - u (k + 5)))) ≤ ↑p * (1 + sm P.nw u)
  have c := mean_le P.nw ha _ (fun k => hi32 (w (k + 10))) _ (fun k => 16384 * (u (k + 10) + u (k + 5))) (r := q) (by simp only [ap5, mult_lit, Nat.reduceAdd, hq]) (rewR_bd P.s P.md T).2 fun k l n => by
    --> k : ℕ;  l : k < 5;  n : mult P.nw k ≠ 0  ⊢ 16384 * (u (k + 10) + u (k + 5)) ≤ ↑(hi32 (w (k + 10)))
    linarith [Z k0 k l, (h (k + 10) om%).1.2]
  --> c : (16384 * rewR P.s P.md t + sm P.nw fun k => u k * (16384 * (u (k + 10) + u (k + 5)))) ≤ ↑q * (1 + sm P.nw u)
  refine .mk x2 (by
    --> ⊢ ↑(16384 - p) ≤ 16384 * x
    rw [ts_eq]; refine max_le (le_of_mul_le_mul_right ?_ A0) pos%
    --> ⊢ (↑16384 - ↑p) * (1 + sm P.nw u) ≤ 16384 * x * (1 + sm P.nw u)
    simp only [sP, sm, sum5] at a e ⊢; push_cast; linear_combination a + 16384 * e) (le_of_mul_le_mul_right ?_ A0)
  --> ⊢ 16384 * x * (1 + sm P.nw u) ≤ ↑q * (1 + sm P.nw u)
  simp only [sP, sm, sum5] at c e ⊢; linear_combination c - 16384 * e
theorem refD {lo s g : ℕ → ℝ} (l : k < 5) (n : mult nw k ≠ 0) (h : ∀ j < 15, 0 ≤ lo j ∧ lo j ≤ u j) (S : ∀ i < 5, x ≤ s i ∧ 0 ≤ g i ∧ s i ≤ max (g i + sm nw (lo <| · + 5) - lo (i + 5)) 0) :
    sm nw (fun i => lo i * s i) + x * (sm nw u - sm nw lo) + (sm nw u - u k) * (u (k + 5) - lo (k + 5)) ≤ sm nw fun i => u i * (g i + sm nw (u <| · + 5) - u (i + 5)) := by
  suffices H : ∀ i ∈ range 5, mult nw i * (lo i * s i + x * (u i - lo i) + u i * (u (k + 5) - lo (k + 5))) - (if i = k then u i * (u (k + 5) - lo (k + 5)) else 0) ≤ mult nw i * (u i * (g i + sm nw (u <| · + 5) - u (i + 5))) by
    --> H : ∀ i ∈ range 5, (↑(mult nw i) * (lo i * s i + x * (u i - lo i) + u i * (u (k + 5) - lo (k + 5))) - if i = k then u i * (u (k + 5) - lo (k + 5)) else 0) ≤ ↑(mult nw i) * (u i * ((g i + sm nw fun x => u (x + 5)) - u (i + 5)))
    refine (sum_le_sum H).trans_eq' ?_; rw [sum_sub_distrib, sum_ite_eq', if_pos (mem_range.2 l)]; simp only [sm, sum5]; ring
  intro i m; have i5 := mem_range.1 m
  --> i : ℕ;  m : i ∈ range 5;  i5 : i < 5
  by_cases z : mult nw i = 0; rw [if_neg gr%]; /-> z : mult nw i = 0  ⊢ ↑(mult nw i) * (lo i * s i + x * (u i - lo i) + u i * (u (k + 5) - lo (k + 5))) - 0 ≤ ↑(mult nw i) * (u i * ((g i + sm nw fun x => u (x + 5)) - u (i + 5))) -/ simp [z]
  --> z : ¬mult nw i = 0
  have ⟨s1, s2, s3⟩ := S i i5; have ⟨a, b⟩ := h i om%; have ⟨c, d⟩ := h (k + 5) om%; have := a.trans b
  --> s1 : x ≤ s i;  s2 : 0 ≤ g i;  s3 : s i ≤ max ((g i + sm nw fun x => lo (x + 5)) - lo (i + 5)) 0
  --> a : 0 ≤ lo i;  b : lo i ≤ u i;  c : 0 ≤ lo (k + 5);  d : lo (k + 5) ≤ u (k + 5);  this : 0 ≤ u i
  have F (e : ℕ) (H : ∀ j, (if j = i then 1 else 0) + (if j = k then e else 0) ≤ mult nw j) : lo i * s i + x * (u i - lo i) + u i * (e * (u (k + 5) - lo (k + 5))) ≤ u i * (g i + sm nw (u <| · + 5) - u (i + 5)) := by
    have K (f : ℕ → ℝ) (p : ∀ j < 5, 0 ≤ f j) : f i + e * f k ≤ sm nw f := (sum_le_sum fun j m => mul_le_mul_of_nonneg_right (Nat.cast_le.2 (H j)) (p j (mem_range.1 m))).trans_eq' (by simp [add_mul, sum_add_distrib, l, i5])
    suffices H : s i + e * (u (k + 5) - lo (k + 5)) ≤ g i + sm nw (u <| · + 5) - u (i + 5) by linear_combination u i * H + mul_le_mul_of_nonneg_left s1 (sub_nonneg.2 b)
    have p := K (u <| · + 5) fun j l => by linarith [h (j + 5) om%]
    --> p : u (i + 5) + ↑e * u (k + 5) ≤ sm nw fun x => u (x + 5)
    have q := K (fun j => u (j + 5) - lo (j + 5)) fun j l => sub_nonneg.2 (h _ om%).2
    --> q : u (i + 5) - lo (i + 5) + ↑e * (u (k + 5) - lo (k + 5)) ≤ sm nw fun j => u (j + 5) - lo (j + 5)
    simp only [sm, sum5, le_max_iff] at p q s3 ⊢; cases s3 <;> linarith [mul_nonneg e.cast_nonneg c]
  by_cases o : i = k ∧ mult nw i = 1; rw [if_pos o.1, o.2]; /-> o : i = k ∧ mult nw i = 1  ⊢ ↑1 * … - u i * (u (k + 5) - lo (k + 5)) ≤ ↑1 * … -/ simpa using F 0 gr%
  --> o : ¬(i = k ∧ mult nw i = 1)
  grw [← F 1 gr%]; have := sub_nonneg.2 d; simp; /-> this : 0 ≤ u (k + 5) - lo (k + 5)  ⊢ 0 ≤ if i = k then u i * (u (k + 5) - lo (k + 5)) else 0 -/ pos
theorem refRho_ok {md i} {D : ℝ} (n : mult nw (j % 5) ≠ 0) (l : j < 10 ∧ 0 < mMu md) (h : ∀ j < 15, refLo i j ≤ u j ∧ u j ≤ refHi i j ∧ u j + 2048 * mMu md ≤ 2 ^ 24 + x) (la : 2048 * mLa md ≤ x) (z : kindOf nw = 1 → j < 5)
    (e : D = if kindOf nw = 1 then (4096 * mMu md + x + 2 * sm nw u) * 2 ^ 23 else (2 ^ 24 + x) * (2 ^ 23 + sm nw u) + 2048 * mMu md * (sm nw (u <| · + 5) - sm nw u) + sm nw u * sm nw (u <| · + 5) - sP nw u) :
    4096 * (2 ^ 24 + u j) * (if j < 5 then 2 ^ 23 else 2048 * mMu md + (sm nw u - u (j % 5))) ≤ refRho md nw i j * D := by
  generalize hr : refRho md nw i j = r; replace hr := hr.le; rw [refRho_eq] at hr
  --> r : ℕ
  --> ⊢ (4096 * (2 ^ 24 + u j) * if j < 5 then 2 ^ 23 else 2048 * ↑(mMu md) + (sm nw u - u (j % 5))) ≤ ↑r * D
  extract_lets a b d s m0 m1 f at hr
  --> a b d s m0 m1 : ℕ;  f : ℕ → ℕ → ℕ → ℕ
  --> hr : (if kindOf nw = 1 then f ((4096 * mMu md + 2048 * mLa md + 2 * a) * 8388608) 16777216 8388608 else if j < 5 then f d s 8388608 else max (f d m0 m0) (f (d + s * (m1 - m0)) m1 m1)) ≤ r
  have k : j % 5 < 5 := om%; have ⟨u0, u1, _⟩ := h j om%
  --> u0 : ↑(refLo i j) ≤ u j;  u1 : u j ≤ ↑(refHi i j);  right✝ : u j + 2048 * ↑(mMu md) ≤ 2 ^ 24 + x
  have ⟨ea, eb⟩ : a = sm nw (refLo i ·) ∧ b = sm nw (refLo i <| · + 5) := by simp [a, b, sm]
  have A := (sm_mono (n := nw) fun k l _ => (h k om%).1).2 _ k n; have B := (sm_mono (n := nw) fun k l _ => (h k om%).2.1).2 _ k n
  --> A : (sm nw fun k => ↑(refLo i k)) - ↑(refLo i (j % 5)) ≤ sm nw u - u (j % 5)
  --> B : sm nw u - u (j % 5) ≤ (sm nw fun k => ↑(refHi i k)) - ↑(refHi i (j % 5))
  by_cases w : kindOf nw = 1
  --> w : kindOf nw = 1
  · rw [if_pos w] at e hr; rw [Nat.mod_eq_of_lt (z w)] at A; grw [if_pos (z w), e]
    --> e : D = (4096 * ↑(mMu md) + x + 2 * sm nw u) * 2 ^ 23
    --> hr : f ((4096 * mMu md + 2048 * mLa md + 2 * a) * 8388608) 16777216 8388608 ≤ r
    --> A : (sm nw fun k => ↑(refLo i k)) - ↑(refLo i j) ≤ sm nw u - u j
    --> ⊢ 4096 * (2 ^ 24 + u j) * 2 ^ 23 ≤ ↑r * ((4096 * ↑(mMu md) + x + 2 * sm nw u) * 2 ^ 23)
    have := corner_ok (d := (4096 * mMu md + 2048 * mLa md + 2 * a) * 8388608) om% u0 u1 hr
    --> this : 4096 * (2 ^ 24 + u j) * ↑8388608 ≤ ↑r * (↑((4096 * mMu md + 2048 * mLa md + 2 * a) * 8388608) + (u j - ↑(refLo i j)) * ↑16777216)
    push_cast [ea] at this; /-> this : 4096 * (2 ^ 24 + u j) * 8388608 ≤ ↑r * ((4096 * ↑(mMu md) + 2048 * ↑(mLa md) + 2 * sm nw fun x => ↑(refLo i x)) * 8388608 + (u j - ↑(refLo i j)) * 16777216) -/ linear_combination this + 2 ^ 23 * r * (2 * A + la)
  --> w : ¬kindOf nw = 1
  rw [if_neg w] at e hr
  --> e : D = ((2 ^ 24 + x) * (2 ^ 23 + sm nw u) + 2048 * ↑(mMu md) * ((sm nw fun x => u (x + 5)) - sm nw u) + sm nw u * sm nw fun x => u (x + 5)) - sP nw u
  --> hr : (if j < 5 then f d s 8388608 else max (f d m0 m0) (f (d + s * (m1 - m0)) m1 m1)) ≤ r
  have R : d + s * (sm nw u - a) + (2048 * mMu md + (sm nw u - u (j % 5))) * (u (j % 5 + 5) - refLo i (j % 5 + 5)) ≤ D := by
    have := refD (x := s) (s := (slope md i b ·)) (g := fun k => 2 ^ 24 + x - 2048 * mMu md - u (k + 10)) k n (fun j l => ⟨Nat.cast_nonneg _, (h j l).1⟩) fun k l =>
      have H := h (k + 10) om%
      ⟨by clear * - l; interval_cases k <;> simp [s], by linarith only [H], by rw [slope_eq, ts_eq]; gcongr max ?_ 0; push_cast; /-> k : ℕ;  l : k < 5;  H : ↑(refLo i (k + 10)) ≤ u (k + 10) ∧ u (k + 10) ≤ ↑(refHi i (k + 10)) ∧ u (k + 10) + 2048 * ↑(mMu md) ≤ 2 ^ 24 + x  ⊢ 16777216 + 2048 * ↑(mLa md) + ↑b - (2048 * ↑(mMu md) + ↑(refLo i (k + 5)) + ↑(refHi i (k + 10))) ≤ (2 ^ 24 + x - 2048 * ↑(mMu md) - u (k + 10) + sm nw fun x => ↑(refLo i (x + 5))) - ↑(refLo i (k + 5)) -/ linarith only [H, eb, la]⟩
    --> this : (sm nw fun i_1 => ↑(refLo i i_1) * ↑(slope md i b i_1)) + ↑s * (sm nw u - sm nw fun j => ↑(refLo i j)) + (sm nw u - u (j % 5)) * (u (j % 5 + 5) - ↑(refLo i (j % 5 + 5))) ≤ sm nw fun i => u i * ((2 ^ 24 + x - 2048 * ↑(mMu md) - u (i + 10) + sm nw fun x => u (x + 5)) - u (i + 5))
    have B := (sm_mono (n := nw) fun k l _ => (h (k + 5) om%).1).2 _ k n
    --> B : (sm nw fun k => ↑(refLo i (k + 5))) - ↑(refLo i (j % 5 + 5)) ≤ (sm nw fun k => u (k + 5)) - u (j % 5 + 5)
    simp only [d, e, sum5]; push_cast [ea, eb]; simp only [sP, sm, sum5] at this B ⊢; /-> B : ↑(mult nw 0) * ↑(refLo i (0 + 5)) + ↑(mult nw 1) * ↑(refLo i (1 + 5)) + ↑(mult nw 2) * ↑(refLo i (2 + 5)) + ↑(mult nw 3) * ↑(refLo i (3 + 5)) + ↑(mult nw 4) * ↑(refLo i (4 + 5)) - ↑(refLo i (j % 5 + 5)) ≤ ↑(mult nw 0) * u (0 + 5) + ↑(mult nw 1) * u (1 + 5) + ↑(mult nw 2) * u (2 + 5) + ↑(mult nw 3) * u (3 + 5) + ↑(mult nw 4) * u (4 + 5) - u (j % 5 + 5)  ⊢ (long) -/ linear_combination this + 2048 * mMu md * B + 2 ^ 23 * la
  have d0 : 0 < d := by unfold d; /-> ⊢ 0 < (16777216 + 2048 * mLa md) * 8388608 + 2048 * mMu md * b + ∑ k ∈ range 5, mult nw k * (refLo i k * slope md i b k) -/ pos
  clear_value d s; grw [← R, ea]; clear R e
  --> ⊢ … ≤ ↑r * (↑d + ↑s * (sm nw u - sm nw fun x => ↑(refLo i x)) + (2048 * ↑(mMu md) + (sm nw u - u (j % 5))) * (u (j % 5 + 5) - ↑(refLo i (j % 5 + 5))))
  split_ifs at hr ⊢ with c
  --> c : j < 5;  hr : f d s 8388608 ≤ r  ⊢ 4096 * (2 ^ 24 + u j) * 2 ^ 23 ≤ …
  · have := corner_ok d0 u0 u1 hr
    --> this : 4096 * (2 ^ 24 + u j) * ↑8388608 ≤ ↑r * (↑d + (u j - ↑(refLo i j)) * ↑s)
    have p : 0 ≤ sm nw u - u (j % 5) := by simpa [sm] using (sm_mono fun k l _ => (Nat.cast_nonneg _).trans (h k om%).1).2 _ k n
    grw [← (h (j % 5 + 5) om%).1]; rw [Nat.mod_eq_of_lt c] at A; push_cast at this; /-> A : (sm nw fun k => ↑(refLo i k)) - ↑(refLo i j) ≤ sm nw u - u j;  this : 4096 * (2 ^ 24 + u j) * 8388608 ≤ ↑r * (↑d + (u j - ↑(refLo i j)) * ↑s)  ⊢ 4096 * (2 ^ 24 + u j) * 2 ^ 23 ≤ ↑r * (… + … * (↑(refLo i (j % 5 + 5)) - ↑(refLo i (j % 5 + 5)))) -/ linear_combination this + r * s * A
  --> c : ¬j < 5;  hr : max (f d m0 m0) (f (d + s * (m1 - m0)) m1 m1) ≤ r
  --> ⊢ 4096 * (2 ^ 24 + u j) * … ≤ ↑r * (↑d + ↑s * (sm nw u - sm nw fun x => ↑(refLo i x)) + (2048 * ↑(mMu md) + (sm nw u - u (j % 5))) * …)
  have F (f : ℕ → ℕ) : (∑ k ∈ range 5, mult nw k * f k - f (j % 5) : ℕ) = sm nw (f ·) - f (j % 5) := by
    rw [Nat.cast_sub ((Nat.le_mul_of_pos_left _ om%).trans (single_le_sum (f := fun k => mult nw k * f k) (by simp) (mem_range.2 k)))]; /-> ⊢ ↑(∑ x ∈ range 5, mult nw x * f x) - ↑(f (j % 5)) = (sm nw fun x => ↑(f x)) - ↑(f (j % 5)) -/ simp [sm]
  have e0 : m0 = 2048 * mMu md + (sm nw (refLo i ·) - refLo i (j % 5)) := by simp [m0, a, F]
  have e1 : m1 = 2048 * mMu md + (sm nw (refHi i ·) - refHi i (j % 5)) := by simp [m1, F]
  rw [max_le_iff] at hr; clear_value m0 m1
  --> hr : f d m0 m0 ≤ r ∧ f (d + s * (m1 - m0)) m1 m1 ≤ r
  have p := corner_ok d0 u0 u1 hr.1; have q := corner_ok pos% u0 u1 hr.2
  --> p : 4096 * (2 ^ 24 + u j) * ↑m0 ≤ ↑r * (↑d + (u j - ↑(refLo i j)) * ↑m0)
  --> q : 4096 * (2 ^ 24 + u j) * ↑m1 ≤ ↑r * (↑(d + s * (m1 - m0)) + (u j - ↑(refLo i j)) * ↑m1)
  push_cast [show m0 ≤ m1 by rify; linarith only [e0, e1, A, B]] at q
  --> q : 4096 * (2 ^ 24 + u j) * ↑m1 ≤ ↑r * (↑d + ↑s * (↑m1 - ↑m0) + (u j - ↑(refLo i j)) * ↑m1)
  have := @lerp_le m0 (2048 * mMu md + (sm nw u - u (j % 5))) m1 (r * (d - s * m0)) (4096 * (2 ^ 24 + u j) - r * (s + u j - refLo i j)) lin% lin% (by linarith only [p]) (by linarith only [q])
  --> this : (4096 * (2 ^ 24 + u j) - ↑r * (↑s + u j - ↑(refLo i j))) * (2048 * ↑(mMu md) + (sm nw u - u (j % 5))) ≤ ↑r * (↑d - ↑s * ↑m0)
  rw [show j % 5 + 5 = j by omega]; /-> ⊢ … ≤ ↑r * (… + … * (u j - ↑(refLo i j))) -/ linear_combination this + r * s * ((h (j % 5) om%).1 - e0)
namespace Sg.Good
variable [Fact Facts] {S : Sg} (G : S.Good) (T : t ∈ Set.Icc 0 1)
include G T
theorem sub_ok {n} (D : gD S.g + n < 239) (l : j < 15) (ih : n ≠ 0 → (S.step j).Good → gD (S.step j).g + (n - 1) < 239 → ∀ b, Iv ((S.step j).P.ref (n - 1) b) ((S.step j).val t)) (b) : Iv (S.P.sub n b j) (lamR S.P.md * S.y t j) ∧ lamR S.P.md * S.y t j ≤ 2 := by
  have l1 := G.par.2.1
  --> l1 : lamR S.P.md ≤ 1
  rw [Pos.sub]; by_cases z : mult S.P.nw j = 0; /-> z : mult S.P.nw j = 0  ⊢ Iv (if mult S.P.nw j = 0 then 0 else scaled S.P.md (if n = 0 ∨ polBud b j S.P.nw S.P.md (S.P.ival j) = 0 then S.P.ival j else meet (S.P.ival j) ((S.P.step (stepS S.P.s1 j) j).ref (n - 1) (polBud b j S.P.nw S.P.md (S.P.ival j))))) (lamR S.P.md * y t S j) ∧ lamR S.P.md * y t S j ≤ 2 -/ simp [y, z, Iv, lo32_eq]
  --> z : ¬mult S.P.nw j = 0
  --> ⊢ Iv (if mult S.P.nw j = 0 then 0 else scaled S.P.md (if n = 0 ∨ polBud b j S.P.nw S.P.md (S.P.ival j) = 0 then S.P.ival j else meet (S.P.ival j) ((S.P.step (stepS S.P.s1 j) j).ref (n - 1) (polBud b j S.P.nw S.P.md (S.P.ival j))))) (lamR S.P.md * y t S j) ∧ lamR S.P.md * y t S j ≤ 2
  have ⟨y0, y2⟩ := G.y_bd T om% l
  --> y0 : 0 ≤ y t S j;  y2 : y t S j ≤ 2
  have I : Iv (S.P.ival j) (S.y t j) := by
    have := G.y_in T om% l z
    --> this : if j < 10 then ↑(lane S.P.lw (j % 5)) ≤ 2048 * y t S j ∧ 2048 * y t S j ≤ ↑(lane S.P.hw (j % 5)) else y t S j ≤ ↑(lane S.P.tx (j % 5) * topScale S.P.md S.s) / 2 ^ 24
    rw [Pos.ival]; split_ifs at this ⊢; /-> h✝ : j < 10;  this : ↑(lane S.P.lw (j % 5)) ≤ 2048 * y t S j ∧ 2048 * y t S j ≤ ↑(lane S.P.hw (j % 5))  ⊢ Iv (lane S.P.lw (j % 5) * 8 + 4294967296 * (lane S.P.hw (j % 5) * 8)) (y t S j) -/ refine .mk y2 ?_ ?_ <;> push_cast <;> linarith
    --> h✝ : ¬j < 10;  this : y t S j ≤ ↑(lane S.P.tx (j % 5) * topScale S.P.md S.s) / 2 ^ 24
    --> ⊢ Iv (4294967296 * (lane S.P.tx (j % 5) * topScale S.P.md S.P.s / 1024 + 1)) (y t S j)
    rw [← zero_add (_ * _)]; /-> ⊢ Iv (0 + 4294967296 * (lane S.P.tx (j % 5) * topScale S.P.md S.P.s / 1024 + 1)) (y t S j) -/ exact .mk y2 (by simpa) (by grw [← le_fl1, this, Ps]; push_cast; /-> ⊢ 16384 * (↑(lane S.P.tx (j % 5)) * ↑(topScale S.P.md S.s) / 2 ^ 24) ≤ ↑(lane S.P.tx (j % 5)) * ↑(topScale S.P.md S.s) / 1024 -/ linarith)
  rw [if_neg z]; refine Iv.scaled l1 y2 ?_
  --> ⊢ Iv … (y t S j)
  split; /-> h✝ : n = 0 ∨ polBud b j S.P.nw S.P.md (S.P.ival j) = 0  ⊢ Iv (S.P.ival j) (y t S j) -/ exact I
  --> h✝ : ¬(n = 0 ∨ polBud b j S.P.nw S.P.md (S.P.ival j) = 0)  ⊢ Iv (meet (S.P.ival j) …) (y t S j)
  have C : S.Can j := ⟨om%, .inl ⟨l, z⟩⟩
  exact I.meet y2 (by rw [step_P, y, if_neg z]; /-> ⊢ Iv ((S.step j).P.ref (n - 1) (polBud b j S.P.nw S.P.md (S.P.ival j))) (val t (S.step j)) -/ exact ih om% (G.kid C) (by rw [(G.stepg C).2.1]; omega) _)
theorem ref_ok {n} (D : gD S.g + n < 239) (b) : Iv (S.P.ref n b) (S.val t) := by
  induction n using Nat.strong_induction_on generalizing S b with | _ n ih
  --> ih : ∀ m < n, ∀ {S : Sg}, S.Good → gD S.g + m < 239 → ∀ (b : ℕ), Iv (S.P.ref m b) (val t S)
  have := G.kind.1
  --> this : kindOf S.P.nw ≤ 2
  rw [ref_eq]
  --> ⊢ Iv (ap15 (refOut S.P.s S.P.md S.P.nw) (S.P.sub n b)) (val t S)
  exact refOut_ok _ T (G.val_bd T) ((om% : _ ∨ _).imp_right G.par.2.2.2.2) (G.eqn T om%) (fun j l => G.sub_ok T D l (fun _ H d => ih _ om% H d) b) fun z k l => if_pos (by rw [(G.mults l).1, if_neg z])
theorem hit_ok {i} (s : S.s = 0) (c : i < zRows * 4093 ∧ gD S.g ≤ 16 ∧ ZG (zOf i) = S.g ∧ ZH (zOf i) = S.P.h0) (l : j < 10) (n : mult S.P.nw (j % 5) ≠ 0) (z : kindOf S.P.nw = 1 → j < 5) : 4096 * S.nq t j ≤ RHO i j * S.D t := by
  have D : gD S.g < 239 := om%; have K := G.kind; have ⟨l0, l1, m0, m1, _⟩ := G.par
  --> K : kindOf S.P.nw ≤ 2 ∧ (kindOf S.P.nw = 2 ↔ S.s ≠ 0) ∧ ty S.M 0 = kindOf S.P.nw % 2
  --> l0 : 0 < lamR S.P.md;  l1 : lamR S.P.md ≤ 1;  m0 : 2100 ≤ mMu S.P.md;  m1 : mMu S.P.md ≤ 4096
  --> right✝ : mN2 S.P.md ≠ 0 ∨ kindOf S.P.nw = 2 → lamR S.P.md = 1
  --> ⊢ 4096 * nq t S j ≤ ↑(RHO i j) * Sg.D t S
  have ep : S.P = ⟨S.g, 0, S.P.h0, 0, 0, 0, 0, 0, 0, 0, 0, 0, 0, 0, 0, 0, 0⟩ := by
    have w k : wd S.H (k + 1) = 0 := by rw [wd_succ, Nat.div_eq_of_lt (G.hist.lt.trans_le (Nat.pow_le_pow_right om% c.2.1))]; /-> ⊢ wd 0 k = 0 -/ simp [wd]
    simp only [P, mkP, s, w]
  have g k (l : k < 9) : (9 * i + k) % 9 = k ∧ (9 * i + k) / 9 = i := om%
  rw [RHO_eq]; simp only [geo_eq, GEO_eq, geoAt_eq, g, c, Nat.reduceLT, Nat.reduceEqDiff, if_true, if_false, nwF_eq, ← ep]
  --> ⊢ 4096 * nq t S j ≤ ↑(if mult S.P.nw j = 0 then 0 else refRho (MODEL (gM S.g)) S.P.nw i j) * Sg.D t S
  rw [if_neg (by have := (G.mults (k := j % 5) om%).1; obtain e | e : j = j % 5 ∨ j = j % 5 + 5 := om%; all_goals rw [e]; split at this <;> omega), show MODEL (gM S.g) = S.P.md from rfl]
  --> ⊢ 4096 * nq t S j ≤ ↑(refRho S.P.md S.P.nw i j) * Sg.D t S
  have := refRho_ok (md := S.P.md) (i := i) (D := 2 ^ 46 * S.D t) (u := fun j => 2 ^ 23 * lamR S.P.md * S.y t j) (x := 2 ^ 23 * lamR S.P.md) n om% (fun j l => ?_) (by linarith [(mLa_bd S.P.md).1]) z ?_
  --> this : (4096 * (2 ^ 24 + 2 ^ 23 * lamR S.P.md * y t S j) * if j < 5 then 2 ^ 23 else 2048 * ↑(mMu S.P.md) + ((sm S.P.nw fun j => 2 ^ 23 * lamR S.P.md * y t S j) - 2 ^ 23 * lamR S.P.md * y t S (j % 5))) ≤ ↑(refRho S.P.md S.P.nw i j) * (2 ^ 46 * Sg.D t S)
  · rw [sm_mul] at this; rw [nq, Mq, muR_def]; split; rw [if_neg om%] at this; rw [show j % 5 + 5 = j by omega]; /-> this : … * (2048 * ↑(mMu S.P.md) + (2 ^ 23 * lamR S.P.md * sm S.P.nw (y t S) - …)) ≤ …;  h✝ : j / 5 = 1  ⊢ 4096 * ((2 + lamR S.P.md * y t S j) * (↑(mMu S.P.md) / 4096 + lamR S.P.md * (sm S.P.nw (y t S) - y t S (j % 5)))) ≤ … -/ linarith only [this]
    --> this : (… * if j < 5 then 2 ^ 23 else 2048 * ↑(mMu S.P.md) + (2 ^ 23 * lamR S.P.md * sm S.P.nw (y t S) - …)) ≤ …
    --> h✝ : ¬j / 5 = 1  ⊢ 4096 * (2 + lamR S.P.md * y t S (j % 5)) ≤ ↑(refRho S.P.md S.P.nw i j) * Sg.D t S
    rw [if_pos om%] at this; rw [Nat.mod_eq_of_lt om%]; /-> this : 4096 * (2 ^ 24 + 2 ^ 23 * lamR S.P.md * y t S j) * 2 ^ 23 ≤ ↑(refRho S.P.md S.P.nw i j) * (2 ^ 46 * Sg.D t S)  ⊢ 4096 * (2 + lamR S.P.md * y t S j) ≤ ↑(refRho S.P.md S.P.nw i j) * Sg.D t S -/ linarith only [this]
  --> l✝ : j✝ < 10;  n : mult S.P.nw (j✝ % 5) ≠ 0;  z : kindOf S.P.nw = 1 → j✝ < 5;  l : j < 15
  --> ⊢ ↑(refLo i j) ≤ 2 ^ 23 * lamR S.P.md * y t S j ∧ 2 ^ 23 * lamR S.P.md * y t S j ≤ ↑(refHi i j) ∧ 2 ^ 23 * lamR S.P.md * y t S j + 2048 * ↑(mMu S.P.md) ≤ 2 ^ 24 + 2 ^ 23 * lamR S.P.md
  · have I := (G.sub_ok T (n := 40) om% l (fun _ H d => H.ref_ok T d) (geo i (7 + min (j / 5) 1))).1
    --> I : Iv (S.P.sub 40 (geo i (7 + min (j / 5) 1)) j) (lamR S.P.md * y t S j)
    rw [show Pos.sub _ _ _ _ = refAt i j by
      rw [refAt_eq, REF_eq, Nat.mul_add_mod_of_lt c.1, mul_comm j, Nat.mul_add_div om%, Nat.div_eq_of_lt c.1, add_zero, subOf_eq]; generalize geo i (7 + _) = b; rw [ep]
      --> b : ℕ
      --> ⊢ { g := S.g, s := 0, h0 := S.P.h0, h1 := 0, h2 := 0, h3 := 0, h4 := 0, h5 := 0, h6 := 0, h7 := 0, h8 := 0, h9 := 0, h10 := 0, h11 := 0, h12 := 0, h13 := 0, h14 := 0 }.sub 40 b j = if mult (geo i 0) j = 0 then 0 else subAt b j (geo i 0) (geo i 1) (geo i 2) (geo i 3) (geo i 4) (geo i 5) (geo i 6) 0 0 0 0 0 0 0 0 0 0 0 0 0 0
      simp only [geo_eq, GEO_eq, geoAt_eq, g, c, Nat.reduceLT, Nat.reduceEqDiff, if_true, if_false, nwF_eq, lwF_eq, hwF_eq, txF_eq, cmF_eq, subAt_eq, Pos.sub, Pos.ival, Pos.ref, Pos.step, Pos.md, Pos.s1, false_or]] at I
    --> I : Iv (refAt i j) (lamR S.P.md * y t S j)
    have y := mul_le_mul_of_nonneg_left (G.y_bd T D l).2 l0.le
    --> y : lamR S.P.md * Sg.y t S j ≤ lamR S.P.md * 2
    rw [refLo_eq, refHi_eq]; rify at m1; push_cast; /-> m1 : ↑(mMu S.P.md) ≤ 4096  ⊢ 512 * ↑(lo32 (refAt i j)) ≤ 2 ^ 23 * lamR S.P.md * Sg.y t S j ∧ 2 ^ 23 * lamR S.P.md * Sg.y t S j ≤ 512 * ↑(hi32 (refAt i j)) ∧ 2 ^ 23 * lamR S.P.md * Sg.y t S j + 2048 * ↑(mMu S.P.md) ≤ 2 ^ 24 + 2 ^ 23 * lamR S.P.md -/ and_intros <;> linarith only [I.1, I.2, y, m1, l1]
  have ⟨x, _, e⟩ := G.D_eq T D
  --> x : 0 < Sg.x t S;  left✝ : 0 < Sg.D t S
  --> e : Sg.D t S = if kindOf S.P.nw = 1 then 2 * (muR S.P.md + lamR S.P.md * sm S.P.nw (y t S)) + lamR S.P.md else (2 + lamR S.P.md) * (1 + lamR S.P.md * sm S.P.nw (y t S)) + lamR S.P.md ^ 2 * ∑ k ∈ range 6, ca (f t S) S.M 0 k * (cC (f t S) S.M 0 k - (f t S).2 false ((0, 1) :: S.M) 0 (0 + E k) 1)
  --> ⊢ (long)
  rw [sm_mul, sm_mul]; split_ifs with w; rw [e, if_pos w, muR_def]; /-> w : kindOf S.P.nw = 1  ⊢ 2 ^ 46 * (2 * (↑(mMu S.P.md) / 4096 + lamR S.P.md * sm S.P.nw (y t S)) + lamR S.P.md) = (4096 * ↑(mMu S.P.md) + 2 ^ 23 * lamR S.P.md + 2 * (2 ^ 23 * lamR S.P.md * sm S.P.nw (y t S))) * 2 ^ 23 -/ ring
  --> w : ¬kindOf S.P.nw = 1
  --> ⊢ 2 ^ 46 * Sg.D t S = (2 ^ 24 + 2 ^ 23 * lamR S.P.md) * (2 ^ 23 + 2 ^ 23 * lamR S.P.md * sm S.P.nw (y t S)) + 2048 * ↑(mMu S.P.md) * ((2 ^ 23 * lamR S.P.md * sm S.P.nw fun x => y t S (x + 5)) - 2 ^ 23 * lamR S.P.md * sm S.P.nw (y t S)) + 2 ^ 23 * lamR S.P.md * sm S.P.nw (y t S) * (2 ^ 23 * lamR S.P.md * sm S.P.nw fun x => y t S (x + 5)) - sP S.P.nw fun j => 2 ^ 23 * lamR S.P.md * y t S j
  have E := G.eqn T D
  --> E : S.P.res t (val t S) (y t S) = 0
  rw [Pos.res, resG, if_pos om%, val, if_pos s, muR_def] at E; rw [Sg.D, if_neg w]
  --> E : (1 - Sg.x t S) * (1 + lamR S.P.md * sm S.P.nw (y t S)) - Sg.x t S * lamR S.P.md * 0.5 * (↑(mMu S.P.md) / 4096 * ((sm S.P.nw fun k => y t S (k + 5)) - sm S.P.nw (y t S)) + lamR S.P.md * ((sm S.P.nw (y t S) * sm S.P.nw fun k => y t S (k + 5)) - sP S.P.nw (y t S))) = 0
  --> ⊢ 2 ^ 46 * ((1 + lamR S.P.md * sm S.P.nw (y t S)) * (2 / Sg.x t S + lamR S.P.md)) = …
  field_simp; simp only [sP, sm, sum5] at E ⊢; linarith only [E]
theorem best_ok (D : gD S.g < 239) (n : mult S.P.nw (j % 5) ≠ 0) (b : j / 5 = 1 → kindOf S.P.nw = 0) (z) : 4096 * S.nq t j ≤ S.P.rj z j * S.D t := by
  have B := (G.box_ok T D n b).1; have K := G.kind; have L := G.zero.kind
  --> B : 4096 * nq t S j ≤ ↑(rho S.P.md (kindOf S.P.nw) j S.P.bx S.P.lw S.P.hw) * Sg.D t S
  --> K : kindOf S.P.nw ≤ 2 ∧ (kindOf S.P.nw = 2 ↔ S.s ≠ 0) ∧ ty S.M 0 = kindOf S.P.nw % 2
  --> L : kindOf { g := S.g, s := 0, H := S.H, M := S.M }.P.nw ≤ 2 ∧ (kindOf { g := S.g, s := 0, H := S.H, M := S.M }.P.nw = 2 ↔ { g := S.g, s := 0, H := S.H, M := S.M }.s ≠ 0) ∧ ty { g := S.g, s := 0, H := S.H, M := S.M }.M 0 = kindOf { g := S.g, s := 0, H := S.H, M := S.M }.P.nw % 2
  simp only [Pos.rj, best_eq]; split; swap; /-> h✝ : ¬(0 < z % 16777216 ∧ z % 16777216 % 4093 * zRows + z % 16777216 / 4093 < zRows * 4093 ∧ gD S.P.g ≤ 16 ∧ ZG (zOf (z % 16777216 % 4093 * zRows + z % 16777216 / 4093)) = S.P.g ∧ ZH (zOf (z % 16777216 % 4093 * zRows + z % 16777216 / 4093)) = S.P.h0)  ⊢ 4096 * nq t S j ≤ ↑(rho S.P.md (kindOf S.P.nw) j S.P.bx S.P.lw S.P.hw) * Sg.D t S -/ exact B
  --> h✝ : 0 < z % 16777216 ∧ z % 16777216 % 4093 * zRows + z % 16777216 / 4093 < zRows * 4093 ∧ gD S.P.g ≤ 16 ∧ ZG (zOf (z % 16777216 % 4093 * zRows + z % 16777216 / 4093)) = S.P.g ∧ ZH (zOf (z % 16777216 % 4093 * zRows + z % 16777216 / 4093)) = S.P.h0
  --> ⊢ 4096 * nq t S j ≤ ↑(min (rho S.P.md (kindOf S.P.nw) j S.P.bx S.P.lw S.P.hw) (RHO (z % 16777216 % 4093 * zRows + z % 16777216 / 4093) (if 10 ≤ j then j % 5 else j))) * Sg.D t S
  rename_i c; rw [Nat.cast_min, min_mul_of_nonneg _ _ (G.D_eq T D).2.1.le]
  --> c : 0 < z % 16777216 ∧ z % 16777216 % 4093 * zRows + z % 16777216 / 4093 < zRows * 4093 ∧ gD S.P.g ≤ 16 ∧ ZG (zOf (z % 16777216 % 4093 * zRows + z % 16777216 / 4093)) = S.P.g ∧ ZH (zOf (z % 16777216 % 4093 * zRows + z % 16777216 / 4093)) = S.P.h0
  --> ⊢ 4096 * nq t S j ≤ min (↑… * Sg.D t S) (↑… * Sg.D t S)
  have m k (l : k < 5) : mult {S with s := 0}.P.nw k = mult S.P.nw k := (G.zero.nw.2 k l).1.trans (G.nw.2 k l).1.symm
  have y k (l : k < 5) : {S with s := 0}.y t k = S.y t k := by simp only [y, m k l, step, stepS_eq, if_pos (om% : k < 10)]
  generalize e : ite (10 ≤ j) _ j = i
  --> i : ℕ;  e : (if 10 ≤ j then j % 5 else j) = i  ⊢ 4096 * nq t S j ≤ min … (↑(RHO … i) * Sg.D t S)
  have ⟨l, p, q⟩ : i < 10 ∧ i % 5 = j % 5 ∧ (i / 5 = 1 ↔ j / 5 = 1) := by clear * - e; split at e <;> omega
  have w : kindOf {S with s := 0}.P.nw = 1 ↔ kindOf S.P.nw = 1 := by dsimp only at L; /-> L : … ∧ (… ↔ 0 ≠ 0) ∧ ty S.M 0 = … -/ omega
  refine le_min B ?_
  --> ⊢ 4096 * nq t S j ≤ ↑(RHO (z % 16777216 % 4093 * zRows + z % 16777216 / 4093) i) * Sg.D t S
  have := G.zero.hit_ok T rfl c.2 l (by rwa [p, m _ om%]) om%
  --> this : 4096 * nq t { g := S.g, s := 0, H := S.H, M := S.M } i ≤ ↑(RHO (z % 16777216 % 4093 * zRows + z % 16777216 / 4093) i) * Sg.D t { g := S.g, s := 0, H := S.H, M := S.M }
  by_cases h : j / 5 = 1
  --> h : j / 5 = 1
  · rw [show {S with s := 0} = S by rw [← show S.s = 0 by omega]] at this; /-> this : 4096 * nq t S i ≤ ↑(RHO (z % 16777216 % 4093 * zRows + z % 16777216 / 4093) i) * Sg.D t S -/ simpa only [nq, p, q] using this
  --> h : ¬j / 5 = 1
  simpa only [nq, p, q, h, if_false, Sg.D, Sg.x, f, w, sm, sum5, m, y, Nat.reduceLT, Nat.mod_lt, Pos.md, Pg] using this
end Sg.Good

end Numerics
end
end

section -- P.D1

/-! Bounded estimates of a mean (`Lin`), exponential ones (`Ex`), and how the program combines them. -/
noncomputable section
namespace Numerics
open Finset Chance MeasureTheory ProbabilityTheory Real
variable {S T : ℕ → Prop} {f g : Draw → ℕ} {a c v : ℝ} {i n b : ℕ} {F : ℕ → Draw → ℕ}
def hdIx : List ℕ × ℕ → ℕ
  | ([], j) => 2 * j
  | (i :: _, _) => 2 * i + 1
@[reducible] def Ms (S : ℕ → Prop) : MeasurableSpace Draw := ⨆ k ∈ {k | S (hdIx k)}, .comap (· k) inferInstance
def Mb (S : ℕ → Prop) (f : Draw → ℕ) := Measurable[Ms S] f
theorem Ms_le (S) : Ms S ≤ MeasurableSpace.pi := iSup₂_le fun k _ => (measurable_pi_apply k).comap_le
theorem Ms_at (k) (h : S (hdIx k)) : Measurable[Ms S] fun d : Draw => d k := .of_comap_le (le_iSup₂_of_le k h le_rfl)
theorem Mb.meas (h : Mb S f) : Measurable f := Measurable.mono h (Ms_le S) le_rfl
theorem Mb.mono (h : Mb S f) (s : ∀ n, S n → T n) : Mb T f := Measurable.mono h (biSup_mono fun _ => s _) le_rfl
theorem Mb.comp (h : Mb S f) {α} [MeasurableSpace α] (φ : ℕ → α) : Measurable[Ms S] fun d => φ (f d) := measurable_from_nat.comp h
theorem Mb.part (h : Mb T f) (s : S (2 * i + 1)) : Mb S fun d => f (part d i) := h.meas.comp (@measurable_pi_lambda _ _ _ (Ms S) _ _ fun _ => Ms_at _ s)
theorem Mb.rand (s : S (2 * i)) : Mb S (randint · i n) := Mb.comp (Nat.measurable_floor.comp ((measurable_subtype_coe.comp (Ms_at ([], i) s)).const_mul _)) (· % n)
theorem mix_eq (p : 0 < n) (d) : F (randint d i n) d = ∑ r ∈ range n, (if randint d i n = r then 1 else 0) * F r d := by simp [randint_lt d i p]
theorem Mb.mix (s : S (2 * i)) (p : 0 < n) (h : ∀ r < n, Mb S (F r)) : Mb S fun d => F (randint d i n) d := by
  simp only [mix_eq (F := F) p]; /-> ⊢ Mb S fun d => ∑ r ∈ range n, (if randint d i n = r then 1 else 0) * F r d -/ exact Finset.measurable_sum _ fun r l => ((Mb.rand s).comp (if · = r then 1 else 0)).mul (h r (mem_range.1 l))
theorem Mb.indep (h : Mb S f) (k : Mb T g) (s : ∀ n, S n → ¬T n) {α} [MeasurableSpace α] (φ ψ : ℕ → α) : IndepFun (fun d => φ (f d)) (fun d => ψ (g d)) law :=
  indep_of_indep_of_le_right (indep_of_indep_of_le_left (indep_iSup_of_disjoint (fun k => (measurable_pi_apply k).comap_le)
    (iIndepFun_infinitePi (P := fun _ : List ℕ × ℕ => (volume : Measure unitInterval)) fun _ => measurable_id).iIndep (Set.disjoint_left.2 fun k => s (hdIx k))) (h.comp φ).comap_le) (k.comp ψ).comap_le
def Ex (S : ℕ → Prop) (f : Draw → ℕ) (c : ℝ) := Mb S f ∧ Integrable (fun d => exp ((c - f d) / 2 ^ 36)) law ∧ ∫ d, exp ((c - f d) / 2 ^ 36) ∂law ≤ 1
def mean (f : Draw → ℕ) := ∫ d, (f d : ℝ) ∂law
def Lin (S : ℕ → Prop) (f : Draw → ℕ) (c : ℝ) := Mb S f ∧ (∀ d, f d ≤ 1167157362688) ∧ c ≤ mean f
theorem Mb.sm (h : Mb S f) (φ : ℕ → ℝ) : AEStronglyMeasurable (fun d => φ (f d)) law := (measurable_from_nat.comp h.meas).aestronglyMeasurable
theorem Mb.int (h : Mb S f) (b : ∀ d, f d ≤ n) : Integrable (fun d => (f d : ℝ)) law := .of_bound (h.sm _) n (.of_forall sim%)
theorem Mb.ex (h : Mb S f) {G : Draw → ℝ} (i : Integrable G law) (l : ∫ d, G d ∂law ≤ 1) (b : ∀ d, exp ((c - f d) / 2 ^ 36) ≤ G d) : Ex S f c :=
  have j := i.mono' (h.sm fun y => exp ((c - y) / 2 ^ 36)) (.of_forall (by simpa))
  ⟨h, j, (integral_mono j i b).trans l⟩
theorem Mb.lin (h : Mb S f) (m : ∀ d, f d ≤ 1167157362688) {G : Draw → ℝ} (i : Integrable G law) (l : 0 ≤ a * (∫ d, G d ∂law - v)) (b : ∀ d, c + a * (G d - v) ≤ f d) : Lin S f c := by
  refine ⟨h, m, le_trans ?_ (integral_mono (by fun_prop) (h.int m) b)⟩
  --> ⊢ c ≤ ∫ (x : Draw), c + a * (G x - v) ∂law
  rw [integral_add (by fun_prop) (by fun_prop), integral_const_mul, integral_sub i (by fun_prop)]; /-> ⊢ c ≤ ∫ (a : Draw), c ∂law + a * (∫ (a : Draw), G a ∂law - ∫ (a : Draw), v ∂law) -/ simpa
theorem Ex.const (h : c ≤ n) : Ex S (fun _ => n) c := Mb.ex measurable_const (integrable_const 1) (by simp) fun _ => exp_le_one_iff.2 lin%
theorem Ex.mono (h : Ex S f c) (m : Mb T g) (l : ∀ d, a - g d ≤ c - f d) : Ex T g a := m.ex h.2.1 h.2.2 fun d => by grw [l]
theorem Ex.comp (h : Ex S f c) (φ : ℕ → ℕ) (l : ∀ y, a - φ y ≤ c - y) : Ex S (fun d => φ (f d)) a := h.mono (h.1.comp φ) fun _ => l _
theorem Ex.weak (h : Ex S f c) (s : ∀ n, S n → T n) (l : a ≤ c) : Ex T f a := h.mono (h.1.mono s) fun _ => lin%
theorem Ex.add (h : Ex S f a) (k : Ex T g c) (s : ∀ n, S n → ¬T n) : Ex (fun n => S n ∨ T n) (fun d => f d + g d) (a + c) := by
  have I := h.1.indep k.1 s (fun y => exp ((a - y) / 2 ^ 36)) fun y => exp ((c - y) / 2 ^ 36)
  --> I : (fun d => rexp ((a - ↑(f d)) / 2 ^ 36)) ⟂ᵢ[law] fun d => rexp ((c - ↑(g d)) / 2 ^ 36)
  refine Mb.ex (.add (h.1.mono fun _ => .inl) (k.1.mono fun _ => .inr)) (I.integrable_mul h.2.1 k.2.1) ?_ fun d => ?_
  --> ⊢ ∫ (d : Draw), ((fun d => rexp ((a - ↑(f d)) / 2 ^ 36)) * fun d => rexp ((c - ↑(g d)) / 2 ^ 36)) d ∂law ≤ 1
  · rw [I.integral_mul_eq_mul_integral h.2.1.1 k.2.1.1]; /-> ⊢ (∫ (x : Draw), rexp ((a - ↑(f x)) / 2 ^ 36) ∂law) * ∫ (x : Draw), rexp ((c - ↑(g x)) / 2 ^ 36) ∂law ≤ 1 -/ exact mul_le_one₀ h.2.2 pos% k.2.2
  --> d : Draw
  --> ⊢ rexp ((a + c - ↑(f d + g d)) / 2 ^ 36) ≤ ((fun d => rexp ((a - ↑(f d)) / 2 ^ 36)) * fun d => rexp ((c - ↑(g d)) / 2 ^ 36)) d
  simp [← exp_add]; /-> ⊢ (a + c - (↑(f d) + ↑(g d))) / 2 ^ 36 ≤ (a - ↑(f d)) / 2 ^ 36 + (c - ↑(g d)) / 2 ^ 36 -/ linarith
/-- Optional stopping. -/
theorem Ex.stop (h : Ex S f a) (k : Ex T g c) (s : ∀ n, S n → ¬T n) (P : ℕ → ℝ) : let G d := exp ((a - f d) / 2 ^ 36 + if P (f d) ≤ 0 then 0 else (c - g d) / 2 ^ 36); Integrable G law ∧ ∫ d, G d ∂law ≤ 1 := by
  intro G
  --> G : Draw → ℝ  ⊢ Integrable G law ∧ ∫ (d : Draw), G d ∂law ≤ 1
  let φ (y : ℕ) := if P y ≤ 0 then 0 else exp ((a - y) / 2 ^ 36)
  have I := h.1.indep k.1 s φ fun y => exp ((c - y) / 2 ^ 36) - 1
  --> I : (fun d => φ (f d)) ⟂ᵢ[law] fun d => rexp ((c - ↑(g d)) / 2 ^ 36) - 1
  have i := h.2.1.mono' (h.1.sm φ) (.of_forall fun d => by unfold φ; /-> d : Draw  ⊢ ‖if P (f d) ≤ 0 then 0 else rexp ((a - ↑(f d)) / 2 ^ 36)‖ ≤ rexp ((a - ↑(f d)) / 2 ^ 36) -/ split <;> simp [exp_nonneg])
  --> i : Integrable (fun d => φ (f d)) law
  have j := k.2.1.sub (integrable_const 1)
  --> j : Integrable ((fun d => rexp ((c - ↑(g d)) / 2 ^ 36)) - fun x => 1) law
  have m := I.integrable_mul i j
  --> m : Integrable ((fun d => φ (f d)) * fun d => rexp ((c - ↑(g d)) / 2 ^ 36) - 1) law
  rw [show G = (fun d => exp ((a - f d) / 2 ^ 36)) + (fun d => φ (f d)) * fun d => exp ((c - g d) / 2 ^ 36) - 1 by ext d; dsimp [G, φ]; split <;> simp [exp_add]; /-> d : Draw;  h✝ : ¬P (f d) ≤ 0  ⊢ rexp ((a - ↑(f d)) / 2 ^ 36) * rexp ((c - ↑(g d)) / 2 ^ 36) = rexp ((a - ↑(f d)) / 2 ^ 36) + rexp ((a - ↑(f d)) / 2 ^ 36) * (rexp ((c - ↑(g d)) / 2 ^ 36) - 1) -/ ring]
  --> ⊢ Integrable ((fun d => rexp ((a - ↑(f d)) / 2 ^ 36)) + (fun d => φ (f d)) * fun d => rexp ((c - ↑(g d)) / 2 ^ 36) - 1) law ∧ ∫ (d : Draw), ((fun d => rexp ((a - ↑(f d)) / 2 ^ 36)) + (fun d => φ (f d)) * fun d => rexp ((c - ↑(g d)) / 2 ^ 36) - 1) d ∂law ≤ 1
  refine ⟨h.2.1.add m, ?_⟩
  --> ⊢ ∫ (d : Draw), ((fun d => rexp ((a - ↑(f d)) / 2 ^ 36)) + (fun d => φ (f d)) * fun d => rexp ((c - ↑(g d)) / 2 ^ 36) - 1) d ∂law ≤ 1
  grw [integral_add' h.2.1 m, I.integral_mul_eq_mul_integral i.1 j.1, h.2.2, integral_sub k.2.1 (integrable_const 1)]
  --> ⊢ 1 + (∫ (x : Draw), φ (f x) ∂law) * (∫ (a : Draw), rexp ((c - ↑(g a)) / 2 ^ 36) ∂law - ∫ (a : Draw), 1 ∂law) ≤ 1
  exact add_le_of_nonpos_right (mul_nonpos_of_nonneg_of_nonpos (integral_nonneg fun d => by dsimp [φ]; pos) (by simpa using k.2.2))
theorem Mb.int_part (h : Mb S f) (φ : ℕ → ℝ) : ∫ d, φ (f (Chance.part d i)) ∂law = ∫ d, φ (f d) ∂law := by
  rw [← integral_map (f := … (left out)
theorem Ex.part (h : Ex T f c) (s : S (2 * i + 1)) : Ex S (fun d => f (part d i)) c :=
  ⟨h.1.part s, (law_part i).integrable_comp_of_integrable h.2.1, (h.1.int_part fun y => exp ((c - y) / 2 ^ 36)).trans_le h.2.2⟩
theorem Ex.sum (κ : ℕ → ℕ) {c : ℕ → ℝ} (h : ∀ i < n, Ex (fun m => S m ∧ κ m = i) (F i) (c i)) : Ex S (fun d => ∑ i ∈ range n, F i d) (∑ i ∈ range n, c i) := by
  refine .weak (S := fun m => S m ∧ κ m < n) ?_ (fun _ => And.left) le_rfl
  --> ⊢ Ex (fun m => S m ∧ κ m < n) (fun d => ∑ i ∈ range n, F i d) (∑ i ∈ range n, c i)
  induction n with
  --> h : ∀ i < 0, Ex (fun m => S m ∧ κ m = i) (F i) (c i)
  --> ⊢ Ex (fun m => S m ∧ κ m < 0) (fun d => ∑ i ∈ range 0, F i d) (∑ i ∈ range 0, c i)
  | zero => exact .const (by simp)
  --> ih : (∀ i < n, Ex (fun m => S m ∧ κ m = i) (F i) (c i)) → Ex (fun m => S m ∧ κ m < n) (fun d => ∑ i ∈ range n, F i d) (∑ i ∈ range n, c i)
  --> h : ∀ i < n + 1, Ex (fun m => S m ∧ κ m = i) (F i) (c i)
  --> ⊢ Ex (fun m => S m ∧ κ m < n + 1) (fun d => ∑ i ∈ range (n + 1), F i d) (∑ i ∈ range (n + 1), c i)
  | succ n ih => simp only [sum_range_succ]; /-> ⊢ Ex (fun m => S m ∧ κ m < n + 1) (fun d => ∑ i ∈ range n, F i d + F n d) (∑ i ∈ range n, c i + c n) -/ exact ((ih fun i l => h i om%).add (h n om%) om%).weak (by clear * -; grind) le_rfl
theorem Lin.const (m : n ≤ 1167157362688) (h : c ≤ n) : Lin S (fun _ => n) c := ⟨measurable_const, fun _ => m, by simpa [mean]⟩
theorem Lin.weak (h : Lin S f c) (l : a ≤ c) : Lin S f a := ⟨h.1, h.2.1, l.trans h.2.2⟩
theorem Lin.mix {c : ℕ → ℝ} (s : S (2 * i)) (p : 0 < n) (h : ∀ r < n, Lin (fun m => S m ∧ m ≠ 2 * i) (F r) (c r)) : Lin S (fun d => F (randint d i n) d) ((∑ r ∈ range n, c r) / n) := by
  refine ⟨.mix s p fun r l => (h r l).1.mono fun _ => And.left, fun d => (h _ (randint_lt d i p)).2.1 d, ?_⟩
  --> ⊢ (∑ r ∈ range n, c r) / ↑n ≤ mean fun d => F (randint d i n) d
  simp only [← mem_range] at h
  --> h : ∀ r ∈ range n, Lin (fun m => S m ∧ m ≠ 2 * i) (F r) (c r)
  have R : Mb (· = 2 * i) (randint · i n) := .rand rfl
  simp only [mean, mix_eq (F := F) p]; push_cast
  --> ⊢ (∑ r ∈ range n, c r) / ↑n ≤ ∫ (d : Draw), ∑ x ∈ range n, (if randint d i n = x then 1 else 0) * ↑(F x d) ∂law
  rw [integral_finsetSum _ fun r l => ((h r l).1.int (h r l).2.1).bdd_mul (c := 1) (R.sm (if · = r then 1 else 0)) (.of_forall fun _ => by split <;> simp), sum_div]
  --> ⊢ ∑ i ∈ range n, c i / ↑n ≤ ∑ i_1 ∈ range n, ∫ (a : Draw), (if randint a i n = i_1 then 1 else 0) * ↑(F i_1 a) ∂law
  gcongr with r l
  --> r : ℕ;  l : r ∈ range n
  --> ⊢ c r / ↑n ≤ ∫ (a : Draw), (if randint a i n = r then 1 else 0) * ↑(F r a) ∂law
  have ⟨m, _, b⟩ := h r l
  --> m : Mb (fun m => S m ∧ m ≠ 2 * i) (F r);  left✝ : ∀ (d : Draw), F r d ≤ 1167157362688
  --> b : c r ≤ mean (F r)
  grw [(R.indep m om% (if · = r then (1 : ℝ) else 0) Nat.cast).integral_fun_mul_eq_mul_integral (R.sm (if · = r then 1 else 0)) (m.sm _), b, ← one_div_mul_eq_div, ← law_randint i (mem_range.1 l), ← integral_indicator_one]
  --> ⊢ (∫ (x : Draw), {d | randint d i n = r}.indicator 1 x ∂law) * mean (F r) ≤ (∫ (x : Draw), if randint x i n = r then 1 else 0 ∂law) * ∫ (x : Draw), ↑(F r x) ∂law
  simp [Set.indicator, mean]; /-> ⊢ MeasurableSet {d | randint d i n = r} -/ exact R.meas (.singleton r)
theorem Lin.pick {c : ℕ → ℝ} (s : ∀ m, m / 2 = i → S m) (p : 0 < n) (h : ∀ r < n, Lin ⊤ (F r) (c r)) : Lin S (fun d => F (randint d i n) (part d i)) ((∑ r ∈ range n, c r) / n) :=
  .mix (F := fun r d => F r (part d i)) (s _ om%) p fun r l => have ⟨m, a, b⟩ := h r l; ⟨m.part ⟨s _ om%, om%⟩, fun _ => a _, b.trans (m.int_part _).ge⟩
theorem Lin.ex (h : Lin S f c) (m : Mb S g) (l : ∀ d, exp ((2 ^ 40 - g d) / 2 ^ 36) ≤ 17 - f d / 2 ^ 36) : Ex S g c := by
  have i := h.1.int h.2.1
  --> i : Integrable (fun d => ↑(f d)) law
  refine m.ex (G := fun d => (17 - f d / 2 ^ 36) / exp (16 - c / 2 ^ 36)) (by fun_prop) ?_ fun d => by grw [← l, ← exp_sub, exp_le_exp]; /-> d : Draw  ⊢ (c - ↑(g d)) / 2 ^ 36 ≤ (2 ^ 40 - ↑(g d)) / 2 ^ 36 - (16 - c / 2 ^ 36) -/ linarith
  --> ⊢ ∫ (d : Draw), (17 - ↑(f d) / 2 ^ 36) / rexp (16 - c / 2 ^ 36) ∂law ≤ 1
  grw [integral_div, integral_sub (by fun_prop) (by fun_prop), integral_div, ← mean, ← h.2.2, div_le_one pos%, ← add_one_le_exp]; simp; /-> ⊢ 17 ≤ 16 - c / 2 ^ 36 + 1 + c / 2 ^ 36 -/ linarith
theorem psi_ok {y} (h : y ≤ 1167157362688) : exp ((2 ^ 40 - psi y) / 2 ^ 36) ≤ 17 - y / 2 ^ 36 := by
  obtain ⟨z, e⟩ : ∃ z : ℝ, y = (17 - z) * 2 ^ 36 := ⟨17 - y / 2 ^ 36, by ring⟩
  have z1 : 2⁻¹ ^ 6 ≤ z := by rify at h; /-> h : ↑y ≤ 1167157362688 -/ linarith
  have z0 : 0 < z := lin%
  suffices 2 ^ 40 - 2 ^ 36 * log z ≤ psi y by grw [← this]; /-> this : 2 ^ 40 - 2 ^ 36 * log z ≤ ↑(psi y)  ⊢ rexp ((2 ^ 40 - (2 ^ 40 - 2 ^ 36 * log z)) / 2 ^ 36) ≤ 17 - ↑y / 2 ^ 36 -/ simp [e, exp_log z0]
  rw [psi_eq]; extract_lets a; rw [Nat.cast_min]
  --> a : ℕ
  --> ⊢ 2 ^ 40 - 2 ^ 36 * log z ≤ min ↑(y + a * a / ((1168231104512 - max y 1099511627776) / 131072) + 1) ↑1443109011456
  refine le_min ?_ (by grw [← z1, log_pow, log_inv]; push_cast; /-> ⊢ 2 ^ 40 - 2 ^ 36 * (6 * -log 2) ≤ 1443109011456 -/ linarith [log_two_lt_d9])
  --> ⊢ 2 ^ 40 - 2 ^ 36 * log z ≤ ↑(y + a * a / ((1168231104512 - max y 1099511627776) / 131072) + 1)
  have A : |1 - z| * 2 ^ 27 ≤ a := by grw [← le_fl1, adiff_abs, show (y - (1099511627776 : ℕ) : ℝ) = (1 - z) * 2 ^ 36 by push_cast; linarith]; norm_num [abs_mul]; /-> ⊢ |1 - z| * 134217728 ≤ |1 - z| * 68719476736 / 512 -/ linarith
  clear_value a; generalize hD : (_ : ℕ) / 131072 = D
  --> D : ℕ;  hD : (1168231104512 - max y 1099511627776) / 131072 = D
  --> ⊢ 2 ^ 40 - 2 ^ 36 * log z ≤ ↑(y + a * a / D + 1)
  have d0 : 0 < D := om%
  have d1 : D ≤ 2 ^ 19 * min z 1 := by
    have : D * 131072 + y ≤ 1168231104512 ∧ D ≤ 2 ^ 19 := om%
    rify at this; rw [min_def]; /-> this : ↑D * 131072 + ↑y ≤ 1168231104512 ∧ ↑D ≤ 2 ^ 19  ⊢ ↑D ≤ 2 ^ 19 * if z ≤ 1 then z else 1 -/ split <;> linarith
  grw [add_assoc, Nat.cast_add, ← le_fl1, Nat.cast_mul, ← A, ← A, d1, e, mul_mul_mul_comm, abs_mul_abs_self]
  --> ⊢ 2 ^ 40 - 2 ^ 36 * log z ≤ (17 - z) * 2 ^ 36 + (1 - z) * (1 - z) * (2 ^ 27 * 2 ^ 27) / (2 ^ 19 * min z 1)
  rcases le_total z 1 with l | l
  --> l : z ≤ 1
  · have := sinh_le_self_iff.2 (log_nonpos z0.le l)
    --> this : sinh (log z) ≤ log z
    grw [← this, sinh_log z0, min_eq_left l]; field_simp; /-> ⊢ 2 ^ 5 * z - (z ^ 2 - 1) ≤ 2 * z * (17 - z) + (1 - z) ^ 2 -/ linarith
  --> l : 1 ≤ z
  grw [min_eq_right l, ← (le_log_one_add_of_nonneg (sub_nonneg.2 l)).trans_eq (congrArg log (add_sub_cancel ..)), show z - 1 + 2 = z + 1 by ring]
  --> ⊢ 2 ^ 40 - 2 ^ 36 * (2 * (z - 1) / (z + 1)) ≤ (17 - z) * 2 ^ 36 + … / (2 ^ 19 * 1)
  field_simp; /-> ⊢ 2 ^ 2 * (2 ^ 3 * (z + 1) - (z - 1)) ≤ (z + 1) * (2 * (17 - z) + (1 - z) ^ 2) -/ linarith [pow_nonneg (sub_nonneg.2 l) 3]
def LinV (f : Draw → ℕ) (b : ℕ) (v : ℝ) := Lin ⊤ f (2 ^ 40 + 67645734912 * (v / b))
def ExV (f : Draw → ℕ) (b : ℕ) (v : ℝ) := Ex ⊤ f (2 ^ 58 + 67645734912 * (v / b))
theorem Lin.top (h : v ≤ b) : Lin S (fun _ => 1167157362688) (2 ^ 40 + 67645734912 * (v / b)) := .const le_rfl (by grw [div_le_one_of_le₀ h pos%]; /-> ⊢ 2 ^ 40 + 67645734912 * 1 ≤ ↑1167157362688 -/ norm_num)
def Seg (F : ℕ → Draw → ℕ) (n : ℕ) (v : ℝ) := (∀ r < n, Lin ⊤ (F r) (mean (F r))) ∧ n * 2 ^ 40 + 67645734912 * v ≤ ∑ r ∈ range n, mean (F r)
theorem Seg.step (h : Seg F n v) (l : n ≤ b) (w : a ≤ (b - n : ℕ)) (k : ∀ r < b, n ≤ r → LinV (F r) (b - n) a) : Seg F b (v + a) := by
  refine ⟨fun r i => (lt_or_ge r n).elim (h.1 r) fun j => ⟨(k r i j).1, (k r i j).2.1, le_rfl⟩, ?_⟩
  --> ⊢ ↑b * 2 ^ 40 + 67645734912 * (v + a) ≤ ∑ r ∈ range b, mean (F r)
  obtain ⟨m, rfl⟩ := exists_add_of_le l
  --> m : ℕ;  l : n ≤ n + m;  w : a ≤ ↑(n + m - n);  k : ∀ r < n + m, n ≤ r → LinV (F r) (n + m - n) a
  --> ⊢ ↑(n + m) * 2 ^ 40 + 67645734912 * (v + a) ≤ ∑ r ∈ range (n + m), mean (F r)
  rw [Nat.add_sub_cancel_left] at w k
  --> w : a ≤ ↑m;  k : ∀ r < n + m, n ≤ r → LinV (F r) m a
  grw [sum_range_add, ← h.2, ← card_nsmul_le_sum _ _ _ fun r i => (k (n + r) (by simpa using i) om%).2.2]
  --> ⊢ … ≤ ↑n * 2 ^ 40 + 67645734912 * v + #(range m) • (2 ^ 40 + 67645734912 * (a / ↑m))
  by_cases z : m = 0 <;> simp [z] at w ⊢; linarith; field_simp; /-> z : ¬m = 0  ⊢ (↑n + ↑m) * 2 ^ 40 + 67645734912 * (v + a) ≤ ↑n * 2 ^ 40 + 67645734912 * v + (↑m * 2 ^ 40 + 67645734912 * a) -/ linarith
theorem Seg.lin {s : ℕ} (h : Seg F n (v - (s - 2 ^ 31) / 64)) (p : 0 < n) (e : n = b - (s - 2147483585) / 64) : LinV (fun d => linOut (F (randint d 15 n) (part d 15)) s n b) b v := by
  have ⟨m, x, y⟩ := Lin.pick (S := ⊤) (i := 15) (fun _ _ => trivial) p h.1
  --> m : Mb ⊤ fun d => F (randint d 15 n) (part d 15)
  --> x : ∀ (d : Draw), (fun d => F (randint d 15 n) (part d 15)) d ≤ 1167157362688
  --> y : (∑ r ∈ range n, mean (F r)) / ↑n ≤ mean fun d => F (randint d 15 n) (part d 15)
  have l : n ≤ b := om%; have := p.trans_le l; have k : 64 * n + s ≤ 64 * b + 2 ^ 31 := om%
  --> this : 0 < b
  refine Mb.lin (m.comp (linOut · s n b)) (fun _ => by rw [linOut_eq]; exact min_le_left ..) (m.int x) (mul_nonneg (pos% : (0 : ℝ) ≤ n / b) (sub_nonneg.2 y)) fun d => ?_
  --> d : Draw
  --> ⊢ 2 ^ 40 + 67645734912 * (v / ↑b) + ↑n / ↑b * (↑(F (randint d 15 n) (part d 15)) - (∑ r ∈ range n, mean (F r)) / ↑n) ≤ ↑(linOut (F (randint d 15 n) (part d 15)) s n b)
  replace x := x d; dsimp only at x; rify at x k
  --> x : ↑(F (randint d 15 n) (part d 15)) ≤ 1167157362688;  k : 64 * ↑n + ↑s ≤ 64 * ↑b + 2 ^ 31
  grw [← h.2, linOut_eq, Nat.cast_min, ← le_fl1, ← le_ts]; push_cast [l]
  --> ⊢ 2 ^ 40 + 67645734912 * (v / ↑b) + ↑n / ↑b * (↑(F (randint d 15 n) (part d 15)) - (↑n * 2 ^ 40 + 67645734912 * (v - (↑s - 2 ^ 31) / 64)) / ↑n) ≤ min 1167157362688 ((↑(F (randint d 15 n) (part d 15)) * ↑n + (↑b - ↑n) * 1099511627776 + ↑s * 1056964608 - 2269814212194729984) / ↑b)
  apply le_min <;> field_simp; nlinarith only [x, k, n.cast_nonneg (α := ℝ)]; /-> ⊢ (2 ^ 40 * ↑b + 67645734912 * v) * 64 + (↑n * ↑(F (randint d 15 n) (part d 15)) * 64 - (2 ^ 40 * ↑n * 64 + 67645734912 * (v * 64 - (↑s - 2 ^ 31)))) ≤ 64 * (↑n * ↑(F (randint d 15 n) (part d 15)) + (↑b - ↑n) * 1099511627776 + ↑s * 1056964608 - 2269814212194729984) -/ linarith
theorem sum_rect {α} [AddCommMonoid α] (f : ℕ → α) : ∑ i ∈ range n, ∑ r ∈ range b, f (i * b + r) = ∑ r ∈ range (n * b), f r := by induction n <;> simp [add_mul, sum_range_add, *]
theorem Seg.ex {s : ℕ} (h : Seg F (n * b) (v - (s - 2 ^ 31) / 64)) (p : 0 < b) :
    Ex (30 ≤ ·) (fun d => expOut (∑ i ∈ range n, psi (F (i * b + randint d (i + 15) b) (part d (i + 15)))) n s b) (2 ^ 58 + 67645734912 * (v / b)) := by
  have L i (l : i < n) := Lin.pick (S := fun m => 30 ≤ m ∧ m / 2 - 15 = i) (i := i + 15) om% p fun r k => h.1 (i * b + r) (by nlinarith)
  --> L : ∀ i < n, Lin (fun m => 30 ≤ m ∧ m / 2 - 15 = i) (fun d => F (i * b + randint d (i + 15) b) (part d (i + 15))) ((∑ r ∈ range b, mean (F (i * b + r))) / ↑b)
  refine (Ex.sum (· / 2 - 15) fun i l => (L i l).ex ((L i l).1.comp psi) fun d => psi_ok ((L i l).2.1 d)).comp (expOut · n s b) fun y => ?_
  --> y : ℕ
  --> ⊢ 2 ^ 58 + 67645734912 * (v / ↑b) - ↑(expOut y n s b) ≤ ∑ i ∈ range n, (∑ r ∈ range b, mean (F (i * b + r))) / ↑b - ↑y
  have k : ((s - 2147483648 : ℕ) + 2 ^ 31 : ℝ) = (2147483648 - s : ℕ) + s := mod_cast om%
  grw [← sum_div, sum_rect (mean <| F ·), ← h.2, expOut_eq, ← le_ts]; push_cast; grw [← le_fl ((s - _) * _), fl_le]; push_cast; field_simp; /-> ⊢ (2 ^ 58 * ↑b + 67645734912 * v - (↑b * 288230376151711745 + (↑(s - 2147483648) * 1056964608 - ↑b) + ↑b * ↑y - (1056964608 * ↑(2147483648 - s) + ↑b * ↑n * 1099511627776))) * 64 ≤ 2 ^ 40 * ↑b * ↑n * 64 + 67645734912 * (v * 64 - (↑s - 2 ^ 31)) - ↑b * ↑y * 64 -/ linarith
theorem Ex.lin (h : Ex S f c) (φ : ℕ → ℕ) (m : ∀ y, φ y ≤ 1167157362688) (B : ℝ) (p : 0 ≤ B) (l : ∀ y : ℕ, a + 2 ^ 36 * B * (1 - exp ((c - y) / 2 ^ 36)) ≤ φ y) : Lin S (fun d => φ (f d)) a :=
  Mb.lin (a := -(2 ^ 36 * B)) (v := 1) (h.1.comp φ) (fun _ => m _) h.2.1 (by nlinarith [h.2.2]) fun d => by linarith [l (f d)]
theorem split_ineq {β r : ℝ} (w : ℝ) (a : 0 < β) (b : 1 ≤ r) (c : β * r ≤ 1) : 1 - exp w ≤ -r * w ∨ β * (1 - exp w) + r * w ≤ (1 - β) * (r ^ 2 - 1) := by
  obtain h | h := le_total w 0; left; /-> h : w ≤ 0  ⊢ 1 - rexp w ≤ -r * w -/ nlinarith [add_one_le_exp w]
  --> h : 0 ≤ w
  obtain ⟨E, e1, e2, e3⟩ : ∃ E, 1 ≤ E ∧ w * E ≤ E ^ 2 - 1 ∧ 1 + w * E ≤ exp w := by
    refine ⟨1 + w / 2 + w ^ 2 / 8, by nlinarith, by linarith [pow_nonneg h 4], le_trans ?_ (sum_le_exp_of_nonneg h 4)⟩
    --> ⊢ 1 + w * (1 + w / 2 + w ^ 2 / 8) ≤ ∑ i ∈ range 4, w ^ i / ↑i.factorial
    norm_num [sum_range_succ, Nat.factorial]; /-> ⊢ 1 + w * (1 + w / 2 + w ^ 2 / 8) ≤ 1 + w + w ^ 2 / 2 + w ^ 3 / 6 -/ linarith [pow_nonneg h 3]
  grw [← e3]
  --> ⊢ 1 - (1 + w * E) ≤ -r * w ∨ β * (1 - (1 + w * E)) + r * w ≤ (1 - β) * (r ^ 2 - 1)
  refine (le_total r E).imp (fun l => by nlinarith) fun l => le_of_mul_le_mul_right ?_ (pos% : 0 < E * r)
  --> l : E ≤ r  ⊢ (β * (1 - (1 + w * E)) + r * w) * (E * r) ≤ (1 - β) * (r ^ 2 - 1) * (E * r)
  have k : 0 ≤ r - β * E := by nlinarith
  have m : (E ^ 2 - 1) * r ≤ (r ^ 2 - 1) * E ∧ (E ^ 2 - 1) * (r ^ 2 - E) ≤ (r - 1) * (r ^ 2 - 1) * E := by
    obtain ⟨x, _, rfl⟩ := exists_nonneg_add_of_le e1; obtain ⟨y, _, rfl⟩ := exists_nonneg_add_of_le l
    --> x : ℝ;  left✝¹ : 0 ≤ x;  e1 : 1 ≤ 1 + x;  e2 : w * (1 + x) ≤ (1 + x) ^ 2 - 1
    --> e3 : 1 + w * (1 + x) ≤ rexp w;  y : ℝ;  left✝ : 0 ≤ y;  b : 1 ≤ 1 + x + y;  c : β * (1 + x + y) ≤ 1
    --> l : 1 + x ≤ 1 + x + y;  k : 0 ≤ 1 + x + y - β * (1 + x)
    --> ⊢ ((1 + x) ^ 2 - 1) * (1 + x + y) ≤ ((1 + x + y) ^ 2 - 1) * (1 + x) ∧ ((1 + x) ^ 2 - 1) * ((1 + x + y) ^ 2 - (1 + x)) ≤ (1 + x + y - 1) * ((1 + x + y) ^ 2 - 1) * (1 + x)
    constructor <;> rw [← sub_nonneg] <;> ring_nf <;> pos
  replace c := sub_nonneg.2 c
  --> c : 0 ≤ 1 - β * r
  linear_combination r * ((r - β * E) * e2 + (1 - β * r) * m.1 + β * m.2)
theorem split_B {β : ℝ} (θ : ℝ) (a : 0 < β) (b : β ≤ 1) (c : β ^ 2 ≤ 61 / 64 * (63 / 64 - β * θ)) : ∃ B ≥ 0, β * θ + B ≤ 63 / 64 ∧ ∀ w, B * (1 - exp w) ≤ -β * w ∨ B * (1 - exp w) + w ≤ (1 - β) * (θ - 1 / 32) := by
  generalize e : 63 / 64 - β * θ = B at c
  --> B : ℝ;  e : 63 / 64 - β * θ = B;  c : β ^ 2 ≤ 61 / 64 * B
  obtain l | l := le_total β B; /-> l : β ≤ B -/ exact ⟨β, a.le, lin%, fun w => .inl (by nlinarith [add_one_le_exp w])⟩
  --> l : B ≤ β
  have p : 0 < B := by nlinarith
  obtain ⟨r, rfl⟩ : ∃ r, β = B * r := ⟨β / B, by field_simp⟩
  --> ⊢ ∃ B_1 ≥ 0, B * r * θ + B_1 ≤ 63 / 64 ∧ ∀ (w : ℝ), B_1 * (1 - rexp w) ≤ -(B * r) * w ∨ B_1 * (1 - rexp w) + w ≤ (1 - B * r) * (θ - 1 / 32)
  replace c : B * r * r ≤ 61 / 64 := le_of_mul_le_mul_left lin% p
  refine ⟨B, p.le, lin%, fun w => (split_ineq (r := r) w a (le_of_mul_le_mul_left lin% p) lin%).imp (fun h => by linear_combination B * h) fun h => le_of_mul_le_mul_left ?_ a⟩
  --> w : ℝ;  h : B * r * (1 - rexp w) + r * w ≤ (1 - B * r) * (r ^ 2 - 1)
  --> ⊢ B * r * (B * (1 - rexp w) + w) ≤ B * r * ((1 - B * r) * (θ - 1 / 32))
  have := sub_nonneg.2 b
  --> this : 0 ≤ 1 - B * r
  linear_combination B * h + (1 - B * r) * (c + e + b / 32)
theorem ExV.split {u} (h : ExV f n v) (p : n ≠ 0) (e : n = splitB b u) (l : v ≤ u) : LinV (fun d => clampY (f d) n b) b v := by
  have q : (64 * n) ^ 2 ≤ 61 ^ 2 * (b * (b - u)) := by
    rw [splitB_eq, below_eq] at e; generalize isqrt _ _ _ = x at e; generalize b * (b - u) = a at *
    --> x a : ℕ;  e : n = min x (a / x) * 61 / 64  ⊢ (64 * n) ^ 2 ≤ 61 ^ 2 * a
    grw [← Nat.mul_div_le a x]; /-> ⊢ (64 * n) ^ 2 ≤ 61 ^ 2 * (x * (a / x)) -/ linarith [Nat.mul_le_mul (om% : 64 * n ≤ 61 * x) (om% : 64 * n ≤ 61 * (a / x))]
  have ub : u < b := not_le.1 fun h => by simp [h, p] at q
  have nb : 64 * n ≤ 61 * b := by grw [Nat.sub_le, ← sq, ← mul_pow] at q; /-> q : (64 * n) ^ 2 ≤ (61 * b) ^ 2 -/ exact le_of_pow_le_pow_left₀ om% om% q
  have b0 : b ≠ 0 := om%; have nl : n ≤ b := om%
  rify [ub.le] at q nb; grw [← l] at q
  --> q : (64 * ↑n) ^ 2 ≤ 61 ^ 2 * (↑b * (↑b - v));  nb : 64 * ↑n ≤ 61 * ↑b
  obtain ⟨B, B0, cap, I⟩ := split_B (β := n / b) (63 / 64 * (v / n)) pos% (div_le_one_of_le₀ (mod_cast nl) pos%) (by field_simp; /-> ⊢ ↑n ^ 2 * 64 ^ 2 ≤ ↑b * 61 * 63 * (↑b - v) -/ nlinarith only [q])
  --> B : ℝ;  B0 : B ≥ 0;  cap : ↑n / ↑b * (63 / 64 * (v / ↑n)) + B ≤ 63 / 64
  --> I : ∀ (w : ℝ), B * (1 - rexp w) ≤ -(↑n / ↑b) * w ∨ B * (1 - rexp w) + w ≤ (1 - ↑n / ↑b) * (63 / 64 * (v / ↑n) - 1 / 32)
  refine h.lin (clampY · n b) (fun y => by rw [clampY_eq]; split <;> omega) B B0 fun y => ?_
  --> y : ℕ
  --> ⊢ 2 ^ 40 + 67645734912 * (v / ↑b) + 2 ^ 36 * B * (1 - rexp ((2 ^ 58 + 67645734912 * (v / ↑n) - ↑y) / 2 ^ 36)) ≤ ↑(clampY y n b)
  replace I := I ((2 ^ 58 + 67645734912 * (v / n) - y) / 2 ^ 36)
  --> I : B * (1 - rexp ((2 ^ 58 + 67645734912 * (v / ↑n) - ↑y) / 2 ^ 36)) ≤ -(↑n / ↑b) * ((2 ^ 58 + 67645734912 * (v / ↑n) - ↑y) / 2 ^ 36) ∨ B * (1 - rexp ((2 ^ 58 + 67645734912 * (v / ↑n) - ↑y) / 2 ^ 36)) + (2 ^ 58 + 67645734912 * (v / ↑n) - ↑y) / 2 ^ 36 ≤ …
  generalize hE : exp _ = E at *
  --> E : ℝ;  hE : rexp ((2 ^ 58 + 67645734912 * (v / ↑n) - ↑y) / 2 ^ 36) = E
  --> I : B * (1 - E) ≤ … ∨ B * (1 - E) + … ≤ …
  --> ⊢ 2 ^ 40 + 67645734912 * (v / ↑b) + 2 ^ 36 * B * (1 - E) ≤ ↑(clampY y n b)
  have top : 2 ^ 40 + 67645734912 * (v / b) + 2 ^ 36 * B * (1 - E) ≤ (1167157362688 : ℕ) := by grw [← hE, ← exp_nonneg]; push_cast; field_simp at cap ⊢; /-> cap : 63 * v + ↑b * 64 * B ≤ ↑b * 63  ⊢ ↑b * 2 ^ 40 + v * 67645734912 + ↑b * B * 2 ^ 36 * (1 - 0) ≤ ↑b * 1167157362688 -/ linarith
  rw [clampY_eq]; split; swap; /-> h✝ : ¬y < 288230513590665216  ⊢ 2 ^ 40 + 67645734912 * (v / ↑b) + 2 ^ 36 * B * (1 - E) ≤ ↑1167157362688 -/ exact top
  --> h✝ : y < 288230513590665216
  --> ⊢ … ≤ ↑(min 1167157362688 ((1099511627776 * b + (y - 288229276640083968) * n + (y - 288230378299195392) * (b - n) - 1099511627776 * n) / b + 1))
  rw [Nat.cast_min]; refine le_min top ?_
  --> ⊢ 2 ^ 40 + 67645734912 * (v / ↑b) + 2 ^ 36 * B * (1 - E) ≤ ↑((1099511627776 * b + (y - 288229276640083968) * n + (y - 288230378299195392) * (b - n) - 1099511627776 * n) / b + 1)
  have d : (0 : ℝ) ≤ b - n := by simpa
  grw [← le_fl1, ← le_ts]; push_cast [nl]; grw [← le_ts y 288229276640083968]
  --> ⊢ … ≤ (1099511627776 * ↑b + (↑y - ↑288229276640083968) * ↑n + ↑(y - 288230378299195392) * (↑b - ↑n) - 1099511627776 * ↑n) / ↑b
  obtain ⟨v, rfl⟩ : ∃ w, v = w * n := ⟨v / n, by field_simp⟩
  --> ⊢ 2 ^ 40 + 67645734912 * (v * ↑n / ↑b) + 2 ^ 36 * B * (1 - E) ≤ …
  rcases I with I | I <;> field_simp at I
  --> I : B * (1 - E) * ↑b * 2 ^ 36 ≤ -(↑n * (2 ^ 58 + 67645734912 * v - ↑y))
  · grw [← (y - _).cast_nonneg]; push_cast; field_simp; /-> ⊢ 2 ^ 40 * ↑b + 67645734912 * v * ↑n + 2 ^ 36 * ↑b * B * (1 - E) ≤ ↑b * 1099511627776 + ↑n * (↑y - 288229276640083968) + 0 * (↑b - ↑n) - ↑n * 1099511627776 -/ linarith only [I]
  --> I : (B * (1 - E) * 2 ^ 36 + (2 ^ 58 + 67645734912 * v - ↑y)) * ↑b * 64 * 32 ≤ 2 ^ 36 * (↑b - ↑n) * (v * 63 * 32 - 64)
  grw [← le_ts]; push_cast; field_simp; /-> ⊢ 2 ^ 40 * ↑b + 67645734912 * v * ↑n + 2 ^ 36 * ↑b * B * (1 - E) ≤ ↑b * 1099511627776 + ↑n * (↑y - 288229276640083968) + (↑y - 288230378299195392) * (↑b - ↑n) - ↑n * 1099511627776 -/ linarith only [I]
def ExB (S : ℕ → Prop) (f : Draw → ℕ) (c : ℝ) := (∀ d, 36028797018963968 ≤ f d) ∨ Ex S f c
theorem ExB.sum (κ : ℕ → ℕ) {c : ℕ → ℝ} (h : ∀ i < n, ExB (fun m => S m ∧ κ m = i) (F i) (c i)) : ExB S (fun d => ∑ i ∈ range n, F i d) (∑ i ∈ range n, c i) :=
  or_iff_not_imp_left.2 fun k => .sum κ fun i l => (h i l).resolve_left fun b => k fun d => (b d).trans (single_le_sum (f := (F · d)) (by simp) (mem_range.2 l))
theorem count_ok (i) (d : 17592186044416 ∣ b) : count i b a = 0 ∨ 17592186044416 ∣ count i b a ∧ a < count i b a := by
  induction i generalizing b with rw [count_eq]
  --> ⊢ (if 0 = 0 then 0 else if a < ↑b then b else count (0 - 1) (b * 2) a) = 0 ∨ (17592186044416 ∣ if 0 = 0 then 0 else if a < ↑b then b else count (0 - 1) (b * 2) a) ∧ a < ↑(if 0 = 0 then 0 else if a < ↑b then b else count (0 - 1) (b * 2) a)
  | zero => simp
  --> ih : ∀ {b : ℕ}, 17592186044416 ∣ b → count i b a = 0 ∨ 17592186044416 ∣ count i b a ∧ a < ↑(count i b a)
  --> ⊢ (if i + 1 = 0 then 0 else if a < ↑b then b else count (i + 1 - 1) (b * 2) a) = 0 ∨ (17592186044416 ∣ if i + 1 = 0 then 0 else if a < ↑b then b else count (i + 1 - 1) (b * 2) a) ∧ a < ↑(if i + 1 = 0 then 0 else if a < ↑b then b else count (i + 1 - 1) (b * 2) a)
  | succ i ih => rw [if_neg om%]; split; /-> h✝ : a < ↑b  ⊢ b = 0 ∨ 17592186044416 ∣ b ∧ a < ↑b -/ exacts [.inr ⟨d, ‹_›⟩, ih (d.mul_right 2)]
theorem LinV.trials (h : LinV f b v) (l : |v / b| ≤ 128) (k : i < 6) (p : 0 ≤ a) (hc : c ≤ 2 ^ 44 + 67645734912 * (a / 2 ^ 44 * (v / b)) + 1 / 2) : ExB (fun m => True ∧ m / 2 % 6 = i) (Fr.trials f i (count 18 17592186044416 a) a) c := by
  have C := count_ok (a := a) 18 dvd_rfl
  --> C : count 18 17592186044416 a = 0 ∨ 17592186044416 ∣ count 18 17592186044416 a ∧ a < ↑(count 18 17592186044416 a)
  generalize count _ _ _ = n at *
  --> n : ℕ;  C : n = 0 ∨ 17592186044416 ∣ n ∧ a < ↑n
  --> ⊢ ExB (fun m => True ∧ m / 2 % 6 = i) (Fr.trials f i n a) c
  unfold Fr.trials; split_ifs with z; /-> z : n = 0  ⊢ ExB (fun m => True ∧ m / 2 % 6 = i) (fun d => 36028797018963968) c -/ exact .inl fun _ => le_rfl
  --> z : ¬n = 0
  --> ⊢ ExB (fun m => True ∧ m / 2 % 6 = i) (fun d => (∑ l ∈ range (n / 17592186044416), if ↑(randint d (6 * l + i) n) < a then psi (f (part d (6 * l + i))) else 1099511627776) + 17592186044417 - n / 16) c
  obtain ⟨⟨m, e⟩, u⟩ := C.resolve_left z
  --> u : a < ↑n;  m : ℕ;  e : n = 17592186044416 * m
  have L l := Lin.pick (S := fun m => (True ∧ m / 2 % 6 = i) ∧ m / 12 = l) (i := 6 * l + i) (n := n) (F := fun r d => if r < a then f d else 1099511627776) (c := fun r => 2 ^ 40 + if r ∈ range ⌈a⌉₊ then 67645734912 * (v / b) else 0)
    (by simp only [true_and]; omega) om% fun r _ => by simp only [mem_range, Nat.lt_ceil]; split; /-> l r : ℕ;  x✝ : r < n;  h✝ : ↑r < a  ⊢ Lin ⊤ (fun d => f d) (2 ^ 40 + 67645734912 * (v / ↑b)) -/ exacts [h, .const om% num%]
  --> L : ∀ (l : ℕ), Lin (fun m => (True ∧ m / 2 % 6 = i) ∧ m / 12 = l) (fun d => if ↑(randint d (6 * l + i) n) < a then f (part d (6 * l + i)) else 1099511627776) ((∑ r ∈ range n, (2 ^ 40 + if r ∈ range ⌈a⌉₊ then 67645734912 * (v / ↑b) else 0)) / ↑n)
  refine .inr ((Ex.sum (n := n / 17592186044416) (· / 12) fun l _ => (L l).ex (.mix (i := 6 * l + i) (n := n) (F := fun r d => if r < a then psi (f (part d (6 * l + i))) else 1099511627776) ⟨⟨trivial, om%⟩, om%⟩ om% fun r _ => ?_) fun d => ?_).comp (· + 17592186044417 - n / 16) fun y => ?_)
  --> l : ℕ;  x✝¹ : l < n / 17592186044416;  r : ℕ;  x✝ : r < n
  --> ⊢ Mb (fun m => (True ∧ m / 2 % 6 = i) ∧ m / 12 = l) fun d => if ↑r < a then psi (f (part d (6 * l + i))) else 1099511627776
  · split; /-> h✝ : ↑r < a  ⊢ Mb (fun m => (True ∧ m / 2 % 6 = i) ∧ m / 12 = l) fun d => psi (f (part d (6 * l + i))) -/ exacts [Mb.part (T := ⊤) (i := 6 * l + i) (f := fun d => psi (f d)) (h.1.comp psi) ⟨⟨trivial, om%⟩, om%⟩, measurable_const]
  --> l : ℕ;  x✝ : l < n / 17592186044416;  d : Draw
  --> ⊢ rexp ((2 ^ 40 - ↑(if ↑(randint d (6 * l + i) n) < a then psi (f (part d (6 * l + i))) else 1099511627776)) / 2 ^ 36) ≤ 17 - ↑(if ↑(randint d (6 * l + i) n) < a then f (part d (6 * l + i)) else 1099511627776) / 2 ^ 36
  · split; /-> h✝ : ↑(randint d (6 * l + i) n) < a  ⊢ rexp ((2 ^ 40 - ↑(psi (f (part d (6 * l + i))))) / 2 ^ 36) ≤ 17 - ↑(f (part d (6 * l + i))) / 2 ^ 36 -/ exacts [psi_ok (h.2.1 _), num%]
  --> y : ℕ
  --> ⊢ c - ↑(y + 17592186044417 - n / 16) ≤ ∑ i ∈ range (n / 17592186044416), (∑ r ∈ range n, (2 ^ 40 + if r ∈ range ⌈a⌉₊ then 67645734912 * (v / ↑b) else 0)) / ↑n - ↑y
  rw [sum_add_distrib, sum_ite_mem, range_inter_range, min_eq_right (Nat.ceil_le.2 u.le), show n / 16 = 2 ^ 40 * m by omega, show n / 17592186044416 = m by omega]
  --> ⊢ c - ↑(y + 17592186044417 - 2 ^ 40 * m) ≤ ∑ i ∈ range m, (∑ x ∈ range n, 2 ^ 40 + ∑ i ∈ range ⌈a⌉₊, 67645734912 * (v / ↑b)) / ↑n - ↑y
  have : m ≠ 0 := om%
  generalize v / b = w at *
  --> w : ℝ;  l : |w| ≤ 128;  hc : c ≤ 2 ^ 44 + 67645734912 * (a / 2 ^ 44 * w) + 1 / 2
  --> L : ∀ (l : ℕ), Lin … … ((∑ r ∈ range n, (2 ^ 40 + if r ∈ range ⌈a⌉₊ then 67645734912 * w else 0)) / ↑n)
  --> ⊢ … ≤ ∑ i ∈ range m, (∑ x ∈ range n, 2 ^ 40 + ∑ i ∈ range ⌈a⌉₊, 67645734912 * w) / ↑n - ↑y
  grw [hc, ← le_ts, e]; simp only [sum_const, card_range, nsmul_eq_mul]; push_cast; field_simp
  --> ⊢ (2 ^ 88 + 67645734912 * a * w + 2 ^ 43 - 2 ^ 44 * (↑y + 17592186044417 - 1099511627776 * ↑m)) * 17592186044416 ≤ 2 ^ 44 * (2 ^ 40 * ↑m * 17592186044416 + 67645734912 * w * ↑⌈a⌉₊ - ↑y * 17592186044416)
  nlinarith only [abs_le.1 l, Nat.le_ceil a, Nat.ceil_lt_add_one p]
theorem search_ok (n b) (a : ℝ) : a - 1 ≤ search n b a ∨ b + 2 ^ n ≤ search n b a + 1 := by
  induction n generalizing b with rw [search_eq]
  --> ⊢ a - 1 ≤ ↑(if 0 = 0 then b else search (0 - 1) (if a < ↑(b + POW2 (0 - 1)) then b else b + POW2 (0 - 1)) a) ∨ b + 2 ^ 0 ≤ (if 0 = 0 then b else search (0 - 1) (if a < ↑(b + POW2 (0 - 1)) then b else b + POW2 (0 - 1)) a) + 1
  | zero => simp
  | succ n ih =>
    --> ih : ∀ (b : ℕ), a - 1 ≤ ↑(search n b a) ∨ b + 2 ^ n ≤ search n b a + 1
    --> ⊢ a - 1 ≤ ↑(if n + 1 = 0 then b else search (n + 1 - 1) (if a < ↑(b + POW2 (n + 1 - 1)) then b else b + POW2 (n + 1 - 1)) a) ∨ b + 2 ^ (n + 1) ≤ (if n + 1 = 0 then b else search (n + 1 - 1) (if a < ↑(b + POW2 (n + 1 - 1)) then b else b + POW2 (n + 1 - 1)) a) + 1
    rw [if_neg om%, POW2_pow, Nat.add_sub_cancel]; split_ifs with h
    --> h : a < ↑(b + 2 ^ n)  ⊢ a - 1 ≤ ↑(search n b a) ∨ b + 2 ^ (n + 1) ≤ search n b a + 1
    exacts [.inl ((ih b).elim id fun k => by grw [h, k]; simp), (ih _).imp_right om%]
theorem ExB.fire {s u k w : ℕ} {t x : ℝ} (h : ExB S f ((k + 1) * 6 * 2 ^ 44 + 67645734912 * (a / (max n 1 : ℕ) - x))) (e : n = (b - u) * 63) (ub : u ≤ b) (l : v ≤ u)
    (hv : 64 * v ≤ a - (s - 2147483648 + (lo32 w - 2147483648) * (2 * t - 1) + (hi32 w - 2147483648) * (6 * t * (t - 1) + 1)) + 1 / 2 ^ 29) :
    Lin S (fun d => fireOut (credit x t s w n) (f d) k n b) (2 ^ 40 + 67645734912 * (v / b)) := by
  have C : _ ≤ (credit x t s w n : ℝ) ∨ _ ≤ credit x t s w n + 1 := credit_eq .. ▸ search_ok ..
  --> C : (x - (↑s - 2147483648 + (↑(lo32 w) - 2147483648) * (2 * t - 1) + (↑(hi32 w) - 2147483648) * (6 * t * (t - 1) + 1)) / ↑(max n 1)) * 67645734912 + (17592186044416 + π) - 1 ≤ ↑(credit x t s w n) ∨ 0 + 2 ^ 56 ≤ credit x t s w n + 1
  generalize credit x t s w n = c at *
  --> c : ℕ;  C : … ≤ ↑c ∨ 0 + 2 ^ 56 ≤ c + 1
  --> ⊢ Lin S (fun d => fireOut c (f d) k n b) (2 ^ 40 + 67645734912 * (v / ↑b))
  by_cases z : ∀ d, n = 0 ∨ 36028797018963968 ≤ c + f d
  --> z : ∀ (d : Draw), n = 0 ∨ 36028797018963968 ≤ c + f d
  · simp only [fireOut_eq, z, if_true]; /-> ⊢ Lin S (fun d => 1167157362688) (2 ^ 40 + 67645734912 * (v / ↑b)) -/ exact .top (by grw [l, ub])
  --> z : ¬∀ (d : Draw), n = 0 ∨ 36028797018963968 ≤ c + f d
  have ⟨d, z⟩ := not_forall.1 z
  --> d : Draw;  z : ¬(n = 0 ∨ 36028797018963968 ≤ c + f d)
  have b0 : b ≠ 0 := om%; have n0 : 63 ≤ n := om%
  replace C := C.resolve_right om%
  --> C : (x - (↑s - 2147483648 + (↑(lo32 w) - 2147483648) * (2 * t - 1) + (↑(hi32 w) - 2147483648) * (6 * t * (t - 1) + 1)) / ↑(max n 1)) * 67645734912 + (17592186044416 + π) - 1 ≤ ↑c
  rw [max_eq_left om%] at C h
  --> h : ExB S f ((↑k + 1) * 6 * 2 ^ 44 + 67645734912 * (a / ↑n - x))
  --> C : (x - … / ↑n) * 67645734912 + (17592186044416 + π) - 1 ≤ ↑c
  generalize (s : ℝ) - _ + _ + _ = g at *
  --> g : ℝ;  hv : 64 * v ≤ a - g + 1 / 2 ^ 29
  --> C : (x - g / ↑n) * 67645734912 + (17592186044416 + π) - 1 ≤ ↑c
  refine (h.resolve_left fun h => by have := h d; omega).lin (fireOut c · k n b) (fun y => by rw [fireOut_eq]; split <;> omega) (n / (64 * b)) pos% fun y => ?_
  --> y : ℕ
  --> ⊢ 2 ^ 40 + 67645734912 * (v / ↑b) + 2 ^ 36 * (↑n / (64 * ↑b)) * (1 - rexp (((↑k + 1) * 6 * 2 ^ 44 + 67645734912 * (a / ↑n - x) - ↑y) / 2 ^ 36)) ≤ ↑(fireOut c y k n b)
  rify [ub] at e
  --> e : ↑n = (↑b - ↑u) * 63
  have top E : 2 ^ 40 + 67645734912 * (v / b) + 2 ^ 36 * (n / (64 * b)) * (1 - exp E) ≤ (1167157362688 : ℕ) := by grw [← exp_nonneg]; push_cast; field_simp; /-> ⊢ (2 ^ 40 * ↑b + 67645734912 * v) * 64 + 2 ^ 36 * ↑n * (1 - 0) ≤ ↑b * 64 * 1167157362688 -/ linarith
  rw [fireOut_eq]; split; /-> h✝ : n = 0 ∨ 36028797018963968 ≤ c + y  ⊢ … ≤ ↑1167157362688 -/ exact top _
  --> h✝ : ¬(n = 0 ∨ 36028797018963968 ≤ c + y)
  --> ⊢ … ≤ ↑(min 1167157362688 (search 42 0 ((↑(c + y) - ↑((6 * k + 7) * 17592186044416)) * ↑n / ↑(64 * b) + (1099511627776 + π))))
  rw [Nat.cast_min]; refine le_min (top _) ((search_ok 42 0 _).elim (le_trans ?_) fun h => (top _).trans (Nat.cast_le.2 om%))
  --> ⊢ … ≤ … + (1099511627776 + π) - 1
  push_cast; grw [← add_one_le_exp, ← C, ← pi_gt_three]; field_simp; rify at n0
  --> n0 : 63 ≤ ↑n
  --> ⊢ (2 ^ 40 * ↑b + 67645734912 * v) * 64 + (2 ^ 36 * ↑n - (2 ^ 44 * ↑n * (↑k + 1) * 6 + 67645734912 * (a - ↑n * x) - ↑n * ↑y + 2 ^ 36 * ↑n)) ≤ 67645734912 * (↑n * x - g) + ↑n * (17592186044416 + 3) - ↑n + ↑n * ↑y - ↑n * 17592186044416 * (↑k * 6 + 7) + ↑b * 64 * (1099511627776 + 3) - ↑b * 64
  linarith [b.cast_nonneg (α := ℝ)]

end Numerics
end
end

section -- P.D2

/-! The fixed-point bounds on the residual and on the coefficients. -/
noncomputable section
namespace Numerics
open Finset
variable {j k a b c d n r w md xw : ℕ} {t x y : ℝ}
def Bd (x : ℝ) (u d : ℕ) := x ≤ u ∧ -x ≤ d
theorem Bd.neg (h : Bd x a b) : Bd (-x) b a := ⟨h.2, by simp [h.1]⟩
theorem Bd.mul0 (h : Bd x a b) (k : Bd y c d) : x * y ≤ (max (a * c) (b * d) : ℕ) := by
  simp only [Nat.cast_max, le_max_iff, Nat.cast_mul]
  --> ⊢ x * y ≤ ↑a * ↑c ∨ x * y ≤ ↑b * ↑d
  exact (le_total 0 y).imp (fun l => by grw [← k.1, ← h.1]) fun l => by have := neg_nonneg.2 l; /-> l : y ≤ 0;  this : 0 ≤ -y  ⊢ x * y ≤ ↑b * ↑d -/ grw [← k.2, ← h.2, neg_mul_neg]
theorem Bd.mul (h : Bd x a b) (k : Bd (2 ^ 24 * y) c d) : x * y ≤ wmul a b c d := by
  have := (h.mul0 k).trans (Nat.cast_le.2 (by rw [wmul_eq]; omega : _ ≤ 2 ^ 24 * wmul a b c d)); push_cast at this; /-> this : x * (2 ^ 24 * y) ≤ 16777216 * ↑(wmul a b c d) -/ linarith
theorem Bd.wmul (h : Bd x a b) (k : Bd (2 ^ 24 * y) c d) : Bd (x * y) (wmul a b c d) (wmul b a c d) := ⟨h.mul k, by simpa using h.neg.mul k⟩
theorem rmul_ok (h : x ≤ a) (p : 0 ≤ y) (k : 4096 * y ≤ r) : x * y ≤ rmul a r := by
  have : a * r ≤ 4096 * rmul a r := by rw [rmul_eq]; /-> ⊢ a * r ≤ 4096 * ((a * r + 4095) / 4096) -/ omega
  rify at this; grw [← k, ← h] at this; /-> this : x * (4096 * y) ≤ 4096 * ↑(rmul a r) -/ linarith
theorem Bd.rmul (h : Bd x a b) (p : 0 ≤ y) (k : 4096 * y ≤ r) : Bd (x * y) (rmul a r) (rmul b r) := ⟨rmul_ok h.1 p k, by simpa using rmul_ok h.2 p k⟩
theorem linR_def (a b t) : linR a b t = ((1 - t) * a + t * b) / 2 ^ 24 := by rw [linR_eq, inv24_eq]; split_ifs with h; rw [h]; /-> h : a = b  ⊢ ↑b * (1 / 16777216) = ((1 - t) * ↑b + t * ↑b) / 2 ^ 24 -/ all_goals ring
theorem valR_zero : valR 0 t = 0 := by simp [valR_eq, linR_def, v0_eq, v1_eq]
theorem v_lt (w) : v0 w < 2 ^ 25 ∧ v1 w < 2 ^ 25 ∧ vmax w < 2 ^ 25 := by rw [vmax_eq, v0_eq, v1_eq]; /-> ⊢ w % 33554432 < 2 ^ 25 ∧ w / 33554432 % 33554432 < 2 ^ 25 ∧ max (w % 33554432) (w / 33554432 % 33554432) < 2 ^ 25 -/ omega
theorem linR_bd (T : t ∈ Set.Icc 0 1) (a b) : (min a b : ℕ) ≤ 2 ^ 24 * linR a b t ∧ 2 ^ 24 * linR a b t ≤ (max a b : ℕ) := by
  rw [linR_def]; /-> ⊢ ↑(min a b) ≤ 2 ^ 24 * (((1 - t) * ↑a + t * ↑b) / 2 ^ 24) ∧ 2 ^ 24 * (((1 - t) * ↑a + t * ↑b) / 2 ^ 24) ≤ ↑(max a b) -/ rcases le_total a b with h | h <;> simp only [h, min_eq_left, min_eq_right, max_eq_left, max_eq_right] <;> rify at h <;> constructor <;> nlinarith [T.1, T.2]
theorem valR_bd (T : t ∈ Set.Icc 0 1) (w) : (vmin w ≤ 2 ^ 24 * valR w t ∧ 2 ^ 24 * valR w t ≤ vmax w) ∧ 0 ≤ valR w t ∧ valR w t ≤ 2 := by
  have a := linR_bd T (v0 w) (v1 w); have b := (v_lt w).2.2
  --> a : ↑(min (v0 w) (v1 w)) ≤ 2 ^ 24 * linR (v0 w) (v1 w) t ∧ 2 ^ 24 * linR (v0 w) (v1 w) t ≤ ↑(max (v0 w) (v1 w))
  --> b : vmax w < 2 ^ 25
  rw [← vmin_eq, ← vmax_eq, ← valR_eq] at a; rify at b
  --> a : ↑(vmin w) ≤ 2 ^ 24 * valR w t ∧ 2 ^ 24 * valR w t ≤ ↑(vmax w);  b : ↑(vmax w) < 2 ^ 25
  exact ⟨a, by linarith [(vmin w).cast_nonneg (α := ℝ)], lin%⟩
theorem Bd.mass (h : Bd x a b) (T : t ∈ Set.Icc 0 1) (l : c ≤ 2 ^ 24 * y) (u : 2 ^ 24 * y ≤ d) : x * (y - valR w t) ≤ mass a b w c d := by
  have := (valR_bd T w).1
  --> this : ↑(vmin w) ≤ 2 ^ 24 * valR w t ∧ 2 ^ 24 * valR w t ≤ ↑(vmax w)
  rw [mass_eq, ← wmul_eq]; /-> ⊢ x * (y - valR w t) ≤ ↑(Numerics.wmul a b (d - vmin w) (vmax w - c)) -/ refine h.mul ⟨?_, ?_⟩ <;> grw [← le_ts] <;> linarith
theorem sumW_get (n w) : lo32 (ap5 (sumW n) w) = smN n (v0 ∘ w) ∧ hi32 (ap5 (sumW n) w) = smN n (v1 ∘ w) := by
  have e w := mk32 (v1 w) ((v_lt w).1.trans om%)
  --> e : ∀ (w : ℕ), lo32 (v0 w + 4294967296 * v1 w) = v0 w ∧ hi32 (v0 w + 4294967296 * v1 w) = v1 w
  rw [ap5, sumW_eq, smN_eq n fun k => v0 (w k) + 4294967296 * v1 (w k)]
  --> ⊢ lo32 (smN n fun k => v0 (w k) + 4294967296 * v1 (w k)) = smN n (v0 ∘ w) ∧ hi32 (smN n fun k => v0 (w k) + 4294967296 * v1 (w k)) = smN n (v1 ∘ w)
  simpa only [e, smN, Function.comp] using sum32 (range 5) (mult n) (fun k => v0 (w k) + 4294967296 * v1 (w k)) (by simp) fun k _ => ⟨mult_lt .., (e _).1.trans_le (v_lt _).1.le⟩
theorem sumR_sumW (n w) : sumR (ap5 (sumW n) w) t = sm n fun k => valR (w k) t := by
  simp [sumR_eq, sumW_get, valR_eq, linR_def, sm, smN, sum5]; ring
theorem sb_eq (P : Pos) (z) : P.sb z = if kindOf P.nw = 0 then ap5 (sumW P.nw) fun k => P.w z (k + 5) else 0 := rfl
theorem prodR_def : prodR n a b c t = n * (valR a t * (valR b t + valR c t)) := by
  rw [prodR_eq]; split <;> simp [*, valR_eq, linR_def]; /-> h✝ : ¬n = 0  ⊢ ((1 - t) * (↑n * ↑(v0 a)) + t * (↑n * ↑(v1 a))) / 2 ^ 24 * (((1 - t) * (↑(v0 b) + ↑(v0 c)) + t * (↑(v1 b) + ↑(v1 c))) / 2 ^ 24) = ↑n * (((1 - t) * ↑(v0 a) + t * ↑(v1 a)) / 2 ^ 24 * (((1 - t) * ↑(v0 b) + t * ↑(v1 b)) / 2 ^ 24 + ((1 - t) * ↑(v0 c) + t * ↑(v1 c)) / 2 ^ 24)) -/ ring
theorem Arg.res_eq (A : Arg) : A.res t = resG (kindOf A.P.nw) (lamR A.P.md) (muR A.P.md) (rewR A.P.s A.P.md t) (valR A.xw t) (sumR (A.P.sa A.z) t) (sumR (A.P.sb A.z) t) (sP A.P.nw fun k => valR (A.P.w A.z k) t) := by
  simp only [res, ap15, resR_eq, resG, prodR_def, sP, sm, sum5, mult_lit, Nat.reduceAdd]
theorem Arg.res_def (A : Arg) : A.res t = A.P.res t (valR A.xw t) fun k => valR (A.P.w A.z k) t := by
  by_cases h : kindOf A.P.nw = 0 <;> simp only [res_eq, Pos.res, Pos.sa, sb_eq, resG, h, if_true, if_false, sumR_sumW]
theorem half_near (l : lamR md ≤ 1) (s p : ℕ) : lamR md * (128 * muR md * s + lamR md * p / 2 ^ 18) - half (mLam md) (mMu md) s p ∈ Set.Icc 0 2 := by
  have l0 := lamR_nn md; have e : mLam md = 16777216 * lamR md := by rw [lamR_def]; /-> l0 : 0 ≤ lamR md  ⊢ ↑(mLam md) = 16777216 * (↑(mLam md) / 16777216) -/ ring
  --> l0 : 0 ≤ lamR md
  rw [half_eq, muR_def]; constructor
  --> ⊢ 0 ≤ lamR md * (128 * (↑(mMu md) / 4096) * ↑s + lamR md * ↑p / 2 ^ 18) - ↑(mLam md * ((mMu md * s * 1048576 + mLam md * (p / 131072)) / 16777216) / 33554432)
  · iterate 3 grw [fl_le]; push_cast
    --> ⊢ 0 ≤ … - ↑(mLam md) * ((↑(mMu md) * ↑s * 1048576 + ↑(mLam md) * (↑p / 131072)) / 16777216) / 33554432
    rw [e]; /-> ⊢ 0 ≤ … - 16777216 * lamR md * ((↑(mMu md) * ↑s * 1048576 + 16777216 * lamR md * (↑p / 131072)) / 16777216) / 33554432 -/ linarith
  --> ⊢ lamR md * (128 * (↑(mMu md) / 4096) * ↑s + lamR md * ↑p / 2 ^ 18) - ↑(mLam md * ((mMu md * s * 1048576 + mLam md * (p / 131072)) / 16777216) / 33554432) ≤ 2
  iterate 3 grw [← le_fl]; push_cast
  --> ⊢ … - (↑(mLam md) * ((↑(mMu md) * ↑s * 1048576 + ↑(mLam md) * (↑p / 131072 - 1)) / 16777216 - 1) / 33554432 - 1) ≤ 2
  rw [e]; /-> ⊢ … - (16777216 * lamR md * ((↑(mMu md) * ↑s * 1048576 + 16777216 * lamR md * (↑p / 131072 - 1)) / 16777216 - 1) / 33554432 - 1) ≤ 2 -/ nlinarith only [l, l0]
theorem point_ok (l : lamR md ≤ 1) (K : k ≤ 2) (x s b p w : ℕ) (X : x ≤ 2 ^ 26) (R : k = 2 → 2 ^ 33 * y - w ∈ Set.Icc 0 1) :
    let f (x : ℝ) : ℝ := 2 ^ 33 * resG k (lamR md) (muR md) y x (s / 2 ^ 25) (b / 2 ^ 25) (p / 2 ^ 50)
    let u := dpos k (mLam md) (mMu md) (mLam md * s / 65536) s b; let v := dneg k (mLam md) (mMu md) s p
    |f 0 - f 1 - (u - v)| ≤ 3 ∧ |f (x / 2 ^ 25) - ((num k (mLam md * s / 65536) p w + x * v / 33554432 : ℕ) - (x * u / 33554432 : ℕ))| ≤ 9 := by
  intro f u v
  --> f : ℝ → ℝ;  u v : ℕ
  --> ⊢ |f 0 - f 1 - (↑u - ↑v)| ≤ 3 ∧ |f (↑x / 2 ^ 25) - (↑(num k (mLam md * s / 65536) p w + x * v / 33554432) - ↑(x * u / 33554432))| ≤ 9
  have e : mLam md = 16777216 * lamR md := by rw [lamR_def]; /-> ⊢ ↑(mLam md) = 16777216 * (↑(mLam md) / 16777216) -/ ring
  have F a b := And.intro (fl_le a b) (le_fl a b)
  --> F : ∀ (a b : ℕ), ↑(a / b) ≤ ↑a / ↑b ∧ ↑a / ↑b - 1 ≤ ↑(a / b)
  have a := F (mLam md * s) 65536; have c := F p 131072; have d := F (x * v) 33554432; have g := F (x * u) 33554432
  --> a : ↑(mLam md * s / 65536) ≤ ↑(mLam md * s) / ↑65536 ∧ ↑(mLam md * s) / ↑65536 - 1 ≤ ↑(mLam md * s / 65536)
  --> c : ↑(p / 131072) ≤ ↑p / ↑131072 ∧ ↑p / ↑131072 - 1 ≤ ↑(p / 131072)
  --> d : ↑(x * v / 33554432) ≤ ↑(x * v) / ↑33554432 ∧ ↑(x * v) / ↑33554432 - 1 ≤ ↑(x * v / 33554432)
  --> g : ↑(x * u / 33554432) ≤ ↑(x * u) / ↑33554432 ∧ ↑(x * u) / ↑33554432 - 1 ≤ ↑(x * u / 33554432)
  have ⟨h1, h2⟩ := half_near l s p; have ⟨h3, h4⟩ := half_near l b (s * b)
  --> h1 : 0 ≤ lamR md * (128 * muR md * ↑s + lamR md * ↑p / 2 ^ 18) - ↑(half (mLam md) (mMu md) s p)
  --> h2 : lamR md * (128 * muR md * ↑s + lamR md * ↑p / 2 ^ 18) - ↑(half (mLam md) (mMu md) s p) ≤ 2
  --> h3 : 0 ≤ lamR md * (128 * muR md * ↑b + lamR md * ↑(s * b) / 2 ^ 18) - ↑(half (mLam md) (mMu md) b (s * b))
  --> h4 : lamR md * (128 * muR md * ↑b + lamR md * ↑(s * b) / 2 ^ 18) - ↑(half (mLam md) (mMu md) b (s * b)) ≤ 2
  push_cast [e] at a c d g h3 h4 ⊢
  --> c : ↑(p / 131072) ≤ ↑p / 131072 ∧ ↑p / 131072 - 1 ≤ ↑(p / 131072)
  --> a : ↑(mLam md * s / 65536) ≤ 16777216 * lamR md * ↑s / 65536 ∧ 16777216 * lamR md * ↑s / 65536 - 1 ≤ ↑(mLam md * s / 65536)
  --> d : ↑(x * v / 33554432) ≤ ↑x * ↑v / 33554432 ∧ ↑x * ↑v / 33554432 - 1 ≤ ↑(x * v / 33554432)
  --> g : ↑(x * u / 33554432) ≤ ↑x * ↑u / 33554432 ∧ ↑x * ↑u / 33554432 - 1 ≤ ↑(x * u / 33554432)
  --> h3 : 0 ≤ lamR md * (128 * muR md * ↑b + lamR md * (↑s * ↑b) / 2 ^ 18) - ↑(half (mLam md) (mMu md) b (s * b))
  --> h4 : lamR md * (128 * muR md * ↑b + lamR md * (↑s * ↑b) / 2 ^ 18) - ↑(half (mLam md) (mMu md) b (s * b)) ≤ 2
  --> ⊢ |f 0 - f 1 - (↑u - ↑v)| ≤ 3 ∧ |f (↑x / 2 ^ 25) - (↑(num k (mLam md * s / 65536) p w) + ↑(x * v / 33554432) - ↑(x * u / 33554432))| ≤ 9
  have ⟨D, N⟩ : |f 0 - f 1 - (u - v)| ≤ 3 ∧ |f 0 - num k (mLam md * s / 65536) p w| ≤ 2 := by
    clear d g; have := muR_def md; unfold f u v; interval_cases k <;> simp only [resG, dpos_eq, dneg_eq, num_eq, abs_le, Nat.reduceEqDiff, if_true, if_false, Set.mem_Icc, true_imp_iff] at R ⊢ <;> push_cast <;> refine ⟨⟨?_, ?_⟩, ?_, ?_⟩ <;> linarith
  refine ⟨D, ?_⟩
  --> ⊢ |f (↑x / 2 ^ 25) - (↑(num k (mLam md * s / 65536) p w) + ↑(x * v / 33554432) - ↑(x * u / 33554432))| ≤ 9
  rw [show f (x / 2 ^ 25) = f 0 - x / 2 ^ 25 * (f 0 - f 1) by simp only [f, resG]; split_ifs <;> ring]
  --> ⊢ |f 0 - ↑x / 2 ^ 25 * (f 0 - f 1) - …| ≤ 9
  have : |x * (f 0 - f 1 - (u - v))| ≤ 2 ^ 26 * 3 := by grw [abs_mul, D, Nat.abs_cast, X]; /-> ⊢ ↑(2 ^ 26) * 3 ≤ 2 ^ 26 * 3 -/ norm_num
  rw [abs_le] at this N ⊢; /-> N : -2 ≤ f 0 - ↑(num k (mLam md * s / 65536) p w) ∧ f 0 - ↑(num k (mLam md * s / 65536) p w) ≤ 2;  this : -(2 ^ 26 * 3) ≤ ↑x * (f 0 - f 1 - (↑u - ↑v)) ∧ ↑x * (f 0 - f 1 - (↑u - ↑v)) ≤ 2 ^ 26 * 3  ⊢ -9 ≤ … ∧ f 0 - ↑x / 2 ^ 25 * (f 0 - f 1) - (↑(num k (mLam md * s / 65536) p w) + ↑(x * v / 33554432) - ↑(x * u / 33554432)) ≤ 9 -/ constructor <;> linarith only [this, N, d, g]
def quad (a b c t : ℝ) := (1 - t) * a + t * c + 2 * t * (1 - t) * (2 * b - a - c)
theorem quad_le {p0 p1 p2 q0 q1 q2 : ℕ} {a b c : ℝ} (T : t ∈ Set.Icc 0 1) (A : |a - (p0 - q0)| ≤ 9) (B : |b - (p1 - q1)| ≤ 9) (C : |c - (p2 - q2)| ≤ 9) : quad a b c t ≤ rbound p0 p1 p2 q0 q1 q2 + 28 := by
  obtain ⟨m, n, e, h⟩ : ∃ m n, rbound p0 p1 p2 q0 q1 q2 = m + n ∧ p0 ≤ q0 + m ∧ p2 ≤ q2 + m ∧ 2 * p1 + q0 + q2 ≤ 2 * q1 + p0 + p2 + 2 * n + 1 := ⟨_, _, rbound_eq .., om%⟩
  rify at h; rw [abs_le] at *
  --> A : -9 ≤ a - (↑p0 - ↑q0) ∧ a - (↑p0 - ↑q0) ≤ 9;  B : -9 ≤ b - (↑p1 - ↑q1) ∧ b - (↑p1 - ↑q1) ≤ 9
  --> C : -9 ≤ c - (↑p2 - ↑q2) ∧ c - (↑p2 - ↑q2) ≤ 9
  --> h : ↑p0 ≤ ↑q0 + ↑m ∧ ↑p2 ≤ ↑q2 + ↑m ∧ 2 * ↑p1 + ↑q0 + ↑q2 ≤ 2 * ↑q1 + ↑p0 + ↑p2 + 2 * ↑n + 1
  have t0 := T.1; have t1 := sub_nonneg.2 T.2
  --> t0 : 0 ≤ t;  t1 : 0 ≤ 1 - t
  grw [quad, show 2 * b - a - c ≤ 2 * n + 37 by linarith, show a ≤ m + 9 by linarith, show c ≤ m + 9 by linarith, show 2 * t * (1 - t) ≤ 1 / 2 by linarith [sq_nonneg (2 * t - 1)], e]
  --> ⊢ (1 - t) * (↑m + 9) + t * (↑m + 9) + 1 / 2 * (2 * ↑n + 37) ≤ ↑(m + n) + 28
  push_cast; /-> ⊢ (1 - t) * (↑m + 9) + t * (↑m + 9) + 1 / 2 * (2 * ↑n + 37) ≤ ↑m + ↑n + 28 -/ linarith
theorem audit2_ok (l : lamR md ≤ 1) (K : k ≤ 2) (s xw a a' b b' n0 n1 n2 au ad wm gh tm) : ∃ u v g c d, (∀ f, audit2 f k s md xw a a' b b' n0 n1 n2 au ad wm gh tm =
      if f = 0 then g + 4294967296 * ((max (au * u) (ad * v) / 134217728 + adiff c 2147483648 + adiff d 2147483648 + 2147483649 - g) / 64 + 1) else c + 4294967296 * d) ∧
    (g < 4294967296 ∧ c < 4294967296 ∧ d < 4294967296) ∧ (tm < 9223372036854775808 → c = 2147483648 ∧ d = 2147483648) ∧ ∀ t ∈ Set.Icc 0 1, Bd (2 ^ 33 * resG k (lamR md) (muR md) (rewR s md t) (valR xw t) (linR a a' t) (linR b b' t) (quad n0 n1 n2 t / 2 ^ 50)) u v := by
  have e f := audit2_eq f k s md xw a a' b b' n0 n1 n2 au ad wm gh tm
  extract_lets la mu rk w2 w1 w0 x0 s0 _ u0 d0 p0 q0 x1 s1 _ u1 d1 p1 q1 x2 s2 _ u2 d2 p2 q2 sl u v _ _ _ g c d at e
  --> la mu rk w2 w1 w0 x0 s0 u0 d0 p0 q0 x1 s1 u1 d1 p1 q1 x2 s2 u2 d2 p2 q2 sl u v g c d : ℕ
  --> e : ∀ (f : ℕ), audit2 f k s md xw a a' b b' n0 n1 n2 au ad wm gh tm = if f = 0 then g + 4294967296 * ((max (au * u) (ad * v) / 134217728 + adiff c 2147483648 + adiff d 2147483648 + 2147483649 - g) / 64 + 1) else c + 4294967296 * d
  refine ⟨u, v, g, c, d, e, ⟨Nat.mod_lt _ om%, by unfold c; split <;> omega, by unfold d; split <;> omega⟩, fun h => ⟨if_pos h, if_pos h⟩, fun t T => ?_⟩
  --> t : ℝ;  T : t ∈ Set.Icc 0 1
  clear e; clear! g c d
  have X := v_lt xw
  --> X : v0 xw < 2 ^ 25 ∧ v1 xw < 2 ^ 25 ∧ vmax xw < 2 ^ 25
  have R (h : k = 2) : 2 ^ 33 * rewR s md 0 - w0 ∈ Set.Icc 0 1 ∧ 2 ^ 33 * ((rewR s md 0 + rewR s md 1) / 2) - w1 ∈ Set.Icc 0 1 ∧ 2 ^ 33 * rewR s md 1 - w2 ∈ Set.Icc 0 1 := by
    have a := fl_le (8589934592 * mN1 md) (sLen s + 1); have b := le_fl (8589934592 * mN1 md) (sLen s + 1)
    --> a : ↑(8589934592 * mN1 md / (sLen s + 1)) ≤ ↑(8589934592 * mN1 md) / ↑(sLen s + 1)
    --> b : ↑(8589934592 * mN1 md) / ↑(sLen s + 1) - 1 ≤ ↑(8589934592 * mN1 md / (sLen s + 1))
    push_cast [mul_div_assoc] at a b
    --> a : ↑(8589934592 * mN1 md / (sLen s + 1)) ≤ 8589934592 * (↑(mN1 md) / (↑(sLen s) + 1))
    --> b : 8589934592 * (↑(mN1 md) / (↑(sLen s) + 1)) - 1 ≤ ↑(8589934592 * mN1 md / (sLen s + 1))
    simp only [w0, w1, w2, rk, if_pos h, rewR_eq]; clear * - a b; split_ifs <;> first | omega | norm_num <;> constructor <;> linarith
  obtain ⟨D0 : |_ - (u0 - d0 : ℝ)| ≤ _, N0 : |_ - (p0 - q0 : ℝ)| ≤ _⟩ := point_ok l K x0 s0 (2 * b) n0 w0 om% fun h => (R h).1
  --> D0 : |(fun x => 2 ^ 33 * resG k (lamR md) (muR md) (rewR s md 0) x (↑s0 / 2 ^ 25) (↑(2 * b) / 2 ^ 25) (↑n0 / 2 ^ 50)) 0 - (fun x => 2 ^ 33 * resG k (lamR md) (muR md) (rewR s md 0) x (↑s0 / 2 ^ 25) (↑(2 * b) / 2 ^ 25) (↑n0 / 2 ^ 50)) 1 - (↑u0 - ↑d0)| ≤ 3
  --> N0 : |(fun x => 2 ^ 33 * resG k (lamR md) (muR md) (rewR s md 0) x (↑s0 / 2 ^ 25) (↑(2 * b) / 2 ^ 25) (↑n0 / 2 ^ 50)) (↑x0 / 2 ^ 25) - (↑p0 - ↑q0)| ≤ 9
  obtain ⟨D1 : |_ - (u1 - d1 : ℝ)| ≤ _, N1 : |_ - (p1 - q1 : ℝ)| ≤ _⟩ := point_ok l K x1 s1 (b + b') n1 w1 om% fun h => (R h).2.1
  --> D1 : |(fun x => 2 ^ 33 * resG k (lamR md) (muR md) ((rewR s md 0 + rewR s md 1) / 2) x (↑s1 / 2 ^ 25) (↑(b + b') / 2 ^ 25) (↑n1 / 2 ^ 50)) 0 - (fun x => 2 ^ 33 * resG k (lamR md) (muR md) ((rewR s md 0 + rewR s md 1) / 2) x (↑s1 / 2 ^ 25) (↑(b + b') / 2 ^ 25) (↑n1 / 2 ^ 50)) 1 - (↑u1 - ↑d1)| ≤ 3
  --> N1 : |(fun x => 2 ^ 33 * resG k (lamR md) (muR md) ((rewR s md 0 + rewR s md 1) / 2) x (↑s1 / 2 ^ 25) (↑(b + b') / 2 ^ 25) (↑n1 / 2 ^ 50)) (↑x1 / 2 ^ 25) - (↑p1 - ↑q1)| ≤ 9
  obtain ⟨D2 : |_ - (u2 - d2 : ℝ)| ≤ _, N2 : |_ - (p2 - q2 : ℝ)| ≤ _⟩ := point_ok l K x2 s2 (2 * b') n2 w2 om% fun h => (R h).2.2
  --> D2 : |(fun x => 2 ^ 33 * resG k (lamR md) (muR md) (rewR s md 1) x (↑s2 / 2 ^ 25) (↑(2 * b') / 2 ^ 25) (↑n2 / 2 ^ 50)) 0 - (fun x => 2 ^ 33 * resG k (lamR md) (muR md) (rewR s md 1) x (↑s2 / 2 ^ 25) (↑(2 * b') / 2 ^ 25) (↑n2 / 2 ^ 50)) 1 - (↑u2 - ↑d2)| ≤ 3
  --> N2 : |(fun x => 2 ^ 33 * resG k (lamR md) (muR md) (rewR s md 1) x (↑s2 / 2 ^ 25) (↑(2 * b') / 2 ^ 25) (↑n2 / 2 ^ 50)) (↑x2 / 2 ^ 25) - (↑p2 - ↑q2)| ≤ 9
  clear R; clear_value p0 p1 p2 q0 q1 q2 u0 u1 u2 d0 d1 d2
  have ng {a p q : ℝ} (h : |a - (p - q)| ≤ 9) : |-a - (q - p)| ≤ 9 := by clear * - h; grind
  have U := quad_le T N0 N1 N2; have V := quad_le T (ng N0) (ng N1) (ng N2)
  have C {a b c : ℝ} (A : |a - (u0 - d0)| ≤ 3) (B : |b - (u1 - d1)| ≤ 3) (C : |c - (u2 - d2)| ≤ 3) : |(x0 - x2) * (a + c - 2 * b) * (t * (t - 1 / 2) * (t - 1))| ≤ 2 ^ 24 * (sl - 28) := by
    have h : |t * (t - 1 / 2) * (t - 1)| ≤ 1 / 16 := by
      have ⟨a, b⟩ := T
      --> D0 : |(fun x => 2 ^ 33 * resG k (lamR md) (muR md) (rewR s md 0) x (↑s0 / 2 ^ 25) (↑(2 * b✝¹) / 2 ^ 25) (↑n0 / 2 ^ 50)) 0 - (fun x => 2 ^ 33 * resG k (lamR md) (muR md) (rewR s md 0) x (↑s0 / 2 ^ 25) (↑(2 * b✝¹) / 2 ^ 25) (↑n0 / 2 ^ 50)) 1 - (↑u0 - ↑d0)| ≤ 3
      --> N0 : |(fun x => 2 ^ 33 * resG k (lamR md) (muR md) (rewR s md 0) x (↑s0 / 2 ^ 25) (↑(2 * b✝¹) / 2 ^ 25) (↑n0 / 2 ^ 50)) (↑x0 / 2 ^ 25) - (↑p0 - ↑q0)| ≤ 9
      --> D1 : |(fun x => 2 ^ 33 * resG k (lamR md) (muR md) ((rewR s md 0 + rewR s md 1) / 2) x (↑s1 / 2 ^ 25) (↑(b✝¹ + b') / 2 ^ 25) (↑n1 / 2 ^ 50)) 0 - (fun x => 2 ^ 33 * resG k (lamR md) (muR md) ((rewR s md 0 + rewR s md 1) / 2) x (↑s1 / 2 ^ 25) (↑(b✝¹ + b') / 2 ^ 25) (↑n1 / 2 ^ 50)) 1 - (↑u1 - ↑d1)| ≤ 3
      --> N1 : |(fun x => 2 ^ 33 * resG k (lamR md) (muR md) ((rewR s md 0 + rewR s md 1) / 2) x (↑s1 / 2 ^ 25) (↑(b✝¹ + b') / 2 ^ 25) (↑n1 / 2 ^ 50)) (↑x1 / 2 ^ 25) - (↑p1 - ↑q1)| ≤ 9
      --> U : quad ((fun x => 2 ^ 33 * resG k (lamR md) (muR md) (rewR s md 0) x (↑s0 / 2 ^ 25) (↑(2 * b✝¹) / 2 ^ 25) (↑n0 / 2 ^ 50)) (↑x0 / 2 ^ 25)) ((fun x => 2 ^ 33 * resG k (lamR md) (muR md) ((rewR s md 0 + rewR s md 1) / 2) x (↑s1 / 2 ^ 25) (↑(b✝¹ + b') / 2 ^ 25) (↑n1 / 2 ^ 50)) (↑x1 / 2 ^ 25)) … t ≤ ↑(rbound p0 p1 p2 q0 q1 q2) + 28
      --> V : quad (-(fun x => 2 ^ 33 * resG k (lamR md) (muR md) (rewR s md 0) x (↑s0 / 2 ^ 25) (↑(2 * b✝¹) / 2 ^ 25) (↑n0 / 2 ^ 50)) (↑x0 / 2 ^ 25)) (-(fun x => 2 ^ 33 * resG k (lamR md) (muR md) ((rewR s md 0 + rewR s md 1) / 2) x (↑s1 / 2 ^ 25) (↑(b✝¹ + b') / 2 ^ 25) (↑n1 / 2 ^ 50)) (↑x1 / 2 ^ 25)) … t ≤ ↑(rbound q0 q1 q2 p0 p1 p2) + 28
      --> A : |a✝ - (↑u0 - ↑d0)| ≤ 3;  B : |b✝ - (↑u1 - ↑d1)| ≤ 3;  a : 0 ≤ t;  b : t ≤ 1
      exact abs_le.2 ⟨by nlinarith only [a, b, sq_nonneg (t - 3 / 4)], by nlinarith only [a, b, sq_nonneg (t - 1 / 4)]⟩
    have i : |a + c - 2 * b| ≤ adiff (u0 + u2 + 2 * d1) (d0 + d2 + 2 * u1) + 12 := by
      grw [adiff_abs, ← sub_le_iff_le_add', abs_sub_abs_le_abs_sub]; rw [abs_le] at A B C ⊢; push_cast; /-> A : -3 ≤ a - (↑u0 - ↑d0) ∧ a - (↑u0 - ↑d0) ≤ 3;  B : -3 ≤ b - (↑u1 - ↑d1) ∧ b - (↑u1 - ↑d1) ≤ 3;  C : -3 ≤ c - (↑u2 - ↑d2) ∧ c - (↑u2 - ↑d2) ≤ 3  ⊢ -12 ≤ a + c - 2 * b - (↑u0 + ↑u2 + 2 * ↑d1 - (↑d0 + ↑d2 + 2 * ↑u1)) ∧ a + c - 2 * b - (↑u0 + ↑u2 + 2 * ↑d1 - (↑d0 + ↑d2 + 2 * ↑u1)) ≤ 12 -/ constructor <;> linarith only [A, B, C]
    have j : (adiff x0 x2 : ℝ) ≤ 2 ^ 26 := by norm_cast; rw [adiff_eq]; /-> ⊢ max x0 x2 - min x0 x2 ≤ 2 ^ 26 -/ omega
    grw [abs_mul, abs_mul, h, i, ← adiff_abs, Nat.cast_add, ← le_fl]; push_cast; /-> ⊢ ↑(adiff x0 x2) * (↑(adiff (u0 + u2 + 2 * d1) (d0 + d2 + 2 * u1)) + 12) * (1 / 16) ≤ 2 ^ 24 * (↑(adiff x0 x2) * ↑(adiff (u0 + u2 + 2 * d1) (d0 + d2 + 2 * u1)) / 268435456 - 1 + 40 - 28) -/ linarith only [j]
  have ⟨C1, C2⟩ := abs_le.1 (C D0 D1 D2)
  clear * - U V C1 C2; simp only [Bd, u, v]; clear! u v; clear_value sl
  --> ⊢ 2 ^ 33 * … ≤ ↑(rbound p0 p1 p2 q0 q1 q2 + sl) ∧ -(2 ^ 33 * resG k (lamR md) (muR md) (rewR s md t) (valR xw t) (linR a a' t) (linR b b' t) (quad (↑n0) (↑n1) (↑n2) t / 2 ^ 50)) ≤ ↑(rbound q0 q1 q2 p0 p1 p2 + sl)
  rw [show rewR s md t = (1 - t) * rewR s md 0 + t * rewR s md 1 by simp only [rewR_eq]; /-> ⊢ (if rewKind s md = 0 then 0 else if rewKind s md = 3 then ↑(mN1 md) / ↑(sLen s + 1) else if rewKind s md = 2 then t else 1) = ((1 - t) * if rewKind s md = 0 then 0 else if rewKind s md = 3 then ↑(mN1 md) / ↑(sLen s + 1) else if rewKind s md = 2 then 0 else 1) + t * if rewKind s md = 0 then 0 else if rewKind s md = 3 then ↑(mN1 md) / ↑(sLen s + 1) else if rewKind s md = 2 then 1 else 1 -/ split_ifs <;> ring]
  --> ⊢ 2 ^ 33 * resG k (lamR md) (muR md) ((1 - t) * rewR s md 0 + t * rewR s md 1) (valR xw t) (linR a a' t) (linR b b' t) (quad (↑n0) (↑n1) (↑n2) t / 2 ^ 50) ≤ ↑(rbound p0 p1 p2 q0 q1 q2 + sl) ∧ -(2 ^ 33 * resG k (lamR md) (muR md) ((1 - t) * rewR s md 0 + t * rewR s md 1) (valR xw t) (linR a a' t) (linR b b' t) (quad (↑n0) (↑n1) (↑n2) t / 2 ^ 50)) ≤ ↑(rbound q0 q1 q2 p0 p1 p2 + sl)
  simp only [resG, quad, valR_eq, linR_def, x0, x1, x2, s0, s1, s2] at *; push_cast at *
  split_ifs at U V C1 C2 ⊢ <;> exact ⟨by linear_combination U + C2 / 2 ^ 24, by linear_combination V + C1 / 2 ^ 24⟩
namespace Arg
variable (A : Arg)
theorem aw_ok (l : lamR A.P.md ≤ 1) (K : kindOf A.P.nw ≤ 2) (T : t ∈ Set.Icc 0 1) (h : Bd x A.wu A.wd) (y0 : 0 ≤ y) (y1 : 4096 * y ≤ A.P.ro) : 0 < hi32 (A.aw 0) ∧ lo32 (A.aw 1) < 4294967296 ∧ hi32 (A.aw 1) < 4294967296 ∧ (A.tm < 9223372036854775808 → lo32 (A.aw 1) = 2147483648 ∧ hi32 (A.aw 1) = 2147483648) ∧
    64 * (x * y * A.res t) + |(lo32 (A.aw 1) - 2147483648 : ℝ)| + |(hi32 (A.aw 1) - 2147483648 : ℝ)| + 2147483648 ≤ 64 * hi32 (A.aw 0) + lo32 (A.aw 0) := by
  have e f : A.aw f = _ := audit_eq ..
  extract_lets k _ _ _ _ _ _ _ _ _ _ _ _ _ _ _ _ _ _ _ _ n0 n1 n2 at e
  --> k a00✝ a01✝ e00✝ e01✝ a10✝ a11✝ e10✝ e11✝ a20✝ a21✝ e20✝ e21✝ a30✝ a31✝ e30✝ e31✝ a40✝ a41✝ e40✝ e41✝ n0 n1 n2 : ℕ
  --> e : ∀ (f : ℕ), A.aw f = audit2 f k A.P.s A.P.md A.xw (lo32 (A.P.sa A.z)) (hi32 (A.P.sa A.z)) (lo32 (A.P.sb A.z)) (hi32 (A.P.sb A.z)) n0 n1 n2 (rmul (max A.wu (A.wd / 16)) A.P.ro) (rmul (max A.wd (A.wu / 16)) A.P.ro) (max A.wu A.wd) A.gh A.tm
  obtain ⟨u, v, g, c, d, f, ⟨g0, c0, d0⟩, z, B⟩ := audit2_ok l K A.P.s A.xw (lo32 (A.P.sa A.z)) (hi32 (A.P.sa A.z)) (lo32 (A.P.sb A.z)) (hi32 (A.P.sb A.z)) n0 n1 n2
    (rmul (max A.wu (A.wd / 16)) (A.P.ro)) (rmul (max A.wd (A.wu / 16)) (A.P.ro)) (max A.wu A.wd) A.gh A.tm
  --> u v g c d : ℕ;  g0 : g < 4294967296;  c0 : c < 4294967296;  d0 : d < 4294967296
  --> z : A.tm < 9223372036854775808 → c = 2147483648 ∧ d = 2147483648
  --> B : ∀ t ∈ Set.Icc 0 1, Bd (2 ^ 33 * resG (kindOf A.P.nw) (lamR A.P.md) (muR A.P.md) (rewR A.P.s A.P.md t) (valR A.xw t) (linR (lo32 (A.P.sa A.z)) (hi32 (A.P.sa A.z)) t) (linR (lo32 (A.P.sb A.z)) (hi32 (A.P.sb A.z)) t) (quad (↑n0) (↑n1) (↑n2) t / 2 ^ 50)) u v
  replace B := B t T
  --> B : Bd (2 ^ 33 * resG (kindOf A.P.nw) (lamR A.P.md) (muR A.P.md) (rewR A.P.s A.P.md t) (valR A.xw t) (linR (lo32 (A.P.sa A.z)) (hi32 (A.P.sa A.z)) t) (linR (lo32 (A.P.sb A.z)) (hi32 (A.P.sb A.z)) t) (quad (↑n0) (↑n1) (↑n2) t / 2 ^ 50)) u v
  rw [show quad n0 n1 n2 t / 2 ^ 50 = sP A.P.nw fun k => valR (A.P.w A.z k) t by simp +zetaDelta only [quad, sP, sm, sum5, mult_lit, valR_eq, linR_def]; push_cast; ring, ← sumR_eq, ← sumR_eq, ← res_eq] at B
  --> B : Bd (2 ^ 33 * A.res t) u v
  have W : Bd _ _ _ := .rmul (a := max A.wu (A.wd / 16)) (b := max A.wd (A.wu / 16)) (x := x) (by simp [Bd, h.1, h.2]) y0 y1
  --> W : Bd (x * y) (rmul (max A.wu (A.wd / 16)) A.P.ro) (rmul (max A.wd (A.wu / 16)) A.P.ro)
  simp only [e, k, f, if_true, one_ne_zero, if_false, mk32 _ g0, mk32 _ c0]
  refine ⟨Nat.succ_pos _, c0, d0, z, ?_⟩
  --> ⊢ 64 * (x * y * A.res t) + |↑c - 2147483648| + |↑d - 2147483648| + 2147483648 ≤ 64 * ↑((max (rmul (max A.wu (A.wd / 16)) A.P.ro * u) (rmul (max A.wd (A.wu / 16)) A.P.ro * v) / 134217728 + adiff c 2147483648 + adiff d 2147483648 + 2147483649 - g) / 64 + 1) + ↑g
  clear * - W B
  have := Bd.mul0 W B
  --> this : x * y * (2 ^ 33 * A.res t) ≤ ↑(max (rmul (max A.wu (A.wd / 16)) A.P.ro * u) (rmul (max A.wd (A.wu / 16)) A.P.ro * v))
  push_cast; grw [← le_fl, ← le_ts]; simp only [Nat.cast_add]; grw [← le_fl, ← this]; push_cast [adiff_abs]; /-> ⊢ … ≤ 64 * ((x * y * (2 ^ 33 * A.res t) / 134217728 - 1 + |↑c - 2147483648| + |↑d - 2147483648| + 2147483649 - ↑g) / 64 - 1 + 1) + ↑g -/ linarith
def xl := xLo A.P.md A.xw
def xh := xHi A.P.md A.xw
def gl := gLo (kindOf A.P.nw) A.P.md A.xl
def gu := gHi (kindOf A.P.nw) A.P.md A.xh
def ap (j : ℕ) := if j < 5 then alP A.gu (kPos (kindOf A.P.nw) A.P.md A.xl A.xh A.gl (A.P.sb A.z)) (A.P.w A.z (j % 5 + 5)) (A.P.w A.z (j % 5 + 10)) else if j < 10 then 0 else A.gu
def am (j : ℕ) := if j < 5 then alM A.gl (kNeg (kindOf A.P.nw) A.P.md A.xl A.xh A.gu (A.P.sb A.z)) (A.P.w A.z (j % 5 + 5)) (A.P.w A.z (j % 5 + 10)) else if j < 10 then A.xh / 2 + 1 else 0
def _root_.Numerics.Pos.al (P : Pos) (z xw j : ℕ) := alphaR (kindOf P.nw) j P.md xw (P.sb z) (P.w z (j % 5 + 5)) (P.w z (j % 5 + 10))
theorem sel_eq (j w) : ap5 (sel5 (j % 5)) w = w (j % 5) ∧ ap5b (sel5 (j % 5)) w = w (j % 5 + 5) ∧ ap5p (sel5 (j % 5)) w = w (j % 5 + 10) := by
  have : j % 5 < 5 := om%; interval_cases j % 5 <;> simp [ap5, ap5b, ap5p, sel5_eq]
theorem al_get (l : lamR A.P.md ≤ 1) (j) : lo32 (A.al j) = A.am j ∧ hi32 (A.al j) = A.ap j := by
  rw [show A.al j = A.am j + 4294967296 * A.ap j by simp only [al, alW_eq, sel_eq, am, ap, gl, gu, xl, xh]; split_ifs <;> simp]
  --> ⊢ lo32 (A.am j + 4294967296 * A.ap j) = A.am j ∧ hi32 (A.am j + 4294967296 * A.ap j) = A.ap j
  replace l : mLam A.P.md ≤ 2 ^ 24 := by rw [lamR_def] at l; rify; /-> l : ↑(mLam A.P.md) / 16777216 ≤ 1  ⊢ ↑(mLam A.P.md) ≤ 2 ^ 24 -/ linarith
  have a : A.xh ≤ 2 ^ 25 + 1 := by grw [xh, xHi_eq, l, (v_lt _).2.2]; /-> ⊢ 2 ^ 24 * 2 ^ 25 / 16777216 + 1 ≤ 2 ^ 25 + 1 -/ omega
  have b : A.gu ≤ 2 ^ 24 + 1 := by rw [gu, gHi_eq]; split; grw [l, a]; /-> h✝ : kindOf A.P.nw = 0  ⊢ 2 ^ 24 * (2 ^ 25 + 1) / 33554432 + 1 ≤ 2 ^ 24 + 1 -/ all_goals omega
  have c : max (lo32 (A.P.sb A.z)) (hi32 (A.P.sb A.z)) ≤ 75 * 2 ^ 25 := by
    rw [sb_eq]; split; swap; /-> h✝ : ¬kindOf A.P.nw = 0  ⊢ max (lo32 0) (hi32 0) ≤ 75 * 2 ^ 25 -/ simp [lo32_eq, hi32_eq]
    --> h✝ : kindOf A.P.nw = 0
    --> ⊢ max (lo32 (ap5 (sumW A.P.nw) fun k => A.P.w A.z (k + 5))) (hi32 (ap5 (sumW A.P.nw) fun k => A.P.w A.z (k + 5))) ≤ 75 * 2 ^ 25
    simp only [sumW_get, smN, Function.comp]; grw [mult_lt, mult_lt, (v_lt _).1, (v_lt _).2.1]; /-> ⊢ max (∑ x ∈ range 5, 15 * 2 ^ 25) (∑ x ∈ range 5, 15 * 2 ^ 25) ≤ 75 * 2 ^ 25 -/ simp
  apply mk32; unfold am; split_ifs; grw [alM_eq, kNeg_eq, Nat.sub_le, Nat.sub_le, b, c]; /-> h✝ : j < 5  ⊢ A.xh + (2 ^ 24 + 1) * (75 * 2 ^ 25) / 16777216 + 67108865 < 4294967296 -/ all_goals omega
theorem al_ok (T : t ∈ Set.Icc 0 1) (z : kindOf A.P.nw ≠ 0 → A.P.w A.z (j % 5 + 5) = 0 ∧ j / 5 ≠ 1) : Bd (2 ^ 24 * A.P.al A.z A.xw j t) (A.ap j) (A.am j) := by
  have e : mLam A.P.md = 16777216 * lamR A.P.md := by rw [lamR_def]; /-> ⊢ ↑(mLam A.P.md) = 16777216 * (↑(mLam A.P.md) / 16777216) -/ ring
  have ⟨x, x0, _⟩ := valR_bd T A.xw; have ⟨b, b0, _⟩ := valR_bd T (A.P.w A.z (j % 5 + 5)); have ⟨p, p0, _⟩ := valR_bd T (A.P.w A.z (j % 5 + 10))
  --> x : ↑(vmin A.xw) ≤ 2 ^ 24 * valR A.xw t ∧ 2 ^ 24 * valR A.xw t ≤ ↑(vmax A.xw);  x0 : 0 ≤ valR A.xw t
  --> right✝² : valR A.xw t ≤ 2
  --> b : ↑(vmin (A.P.w A.z (j % 5 + 5))) ≤ 2 ^ 24 * valR (A.P.w A.z (j % 5 + 5)) t ∧ 2 ^ 24 * valR (A.P.w A.z (j % 5 + 5)) t ≤ ↑(vmax (A.P.w A.z (j % 5 + 5)))
  --> b0 : 0 ≤ valR (A.P.w A.z (j % 5 + 5)) t;  right✝¹ : valR (A.P.w A.z (j % 5 + 5)) t ≤ 2
  --> p : ↑(vmin (A.P.w A.z (j % 5 + 10))) ≤ 2 ^ 24 * valR (A.P.w A.z (j % 5 + 10)) t ∧ 2 ^ 24 * valR (A.P.w A.z (j % 5 + 10)) t ≤ ↑(vmax (A.P.w A.z (j % 5 + 10)))
  --> p0 : 0 ≤ valR (A.P.w A.z (j % 5 + 10)) t;  right✝ : valR (A.P.w A.z (j % 5 + 10)) t ≤ 2
  have s := linR_bd T (lo32 (A.P.sb A.z)) (hi32 (A.P.sb A.z)); rw [← sumR_eq] at s
  --> s : ↑(min (lo32 (A.P.sb A.z)) (hi32 (A.P.sb A.z))) ≤ 2 ^ 24 * sumR (A.P.sb A.z) t ∧ 2 ^ 24 * sumR (A.P.sb A.z) t ≤ ↑(max (lo32 (A.P.sb A.z)) (hi32 (A.P.sb A.z)))
  have s0 := (Nat.cast_nonneg _).trans s.1; have l0 := lamR_nn A.P.md
  --> s0 : 0 ≤ 2 ^ 24 * sumR (A.P.sb A.z) t;  l0 : 0 ≤ lamR A.P.md
  have x1 : A.xl ≤ 2 ^ 24 * lamR A.P.md * valR A.xw t := by grw [xl, xLo_eq, fl_le, Nat.cast_mul, x.1, e]; push_cast; /-> ⊢ 16777216 * lamR A.P.md * (2 ^ 24 * valR A.xw t) / 16777216 ≤ 2 ^ 24 * lamR A.P.md * valR A.xw t -/ linarith
  have x2 : 2 ^ 24 * lamR A.P.md * valR A.xw t ≤ A.xh := by grw [xh, xHi_eq, ← le_fl1, Nat.cast_mul, ← x.2, e]; push_cast; /-> ⊢ 2 ^ 24 * lamR A.P.md * valR A.xw t ≤ 16777216 * lamR A.P.md * (2 ^ 24 * valR A.xw t) / 16777216 -/ linarith
  let g := if kindOf A.P.nw = 0 then lamR A.P.md ^ 2 * valR A.xw t / 2 else 1
  have g1 : A.gl ≤ 2 ^ 24 * g := by simp only [gl, gLo_eq, g]; split; grw [fl_le, Nat.cast_mul, x1, e]; /-> h✝ : kindOf A.P.nw = 0  ⊢ 16777216 * lamR A.P.md * (2 ^ 24 * lamR A.P.md * valR A.xw t) / ↑33554432 ≤ 2 ^ 24 * (lamR A.P.md ^ 2 * valR A.xw t / 2) -/ all_goals push_cast; linarith
  have g2 : 2 ^ 24 * g ≤ A.gu := by simp only [gu, gHi_eq, g]; split; grw [← le_fl1, Nat.cast_mul, ← x2, e]; /-> h✝ : kindOf A.P.nw = 0  ⊢ 2 ^ 24 * (lamR A.P.md ^ 2 * valR A.xw t / 2) ≤ 16777216 * lamR A.P.md * (2 ^ 24 * lamR A.P.md * valR A.xw t) / ↑33554432 -/ all_goals push_cast; linarith
  simp only [Bd, ap, am, Pos.al, alphaR_eq, muR_def]
  by_cases l : j < 5; swap
  --> l : ¬j < 5  ⊢ (long)
  · simp only [if_neg l, g] at g2 ⊢; have : 0 ≤ lamR A.P.md * valR A.xw t ∧ 0 ≤ lamR A.P.md ^ 2 * valR A.xw t := ⟨pos%, pos%⟩
    --> g2 : (2 ^ 24 * if kindOf A.P.nw = 0 then lamR A.P.md ^ 2 * valR A.xw t / 2 else 1) ≤ ↑A.gu
    --> ⊢ (2 ^ 24 * if kindOf A.P.nw = 0 then if j < 10 then -(lamR A.P.md * valR A.xw t * 0.5) else lamR A.P.md * (lamR A.P.md * valR A.xw t) * 0.5 else 1) ≤ ↑(if j < 10 then 0 else A.gu) ∧ -(2 ^ 24 * if kindOf A.P.nw = 0 then if j < 10 then -(lamR A.P.md * valR A.xw t * 0.5) else lamR A.P.md * (lamR A.P.md * valR A.xw t) * 0.5 else 1) ≤ ↑(if j < 10 then A.xh / 2 + 1 else 0)
    have f := le_fl A.xh 2
    --> f : ↑A.xh / ↑2 - 1 ≤ ↑(A.xh / 2)
    split_ifs at g2 ⊢ <;> first | omega | push_cast at f ⊢; constructor <;> linarith
  --> l : j < 5  ⊢ (long)
  have Z (h : ¬kindOf A.P.nw = 0) : sumR (A.P.sb A.z) t = 0 ∧ valR (A.P.w A.z (j % 5 + 5)) t = 0 := by simp [sb_eq, h, z h, valR_zero, sumR_eq, lo32_eq, hi32_eq, linR_def]
  simp only [if_pos l]; constructor
  on_goal 1 => grw [alP_eq, ← le_ts, ← le_fl, Nat.cast_add, kPos_eq, ← le_ts]; simp only [Nat.cast_add, Nat.cast_mul]; grw [← b.2, ← p.2, s.1, g1, ← g2, x1]
  on_goal 2 => grw [alM_eq, ← le_ts, kNeg_eq, ← le_ts]; simp only [Nat.cast_add]; grw [← le_fl, fl_le]; simp only [Nat.cast_add, Nat.cast_mul]; grw [b.1, p.1, ← s.2, g1, ← g2, ← x2]
  all_goals unfold g; split_ifs with h; push_cast; (first | grw [fl_le, Nat.cast_mul, x1] | grw [← x2]); push_cast; linarith; push_cast [Z h]; linarith
def slo (j : ℕ) := if j < 10 then lane A.P.lw (j % 5) * 8192 else 0
def shi (j : ℕ) := if j < 10 then lane A.P.hw (j % 5) * 8192 else lane A.P.tx (j % 5) * topScale A.P.md A.P.s
def sr (j : ℕ) := if j < 5 then A.P.ro else if j < 10 then rhoB A.P.md A.P.bx (lane A.P.lw (j % 5)) (lane A.P.hw (j % 5)) else rhoP A.P.ro (lane A.P.lw (j % 5)) (lane A.P.hw (j % 5))
def sl0 (m j : ℕ) := slot (j / 5) (if j < 10 then 0 else A.hv) (mult A.P.nw j * A.sr j) (wmul A.wu A.wd (A.ap j) (A.am j)) (wmul A.wd A.wu (A.ap j) (A.am j)) (A.P.w A.z j) (A.slo j) (A.shi j) (A.gam m) (2 ^ j)
def sl (m j : ℕ) := if 5 ≤ j ∧ A.P.nw / 1048576 ^ (j / 5) % 1048576 = 0 then 0 else A.sl0 m j
def grp (s r q c : ℕ) (f : ℕ → ℕ) := finish s r q c (c + f 0) (c + f 0 + f 1) (c + f 0 + f 1 + f 2) (c + f 0 + f 1 + f 2 + f 3) (c + f 0 + f 1 + f 2 + f 3 + f 4)
theorem grps (m s r q c) : A.gA m s r q c = grp s r q c (A.sl0 m) ∧ A.gB m s r q c = grp s r q c (fun k => A.sl0 m (k + 5)) ∧ A.gP m s r q c = grp s r q c fun k => A.sl0 m (k + 10) := by
  have w a b c : (a * c + 16777215) / 16777216 = wmul a b c 0 ∧ wmul a b 0 c = wmul b a c 0 := by simp [wmul_eq]
  simp only [gA, gB, gP, ap15, ap5b, ap5p, grpA_eq, grpB_eq, grpP_eq, slotA_eq, grp, sl0, sr, slo, shi, ap, am, gl, gu, xl, xh, mult_lit, lane_lit, Nat.reduceAdd, Nat.reduceMod, Nat.reduceDiv, Nat.reducePow, Nat.reduceLT, Nat.reduceLeDiff,
    if_true, if_false, true_and, false_and, fun a b c => (w a b c).2, fun a b c => (w a b c).1.symm]
def cs (m n : ℕ) := ∑ j ∈ range n, A.sl m j
theorem cs_eq (m) : A.c1 m = A.cs m 5 ∧ A.c2 m = A.cs m 10 ∧ A.c3 m = if 1 < m % 16 then 9223090561878065152 else A.cs m 15 := by
  by_cases a : A.P.nw / 1048576 % 1048576 = 0 <;> by_cases b : A.P.nw / 1099511627776 % 1048576 = 0 <;> simp [c1, c2, c3, grps, grp, finish_eq, cs, sum_range_succ, sl, a, b]
theorem jq_ok {m} (h : r < edge (A.cs m 15) (A.ratio m)) : ∃ j < 15, edge (A.cs m j) (A.ratio m) ≤ r ∧ r < edge (A.cs m (j + 1)) (A.ratio m) ∧ A.jq m r = found j (A.ratio m) (A.cs m j) (A.cs m (j + 1)) := by
  simp only [jq, cs_eq, grps]; generalize A.ratio m = q at *
  --> q : ℕ;  h : r < edge (A.cs m 15) q
  --> ⊢ ∃ j < 15, edge (A.cs m j) q ≤ r ∧ r < edge (A.cs m (j + 1)) q ∧ (if r < edge (A.cs m 10) q then if r < edge (A.cs m 5) q then grp 1 r q 0 (A.sl0 m) else (grp 1 r q (A.cs m 5) fun k => A.sl0 m (k + 5)) + 5 else (grp 1 r q (A.cs m 10) fun k => A.sl0 m (k + 10)) + 10) = found j q (A.cs m j) (A.cs m (j + 1))
  have F n (i : n % 5 = 0 ∧ n ≤ 10) (a : edge (A.cs m n) q ≤ r) (b : r < edge (A.cs m (n + 5)) q) : ∃ j < 15, edge (A.cs m j) q ≤ r ∧ r < edge (A.cs m (j + 1)) q ∧ grp 1 r q (A.cs m n) (fun k => A.sl0 m (k + n)) + n = found j q (A.cs m j) (A.cs m (j + 1)) := by
    have s k (l : k < 5) : A.cs m (n + (k + 1)) = A.cs m (n + k) + if 5 ≤ n ∧ A.P.nw / 1048576 ^ (n / 5) % 1048576 = 0 then 0 else A.sl0 m (k + n) := by
      rw [cs, cs, ← add_assoc, sum_range_succ, sl, add_comm k, show (n + k) / 5 = n / 5 by omega]; /-> ⊢ (∑ x ∈ range (n + k), A.sl m x + if 5 ≤ n + k ∧ … then 0 else A.sl0 m (n + k)) = ∑ j ∈ range (n + k), A.sl m j + if 5 ≤ n ∧ A.P.nw / 1048576 ^ (n / 5) % 1048576 = 0 then 0 else A.sl0 m (n + k) -/ simp only [show 5 ≤ n + k ↔ 5 ≤ n by omega]
    simp only [all5, Nat.reduceAdd, add_zero] at s
    split at s; simp only [s, add_zero] at b; /-> h✝ : 5 ≤ n ∧ A.P.nw / 1048576 ^ (n / 5) % 1048576 = 0;  s : A.cs m (n + 1) = A.cs m n + 0 ∧ A.cs m (n + 2) = A.cs m (n + 1) + 0 ∧ A.cs m (n + 3) = A.cs m (n + 2) + 0 ∧ A.cs m (n + 4) = A.cs m (n + 3) + 0 ∧ A.cs m (n + 5) = A.cs m (n + 4) + 0;  b : r < edge (A.cs m n) q -/ omega
    --> h✝ : ¬(5 ≤ n ∧ A.P.nw / 1048576 ^ (n / 5) % 1048576 = 0)
    --> s : A.cs m (n + 1) = A.cs m n + A.sl0 m (0 + n) ∧ A.cs m (n + 2) = A.cs m (n + 1) + A.sl0 m (1 + n) ∧ A.cs m (n + 3) = A.cs m (n + 2) + A.sl0 m (2 + n) ∧ A.cs m (n + 4) = A.cs m (n + 3) + A.sl0 m (3 + n) ∧ A.cs m (n + 5) = A.cs m (n + 4) + A.sl0 m (4 + n)
    simp only [grp, finish_eq, one_ne_zero, if_false, ← s.1, ← s.2.1, ← s.2.2.1, ← s.2.2.2.1, ← s.2.2.2.2, found_eq]; clear s
    split_ifs <;> [use n; use n + 1; use n + 2; use n + 3; use n + 4] <;> simp only [add_assoc, Nat.reduceAdd, Nat.add_left_cancel_iff] <;> omega
  split_ifs
  --> h✝¹ : r < edge (A.cs m 10) q;  h✝ : r < edge (A.cs m 5) q
  --> ⊢ ∃ j < 15, edge (A.cs m j) q ≤ r ∧ r < edge (A.cs m (j + 1)) q ∧ grp 1 r q 0 (A.sl0 m) = …
  exacts [by simpa [cs] using F 0 om% (by simp [cs, edge_eq]) ‹_›, F 5 om% om% ‹_›, F 10 om% om% h]
end Arg

end Numerics
end
end

section -- P.D3

/-! The tree of errors. -/
noncomputable section
namespace Numerics
open Finset
variable {i j k : ℕ} {t : ℝ}
theorem jT_eq {g s H} (h : gD g < 240) : (mkP g s H).jT i = if i < gD g then (if i = 0 ∧ gFlag g = 1 then 15 else H / 16 ^ (gD g - (i + 1)) % 16 - 1) else 0 := by
  refine ite_congr rfl (fun _ => (slotAt_eq ..).trans (ite_congr rfl (fun _ => rfl) fun _ => congrArg (· - 1) ?_)) fun _ => rfl
  --> x✝¹ : i < gD g;  x✝ : ¬(i = 0 ∧ gFlag g = 1)  ⊢ (long)
  have l : gD g - (i + 1) < 240 := om%
  change (ite ((gD g - (i + 1)) / 16 < 7) _ _) / POW2 ((gD g - (i + 1)) % 16 * 4) % 16 = _
  trans wd H ((gD g - (i + 1)) / 16) / POW2 ((gD g - (i + 1)) % 16 * 4) % 16
  · have e : gD (mkP g s H).g = gD g := rfl
    refine congrArg (· / _ % 16) ?_; split_ifs <;> exact congrArg (wd H) om%
  --> ⊢ wd H ((gD g - (i + 1)) / 16) / POW2 ((gD g - (i + 1)) % 16 * 4) % 16 = H / 16 ^ (gD g - (i + 1)) % 16
  generalize gD g - _ = n
  --> n : ℕ  ⊢ wd H (n / 16) / POW2 (n % 16 * 4) % 16 = H / 16 ^ n % 16
  conv_rhs => rw [← Nat.div_add_mod n 16, pow_add, ← Nat.div_div_eq_div_mul]
  --> ⊢ wd H (n / 16) / POW2 (n % 16 * 4) % 16 = H / 16 ^ (16 * (n / 16)) / 16 ^ (n % 16) % 16
  rw [wd, POW2_pow, pow_mul' 2, ← Nat.mod_mul_right_div_self, Nat.mod_mod_of_dvd _ (show (2 ^ 4) ^ (n % 16) * 16 ∣ _ from Nat.pow_dvd_pow 16 (om% : n % 16 + 1 ≤ 16)), Nat.mod_mul_right_div_self]; /-> ⊢ H / 16 ^ (16 * (n / 16)) / (2 ^ 4) ^ (n % 16) % 16 = H / 16 ^ (16 * (n / 16)) / 16 ^ (n % 16) % 16 -/ rfl
def Pos.fac (P : Pos) (j : ℕ) (y : ℕ → ℝ) := if kindOf P.nw = 1 then 1 else (if j < 5 then 1 else if j < 10 then muR P.md + lamR P.md * (sm P.nw y - y (j % 5)) else y (j % 5)) / (1 + lamR P.md * sm P.nw y)
theorem facR_fac (P : Pos) (z) : facR (kindOf P.nw) j P.md (P.sa z) (P.w z (j % 5)) t = P.fac j fun k => valR (P.w z k) t := by
  simp only [facR_eq, Pos.sa, sumR_sumW, Pos.fac]
theorem w_zero {P : Pos} {z} (l : j < 15) (h : mult P.nw j = 0) : P.w z j = 0 := (word_eq ..).trans (if_pos ⟨l, h⟩)
variable [Fact Facts]
namespace Sg
variable (S : Sg)
def Φ (t : ℝ) := (if S.s = 0 then 1 else S.x t) * 2 / (2 + lamR S.P.md * S.x t)
def R (t : ℝ) (j : ℕ) := (if kindOf S.P.nw = 2 then 1 else S.val t) * S.P.fac j (S.y t)
theorem R_lt (l : j < 5) : S.R t j = S.R t 0 := by simp [R, Pos.fac, l]
namespace Good
variable {S} (G : S.Good)
include G
theorem can5 (C : S.Can j) : mult S.P.nw (j % 5) ≠ 0 := by
  obtain ⟨-, ⟨l, n⟩ | ⟨rfl, -, m, rfl⟩⟩ := C; swap; rw [(G.nw.2 _ om%).1]; /-> m : ℕ;  G : (Sg.root m).Good  ⊢ (if Live (Sg.root m).M 0 (15 % 5) then symMult (gAx (Sg.root m).g) (15 % 5) else 0) ≠ 0 -/ simp [Sg.root, Live, Opn, ty, root_g, symMult_eq]
  --> l : j < 15;  n : mult S.P.nw j ≠ 0
  have ⟨a, b⟩ := G.mults (k := j % 5) om%
  --> a : mult S.P.nw (j % 5 + 5) = if kindOf S.P.nw = 0 then mult S.P.nw (j % 5) else 0
  --> b : mult S.P.nw (j % 5 + 10) = 0 ∨ mult S.P.nw (j % 5 + 10) = mult S.P.nw (j % 5) ∧ kindOf S.P.nw ≠ 1
  obtain e | e | e : j = j % 5 ∨ j = j % 5 + 5 ∨ j = j % 5 + 10 := om%
  all_goals rw [e] at n; split at a <;> omega
variable (T : t ∈ Set.Icc 0 1)
include T
theorem Φ_bd : 0 ≤ S.Φ t ∧ S.Φ t ≤ 1 := by
  have x0 : 0 ≤ S.x t := ((G.var T).x0 ..).1; have := G.par.1
  --> this : 0 < lamR S.P.md
  unfold Φ; refine ⟨pos%, div_le_one_of_le₀ (le_add_of_le_of_nonneg ?_ pos%) pos%⟩
  --> ⊢ (if S.s = 0 then 1 else x t S) * 2 ≤ 2
  split_ifs with s <;> simp; /-> s : ¬S.s = 0  ⊢ x t S ≤ 1 -/ exact (G.var T).x1 (G.line s).1
theorem Φ_R (D : gD S.g < 239) : S.Φ t * S.R t 0 = 2 / S.D t := by
  have := G.kind; have := (G.D_eq T D).1; have := G.par.1; have := (G.sm_nn T D).1
  --> this✝² : kindOf S.P.nw ≤ 2 ∧ (kindOf S.P.nw = 2 ↔ S.s ≠ 0) ∧ ty S.M 0 = kindOf S.P.nw % 2
  --> this✝¹ : 0 < x t S;  this✝ : 0 < lamR S.P.md;  this : 0 ≤ sm S.P.nw (y t S)
  simp only [Φ, R, Sg.D, val, Pos.fac]; split_ifs <;> first | omega | field_simp <;> ring
theorem ratio (C : S.Can j) (z) : ∃ r : ℝ, 0 ≤ r ∧ 4096 * r ≤ S.P.rj z j ∧ S.Φ t * S.R t j = r * (S.step j).Φ t ∧
    4096 * (r * (S.step j).Φ t) ≤ (if j < 5 then S.P.ro else if j < 10 then rhoB S.P.md S.P.bx (lane S.P.lw (j % 5)) (lane S.P.hw (j % 5)) else rhoP S.P.ro (lane S.P.lw (j % 5)) (lane S.P.hw (j % 5)) : ℕ) := by
  have K := G.kind; have c := (G.can C).2; have s := G.steps C; have n := G.can5 C; have p := (G.D_eq T C.1).2.1
  --> K : kindOf S.P.nw ≤ 2 ∧ (kindOf S.P.nw = 2 ↔ S.s ≠ 0) ∧ ty S.M 0 = kindOf S.P.nw % 2
  --> c : j ≤ 15 ∧ (5 ≤ j → ty S.M 0 = 0) ∧ (j / 5 % 2 = 1 → S.s = 0) ∧ (10 ≤ j → ty S.M (0 + E (j % 5)) = 0 ∧ mN2 S.P.md ≠ 0) ∧ (j = 15 → gFlag S.g = 0)
  --> s : if j < 10 then (S.step j).s = 0 else (S.step j).s ≠ 0 ∧ ((S.step j).s % 4 = 2 ↔ S.s % 4 = 2 ∨ j = 15) ∧ sC (S.step j).s = sC S.P.s1 ∧ sLen (S.step j).s = sLen S.s + 1 ∧ org (S.step j).s = (rot (j % 5)) (S.o - E (j % 5))
  --> n : mult S.P.nw (j % 5) ≠ 0;  p : 0 < D t S
  have y0 := (G.y_bd (j := j % 5) T C.1 om%).1; have := (G.y_bd (j := j % 5 + 5) T C.1 om%).1; have := (G.sm_nn T C.1).2 _ om% n; have := G.par.1
  --> y0 : 0 ≤ y t S (j % 5);  this✝¹ : 0 ≤ y t S (j % 5 + 5)
  --> this✝ : 0 ≤ sm S.P.nw (y t S) - y t S (j % 5);  this : 0 < lamR S.P.md
  have e : S.Φ t * S.R t j = 2 / S.D t * if j < 5 then 1 else if j < 10 then S.Mq t (j % 5) else S.y t (j % 5) := by
    rw [← G.Φ_R T C.1]; simp only [R, Pos.fac, Mq, Nat.reduceLT, if_true]; split_ifs <;> first | ring1 | omega
  have f : S.Φ t * S.R t j = S.nq t j / S.D t * (S.step j).Φ t := by
    have ⟨a, b, _⟩ := G.y_eq T C.1 om% n
    --> a : y t S (j % 5) = ca (f t S) S.M 0 (j % 5)
    --> b : y t S (j % 5 + 5) = if kindOf S.P.nw = 0 then cv (f t S) S.M ((0, j % 5 + 2) :: S.M) 0 (j % 5) else 0
    --> right✝ : ty S.M 0 = 0 → y t S (j % 5 + 10) = yp t S (decide (S.s % 4 = 2)) (j % 5)
    rw [e, Φ, (G.val_kid T C).1, show (S.step j).P.md = S.P.md by simp [Pos.md, G.stepg C], nq]; clear e
    --> ⊢ (2 / D t S * if j < 5 then 1 else if j < 10 then Mq t S (j % 5) else y t S (j % 5)) = (if j / 5 = 1 then (2 + lamR S.P.md * y t S (j % 5 + 5)) * Mq t S (j % 5) else 2 + lamR S.P.md * y t S (j % 5)) / D t S * ((if (S.step j).s = 0 then 1 else cv (f t S) S.M ((0, if j / 5 = 1 then j % 5 + 2 else 1) :: S.M) 0 (j % 5)) * 2 / (2 + lamR S.P.md * cv (f t S) S.M ((0, if j / 5 = 1 then j % 5 + 2 else 1) :: S.M) 0 (j % 5)))
    by_cases h : j / 5 = 1 <;> simp only [h, if_true, if_false] <;> [rw [← b.trans (if_pos om%)]; rw [← ca, ← a]]
    --> h : j / 5 = 1
    --> ⊢ … = … / D t S * ((if (S.step j).s = 0 then 1 else y t S (j % 5 + 5)) * 2 / (2 + lamR S.P.md * y t S (j % 5 + 5)))
    all_goals split_ifs at s ⊢ <;> first | omega | field_simp
  refine ⟨_, by rw [nq, Mq, muR_def]; pos, by rw [← mul_div_assoc, div_le_iff₀ p]; exact G.best_ok T C.1 n om% z, f, ?_⟩
  --> ⊢ 4096 * (nq t S j / D t S * (S.step j).Φ t) ≤ …
  have o := G.ro_ok T C.1
  --> o : 4096 * (2 / D t S) ≤ ↑S.P.ro
  rw [← f, e]; clear e f; split_ifs; /-> h✝ : j < 5  ⊢ 4096 * (2 / D t S * 1) ≤ ↑S.P.ro -/ linarith
  --> h✝¹ : ¬j < 5;  h✝ : j < 10
  --> ⊢ 4096 * (2 / D t S * Mq t S (j % 5)) ≤ ↑(rhoB S.P.md S.P.bx (lane S.P.lw (j % 5)) (lane S.P.hw (j % 5)))
  · field_simp; /-> ⊢ 4096 * 2 * Mq t S (j % 5) ≤ D t S * ↑(rhoB S.P.md S.P.bx (lane S.P.lw (j % 5)) (lane S.P.hw (j % 5))) -/ linarith [(G.box_ok T C.1 n om%).2 om%]
  --> h✝¹ : ¬j < 5;  h✝ : ¬j < 10
  --> ⊢ 4096 * (2 / D t S * y t S (j % 5)) ≤ ↑(rhoP S.P.ro (lane S.P.lw (j % 5)) (lane S.P.hw (j % 5)))
  exact G.rhoP_ok T C.1 om% n om% om%
end Good
end Sg
inductive Nd | root (m : ℕ) | kid (N : Nd) (j : ℕ)
namespace Nd
open Sg (root_g)
def S : Nd → Sg | root m => .root m | kid N j => N.S.step j
def z : Nd → ℕ | root m => rootZ m | kid N j => stepZ N.z j (kindOf N.S.P.nw % 2) N.S.P.h0 N.S.P.h1 N.S.P.h2
def xw : Nd → ℕ | root m => rootWord m 0 | kid N j => N.S.P.w N.z j
def Ok : Nd → Prop | root m => m < nM | kid N j => N.Ok ∧ N.S.Can j
def Rp (t : ℝ) : Nd → ℝ | root _ => 1 | kid N j => N.Rp t * N.S.R t j
def al (N : Nd) (t : ℝ) (j : ℕ) := mult N.S.P.nw j * N.S.P.al N.z N.xw j t
def Ap (t : ℝ) (i : ℕ) : Nd → ℝ | root _ => 1 | kid N j => N.Ap t i * if gD N.S.g < i then 1 else N.al t j
variable (N : Nd) (t)
def e := N.S.val t - valR N.xw t
def h := fun k => valR (N.S.P.w N.z k) t
def dt (j k : ℕ) := if wanted N.S.P.nw k = 0 then 0 else coR k j (mult N.S.P.nw k) N.S.P.md (N.S.P.fac j (N.h t)) 1 (lamR N.S.P.md * sideR j (N.S.P.fac j (N.h t))) * if k = 5 then N.e t else N.S.R t 0 * (N.kid k).e t
variable {N t}
theorem Ok.G (O : N.Ok) : N.S.Good := by
  induction N with
  --> m✝ : ℕ;  O : (root m✝).Ok  ⊢ (root m✝).S.Good
  | root => exact Sg.root_good O
  --> j✝ : ℕ;  ih : N✝.Ok → N✝.S.Good;  O : (N✝.kid j✝).Ok  ⊢ (N✝.kid j✝).S.Good
  | kid _ _ ih => exact (ih O.1).kid O.2
theorem e_kid (l : j < 15) : N.S.y t j - N.h t j = if mult N.S.P.nw j = 0 then 0 else (N.kid j).e t := by
  unfold Sg.y; split_ifs with n; simp [h, w_zero l n, valR_zero]; /-> n : ¬mult N.S.P.nw j = 0  ⊢ Sg.val t (N.S.step j) - h t N j = e t (N.kid j) -/ rfl
section
variable (O : N.Ok) (T : t ∈ Set.Icc 0 1)
include O T
theorem Ok.e_bd : |N.e t| ≤ 2 := have ⟨a, b⟩ := O.G.val_bd T; have ⟨_, c, d⟩ := valR_bd T N.xw; abs_sub_le_of_nonneg_of_le a b c d
theorem Ok.den (D : gD N.S.g < 239) : 0 < 1 + lamR N.S.P.md * sm N.S.P.nw (N.S.y t) ∧ 0 < 1 + lamR N.S.P.md * sm N.S.P.nw (N.h t) := by
  have := O.G.par.1; have := (O.G.sm_nn T D).1
  --> this✝ : 0 < lamR N.S.P.md;  this : 0 ≤ sm N.S.P.nw (Sg.y t N.S)
  have : 0 ≤ sm N.S.P.nw (N.h t) := sum_nonneg fun _ _ => mul_nonneg pos% (valR_bd T _).2.1
  exact ⟨pos%, pos%⟩
theorem Ok.expand (D : gD N.S.g < 239) : N.e t = N.S.R t 0 * N.S.P.res t (valR N.xw t) (N.h t) + ∑ j ∈ range 15, N.al t j * N.S.R t j * (N.kid j).e t := by
  have G := O.G; have p := (O.den T D).1; have E := G.eqn T D; have K := G.kind.1
  --> G : N.S.Good;  p : 0 < 1 + lamR N.S.P.md * sm N.S.P.nw (Sg.y t N.S)
  --> E : N.S.P.res t (Sg.val t N.S) (Sg.y t N.S) = 0;  K : kindOf N.S.P.nw ≤ 2
  have m k (l : k < 5) : mult N.S.P.nw (k + 10) * (N.S.y t (k + 10) - N.h t (k + 10)) = mult N.S.P.nw k * (N.S.y t (k + 10) - N.h t (k + 10)) := by
    rcases (G.mults l).2 with h | h <;> simp [e_kid (om% : k + 10 < 15), h]
  have Z {j} (l : j < 15) (n : mult N.S.P.nw j = 0) : N.S.y t j = 0 ∧ N.h t j = 0 := by simp [Sg.y, h, n, w_zero l n, valR_zero]
  have Z0 (n : ¬kindOf N.S.P.nw = 0) := all5.1 fun k l => Z (j := k + 5) om% ((G.mults l).1.trans (if_neg n))
  --> Z0 : ¬kindOf N.S.P.nw = 0 → (Sg.y t N.S (0 + 5) = 0 ∧ h t N (0 + 5) = 0) ∧ (Sg.y t N.S (1 + 5) = 0 ∧ h t N (1 + 5) = 0) ∧ (Sg.y t N.S (2 + 5) = 0 ∧ h t N (2 + 5) = 0) ∧ (Sg.y t N.S (3 + 5) = 0 ∧ h t N (3 + 5) = 0) ∧ Sg.y t N.S (4 + 5) = 0 ∧ h t N (4 + 5) = 0
  have Z1 (n : kindOf N.S.P.nw = 1) := all5.1 fun k l => Z (j := k + 10) om% ((G.mults l).2.resolve_right om%)
  --> Z1 : kindOf N.S.P.nw = 1 → (Sg.y t N.S (0 + 10) = 0 ∧ h t N (0 + 10) = 0) ∧ (Sg.y t N.S (1 + 10) = 0 ∧ h t N (1 + 10) = 0) ∧ (Sg.y t N.S (2 + 10) = 0 ∧ h t N (2 + 10) = 0) ∧ (Sg.y t N.S (3 + 10) = 0 ∧ h t N (3 + 10) = 0) ∧ Sg.y t N.S (4 + 10) = 0 ∧ h t N (4 + 10) = 0
  have m1 := all5.1 fun k l => (G.mults (k := k) l).1
  --> m1 : (mult N.S.P.nw (0 + 5) = if kindOf N.S.P.nw = 0 then mult N.S.P.nw 0 else 0) ∧ (mult N.S.P.nw (1 + 5) = if kindOf N.S.P.nw = 0 then mult N.S.P.nw 1 else 0) ∧ (mult N.S.P.nw (2 + 5) = if kindOf N.S.P.nw = 0 then mult N.S.P.nw 2 else 0) ∧ (mult N.S.P.nw (3 + 5) = if kindOf N.S.P.nw = 0 then mult N.S.P.nw 3 else 0) ∧ mult N.S.P.nw (4 + 5) = if kindOf N.S.P.nw = 0 then mult N.S.P.nw 4 else 0
  simp only [all5, Nat.reduceAdd] at m m1 Z0 Z1
  --> Z0 : ¬kindOf N.S.P.nw = 0 → (Sg.y t N.S 5 = 0 ∧ h t N 5 = 0) ∧ (Sg.y t N.S 6 = 0 ∧ h t N 6 = 0) ∧ (Sg.y t N.S 7 = 0 ∧ h t N 7 = 0) ∧ (Sg.y t N.S 8 = 0 ∧ h t N 8 = 0) ∧ Sg.y t N.S 9 = 0 ∧ h t N 9 = 0
  --> Z1 : kindOf N.S.P.nw = 1 → (Sg.y t N.S 10 = 0 ∧ h t N 10 = 0) ∧ (Sg.y t N.S 11 = 0 ∧ h t N 11 = 0) ∧ (Sg.y t N.S 12 = 0 ∧ h t N 12 = 0) ∧ (Sg.y t N.S 13 = 0 ∧ h t N 13 = 0) ∧ Sg.y t N.S 14 = 0 ∧ h t N 14 = 0
  --> m1 : (mult N.S.P.nw 5 = …) ∧ (mult N.S.P.nw 6 = …) ∧ (mult N.S.P.nw 7 = …) ∧ (mult N.S.P.nw 8 = …) ∧ mult N.S.P.nw 9 = …
  rw [sum_congr (g := fun j => N.S.P.al N.z N.xw j t * N.S.R t j * (mult N.S.P.nw j * (N.S.y t j - N.h t j))) rfl fun j l => by rw [e_kid (mem_range.1 l), al]; split_ifs with n; simp [n]; /-> j : ℕ;  l : j ∈ range 15;  n : ¬mult N.S.P.nw j = 0  ⊢ ↑(mult N.S.P.nw j) * N.S.P.al N.z N.xw j t * N.S.R t j * e t (N.kid j) = N.S.P.al N.z N.xw j t * N.S.R t j * (↑(mult N.S.P.nw j) * e t (N.kid j)) -/ ring]
  --> ⊢ e t N = … + ∑ j ∈ range 15, N.S.P.al N.z N.xw j t * N.S.R t j * (↑(mult N.S.P.nw j) * (Sg.y t N.S j - h t N j))
  have hh k : valR (N.S.P.w N.z k) t = N.h t k := rfl
  obtain k | k | k : kindOf N.S.P.nw = 0 ∨ kindOf N.S.P.nw = 1 ∨ kindOf N.S.P.nw = 2 := om%
  all_goals simp only [e, sum_range_succ, sum_range_zero, m, m1, Sg.R, Pos.fac, Pos.al, alphaR_eq, Pos.res, resG, sb_eq, sumR_sumW, hh, k, Nat.reduceEqDiff, Nat.reduceLT, Nat.reduceMod, Nat.reduceAdd, if_true, if_false] at E ⊢
  on_goal 2 => simp only [sm, sum5, Z0 om%, Z1 k] at E ⊢; /-> k : kindOf N.S.P.nw = 1;  E : 1 - Sg.val t N.S * (muR N.S.P.md + lamR N.S.P.md * (↑(mult N.S.P.nw 0) * Sg.y t N.S 0 + ↑(mult N.S.P.nw 1) * Sg.y t N.S 1 + ↑(mult N.S.P.nw 2) * Sg.y t N.S 2 + ↑(mult N.S.P.nw 3) * Sg.y t N.S 3 + ↑(mult N.S.P.nw 4) * Sg.y t N.S 4)) = 0  ⊢ (long) -/ linear_combination -valR N.xw t * E
  on_goal 2 => simp only [G.par.2.2.2.2 (.inr k), one_mul] at p E ⊢; replace hh := Z0 om%
  --> E : (1 - Sg.val t N.S) * (1 + lamR N.S.P.md * sm N.S.P.nw (Sg.y t N.S)) - Sg.val t N.S * lamR N.S.P.md * 0.5 * (muR N.S.P.md * ((sm N.S.P.nw fun k => Sg.y t N.S (k + 5)) - sm N.S.P.nw (Sg.y t N.S)) + lamR N.S.P.md * ((sm N.S.P.nw (Sg.y t N.S) * sm N.S.P.nw fun k => Sg.y t N.S (k + 5)) - sP N.S.P.nw (Sg.y t N.S))) = 0
  --> ⊢ (long)
  all_goals field_simp; simp only [sP, sm, sum5, Nat.reduceAdd, hh] at E ⊢
  exacts [by linear_combination -valR N.xw t * E, by linear_combination -E]
theorem Ok.R_diff (D : gD N.S.g < 239) (j) : ∑ k ∈ range 6, N.dt t j k = N.S.R t j - ratioR N.S.P.nw (N.S.P.fac j (N.h t)) N.xw t := by
  have ⟨p, q⟩ := O.den T D; have K := O.G.kind.1
  --> p : 0 < 1 + lamR N.S.P.md * sm N.S.P.nw (Sg.y t N.S);  q : 0 < 1 + lamR N.S.P.md * sm N.S.P.nw (h t N)
  --> K : kindOf N.S.P.nw ≤ 2
  by_cases w : kindOf N.S.P.nw = 1; /-> w : kindOf N.S.P.nw = 1 -/ simp [sum_range_succ, dt, wanted_eq, w, coR_eq, Sg.R, ratioR_eq, Pos.fac, e]
  --> w : ¬kindOf N.S.P.nw = 1
  rw [sum_range_succ, sum_congr (g := fun k => N.S.R t 0 * (lamR N.S.P.md * sideR j (N.S.P.fac j (N.h t)) * (mult N.S.P.nw k * N.S.y t k - mult N.S.P.nw k * N.h t k) +
      if j % 5 = k then (if j < 5 then 0 else if j < 10 then -lamR N.S.P.md else 1) * (N.S.y t k - N.h t k) else 0)) rfl fun k l => by
    --> k : ℕ;  l : k ∈ range 5
    --> ⊢ dt t N j k = N.S.R t 0 * (lamR N.S.P.md * sideR j (N.S.P.fac j (h t N)) * (↑(mult N.S.P.nw k) * Sg.y t N.S k - ↑(mult N.S.P.nw k) * h t N k) + if j % 5 = k then (if j < 5 then 0 else if j < 10 then -lamR N.S.P.md else 1) * (Sg.y t N.S k - h t N k) else 0)
    rw [mem_range] at l; rw [← mul_sub, e_kid om%, dt, wanted_eq, coR_eq]; simp only [if_neg l.ne, if_neg w]; /-> l : k < 5  ⊢ (long) -/ split_ifs <;> first | ring1 | omega,
    ← mul_sum, sum_add_distrib, ← mul_sum, sum_sub_distrib, ← sm, ← sm, sum_ite_eq, if_pos (mem_range.2 om%)]
  --> ⊢ N.S.R t 0 * (lamR N.S.P.md * sideR j (N.S.P.fac j (h t N)) * (sm N.S.P.nw (Sg.y t N.S) - sm N.S.P.nw (h t N)) + (if j < 5 then 0 else if j < 10 then -lamR N.S.P.md else 1) * (Sg.y t N.S (j % 5) - h t N (j % 5))) + dt t N j 5 = …
  simp only [dt, wanted_eq, coR_eq, Sg.R, ratioR_eq, Pos.fac, sideR_eq, e, if_neg w, if_true, Nat.reduceLT]
  split_ifs <;> first | omega | field_simp; ring
end
def build (P : Pos) : ℕ → Nd | 0 => root (gM P.g) | i + 1 => (build P i).kid (P.jT i)
theorem Ok.build_eq (O : N.Ok) (P : Pos) (m : gM P.g = gM N.S.g) (h : ∀ i < gD N.S.g, P.jT i = N.S.P.jT i) : build P (gD N.S.g) = N := by
  induction N with
  --> m✝ : ℕ;  O : (root m✝).Ok;  m : gM P.g = gM (root m✝).S.g
  --> h : ∀ i < gD (root m✝).S.g, P.jT i = (root m✝).S.P.jT i  ⊢ build P (gD (root m✝).S.g) = root m✝
  | root => simp_all [S, Sg.root, root_g, build]
  | kid N j ih =>
    --> j : ℕ;  ih : N.Ok → gM P.g = gM N.S.g → (∀ i < gD N.S.g, P.jT i = N.S.P.jT i) → build P (gD N.S.g) = N
    --> O : (N.kid j).Ok;  m : gM P.g = gM (N.kid j).S.g
    --> h : ∀ i < gD (N.kid j).S.g, P.jT i = (N.kid j).S.P.jT i  ⊢ build P (gD (N.kid j).S.g) = N.kid j
    have ⟨a, b, _, c⟩ := O.1.G.stepg O.2; have := (O.1.G.can O.2).2
    --> a : gM (N.S.step j).g = gM N.S.g;  b : gD (N.S.step j).g = gD N.S.g + 1
    --> left✝ : gAx (N.S.step j).g = max (gAx N.S.g) ((j % 5 + 3) / 2)
    --> c : gFlag (N.S.step j).g = gFlag N.S.g + j / 15
    --> this : j ≤ 15 ∧ (5 ≤ j → ty N.S.M 0 = 0) ∧ (j / 5 % 2 = 1 → N.S.s = 0) ∧ (10 ≤ j → ty N.S.M (0 + E (j % 5)) = 0 ∧ mN2 N.S.P.md ≠ 0) ∧ (j = 15 → gFlag N.S.g = 0)
    have f : gD N.S.g = 0 → gFlag N.S.g = 0 := by
      cases N; simp [S, Sg.root, root_g]; simp [S, O.1.1.G.stepg O.1.2]
    have g : j = 15 → gD N.S.g = 0 := by obtain _ | ⟨-, -, m, e⟩ := O.2.2; omega; /-> m : ℕ;  e : N.S = Sg.root m -/ simp [e, Sg.root, root_g]
    simp only [Sg.P, jT_eq O.G.dep, jT_eq O.1.G.dep] at h ih
    --> h : ∀ i < gD (N.kid j).S.g, P.jT i = if i < gD (N.kid j).S.g then if i = 0 ∧ gFlag (N.kid j).S.g = 1 then 15 else (N.kid j).S.H / 16 ^ (gD (N.kid j).S.g - (i + 1)) % 16 - 1 else 0
    --> ih : N.Ok → gM P.g = gM N.S.g → (∀ i < gD N.S.g, P.jT i = if i < gD N.S.g then if i = 0 ∧ gFlag N.S.g = 1 then 15 else N.S.H / 16 ^ (gD N.S.g - (i + 1)) % 16 - 1 else 0) → build P (gD N.S.g) = N
    simp only [S, a, b, c, show (N.S.step j).H = hstep _ _ from rfl, hstep] at m h ⊢
    --> m : gM P.g = gM N.S.g
    --> h : ∀ i < gD N.S.g + 1, P.jT i = if i < gD N.S.g + 1 then if i = 0 ∧ gFlag N.S.g + j / 15 = 1 then 15 else (16 * N.S.H + if j < 15 then j + 1 else 11) / 16 ^ (gD N.S.g + 1 - (i + 1)) % 16 - 1 else 0
    --> ⊢ build P (gD N.S.g + 1) = N.kid j
    rw [build, ih O.1 m fun i l => ?_, h _ om%, Nat.sub_self]; congr 1; /-> ⊢ (if gD N.S.g < gD N.S.g + 1 then if gD N.S.g = 0 ∧ gFlag N.S.g + j / 15 = 1 then 15 else (16 * N.S.H + if j < 15 then j + 1 else 11) / 16 ^ 0 % 16 - 1 else 0) = j -/ split_ifs <;> omega
    --> i : ℕ;  l : i < gD N.S.g
    --> ⊢ P.jT i = if i < gD N.S.g then if i = 0 ∧ gFlag N.S.g = 1 then 15 else N.S.H / 16 ^ (gD N.S.g - (i + 1)) % 16 - 1 else 0
    rw [h i om%, if_pos om%, if_pos l, show j / 15 = 0 by omega, Nat.sub_add_comm l, pow_succ', ← Nat.div_div_eq_div_mul, if_pos (om% : j < 15), show (16 * N.S.H + (j + 1)) / 16 = N.S.H by omega]; /-> ⊢ (if i = 0 ∧ gFlag N.S.g + 0 = 1 then 15 else N.S.H / 16 ^ (gD N.S.g - i.succ) % 16 - 1) = … -/ rfl
theorem anc_eq {P} (O : (build P i).Ok) : (gD (build P i).S.g = i ∧ gM (build P i).S.g = gM P.g ∧ P.anc i = (build P i).S.P ∧ P.zT i = (build P i).z ∧ P.xT i = (build P i).xw) ∧ ∀ k < 15, node.hT P.jT (15 * i + k) = wd (build P i).S.H k := by
  have Z {i k} (O : (build P i).Ok) (l : gD (build P i).S.g ≤ 16 * k) : 0 = wd (build P i).S.H k := by rw [wd, Nat.div_eq_of_lt (O.G.hist.lt.trans_le (Nat.pow_le_pow_right om% l)), Nat.zero_mod]
  have A {i S} (h : ∀ k < 15, node.hT P.jT (15 * i + k) = wd (Sg.H S) k) (a : node.gT P.g P.jT i = S.g) (b : node.sT P.g P.jT i = S.s) : P.anc i = S.P := by simp only [Pos.anc, a, b, h, Nat.reduceLT, Sg.P, mkP]
  induction i with
  | zero =>
    --> O : (build P 0).Ok
    --> ⊢ (gD (build P 0).S.g = 0 ∧ gM (build P 0).S.g = gM P.g ∧ P.anc 0 = (build P 0).S.P ∧ P.zT 0 = (build P 0).z ∧ P.xT 0 = (build P 0).xw) ∧ ∀ k < 15, node.hT P.jT (15 * 0 + k) = wd (build P 0).S.H k
    have r := root_g (gM P.g)
    --> r : gM (gM P.g * 2048) = gM P.g ∧ gD (gM P.g * 2048) = 0 ∧ gAx (gM P.g * 2048) = 0 ∧ gFlag (gM P.g * 2048) = 0
    have h k (l : k < 15) : node.hT P.jT (15 * 0 + k) = wd (build P 0).S.H k := by rw [node.hT, if_pos om%]; /-> ⊢ 0 = wd (build P 0).S.H k -/ exact Z O (r.2.1.trans_le om%)
    exact ⟨⟨r.2.1, r.1, A h (by rw [node.gT]; simp only [lits]; rfl) (by rw [node.sT]; rfl), by rw [Pos.zT, node.zT]; rfl, rfl⟩, h⟩
  | succ i ih =>
    --> ih : (build P i).Ok → (gD (build P i).S.g = i ∧ gM (build P i).S.g = gM P.g ∧ P.anc i = (build P i).S.P ∧ P.zT i = (build P i).z ∧ P.xT i = (build P i).xw) ∧ ∀ k < 15, node.hT P.jT (15 * i + k) = wd (build P i).S.H k
    --> O : (build P (i + 1)).Ok
    --> ⊢ (gD (build P (i + 1)).S.g = i + 1 ∧ gM (build P (i + 1)).S.g = gM P.g ∧ P.anc (i + 1) = (build P (i + 1)).S.P ∧ P.zT (i + 1) = (build P (i + 1)).z ∧ P.xT (i + 1) = (build P (i + 1)).xw) ∧ ∀ k < 15, node.hT P.jT (15 * (i + 1) + k) = wd (build P (i + 1)).S.H k
    obtain ⟨⟨d, m, a, z, -⟩, w⟩ := ih O.1
    --> w : ∀ k < 15, node.hT P.jT (15 * i + k) = wd (build P i).S.H k;  d : gD (build P i).S.g = i
    --> m : gM (build P i).S.g = gM P.g;  a : P.anc i = (build P i).S.P;  z : P.zT i = (build P i).z
    have ⟨m1, d1, _⟩ := O.1.G.stepg O.2
    --> m1 : gM ((build P i).S.step (P.jT i)).g = gM (build P i).S.g
    --> d1 : gD ((build P i).S.step (P.jT i)).g = gD (build P i).S.g + 1
    --> right✝ : gAx ((build P i).S.step (P.jT i)).g = max (gAx (build P i).S.g) ((P.jT i % 5 + 3) / 2) ∧ gFlag ((build P i).S.step (P.jT i)).g = gFlag (build P i).S.g + P.jT i / 15
    rw [d] at d1
    --> d1 : gD ((build P i).S.step (P.jT i)).g = i + 1
    have h k (l : k < 15) : node.hT P.jT (15 * (i + 1) + k) = wd (build P (i + 1)).S.H k := by
      rw [node.hT, show (15 * (i + 1) + k) / 15 = i + 1 by omega, show (15 * (i + 1) + k) % 15 = k by omega, show 15 * (i + 1) + k - 15 = 15 * i + k by omega, w k l]
      --> ⊢ (if i + 1 ≤ 16 * k then 0 else if k = 0 then push (wd (build P i).S.H k) (P.jT (i + 1 - 1)) else carry (wd (build P i).S.H k) (node.hT P.jT (15 * (i + 1) + k - 16))) = wd (build P (i + 1)).S.H k
      split; /-> h✝ : i + 1 ≤ 16 * k  ⊢ 0 = wd (build P (i + 1)).S.H k -/ exact Z O (d1.trans_le ‹_›)
      --> h✝ : ¬i + 1 ≤ 16 * k  ⊢ (if k = 0 then … else …) = wd (build P (i + 1)).S.H k
      rcases k with _ | k; rw [if_pos rfl]; /-> l : 0 < 15;  h✝ : ¬i + 1 ≤ 16 * 0  ⊢ push (wd (build P i).S.H 0) (P.jT (i + 1 - 1)) = wd (build P (i + 1)).S.H 0 -/ exact push_wd
      --> l : k + 1 < 15;  h✝ : ¬i + 1 ≤ 16 * (k + 1)
      --> ⊢ (if k + 1 = 0 then push (wd (build P i).S.H (k + 1)) (P.jT (i + 1 - 1)) else carry (wd (build P i).S.H (k + 1)) (node.hT P.jT (15 * (i + 1) + (k + 1) - 16))) = wd (build P (i + 1)).S.H (k + 1)
      rw [if_neg om%, show 15 * (i + 1) + (k + 1) - 16 = 15 * i + k by omega, w k om%]; /-> ⊢ carry (wd (build P i).S.H (k + 1)) (wd (build P i).S.H k) = wd (build P (i + 1)).S.H (k + 1) -/ exact carry_wd
    refine ⟨⟨d1, m1.trans m, A h ?_ ?_, ?_, by simp [Pos.xT, a, z, build, xw]⟩, h⟩
    --> ⊢ node.gT P.g P.jT (i + 1) = (build P (i + 1)).S.g
    · rw [node.gT, if_neg om%]; /-> ⊢ stepG (node.gT P.g P.jT (i + 1 - 1)) (P.jT (i + 1 - 1)) = (build P (i + 1)).S.g -/ exact congr(stepG ($a).g _)
    --> ⊢ node.sT P.g P.jT (i + 1) = (build P (i + 1)).S.s
    · rw [node.sT, if_neg om%, cmF_eq, ite_eq_right_iff.2 fun h => by rw [stepS_eq, if_pos h]]; exact congr(stepS ($a).s1 _)
    --> ⊢ P.zT (i + 1) = (build P (i + 1)).z
    rw [Pos.zT, node.zT, if_neg om%]; /-> ⊢ stepZ (node.zT P.g P.jT (fun i => (P.anc i).nw) (i + 1 - 1)) (P.jT (i + 1 - 1)) (kindOf (P.anc (i + 1 - 1)).nw % 2) (node.hT P.jT (15 * (i + 1 - 1) + 0)) (node.hT P.jT (15 * (i + 1 - 1) + 1)) (node.hT P.jT (15 * (i + 1 - 1) + 2)) = (build P (i + 1)).z -/ exact congr(stepZ $z _ (kindOf ($a).nw % 2) ($a).h0 ($a).h1 ($a).h2)
theorem Ok.anc (O : N.Ok) (l : i ≤ gD N.S.g) : (build N.S.P i).Ok := by
  induction l using Nat.decreasingInduction with
  --> ⊢ (build N.S.P (gD N.S.g)).Ok
  | self => rwa [O.build_eq _ rfl fun _ _ => rfl]
  --> h✝ : k✝ < gD N.S.g;  ih : (build N.S.P (k✝ + 1)).Ok  ⊢ (build N.S.P k✝).Ok
  | of_succ _ _ ih => exact ih.1
theorem Ap_eq {P} (O : (build P i).Ok) (n) : ∏ i ∈ range i, (P.anc i).alAt i n (P.jT i) (P.xT i) (P.zT i) t = (build P i).Ap t (n % 256) := by
  induction i with
  --> O : (build P 0).Ok
  --> ⊢ ∏ i ∈ range 0, (P.anc i).alAt i n (P.jT i) (P.xT i) (P.zT i) t = Ap t (n % 256) (build P 0)
  | zero => rfl
  | succ i ih =>
    --> ih : (build P i).Ok → ∏ i ∈ range i, (P.anc i).alAt i n (P.jT i) (P.xT i) (P.zT i) t = Ap t (n % 256) (build P i)
    --> O : (build P (i + 1)).Ok
    --> ⊢ ∏ i ∈ range (i + 1), (P.anc i).alAt i n (P.jT i) (P.xT i) (P.zT i) t = Ap t (n % 256) (build P (i + 1))
    rw [prod_range_succ, ih O.1, build, Ap]; congr 1
    --> ⊢ … = if gD (build P i).S.g < n % 256 then 1 else (build P i).al t (P.jT i)
    simp only [(anc_eq O.1).1, Pos.alAt, alphaAtR_eq, al, Pos.al, alphaR_eq]
    by_cases l : P.jT i < 5 <;> simp +contextual only [l, Nat.mod_eq_of_lt, Pos.sb, ap5b, Pos.w, Pos.md, if_true, if_false]
end Nd

end Numerics
end
end

section -- P.D4


/-! The estimate of a node's own residual term. -/
noncomputable section
namespace Numerics
open Finset Chance BigOperators Nd
variable {i j k tm : ℕ} {t c u : ℝ} {f g : ℝ → ℝ} {N : Nd} {A : Arg} {R : Rec}
def tAt (tm r : ℕ) := if tm < 9223372036854775808 then tm else r
def Av (tm : ℕ) (f : ℝ → ℝ) := 𝔼 r ∈ range NN, f (tAt tm r * inv63)
theorem tAt_lt (h : i < NN) : tAt tm i < NN := by rw [tAt, NN_def] at *; /-> h : i < 2 ^ 63  ⊢ (if tm < 9223372036854775808 then tm else i) < 2 ^ 63 -/ split <;> omega
theorem ti_mem (h : i < NN) : i * inv63 ∈ Set.Icc 0 1 := inv63_NN i ▸ t_mem h
theorem NN_ne : (range NN).Nonempty := nonempty_range_iff.2 NN_pos.ne'
theorem Av_le (h : ∀ t ∈ Set.Icc 0 1, f t ≤ c) : Av tm f ≤ c := expect_le NN_ne fun _ l => h _ (ti_mem (tAt_lt (mem_range.1 l)))
theorem Av_congr (h : ∀ t ∈ Set.Icc 0 1, f t = g t) : Av tm f = Av tm g := expect_congr rfl fun _ l => h _ (ti_mem (tAt_lt (mem_range.1 l)))
theorem root_P {m} : (Sg.root m).P = .root m := by simp [Sg.root, Sg.P, mkP, wd, Pos.root]
theorem bxT_eq (P : Pos) : P.bxT P.md = P.bx := by
  rw [Pos.bxT, Pos.bx]; split_ifs with h; simp only [box_eq, h, if_true]; /-> h : ¬mN2 P.md = 0  ⊢ box P.g P.v P.md P.nw P.lw P.hw P.cm = box P.g P.v P.md P.nw P.lw P.hw P.cm -/ rfl
variable [Fact Facts]
def Arg.ω (A : Arg) (N : Nd) (t : ℝ) := startR A.cc A.tm A.ei t * N.Ap t (A.ei % 256) * N.Rp t
def Arg.V (A : Arg) (N : Nd) := Av A.tm fun t => A.ω N t * N.e t
structure At (A : Arg) (N : Nd) : Prop where
  (ok : N.Ok) (eq : A.P = N.S.P ∧ A.z = N.z ∧ A.xw = N.xw) (ei : A.ei % 256 ≤ gD N.S.g) (bd : ∀ t ∈ Set.Icc 0 1, ∃ ν, A.ω N t = ν * N.S.Φ t ∧ Bd ν A.wu A.wd)
def RecL (R : Rec) := ∀ {A N}, At A N → 0 < A.b → A.V N ≤ A.u → A.u ≤ A.b → LinV (R 0 A) A.b (A.V N)
namespace Nd
def Up (N : Nd) (u : ℝ) := 0 ≤ u ∧ ∀ t ∈ Set.Icc 0 1, ∃ ν ∈ Set.Icc 0 1, N.Rp t = u * ν * N.S.Φ t
theorem Up.of_le (p : 0 ≤ u) (h : ∀ t ∈ Set.Icc 0 1, ∃ ν, N.Rp t = ν * N.S.Φ t ∧ 0 ≤ ν ∧ ν ≤ u) : N.Up u :=
  ⟨p, fun t T => have ⟨ν, e, a, b⟩ := h t T; ⟨_, unitInterval.div_mem a p b, by rw [e, mul_div_cancel_of_imp' fun h => (b.trans_eq h).antisymm a]⟩⟩
theorem Up.root {m} (l : m < nM) : (root m).Up (rootUpR m) := by
  rw [rootUpR_eq]; refine .of_le pos% fun t T => ?_
  --> t : ℝ;  T : t ∈ Set.Icc 0 1
  --> ⊢ ∃ ν, Rp t (Nd.root m) = ν * (Nd.root m).S.Φ t ∧ 0 ≤ ν ∧ ν ≤ 1 + ↑(mLam (MODEL m) * hi32 (ref 40 (polTop (rootZ m) 5) (m * 2048) 0 0 0 0 0 0 0 0 0 0 0 0 0 0 0 0)) / 549755813888
  have I := (Sg.root_good l).ref_ok T (n := 40) (by simp [Sg.root, Sg.root_g]) (polTop (rootZ m) 5)
  --> I : Iv ((Sg.root m).P.ref 40 (polTop (rootZ m) 5)) (Sg.val t (Sg.root m))
  have := I.nn; have := lamR_nn (MODEL m)
  --> this✝ : 0 ≤ Sg.val t (Sg.root m);  this : 0 ≤ lamR (MODEL m)
  refine ⟨(2 + lamR (MODEL m) * (Sg.root m).val t) / 2, ?_, pos%, ?_⟩
  --> ⊢ Rp t (Nd.root m) = (2 + lamR (MODEL m) * Sg.val t (Sg.root m)) / 2 * (Nd.root m).S.Φ t
  · rw [show (Nd.root m).S.Φ t = 2 / (2 + lamR (MODEL m) * (Sg.root m).val t) by simp [S, Sg.Φ, Sg.val, Sg.root, Pos.md, Sg.root_g], Rp]; /-> ⊢ 1 = (2 + lamR (MODEL m) * Sg.val t (Sg.root m)) / 2 * (2 / (2 + lamR (MODEL m) * Sg.val t (Sg.root m))) -/ field_simp
  --> ⊢ (2 + lamR (MODEL m) * Sg.val t (Sg.root m)) / 2 ≤ …
  simp only [root_P, Pos.ref, Pos.root] at I; grw [Nat.cast_mul, ← I.2, lamR_def]; /-> I : Iv (ref 40 (polTop (rootZ m) 5) (m * 2048) 0 0 0 0 0 0 0 0 0 0 0 0 0 0 0 0) (Sg.val t (Sg.root m))  ⊢ (2 + ↑(mLam (MODEL m)) / 16777216 * Sg.val t (Sg.root m)) / 2 ≤ 1 + ↑(mLam (MODEL m)) * (16384 * Sg.val t (Sg.root m)) / 549755813888 -/ linarith
theorem Up.kid (U : N.Up u) (O : (N.kid j).Ok) (l : N.S.P.rj N.z j ≤ k) : (N.kid j).Up (u * k * inv12) := by
  rw [inv12_eq]; have := U.1
  --> this : 0 ≤ u  ⊢ (N.kid j).Up (u * ↑k * (1 / 4096))
  refine .of_le pos% fun t T => ?_
  --> t : ℝ;  T : t ∈ Set.Icc 0 1
  --> ⊢ ∃ ν, Rp t (N.kid j) = ν * (N.kid j).S.Φ t ∧ 0 ≤ ν ∧ ν ≤ u * ↑k * (1 / 4096)
  have ⟨ν, ⟨_, a⟩, b⟩ := U.2 t T; have ⟨r, c, d, e, _⟩ := O.1.G.ratio T O.2 N.z
  --> ν : ℝ;  left✝ : 0 ≤ ν;  a : ν ≤ 1;  b : Rp t N = u * ν * N.S.Φ t;  r : ℝ;  c : 0 ≤ r
  --> d : 4096 * r ≤ ↑(N.S.P.rj N.z j);  e : N.S.Φ t * N.S.R t j = r * (N.S.step j).Φ t
  --> right✝ : 4096 * (r * (N.S.step j).Φ t) ≤ ↑(if j < 5 then N.S.P.ro else if j < 10 then rhoB N.S.P.md N.S.P.bx (lane N.S.P.lw (j % 5)) (lane N.S.P.hw (j % 5)) else rhoP N.S.P.ro (lane N.S.P.lw (j % 5)) (lane N.S.P.hw (j % 5)))
  exact ⟨u * ν * r, by rw [Rp, b, S]; linear_combination u * ν * e, pos%, by grw [a, ← l, ← d]; /-> ⊢ u * 1 * r ≤ u * (4096 * r) * (1 / 4096) -/ linarith⟩
theorem Ok.Ap_one (O : N.Ok) (l : gD N.S.g ≤ i) : N.Ap t i = 1 := by
  induction N with
  --> O : (root m✝).Ok;  l : gD (root m✝).S.g ≤ i  ⊢ Ap t i (root m✝) = 1
  | root => rfl
  --> j : ℕ;  ih : N.Ok → gD N.S.g ≤ i → Ap t i N = 1;  O : (N.kid j).Ok;  l : gD (N.kid j).S.g ≤ i
  --> ⊢ Ap t i (N.kid j) = 1
  | kid N j ih => rw [S, (O.1.G.stepg O.2).2.1] at l; /-> l : gD N.S.g + 1 ≤ i -/ rw [Ap, ih O.1 om%, if_pos om%, one_mul]
end Nd
namespace Fr
variable {F : Fr} (O : (build F.P i).Ok)
include O in
theorem eqs : F.P.md = (build F.P i).S.P.md ∧ (∀ j, (F.P.anc i).rT F.P.md (F.P.zT i) j = (build F.P i).S.P.rj (build F.P i).z j) ∧ F.P.fT F.t i = (build F.P i).S.P.fac (F.P.jT i) ((build F.P i).h F.t) := by
  have e := (anc_eq O).1
  --> e : gD (build F.P i).S.g = i ∧ gM (build F.P i).S.g = gM F.P.g ∧ F.P.anc i = (build F.P i).S.P ∧ F.P.zT i = (build F.P i).z ∧ F.P.xT i = (build F.P i).xw
  have m : F.P.md = (build F.P i).S.P.md := congrArg MODEL e.2.1.symm
  simp only [Pos.rT, Pos.fT, e, m, bxT_eq, facR_fac, Pos.rj, implies_true, true_and]; /-> ⊢ ((build F.P i).S.P.fac (F.P.jT i) fun k => valR ((build F.P i).S.P.w (build F.P i).z k) F.t) = … -/ rfl
include O in
theorem up_ok : (build F.P i).Up (node.preT F.P.g F.r i) := by
  induction i with rw [node.preT]
  --> O : (build F.P 0).Ok
  --> ⊢ (build F.P 0).Up (if 0 = 0 then rootUpR (gM F.P.g) else node.preT F.P.g F.r (0 - 1) * ↑(F.r (0 - 1)) * inv12)
  | zero => exact .root O
  --> ih : (build F.P i).Ok → (build F.P i).Up (node.preT F.P.g F.r i);  O : (build F.P (i + 1)).Ok
  --> ⊢ (build F.P (i + 1)).Up (if i + 1 = 0 then rootUpR (gM F.P.g) else node.preT F.P.g F.r (i + 1 - 1) * ↑(F.r (i + 1 - 1)) * inv12)
  | succ i ih => rw [if_neg om%, Nat.add_sub_cancel]; /-> ⊢ (build F.P (i + 1)).Up (node.preT F.P.g F.r i * ↑(F.r i) * inv12) -/ exact (ih O.1).kid O ((eqs O.1).2.1 _).ge
variable (H : RecL R) (T : F.ti < NN) (l : k < 6)
include H T l
theorem claim_ok {w lo hi : ℕ} (O : N.Ok) (s : N.S.s = 0) (U : N.Up u) (b : lo ≤ 2048 * N.S.val F.t ∧ 2048 * N.S.val F.t ≤ hi)
    (e : ∀ p, let A := F.arg i k w lo hi p u; (A.P = N.S.P ∧ A.z = N.z ∧ w = N.xw) ∧ A.ei = gD N.S.g) {co v} (hc : co = c * u) (hv : v = c * N.Rp F.t * N.e F.t) :
    ExB (fun m => True ∧ m / 2 % 6 = k) (F.claim R i k w lo hi co u) (2 ^ 44 + 67645734912 * v) := by
  have ⟨e, d⟩ := e (signW co)
  --> e : (F.arg i k w lo hi (signW co) u).P = N.S.P ∧ (F.arg i k w lo hi (signW co) u).z = N.z ∧ w = N.xw
  --> d : (F.arg i k w lo hi (signW co) u).ei = gD N.S.g
  unfold claim; dsimp only; set A := F.arg i k w lo hi (signW co) u
  --> ⊢ ExB (fun m => True ∧ m / 2 % 6 = k) (fun d => trials (R 0 A) k (count 18 17592186044416 (|co - tiny| * ↑(A.b * 134217728))) (|co - tiny| * ↑(A.b * 134217728)) d) (2 ^ 44 + 67645734912 * v)
  have D := O.G.dep; have tm : A.tm < 9223372036854775808 := T.trans_eq NN_def
  --> D : gD N.S.g < 240
  replace T : F.t ∈ _ := ti_mem T
  --> T : F.t ∈ Set.Icc 0 1
  have ⟨σ, s1, s2, s3⟩ : ∃ σ : ℝ, |σ| = 1 ∧ |co - tiny| * σ = co - tiny ∧ A.wu - A.wd = 131072 * σ := by
    simp only [A, arg, signW_eq]; split; use 1; swap; use -1
    --> h✝ : ¬tiny < co  ⊢ |(-1)| = 1 ∧ |co - tiny| * -1 = co - tiny ∧ ↑0 - ↑(131072 - 0) = 131072 * -1
    all_goals norm_num; clear! A; first | linarith | rw [abs_of_nonpos lin%, neg_neg]
  have W t (T : t ∈ Set.Icc 0 1) : ∃ ν ∈ Set.Icc 0 1, N.Rp t / u = ν * N.S.Φ t ∧ N.Rp t / u * u = N.Rp t ∧ A.ω N t = (A.wu - A.wd) * (N.Rp t / u) := by
    have ⟨ν, a, b⟩ := U.2 t T
    --> ν : ℝ;  a : ν ∈ Set.Icc 0 1;  b : Rp t N = u * ν * N.S.Φ t
    rw [Arg.ω, startR_eq, if_pos tm, O.Ap_one om%, Nat.div_eq_of_lt om%, b, show A.cc = (A.wu - A.wd) / u from rfl]
    --> ⊢ ∃ ν_1 ∈ Set.Icc 0 1, u * ν * N.S.Φ t / u = ν_1 * N.S.Φ t ∧ u * ν * N.S.Φ t / u * u = u * ν * N.S.Φ t ∧ (↑A.wu - ↑A.wd) / u * 4 ^ 0 * 1 * 1 * (u * ν * N.S.Φ t) = (↑A.wu - ↑A.wd) * (u * ν * N.S.Φ t / u)
    by_cases z : u = 0; /-> z : u = 0 -/ exact ⟨0, by simp [z]⟩
    --> z : ¬u = 0
    exact ⟨ν, a, by field_simp; /-> ⊢ True ∧ True ∧ True -/ simp⟩
  have B {ν : ℝ} (h : ν ∈ Set.Icc 0 1) : Bd ((A.wu - A.wd) * ν) A.wu A.wd := by constructor <;> nlinarith only [h.1, h.2, A.wu.cast_nonneg (α := ℝ), A.wd.cast_nonneg (α := ℝ)]
  have ⟨ν, a, x, y, z⟩ := W _ T
  --> ν : ℝ;  a : ν ∈ Set.Icc 0 1;  x : Rp F.t N / u = ν * N.S.Φ F.t;  y : Rp F.t N / u * u = Rp F.t N
  --> z : A.ω N F.t = (↑A.wu - ↑A.wd) * (Rp F.t N / u)
  replace x : N.Rp F.t / u ∈ Set.Icc 0 1 := x ▸ unitInterval.mul_mem a (O.G.Φ_bd T)
  have V : A.V N = A.ω N F.t * N.e F.t := by simp only [Arg.V, Av, tAt, if_pos tm, expect_const NN_ne]; /-> ⊢ A.ω N (↑A.tm * inv63) * Nd.e (↑A.tm * inv63) N = A.ω N F.t * Nd.e F.t N -/ rfl
  have b0 : A.u + 2048 ≤ A.b := Nat.add_le_add_right (Nat.le_add_right ..) _
  have L := @H A N ⟨O, e, om%, fun t T => have ⟨ν, a, x, _, z⟩ := W t T; ⟨_, by rw [z, x, mul_assoc], B a⟩⟩ om% (by
    --> ⊢ A.V N ≤ ↑A.u
    rw [V, Nd.e, ← e.2.2, z]; refine (B x).mass T ?_ ?_ <;> push_cast <;> linarith) om%
  --> L : LinV (R 0 A) A.b (A.V N)
  have ⟨x0, x1⟩ := x
  --> x0 : 0 ≤ Rp F.t N / u;  x1 : Rp F.t N / u ≤ 1
  rw [V, z, s3, mul_assoc] at L; rw [hv, ← y]
  --> L : LinV (R 0 A) A.b (131072 * σ * (Rp F.t N / u * Nd.e F.t N))
  --> ⊢ ExB (fun m => True ∧ m / 2 % 6 = k) … (2 ^ 44 + 67645734912 * (c * (Rp F.t N / u * u) * Nd.e F.t N))
  have E : |N.Rp F.t / u * N.e F.t| ≤ 2 := by grw [abs_mul, O.e_bd T, abs_of_nonneg x0, x1, one_mul]
  replace b0 : 2048 ≤ A.b := om%
  generalize N.Rp F.t / u = ρ, A.b = b at L E b0 ⊢
  --> ρ : ℝ;  b : ℕ;  L : LinV (R 0 A) b (131072 * σ * (ρ * Nd.e F.t N));  E : |ρ * Nd.e F.t N| ≤ 2
  --> b0 : 2048 ≤ b
  --> ⊢ ExB (fun m => True ∧ m / 2 % 6 = k) (fun d => trials (R 0 A) k (count 18 17592186044416 (|co - tiny| * ↑(b * 134217728))) (|co - tiny| * ↑(b * 134217728)) d) (2 ^ 44 + 67645734912 * (c * (ρ * u) * Nd.e F.t N))
  refine L.trials (by grw [abs_div, abs_mul, E, abs_mul, s1, Nat.abs_cast, ← b0]; norm_num) l pos% ?_
  --> ⊢ 2 ^ 44 + … ≤ 2 ^ 44 + 67645734912 * (|co - tiny| * ↑(b * 134217728) / 2 ^ 44 * (131072 * σ * (ρ * Nd.e F.t N) / ↑b)) + 1 / 2
  have := Real.pi_pos
  --> this : 0 < Real.pi
  have : tiny * (ρ * N.e F.t) ≤ 1e-12 := by grw [tiny_eq, le_of_abs_le E, Real.pi_le_four]; /-> ⊢ 4 / 10000000000000 * 2 ≤ 1e-12 -/ norm_num
  push_cast; field_simp; subst hc; /-> s2 : |c * u - tiny| * σ = c * u - tiny  ⊢ 2 ^ 44 * (2 ^ 44 + 67645734912 * c * ρ * u * Nd.e F.t N) ≤ 2 ^ 88 + 67645734912 * ρ * Nd.e F.t N * |c * u - tiny| * 134217728 * 131072 * σ + 2 ^ 43 -/ linear_combination 2 ^ 44 * 67645734912 * (this - ρ * N.e F.t * s2)
include O in
theorem term_ok (D : i < 239) : ExB (fun m => True ∧ m / 2 % 6 = k) (F.term R i k) (2 ^ 44 + 67645734912 * (F.suf (gD F.P.g - i) * (build F.P i).Rp F.t * (build F.P i).dt F.t (F.P.jT i) k)) := by
  have e := (anc_eq O).1; have K := O.G.kind; have U := up_ok O; have t : F.t ∈ _ := ti_mem T
  --> e : gD (build F.P i).S.g = i ∧ gM (build F.P i).S.g = gM F.P.g ∧ F.P.anc i = (build F.P i).S.P ∧ F.P.zT i = (build F.P i).z ∧ F.P.xT i = (build F.P i).xw
  --> K : kindOf (build F.P i).S.P.nw ≤ 2 ∧ (kindOf (build F.P i).S.P.nw = 2 ↔ (build F.P i).S.s ≠ 0) ∧ ty (build F.P i).S.M 0 = kindOf (build F.P i).S.P.nw % 2
  --> U : (build F.P i).Up (node.preT F.P.g F.r i);  t : F.t ∈ Set.Icc 0 1
  unfold term dt co up; simp only [e, eqs O]
  by_cases w : wanted (build F.P i).S.P.nw k = 0 <;> simp only [w, if_true, if_false]; /-> w : wanted (build F.P i).S.P.nw k = 0  ⊢ ExB (fun m => True ∧ m / 2 % 6 = k) (fun d => 17592186044416) (2 ^ 44 + 67645734912 * (… * 0)) -/ exact .inr (.const num%)
  --> w : ¬wanted (build F.P i).S.P.nw k = 0  ⊢ (long)
  rw [wanted_eq] at w
  --> w : ¬(if k = 5 then 2 - kindOf (build F.P i).S.P.nw else if kindOf (build F.P i).S.P.nw = 1 then 0 else mult (build F.P i).S.P.nw k) = 0
  --> ⊢ (long)
  obtain rfl | l5 : k = 5 ∨ k < 5 := om%
  · have s : (build F.P i).S.s = 0 := by rw [if_pos rfl] at w; /-> w : ¬2 - kindOf (build F.P i).S.P.nw = 0 -/ omega
    simp only [upR_eq, coR_eq, ancLane_eq, lt_irrefl, if_true, if_false]
    refine claim_ok H T l O s U ?_ (by simp [arg, e, sel5_eq]) (mul_right_comm ..) (by ring)
    --> ⊢ ↑(if i = 0 then 0 else lane (F.P.anc (i - 5 / 5)).lw (F.P.jT (i - 1) % 5)) ≤ 2048 * Sg.val F.t (build F.P i).S ∧ 2048 * Sg.val F.t (build F.P i).S ≤ ↑(if i = 0 then 2048 else lane (F.P.anc (i - 5 / 5)).hw (F.P.jT (i - 1) % 5))
    rcases i with _ | i
    --> O : (build F.P 0).Ok;  D : 0 < 239
    --> e : gD (build F.P 0).S.g = 0 ∧ gM (build F.P 0).S.g = gM F.P.g ∧ F.P.anc 0 = (build F.P 0).S.P ∧ F.P.zT 0 = (build F.P 0).z ∧ F.P.xT 0 = (build F.P 0).xw
    --> K : kindOf (build F.P 0).S.P.nw ≤ 2 ∧ (kindOf (build F.P 0).S.P.nw = 2 ↔ (build F.P 0).S.s ≠ 0) ∧ ty (build F.P 0).S.M 0 = kindOf (build F.P 0).S.P.nw % 2
    --> U : (build F.P 0).Up (node.preT F.P.g F.r 0)
    --> w : ¬(if 5 = 5 then 2 - kindOf (build F.P 0).S.P.nw else if kindOf (build F.P 0).S.P.nw = 1 then 0 else mult (build F.P 0).S.P.nw 5) = 0
    --> s : (build F.P 0).S.s = 0
    --> ⊢ ↑(if 0 = 0 then 0 else lane (F.P.anc (0 - 5 / 5)).lw (F.P.jT (0 - 1) % 5)) ≤ 2048 * Sg.val F.t (build F.P 0).S ∧ 2048 * Sg.val F.t (build F.P 0).S ≤ ↑(if 0 = 0 then 2048 else lane (F.P.anc (0 - 5 / 5)).hw (F.P.jT (0 - 1) % 5))
    · simp [Sg.val, s]; /-> ⊢ 0 ≤ Sg.x F.t (build F.P 0).S ∧ Sg.x F.t (build F.P 0).S ≤ 1 -/ exact ⟨((O.G.var t).x0 ..).1, (O.G.var t).x1 rfl⟩
    --> O : (build F.P (i + 1)).Ok;  D : i + 1 < 239
    --> e : gD (build F.P (i + 1)).S.g = i + 1 ∧ gM (build F.P (i + 1)).S.g = gM F.P.g ∧ F.P.anc (i + 1) = (build F.P (i + 1)).S.P ∧ F.P.zT (i + 1) = (build F.P (i + 1)).z ∧ F.P.xT (i + 1) = (build F.P (i + 1)).xw
    --> K : kindOf (build F.P (i + 1)).S.P.nw ≤ 2 ∧ (kindOf (build F.P (i + 1)).S.P.nw = 2 ↔ (build F.P (i + 1)).S.s ≠ 0) ∧ ty (build F.P (i + 1)).S.M 0 = kindOf (build F.P (i + 1)).S.P.nw % 2
    --> U : (build F.P (i + 1)).Up (node.preT F.P.g F.r (i + 1))
    --> w : ¬(if 5 = 5 then 2 - kindOf (build F.P (i + 1)).S.P.nw else if kindOf (build F.P (i + 1)).S.P.nw = 1 then 0 else mult (build F.P (i + 1)).S.P.nw 5) = 0
    --> s : (build F.P (i + 1)).S.s = 0
    --> ⊢ ↑(if i + 1 = 0 then 0 else lane (F.P.anc (i + 1 - 5 / 5)).lw (F.P.jT (i + 1 - 1) % 5)) ≤ 2048 * Sg.val F.t (build F.P (i + 1)).S ∧ 2048 * Sg.val F.t (build F.P (i + 1)).S ≤ ↑(if i + 1 = 0 then 2048 else lane (F.P.anc (i + 1 - 5 / 5)).hw (F.P.jT (i + 1 - 1) % 5))
    have j : F.P.jT i < 10 := by_contra fun h => ((if_neg h).mp (O.1.G.steps O.2)).1 s
    have ⟨a, b⟩ := O.2.2.resolve_right om%
    --> a : F.P.jT i < 15;  b : mult (build F.P i).S.P.nw (F.P.jT i) ≠ 0
    simpa [j, Sg.y, b, (anc_eq O.1).1, build, S] using O.1.G.y_in t O.2.1 a b
  rw [if_neg l5.ne, ← Ne, ite_ne_left_iff] at w
  --> w : ¬kindOf (build F.P i).S.P.nw = 1 ∧ 0 ≠ mult (build F.P i).S.P.nw k  ⊢ (long)
  have C : ((build F.P i).kid k).Ok := ⟨O, om%, .inl om%⟩
  have s x : stepS x k = 0 := by rw [stepS_eq, if_pos om%]
  replace U := U.kid (k := F.ro i) C (by rw [← (eqs O).2.1]; clear * - l5; /-> ⊢ (F.P.anc i).rT F.P.md (F.P.zT i) k ≤ F.ro i -/ interval_cases k <;> simp [ro, Pos.roT])
  --> U : ((build F.P i).kid k).Up (node.preT F.P.g F.r i * ↑(F.ro i) * inv12)  ⊢ (long)
  rw [upR_eq, if_neg l5.ne, if_neg l5.ne]
  generalize hc : coR _ _ _ _ _ 1 _ = c
  --> c : ℝ
  --> hc : coR k (F.P.jT i) (mult (build F.P i).S.P.nw k) (build F.P i).S.P.md ((build F.P i).S.P.fac (F.P.jT i) (h F.t (build F.P i))) 1 (lamR (build F.P i).S.P.md * sideR (F.P.jT i) ((build F.P i).S.P.fac (F.P.jT i) (h F.t (build F.P i)))) = c
  --> ⊢ (long)
  refine claim_ok (c := F.suf (gD F.P.g - i) * c) H T l C (s _) U ?_ (by simp [arg, e, l5, l5.ne, S, z, xw, ← Sg.step_P, s, O.G.stepg C.2, sel5_eq, Nat.div_eq_of_lt, Nat.mod_eq_of_lt, show kindOf (build F.P i).S.P.nw % 2 = 0 by omega]) ?_ (by rw [Rp, Sg.R_lt _ l5]; /-> ⊢ … * (c * ((build F.P i).S.R F.t 0 * Nd.e F.t ((build F.P i).kid k))) = F.suf (gD F.P.g - i) * c * (Rp F.t (build F.P i) * (build F.P i).S.R F.t 0) * Nd.e F.t ((build F.P i).kid k) -/ ring)
  --> ⊢ ↑(ancLane i k 0 (F.P.anc (i - k / 5)).lw (F.P.jT (i - 1))) ≤ 2048 * Sg.val F.t ((build F.P i).kid k).S ∧ 2048 * Sg.val F.t ((build F.P i).kid k).S ≤ ↑(ancLane i k 2048 (F.P.anc (i - k / 5)).hw (F.P.jT (i - 1)))
  · simpa [l5, l5.trans, Nat.mod_eq_of_lt, Nat.div_eq_of_lt, e, ancLane_eq, Sg.y, w.2.symm, S] using O.G.y_in t om% om% w.2.symm
  simp only [← hc, coR_eq, if_neg l5.ne]; split_ifs <;> ring
omit l in
theorem sum_ok (O : N.Ok) (e : F.P = N.S.P) (D : gD N.S.g < 239) : ExB (fun m => (⊤ : ℕ → Prop) m ∧ m ≠ 2 * 0) (fun d => ∑ i ∈ range (gD F.P.g + 1), ∑ k ∈ range 6, F.term R i k (part d (i + 1)))
    ((gD F.P.g + 1) * 6 * 2 ^ 44 + 67645734912 * (F.top * (N.Rp F.t * N.S.R F.t 0) - F.suf (gD F.P.g + 1))) := by
  have B {i} (l : i < gD F.P.g + 1) : (build F.P i).Ok ∧ i < 239 := by rw [e] at l ⊢; rw [Sg.Pg] at l; /-> l : i < gD N.S.g + 1  ⊢ (build N.S.P i).Ok ∧ i < 239 -/ exact ⟨O.anc om%, om%⟩
  convert ExB.sum (· / 2 - 1) fun i (l : i < gD F.P.g + 1) => (ExB.sum (· / 2 % 6) fun k j => term_ok (B l).1 H T j (B l).2).imp (fun h d => h (part d (i + 1))) fun h => h.part ?_ using 1
  swap; /-> i : ℕ;  l : i < gD F.P.g + 1;  h : Ex (fun m => True) (fun d => ∑ i_1 ∈ range 6, F.term R i i_1 d) (∑ i_1 ∈ range 6, (2 ^ 44 + 67645734912 * (F.suf (gD F.P.g - i) * Rp F.t (build F.P i) * dt F.t (build F.P i) (F.P.jT i) i_1)))  ⊢ (⊤ (2 * (i + 1) + 1) ∧ 2 * (i + 1) + 1 ≠ 2 * 0) ∧ (2 * (i + 1) + 1) / 2 - 1 = i -/ exact ⟨⟨trivial, om%⟩, om%⟩
  --> ⊢ (↑(gD F.P.g) + 1) * 6 * 2 ^ 44 + … = ∑ i ∈ range (gD F.P.g + 1), ∑ i_1 ∈ range 6, (2 ^ 44 + 67645734912 * (F.suf (gD F.P.g - i) * Rp F.t (build F.P i) * dt F.t (build F.P i) (F.P.jT i) i_1))
  let g i := F.suf (gD F.P.g + 1 - i) * (build F.P i).Rp F.t
  rw [sum_congr (g := fun i => 6 * 2 ^ 44 + 67645734912 * (g (i + 1) - g i)) rfl fun i l => ?_, sum_add_distrib, ← mul_sum _ _ (67645734912 : ℝ), sum_range_sub]
  --> ⊢ … = ∑ x ∈ range (gD F.P.g + 1), 6 * 2 ^ 44 + 67645734912 * (g (gD F.P.g + 1) - g 0)
  · simp [g, build, Rp, e, O.build_eq N.S.P rfl, Pos.jT, mul_assoc, suf, node.sufT.eq_1 (i := 0)]
  --> i : ℕ;  l : i ∈ range (gD F.P.g + 1)  ⊢ … = 6 * 2 ^ 44 + 67645734912 * (g (i + 1) - g i)
  rw [mem_range] at l; have ⟨O, _⟩ := B l; have e := (anc_eq O).1
  --> l : i < gD F.P.g + 1;  O : (build F.P i).Ok;  right✝ : i < 239
  --> e : gD (build F.P i).S.g = i ∧ gM (build F.P i).S.g = gM F.P.g ∧ F.P.anc i = (build F.P i).S.P ∧ F.P.zT i = (build F.P i).z ∧ F.P.xT i = (build F.P i).xw
  simp only [sum_add_distrib, ← mul_sum, O.R_diff (t := F.t) (ti_mem T) om%, g, suf]
  rw [node.sufT.eq_1 (i := _ + 1 - i), if_neg om%, Nat.sub_sub_self l.le, Nat.sub_sub]; simp [e, eqs O, build, Rp]; ring
end Fr
def Arg.own (A : Arg) (N : Nd) := Av A.tm fun t => A.ω N t * N.S.R t 0 * A.res t
theorem At.burn (a : At A N) (H : RecL R) (D : gD N.S.g < 239) : 0 < A.qf ∧ A.own N - (lo32 (A.aw 0) - 2 ^ 31) / 64 ≤ A.qf ∧ LinV (A.burn R) A.qf (A.own N - (lo32 (A.aw 0) - 2 ^ 31) / 64) := by
  have G := a.ok.G; have p := NN_pos
  --> G : N.S.Good;  p : 0 < NN
  choose ν e B using a.bd
  --> ν : (t : ℝ) → t ∈ Set.Icc 0 1 → ℝ;  e : ∀ (t : ℝ) (a : t ∈ Set.Icc 0 1), A.ω N t = ν t a * N.S.Φ t
  --> B : ∀ (t : ℝ) (a : t ∈ Set.Icc 0 1), Bd (ν t a) A.wu A.wd
  have W t T := A.aw_ok (a.eq.1 ▸ G.par.2.1) (a.eq.1 ▸ G.kind.1) T (B t T) (div_pos two_pos (G.D_eq T D).2.1).le (a.eq.1 ▸ G.ro_ok T D)
  --> W : ∀ (t : ℝ) (T : t ∈ Set.Icc 0 1), 0 < hi32 (A.aw 0) ∧ lo32 (A.aw 1) < 4294967296 ∧ hi32 (A.aw 1) < 4294967296 ∧ (A.tm < 9223372036854775808 → lo32 (A.aw 1) = 2147483648 ∧ hi32 (A.aw 1) = 2147483648) ∧ 64 * (ν t T * (2 / Sg.D t N.S) * A.res t) + |↑(lo32 (A.aw 1)) - 2147483648| + |↑(hi32 (A.aw 1)) - 2147483648| + 2147483648 ≤ 64 * ↑(hi32 (A.aw 0)) + ↑(lo32 (A.aw 0))
  obtain ⟨q, c1, c2, z, -⟩ := W 0 num%
  --> q : 0 < hi32 (A.aw 0);  c1 : lo32 (A.aw 1) < 4294967296;  c2 : hi32 (A.aw 1) < 4294967296
  --> z : A.tm < 9223372036854775808 → lo32 (A.aw 1) = 2147483648 ∧ hi32 (A.aw 1) = 2147483648
  replace c1 : |(lo32 (A.aw 1) - 2147483648 : ℝ)| ≤ 2 ^ 31 ∧ |(hi32 (A.aw 1) - 2147483648 : ℝ)| ≤ 2 ^ 31 := by rify at c1 c2; /-> c1 : ↑(lo32 (A.aw 1)) < 4294967296;  c2 : ↑(hi32 (A.aw 1)) < 4294967296 -/ norm_num [abs_le, c1.le, c2.le]
  have hq : hi32 (A.aw 0) ≤ A.qf := Nat.le_add_right ..
  let P (t : ℝ) := (lo32 (A.aw 1) - 2147483648) * (2 * t - 1 + inv63) + (hi32 (A.aw 1) - 2147483648) * (6 * t * (t - 1) + 1 - inv63 ^ 2)
  let v t := A.ω N t * N.S.R t 0 * A.res t - (lo32 (A.aw 0) - 2 ^ 31 + P t) / 64
  have P0 : ∑ r ∈ range NN, P (tAt A.tm r * inv63) = 0 := by
    by_cases h : A.tm < 9223372036854775808; /-> h : A.tm < 9223372036854775808 -/ simp [P, z h]
    --> h : ¬A.tm < 9223372036854775808
    have (a b : ℝ) (n : ℕ) : ∑ r ∈ range n, (a * (2 * (r * inv63) - 1 + inv63) + b * (6 * (r * inv63) * (r * inv63 - 1) + 1 - inv63 ^ 2)) = n * (n * inv63 - 1) * (a + b * ((2 * n - 3) * inv63 - 1)) := by
      clear * -; induction n <;> simp only [sum_range_succ, sum_range_zero, *] <;> push_cast <;> ring
    rw [sum_congr rfl fun r _ => by rw [tAt, if_neg h], this, inv63_NN, div_self pos%]; /-> ⊢ ↑NN * (1 - 1) * (↑(lo32 (A.aw 1)) - 2147483648 + (↑(hi32 (A.aw 1)) - 2147483648) * ((2 * ↑NN - 3) * inv63 - 1)) = 0 -/ simp
  have V r (l : r < NN) : v (tAt A.tm r * inv63) ≤ hi32 (A.aw 0) := by
    replace l := tAt_lt (tm := A.tm) l; generalize tAt _ _ = r at l
    --> ⊢ v (↑r * inv63) ≤ ↑(hi32 (A.aw 0))
    have T := ti_mem l; have ⟨t0, t1⟩ := T
    --> T : ↑r * inv63 ∈ Set.Icc 0 1;  t0 : 0 ≤ ↑r * inv63;  t1 : ↑r * inv63 ≤ 1
    have t2 : r * inv63 + inv63 ≤ 1 := by rw [← add_one_mul, inv63_NN, div_le_one pos%]; /-> ⊢ ↑r + 1 ≤ ↑NN -/ exact mod_cast l
    have K (c x : ℝ) (a : -1 ≤ x) (b : x ≤ 1) : -|c| ≤ c * x := by nlinarith only [a, b, le_abs_self c, neg_abs_le c]
    have W := (W _ T).2.2.2.2
    --> W : 64 * (ν (↑r * inv63) T * (2 / Sg.D (↑r * inv63) N.S) * A.res (↑r * inv63)) + |↑(lo32 (A.aw 1)) - 2147483648| + |↑(hi32 (A.aw 1)) - 2147483648| + 2147483648 ≤ …
    simp only [v, P, e _ T, mul_assoc (ν ..), G.Φ_R T D]; generalize r * inv63 = t at *
    --> t : ℝ;  T : t ∈ Set.Icc 0 1;  t0 : 0 ≤ t;  t1 : t ≤ 1;  t2 : t + inv63 ≤ 1
    --> W : 64 * (ν t T * (2 / Sg.D t N.S) * A.res t) + |↑(lo32 (A.aw 1)) - 2147483648| + |↑(hi32 (A.aw 1)) - 2147483648| + 2147483648 ≤ …
    --> ⊢ ν t T * (2 / Sg.D t N.S * A.res t) - (↑(lo32 (A.aw 0)) - 2 ^ 31 + ((↑(lo32 (A.aw 1)) - 2147483648) * (2 * t - 1 + inv63) + (↑(hi32 (A.aw 1)) - 2147483648) * (6 * t * (t - 1) + 1 - inv63 ^ 2))) / 64 ≤ ↑(hi32 (A.aw 0))
    grw [← K _ (_ + inv63), ← K _ (_ - inv63 ^ 2)]; /-> ⊢ ν t T * (2 / Sg.D t N.S * A.res t) - (↑(lo32 (A.aw 0)) - 2 ^ 31 + (-|↑(lo32 (A.aw 1)) - 2147483648| + -|↑(hi32 (A.aw 1)) - 2147483648|)) / 64 ≤ ↑(hi32 (A.aw 0)) -/ linarith only [W]
    --> ⊢ -1 ≤ 6 * t * (t - 1) + 1 - inv63 ^ 2
    all_goals rw [inv63_eq] at t2 ⊢; nlinarith only [t0, t1, t2, sq_nonneg (2 * t - 1)]
  rw [show A.own N - _ = 𝔼 r ∈ range NN, v (tAt A.tm r * inv63) by simp only [v, expect_sub_distrib, ← expect_div, expect_add_distrib, expect_const NN_ne]; rw [expect_eq_sum_div_card _ (P <| tAt _ · * _), P0, zero_div, add_zero]; /-> ⊢ … = 𝔼 i ∈ range NN, A.ω N (↑(tAt A.tm i) * inv63) * N.S.R (↑(tAt A.tm i) * inv63) 0 * A.res (↑(tAt A.tm i) * inv63) - (↑(lo32 (A.aw 0)) - 2 ^ 31) / 64 -/ rfl]
  --> ⊢ 0 < A.qf ∧ 𝔼 r ∈ range NN, v (↑(tAt A.tm r) * inv63) ≤ ↑A.qf ∧ LinV (A.burn R) A.qf (𝔼 r ∈ range NN, v (↑(tAt A.tm r) * inv63))
  refine ⟨om%, expect_le NN_ne fun r l => by grw [V r (mem_range.1 l), hq], ?_⟩
  --> ⊢ LinV (A.burn R) A.qf (𝔼 r ∈ range NN, v (↑(tAt A.tm r) * inv63))
  refine (Lin.mix (i := 0) (F := fun r => (A.fr (tAt A.tm r)).fire R A.qf A.b1 (lo32 (A.aw 0)) (A.aw 1)) (c := fun r => 2 ^ 40 + 67645734912 * (v (tAt A.tm r * inv63) / A.qf)) trivial om% fun r l => ?_).weak ?_
  swap; rw [← show NN = 9223372036854775808 from NN_def]; simp [sum_add_distrib, ← mul_sum, ← sum_div, expect_eq_sum_div_card]; apply le_of_eq; /-> ⊢ 2 ^ 40 + 67645734912 * ((∑ r ∈ range NN, v (↑(tAt A.tm r) * inv63)) / ↑NN / ↑A.qf) = (↑NN * 2 ^ 40 + 67645734912 * ((∑ r ∈ range NN, v (↑(tAt A.tm r) * inv63)) / ↑A.qf)) / ↑NN -/ field_simp
  --> r : ℕ;  l : r < 9223372036854775808
  --> ⊢ Lin (fun m => ⊤ m ∧ m ≠ 2 * 0) ((A.fr (tAt A.tm r)).fire R A.qf A.b1 (lo32 (A.aw 0)) (A.aw 1)) (2 ^ 40 + 67645734912 * (v (↑(tAt A.tm r) * inv63) / ↑A.qf))
  replace l := l.trans_eq NN_def.symm
  --> l : r < NN
  have S := Fr.sum_ok (F := A.fr (tAt A.tm r)) H (tAt_lt l) a.ok a.eq.1 D
  --> S : ExB (fun m => ⊤ m ∧ m ≠ 2 * 0) (fun d => ∑ i ∈ range (gD (A.fr (tAt A.tm r)).P.g + 1), ∑ k ∈ range 6, (A.fr (tAt A.tm r)).term R i k (part d (i + 1))) ((↑(gD (A.fr (tAt A.tm r)).P.g) + 1) * 6 * 2 ^ 44 + 67645734912 * ((A.fr (tAt A.tm r)).top * (Rp (A.fr (tAt A.tm r)).t N * N.S.R (A.fr (tAt A.tm r)).t 0) - (A.fr (tAt A.tm r)).suf (gD (A.fr (tAt A.tm r)).P.g + 1)))
  replace V := V r l; generalize tAt _ _ = r at S V ⊢
  --> l : r✝ < NN
  --> S : ExB (fun m => ⊤ m ∧ m ≠ 2 * 0) (fun d => ∑ i ∈ range (gD (A.fr r).P.g + 1), ∑ k ∈ range 6, (A.fr r).term R i k (part d (i + 1))) ((↑(gD (A.fr r).P.g) + 1) * 6 * 2 ^ 44 + 67645734912 * ((A.fr r).top * (Rp (A.fr r).t N * N.S.R (A.fr r).t 0) - (A.fr r).suf (gD (A.fr r).P.g + 1)))
  --> V : v (↑r * inv63) ≤ ↑(hi32 (A.aw 0))
  --> ⊢ Lin (fun m => ⊤ m ∧ m ≠ 2 * 0) ((A.fr r).fire R A.qf A.b1 (lo32 (A.aw 0)) (A.aw 1)) (2 ^ 40 + 67645734912 * (v (↑r * inv63) / ↑A.qf))
  refine ExB.fire (a := 64 * (A.ω N (r * inv63) * N.S.R (r * inv63) 0 * A.res (r * inv63))) (t := r * inv63) ?_ rfl hq V ?_
  --> ⊢ ExB (fun m => ⊤ m ∧ m ≠ 2 * 0) (fun d => ∑ i ∈ range (gD (A.fr r).P.g + 1), ∑ k ∈ range 6, (A.fr r).term R i k (part d (i + 1))) ((↑(gD (A.fr r).P.g) + 1) * 6 * 2 ^ 44 + 67645734912 * (64 * (A.ω N (↑r * inv63) * N.S.R (↑r * inv63) 0 * A.res (↑r * inv63)) / ↑(max A.b1 1) - (A.fr r).suf (gD (A.fr r).P.g + 1)))
  · convert S using 4
    --> ⊢ … = (A.fr r).top * (Rp (A.fr r).t N * N.S.R (A.fr r).t 0)
    simp only [Arg.fr, Fr.t, Arg.ω, a.eq, Sg.Pg, Ap_eq (a.ok.anc le_rfl), a.ok.build_eq N.S.P rfl fun _ _ => rfl]; /-> ⊢ 64 * (startR A.cc A.tm A.ei (↑r * inv63) * Ap (↑r * inv63) (A.ei % 256) N * Rp (↑r * inv63) N * N.S.R (↑r * inv63) 0 * A.res (↑r * inv63)) / ↑(max A.b1 1) = startR A.cc A.tm A.ei (↑r * inv63) * Ap (↑r * inv63) (A.ei % 256) N * A.res (↑r * inv63) * 64 / ↑(max A.b1 1) * (Rp (↑r * inv63) N * N.S.R (↑r * inv63) 0) -/ ring
  --> ⊢ 64 * v (↑r * inv63) ≤ 64 * (A.ω N (↑r * inv63) * N.S.R (↑r * inv63) 0 * A.res (↑r * inv63)) - (↑(lo32 (A.aw 0)) - 2147483648 + (↑(lo32 (A.aw 1)) - 2147483648) * (2 * (↑r * inv63) - 1) + (↑(hi32 (A.aw 1)) - 2147483648) * (6 * (↑r * inv63) * (↑r * inv63 - 1) + 1)) + 1 / 2 ^ 29
  simp only [v, P, abs_le] at c1 ⊢; generalize r * inv63 = t; rw [inv63_eq]; /-> c1 : (-2 ^ 31 ≤ ↑(lo32 (A.aw 1)) - 2147483648 ∧ ↑(lo32 (A.aw 1)) - 2147483648 ≤ 2 ^ 31) ∧ -2 ^ 31 ≤ ↑(hi32 (A.aw 1)) - 2147483648 ∧ ↑(hi32 (A.aw 1)) - 2147483648 ≤ 2 ^ 31;  t : ℝ  ⊢ (long) -/ linarith only [c1]

end Numerics
end
end

section -- P.D5

/-! The recursion is sound. -/
noncomputable section
namespace Numerics
open Finset Chance BigOperators Nd
variable {j m n : ℕ} {t : ℝ} {N : Nd} {A : Arg} {R : Rec}
theorem pow2_pow (e) : pow2 e = 4 ^ e := by rw [pow2_eq]; /-> ⊢ (if e = 0 then 1 else if e = 1 then 4 else if e = 2 then 16 else if e = 3 then 64 else 4 ^ e) = 4 ^ e -/ split_ifs <;> simp [*]
theorem Av_half {tm} {f : ℝ → ℝ} (l : ¬tm < 9223372036854775808) (h : ∀ t ∈ Set.Icc 0 1, f t ≤ t * n) : Av tm f ≤ ((n + 1) / 2 : ℕ) := by
  have := NN_pos; have a := (sum_range_id_mul_two NN).le; have b : n ≤ (n + 1) / 2 * 2 := om%
  --> this : 0 < NN;  a : (∑ i ∈ range NN, i) * 2 ≤ NN * (NN - 1)
  grw [Nat.sub_le] at a; generalize (n + 1) / 2 = m at *; rify at a b
  --> m : ℕ;  a : (∑ x ∈ range NN, ↑x) * 2 ≤ ↑NN * ↑NN;  b : ↑n ≤ ↑m * 2  ⊢ Av tm f ≤ ↑m
  simp only [Av, tAt, if_neg l]
  --> ⊢ 𝔼 i ∈ range NN, f (↑i * inv63) ≤ ↑m
  grw [expect_le_expect fun r l => h _ (ti_mem (mem_range.1 l)), expect_eq_sum_div_card, ← sum_mul, ← sum_mul, inv63_NN, card_range, b]
  --> ⊢ (∑ i ∈ range NN, ↑i) / ↑NN * (↑m * 2) / ↑NN ≤ ↑m
  field_simp; /-> ⊢ (∑ i ∈ range NN, ↑i) * ↑m * 2 ≤ ↑NN ^ 2 * ↑m -/ linear_combination (m : ℝ) * a
theorem Arg.sl_cases (A : Arg) (m j) : A.sl m j % 16777216 + A.sl m j / 16777216 < 1048576 ∨ A.sl m j = 2 ^ j * 281474976710656 := by
  simp only [sl, sl0, slot_eq, pack_eq]; split_ifs <;> omega
theorem Arg.cs_inv (A : Arg) (m) (l : n ≤ 15) : A.cs m n % 16777216 + A.cs m n / 16777216 % 16777216 ≤ n * 1048576 ∧ A.cs m n / 281474976710656 = Pk 2 n fun j => min (A.sl m j / 281474976710656) 1 := by
  induction n with
  --> l : 0 ≤ 15
  --> ⊢ A.cs m 0 % 16777216 + A.cs m 0 / 16777216 % 16777216 ≤ 0 * 1048576 ∧ A.cs m 0 / 281474976710656 = Pk 2 0 …
  | zero => simp [cs, Pk]
  | succ n ih =>
    --> ih : n ≤ 15 → A.cs m n % 16777216 + A.cs m n / 16777216 % 16777216 ≤ n * 1048576 ∧ A.cs m n / 281474976710656 = Pk 2 n fun j => min (A.sl m j / 281474976710656) 1
    --> l : n + 1 ≤ 15
    --> ⊢ A.cs m (n + 1) % 16777216 + A.cs m (n + 1) / 16777216 % 16777216 ≤ (n + 1) * 1048576 ∧ A.cs m (n + 1) / 281474976710656 = Pk 2 (n + 1) …
    have ⟨a, b⟩ := ih om%; have := n.two_pow_pos
    --> a : A.cs m n % 16777216 + A.cs m n / 16777216 % 16777216 ≤ n * 1048576
    --> b : A.cs m n / 281474976710656 = Pk 2 n fun j => min (A.sl m j / 281474976710656) 1;  this : 0 < 2 ^ n
    rw [Pk, sum_range_succ, ← Pk, ← b, cs, sum_range_succ, ← cs]; clear ih b
    --> ⊢ (A.cs m n + A.sl m n) % 16777216 + (A.cs m n + A.sl m n) / 16777216 % 16777216 ≤ (n + 1) * 1048576 ∧ (A.cs m n + A.sl m n) / 281474976710656 = A.cs m n / 281474976710656 + 2 ^ n * min (A.sl m n / 281474976710656) 1
    rcases A.sl_cases m n with h | h; rw [show min _ 1 = 0 by omega]; omega; rw [min_eq_right om%]; /-> h : A.sl m n = 2 ^ n * 281474976710656  ⊢ … ∧ … = A.cs m n / 281474976710656 + 2 ^ n * 1 -/ omega
theorem Arg.edge_step (A : Arg) (m q) (l : j < 15) : edge (A.cs m j) q + A.sl m j % 16777216 ≤ edge (A.cs m (j + 1)) q ∧ (A.sl m j < 281474976710656 ∨ edge (A.cs m (j + 1)) q = edge (A.cs m j) q) := by
  have a := (A.cs_inv m l.le).1
  --> a : A.cs m j % 16777216 + A.cs m j / 16777216 % 16777216 ≤ j * 1048576
  rw [cs.eq_1 A m (j + 1), sum_range_succ, ← cs, edge_eq, edge_eq]
  --> ⊢ A.cs m j % 16777216 + A.cs m j / 16777216 % 16777216 * q / 65536 + A.sl m j % 16777216 ≤ (A.cs m j + A.sl m j) % 16777216 + (A.cs m j + A.sl m j) / 16777216 % 16777216 * q / 65536 ∧ (A.sl m j < 281474976710656 ∨ (A.cs m j + A.sl m j) % 16777216 + (A.cs m j + A.sl m j) / 16777216 % 16777216 * q / 65536 = A.cs m j % 16777216 + A.cs m j / 16777216 % 16777216 * q / 65536)
  have b := A.sl_cases m j
  --> b : A.sl m j % 16777216 + A.sl m j / 16777216 < 1048576 ∨ A.sl m j = 2 ^ j * 281474976710656
  generalize A.cs m j = c, A.sl m j = s at *
  --> c s : ℕ;  a : c % 16777216 + c / 16777216 % 16777216 ≤ j * 1048576
  --> b : s % 16777216 + s / 16777216 < 1048576 ∨ s = 2 ^ j * 281474976710656
  --> ⊢ c % 16777216 + c / 16777216 % 16777216 * q / 65536 + s % 16777216 ≤ (c + s) % 16777216 + (c + s) / 16777216 % 16777216 * q / 65536 ∧ (s < 281474976710656 ∨ (c + s) % 16777216 + (c + s) / 16777216 % 16777216 * q / 65536 = c % 16777216 + c / 16777216 % 16777216 * q / 65536)
  rcases b with b | b
  --> b : s % 16777216 + s / 16777216 < 1048576
  · refine ⟨?_, om%⟩; grw [show c / 16777216 % 16777216 ≤ (c + s) / 16777216 % 16777216 by omega]; /-> ⊢ c % 16777216 + … + s % 16777216 ≤ … -/ omega
  --> b : s = 2 ^ j * 281474976710656
  rw [show (c + s) / 16777216 % 16777216 = c / 16777216 % 16777216 by omega]; /-> ⊢ … ≤ (c + s) % 16777216 + c / 16777216 % 16777216 * q / 65536 ∧ (s < 281474976710656 ∨ (c + s) % 16777216 + c / 16777216 % 16777216 * q / 65536 = …) -/ omega
def Arg.bit (A : Arg) (m j : ℕ) := bitAt (A.c3 m / 281474976710656) j
theorem Arg.bit_zero (h : A.c3 m < 281474976710656) : A.bit m j = 0 := by simp [bit, bitAt_eq, Nat.div_eq_of_lt h]
theorem Arg.bit_eq (l : j < 15) : A.bit m j = if 1 < m % 16 then 1 else min (A.sl m j / 281474976710656) 1 := by
  rw [bit, (A.cs_eq m).2.2, bitAt_eq, POW2_pow]; split; /-> h✝ : 1 < m % 16  ⊢ 9223090561878065152 / 281474976710656 / 2 ^ j % 2 = 1 -/ interval_cases j <;> rfl
  --> h✝ : ¬1 < m % 16  ⊢ A.cs m 15 / 281474976710656 / 2 ^ j % 2 = min (A.sl m j / 281474976710656) 1
  rw [(A.cs_inv m le_rfl).2, Pk_get om% j l]
theorem Ex.shift {S f g a c} (h : Ex S f c) (x y : ℕ) (e : ∀ d, g d = f d + x - y) (l : a ≤ c + x - y) : Ex S g a :=
  funext e ▸ h.comp (· + x - y) fun _ => by grw [← le_ts]; push_cast; /-> ⊢ a - (↑x✝ + ↑x - ↑y) ≤ c - ↑x✝ -/ linarith
theorem Arg.body_eq {o} (e : 288230376151711744 = o) (h : m ≠ 0) (d) : A.body R m d = (∑ j ∈ range 15, if (m % 16 ≤ 1 ∨ m / 16 % 16 = j) → A.bit m j = 0 then o else A.go R (subMode m) j A.b 0 (part d j)) +
    (if m % 16 ≤ 1 ∨ m / 16 = 15 then expOut (A.shots R m d) (A.ns m) (lo32 (A.aw 0)) A.b else o) - 15 * o := by
  rw [body, fits_eq, if_pos (Or.inl om%), if_neg one_ne_zero, combine_eq, if_neg h, bigs, e, show 4323455642275676160 = 15 * o by omega]
  --> ⊢ ((if A.c3 m < 281474976710656 then 15 * o else ∑ j ∈ range 15, if isBig m (A.c3 m) j = 0 then o else …) + …) - 15 * o = ((∑ j ∈ range 15, if m % 16 ≤ 1 ∨ m / 16 % 16 = j → A.bit m j = 0 then o else A.go R (subMode m) j A.b 0 (part d j)) + if m % 16 ≤ 1 ∨ m / 16 = 15 then expOut (A.shots R m d) (A.ns m) (lo32 (A.aw 0)) A.b else o) - 15 * o
  simp only [isBig_eq, ← bit.eq_1, ite_eq_right_iff]
  --> ⊢ ((if A.c3 m < 281474976710656 then 15 * o else ∑ x ∈ range 15, if m % 16 ≤ 1 ∨ m / 16 % 16 = x → A.bit m x = 0 then o else A.go R (subMode m) x A.b 0 (part d x)) + …) - 15 * o = ((∑ x ∈ range 15, if m % 16 ≤ 1 ∨ m / 16 % 16 = x → A.bit m x = 0 then o else A.go R (subMode m) x A.b 0 (part d x)) + …) - 15 * o
  rw [ite_eq_right_iff.2 fun h => by simp [bit_zero h]]
variable [Fact Facts]
def Arg.Vj (A : Arg) (N : Nd) (j : ℕ) := Av A.tm fun t => A.ω N t * (N.al t j * N.S.R t j * (N.kid j).e t)
def Arg.low (A : Arg) (N : Nd) (m : ℕ) := ∑ j ∈ range 15, (if A.bit m j = 0 then A.Vj N j else 0) + A.own N
namespace At
variable (a : At A N)
include a
theorem Vj_zero (h : mult A.P.nw j = 0) : A.Vj N j = 0 := by simp [Arg.Vj, al, ← a.eq.1, h, Av]
theorem V_le : A.V N ≤ (3 * max A.wu A.wd : ℕ) := Av_le fun t T => by
  --> ⊢ A.ω N t * e t N ≤ ↑(3 * max A.wu A.wd)
  have ⟨ν, e, B⟩ := a.bd t T; have ⟨x, y⟩ := a.ok.G.Φ_bd T
  --> ν : ℝ;  e : A.ω N t = ν * N.S.Φ t;  B : Bd ν A.wu A.wd;  x : 0 ≤ N.S.Φ t;  y : N.S.Φ t ≤ 1
  --> ⊢ A.ω N t * Nd.e t N ≤ ↑(3 * max A.wu A.wd)
  grw [le_abs_self (_ * _), e, abs_mul, abs_mul, a.ok.e_bd T, abs_of_nonneg x, y, abs_eq_max_neg, B.2, B.1]; norm_cast; /-> ⊢ max A.wu A.wd * 1 * 2 ≤ 3 * max A.wu A.wd -/ omega
variable (D : gD N.S.g < 239)
include D
theorem V_eq (m) : A.V N = ∑ j ∈ range 15, (if A.bit m j = 0 then 0 else A.Vj N j) + A.low N m := by
  simp only [Arg.low, ← add_assoc, ← sum_add_distrib, ite_add_ite, add_zero, zero_add, ite_self]
  --> ⊢ A.V N = ∑ x ∈ range 15, A.Vj N x + A.own N
  refine (Av_congr fun t T => by rw [a.ok.expand T D]).trans ?_
  --> ⊢ (Av A.tm fun t => A.ω N t * (N.S.R t 0 * N.S.P.res t (valR N.xw t) (h t N) + ∑ j ∈ range 15, N.al t j * N.S.R t j * e t (N.kid j))) = ∑ x ∈ range 15, A.Vj N x + A.own N
  simp only [Av, mul_add, mul_sum, expect_add_distrib, expect_sum_comm, Arg.own, Arg.res_def, a.eq, mul_assoc (A.ω ..)]; exact add_comm ..
theorem step (l : j < 15) (n : mult A.P.nw j ≠ 0) (T : t ∈ Set.Icc 0 1) : ∃ ν r, A.ω N t * (N.al t j * N.S.R t j) = ν * (r * (N.S.step j).Φ t) ∧ Bd ν (wmul A.wu A.wd (A.ap j) (A.am j)) (wmul A.wd A.wu (A.ap j) (A.am j)) ∧
    0 ≤ r ∧ 4096 * r ≤ (mult A.P.nw j * A.P.rj A.z j : ℕ) ∧ 4096 * (r * (N.S.step j).Φ t) ≤ (mult A.P.nw j * A.sr j : ℕ) := by
  have G := a.ok.G; rw [a.eq.1] at n
  --> n : mult N.S.P.nw j ≠ 0;  G : N.S.Good
  have ⟨ν, e, B⟩ := a.bd t T; have ⟨r, r0, r1, r2, r3⟩ := G.ratio T ⟨D, .inl ⟨l, n⟩⟩ N.z
  --> ν : ℝ;  e : A.ω N t = ν * N.S.Φ t;  B : Bd ν A.wu A.wd;  r : ℝ;  r0 : 0 ≤ r
  --> r1 : 4096 * r ≤ ↑(N.S.P.rj N.z j);  r2 : N.S.Φ t * N.S.R t j = r * (N.S.step j).Φ t
  --> r3 : 4096 * (r * (N.S.step j).Φ t) ≤ ↑(if j < 5 then N.S.P.ro else if j < 10 then rhoB N.S.P.md N.S.P.bx (lane N.S.P.lw (j % 5)) (lane N.S.P.hw (j % 5)) else rhoP N.S.P.ro (lane N.S.P.lw (j % 5)) (lane N.S.P.hw (j % 5)))
  refine ⟨_, mult A.P.nw j * r, ?_, B.wmul (A.al_ok T ?_), pos%, ?_, ?_⟩ <;> simp only [Arg.sr, a.eq, Nat.cast_mul, mul_assoc, mul_left_comm (4096 : ℝ)]
  --> ⊢ A.ω N t * (N.al t j * N.S.R t j) = ν * (N.S.P.al N.z N.xw j t * (↑(mult N.S.P.nw j) * (r * (N.S.step j).Φ t)))
  · rw [← r2, e, al]; /-> ⊢ ν * N.S.Φ t * (↑(mult N.S.P.nw j) * N.S.P.al N.z N.xw j t * N.S.R t j) = ν * (N.S.P.al N.z N.xw j t * (↑(mult N.S.P.nw j) * (N.S.Φ t * N.S.R t j))) -/ ring
  --> ⊢ kindOf N.S.P.nw ≠ 0 → N.S.P.w N.z (j % 5 + 5) = 0 ∧ j / 5 ≠ 1
  · intro k; have := (G.mults (k := j % 5) om%).1.trans (if_neg k)
    --> k : kindOf N.S.P.nw ≠ 0;  this : mult N.S.P.nw (j % 5 + 5) = 0
    exact ⟨w_zero om% this, fun h => n (by convert this; /-> h : j / 5 = 1  ⊢ j = j % 5 + 5 -/ omega)⟩
  --> ⊢ ↑(mult N.S.P.nw j) * (4096 * r) ≤ ↑(mult N.S.P.nw j) * ↑(N.S.P.rj N.z j)
  grw [r1]; /-> ⊢ ↑(mult N.S.P.nw j) * (r * (4096 * (N.S.step j).Φ t)) ≤ ↑(mult N.S.P.nw j) * ↑(if j < 5 then N.S.P.ro else if j < 10 then rhoB N.S.P.md N.S.P.bx (lane N.S.P.lw (j % 5)) (lane N.S.P.hw (j % 5)) else rhoP N.S.P.ro (lane N.S.P.lw (j % 5)) (lane N.S.P.hw (j % 5))) -/ grw [← r3, mul_left_comm r]
theorem Vj_le (l : j < 15) (s : A.sl m j < 281474976710656) : A.Vj N j ≤ (A.sl m j % 16777216 : ℕ) := by
  by_cases n : mult A.P.nw j = 0; rw [a.Vj_zero n]; /-> n : mult A.P.nw j = 0  ⊢ 0 ≤ ↑(A.sl m j % 16777216) -/ pos
  --> n : ¬mult A.P.nw j = 0
  rw [Arg.sl, if_neg (by rw [mult_eq, POW2_pow] at n; clear * - l n; interval_cases j <;> simp at n ⊢ <;> omega), Arg.sl0, slot_eq] at s ⊢
  --> s : (have m_1 := halve (if j < 10 then 0 else A.hv) (A.P.w A.z j) (rmul (mass (wmul A.wu A.wd (A.ap j) (A.am j)) (wmul A.wd A.wu (A.ap j) (A.am j)) (A.P.w A.z j) (A.slo j) (A.shi j)) (mult A.P.nw j * A.sr j)); pack m_1 (polV (j / 5) (mult A.P.nw j * A.sr j) (wmul A.wu A.wd (A.ap j) (A.am j)) (wmul A.wd A.wu (A.ap j) (A.am j)) m_1 (A.P.w A.z j) (A.slo j) (A.shi j) (A.gam m) (2 ^ j)) (A.gam m) (2 ^ j)) < 281474976710656
  --> ⊢ (long)
  generalize hy : rmul _ _ = y at s ⊢
  --> y : ℕ
  --> hy : rmul (mass (wmul A.wu A.wd (A.ap j) (A.am j)) (wmul A.wd A.wu (A.ap j) (A.am j)) (A.P.w A.z j) (A.slo j) (A.shi j)) (mult A.P.nw j * A.sr j) = y
  --> s : (have m_1 := halve (if j < 10 then 0 else A.hv) (A.P.w A.z j) y; …) < 281474976710656
  --> ⊢ A.Vj N j ≤ ↑((have m_1 := halve (if j < 10 then 0 else A.hv) (A.P.w A.z j) y; pack m_1 (polV (j / 5) (mult A.P.nw j * A.sr j) (wmul A.wu A.wd (A.ap j) (A.am j)) (wmul A.wd A.wu (A.ap j) (A.am j)) m_1 (A.P.w A.z j) (A.slo j) (A.shi j) (A.gam m) (2 ^ j)) (A.gam m) (2 ^ j)) % 16777216)
  extract_lets x at s ⊢
  --> x : ℕ
  --> s : pack x (polV (j / 5) (mult A.P.nw j * A.sr j) (wmul A.wu A.wd (A.ap j) (A.am j)) (wmul A.wd A.wu (A.ap j) (A.am j)) x (A.P.w A.z j) (A.slo j) (A.shi j) (A.gam m) (2 ^ j)) (A.gam m) (2 ^ j) < 281474976710656
  --> ⊢ A.Vj N j ≤ ↑(pack x (polV (j / 5) (mult A.P.nw j * A.sr j) (wmul A.wu A.wd (A.ap j) (A.am j)) (wmul A.wd A.wu (A.ap j) (A.am j)) x (A.P.w A.z j) (A.slo j) (A.shi j) (A.gam m) (2 ^ j)) (A.gam m) (2 ^ j) % 16777216)
  refine le_trans ?_ (Nat.cast_le.2 (by have := j.two_pow_pos; rw [pack_eq] at s ⊢; split_ifs at s ⊢ <;> omega : x ≤ _))
  --> ⊢ A.Vj N j ≤ ↑x
  clear s; have G := a.ok.G; have n' := a.eq.1 ▸ n; have C : N.S.Can j := ⟨D, .inl ⟨l, n'⟩⟩
  --> G : N.S.Good;  n' : ¬mult N.S.P.nw j = 0
  have K {t u κ z : ℝ} (T : t ∈ Set.Icc 0 1) (U : u ∈ Set.Icc 0 1) (k : 0 ≤ κ) (f : N.S.y t j - valR (A.P.w A.z j) t = κ * (z - valR (A.P.w A.z j) u)) (b : A.slo j ≤ 2 ^ 24 * z ∧ 2 ^ 24 * z ≤ A.shi j) : A.ω N t * (N.al t j * N.S.R t j * (N.kid j).e t) ≤ κ * y := by
    have ⟨ν, r, e, B, r0, _, r1⟩ := a.step D l n T
    --> ν r : ℝ;  e : A.ω N t * (N.al t j * N.S.R t j) = ν * (r * (N.S.step j).Φ t)
    --> B : Bd ν (wmul A.wu A.wd (A.ap j) (A.am j)) (wmul A.wd A.wu (A.ap j) (A.am j));  r0 : 0 ≤ r
    --> left✝ : 4096 * r ≤ ↑(mult A.P.nw j * A.P.rj A.z j)
    --> r1 : 4096 * (r * (N.S.step j).Φ t) ≤ ↑(mult A.P.nw j * A.sr j)
    --> ⊢ A.ω N t * (N.al t j * N.S.R t j * Nd.e t (N.kid j)) ≤ κ * ↑y
    rw [Sg.y, if_neg n'] at f
    --> f : Sg.val t (N.S.step j) - valR (A.P.w A.z j) t = κ * (z - valR (A.P.w A.z j) u)
    grw [← mul_assoc, e, Nd.e, xw, ← a.eq.1, ← a.eq.2.1, S, f, ← hy, ← rmul_ok (B.mass U b.1 b.2) (mul_nonneg r0 ((G.kid C).Φ_bd T).1) r1]; /-> ⊢ ν * (r * (N.S.step j).Φ t) * (κ * (z - valR (A.P.w A.z j) u)) ≤ κ * (ν * (z - valR (A.P.w A.z j) u) * (r * (N.S.step j).Φ t)) -/ linarith only
  simp only [x, halve_eq]; clear x
  --> ⊢ A.Vj N j ≤ ↑(if v0 (A.P.w A.z j) < if j < 10 then 0 else A.hv then (y + 1) / 2 else y)
  by_cases h : v0 (A.P.w A.z j) < if j < 10 then 0 else A.hv; swap
  --> h : ¬v0 (A.P.w A.z j) < if j < 10 then 0 else A.hv
  · rw [if_neg h]; refine Av_le fun t T => (K T T zero_le_one (one_mul _).symm ?_).trans_eq (one_mul _)
    --> t : ℝ;  T : t ∈ Set.Icc 0 1
    --> ⊢ ↑(A.slo j) ≤ 2 ^ 24 * Sg.y t N.S j ∧ 2 ^ 24 * Sg.y t N.S j ≤ ↑(A.shi j)
    have y := And.intro (G.y_in T D l n') (G.y_bd T D l).1
    --> hy : rmul (mass (wmul A.wu A.wd (A.ap j) (A.am j)) (wmul A.wd A.wu (A.ap j) (A.am j)) (A.P.w A.z j) (A.slo j) (A.shi j)) (mult A.P.nw j * A.sr j) = y✝
    --> K : ∀ {t u κ z : ℝ}, t ∈ Set.Icc 0 1 → u ∈ Set.Icc 0 1 → 0 ≤ κ → … → … → … ≤ κ * ↑y✝
    --> y : (if j < 10 then ↑(lane N.S.P.lw (j % 5)) ≤ 2048 * Sg.y t N.S j ∧ 2048 * Sg.y t N.S j ≤ ↑(lane N.S.P.hw (j % 5)) else Sg.y t N.S j ≤ ↑(lane N.S.P.tx (j % 5) * topScale N.S.P.md N.S.s) / 2 ^ 24) ∧ 0 ≤ Sg.y t N.S j
    simp only [Arg.slo, Arg.shi, a.eq, Sg.Ps]; /-> ⊢ ↑(if j < 10 then lane N.S.P.lw (j % 5) * 8192 else 0) ≤ 2 ^ 24 * Sg.y t N.S j ∧ 2 ^ 24 * Sg.y t N.S j ≤ ↑(if j < 10 then lane N.S.P.hw (j % 5) * 8192 else lane N.S.P.tx (j % 5) * topScale N.S.P.md N.S.s) -/ split_ifs at y ⊢ <;> push_cast at y ⊢ <;> constructor <;> linarith only [y]
  --> h : v0 (A.P.w A.z j) < if j < 10 then 0 else A.hv
  have ⟨i, v, w⟩ : ¬j < 10 ∧ v0 (A.P.w A.z j) = 0 ∧ A.hv ≠ 0 := by
    have : A.hv ≤ 1 := by rw [Arg.hv, linT_eq]; /-> ⊢ (if 9223372036854775808 ≤ A.tm ∧ A.P.s % 4 ≠ 2 ∧ mN1 A.P.md ≤ if A.P.s = 0 then 3 else max 3 (sLen A.P.s + sDist A.P.s) then 1 else 0) ≤ 1 -/ split_ifs <;> omega
    split at h <;> omega
  rw [Arg.hv, a.eq.1] at w; have c := (G.can C).2
  --> w : linT A.tm N.S.P.s N.S.P.md ≠ 0
  --> c : j ≤ 15 ∧ (5 ≤ j → ty N.S.M 0 = 0) ∧ (j / 5 % 2 = 1 → N.S.s = 0) ∧ (10 ≤ j → ty N.S.M (0 + E (j % 5)) = 0 ∧ mN2 N.S.P.md ≠ 0) ∧ (j = 15 → gFlag N.S.g = 0)
  rw [if_pos h]; refine Av_half (G.rw_lin (t := 0) num% w).2.2 fun t T => ?_
  --> t : ℝ;  T : t ∈ Set.Icc 0 1  ⊢ A.ω N t * (N.al t j * N.S.R t j * e t (N.kid j)) ≤ t * ↑y
  have ⟨R, e, _⟩ := G.rw_lin T w; have y0 := (G.y_bd T D l).1; have t0 := T.1
  --> R : Sg.Rw t N.S t;  e : topScale N.S.P.md N.S.s = 8192;  right✝ : ¬A.tm < 9223372036854775808
  --> y0 : 0 ≤ Sg.y t N.S j;  t0 : 0 ≤ t  ⊢ A.ω N t * (N.al t j * N.S.R t j * Nd.e t (N.kid j)) ≤ t * ↑y
  have Y : 2048 * N.S.y t j ≤ t * lane N.S.P.tx (j % 5) := by simpa only [Sg.y, if_neg n', G.val_kid T C, l.ne, or_false, if_neg i] using G.yx_le (k := j % 5) T om% om% R
  refine K (u := 1) (z := N.S.y t j / t) T num% t0 ?_ ?_
  --> ⊢ Sg.y t N.S j - valR (A.P.w A.z j) t = t * (Sg.y t N.S j / t - valR (A.P.w A.z j) 1)
  · rw [mul_sub, mul_div_cancel_of_imp' fun e => by subst e; linarith only [Y, y0]]; /-> ⊢ Sg.y t N.S j - valR (A.P.w A.z j) t = Sg.y t N.S j - t * valR (A.P.w A.z j) 1 -/ simp [valR_eq, linR_def, v, mul_div_assoc]
  --> ⊢ ↑(A.slo j) ≤ 2 ^ 24 * (Sg.y t N.S j / t) ∧ 2 ^ 24 * (Sg.y t N.S j / t) ≤ ↑(A.shi j)
  simp only [Arg.slo, Arg.shi, a.eq, Sg.Ps, if_neg i, e]; push_cast
  --> ⊢ 0 ≤ 2 ^ 24 * (Sg.y t N.S j / t) ∧ 2 ^ 24 * (Sg.y t N.S j / t) ≤ ↑(lane N.S.P.tx (j % 5)) * 8192
  exact ⟨pos%, by linear_combination 8192 * div_le_of_le_mul₀ t0 (Nat.cast_nonneg _) (Y.trans_eq (mul_comm ..))⟩
theorem kid (l : j < 15) (n : mult A.P.nw j ≠ 0) (q m s) : At (A.kid j q m s) (N.kid j) ∧ (A.kid j q m s).V (N.kid j) = A.Vj N j * pow2 s := by
  have C : N.S.Can j := ⟨D, .inl ⟨l, a.eq.1 ▸ n⟩⟩
  have e t : (A.kid j q m s).ω (N.kid j) t = A.ω N t * (N.al t j * N.S.R t j) * pow2 s := by
    simp only [Arg.ω, Arg.kid, startR_eq, Ap, Rp, Nat.add_mul_mod_self_left, if_neg a.ei.not_gt, Nat.add_mul_div_left _ _ (om% : 0 < 256), pow2_pow]; push_cast; /-> ⊢ (A.cc * 4 ^ (A.ei / 256 + s) * if A.tm < 9223372036854775808 then 1 else baseR A.tm t) * (Ap t (A.ei % 256) N * N.al t j) * (Rp t N * N.S.R t j) = (A.cc * 4 ^ (A.ei / 256) * if A.tm < 9223372036854775808 then 1 else baseR A.tm t) * Ap t (A.ei % 256) N * Rp t N * (N.al t j * N.S.R t j) * 4 ^ s -/ ring
  refine ⟨⟨⟨a.ok, C⟩, ?_, by simp [Arg.kid, S, a.ok.G.stepg C, a.ei.trans], fun t T => ?_⟩, by simp only [Arg.V, Arg.Vj, e, Av, expect_mul]; congr! 1; simp only [Arg.kid]; /-> a✝ : i✝ ∈ range NN  ⊢ A.ω N (↑(tAt A.tm i✝) * inv63) * (N.al (↑(tAt A.tm i✝) * inv63) j * N.S.R (↑(tAt A.tm i✝) * inv63) j) * ↑(pow2 s) * Nd.e (↑(tAt A.tm i✝) * inv63) (N.kid j) = A.ω N (↑(tAt A.tm i✝) * inv63) * (N.al (↑(tAt A.tm i✝) * inv63) j * N.S.R (↑(tAt A.tm i✝) * inv63) j * Nd.e (↑(tAt A.tm i✝) * inv63) (N.kid j)) * ↑(pow2 s) -/ ring⟩
  --> ⊢ (A.kid j q m s).P = (N.kid j).S.P ∧ (A.kid j q m s).z = (N.kid j).z ∧ (A.kid j q m s).xw = (N.kid j).xw
  · simp only [Arg.kid, a.eq, Sg.step_P, S, z, xw, Arg.sel_eq, true_and]; /-> ⊢ (if j < 5 then N.S.P.w N.z (j % 5) else if j < 10 then N.S.P.w N.z (j % 5 + 5) else N.S.P.w N.z (j % 5 + 10)) = N.S.P.w N.z j -/ split_ifs <;> exact congrArg _ om%
  --> t : ℝ;  T : t ∈ Set.Icc 0 1
  --> ⊢ ∃ ν, (A.kid j q m s).ω (N.kid j) t = ν * (N.kid j).S.Φ t ∧ Bd ν (A.kid j q m s).wu (A.kid j q m s).wd
  have ⟨ν, r, f, B, r0, r1, _⟩ := a.step D l n T
  --> ν r : ℝ;  f : A.ω N t * (N.al t j * N.S.R t j) = ν * (r * (N.S.step j).Φ t)
  --> B : Bd ν (wmul A.wu A.wd (A.ap j) (A.am j)) (wmul A.wd A.wu (A.ap j) (A.am j));  r0 : 0 ≤ r
  --> r1 : 4096 * r ≤ ↑(mult A.P.nw j * A.P.rj A.z j)
  --> right✝ : 4096 * (r * (N.S.step j).Φ t) ≤ ↑(mult A.P.nw j * A.sr j)
  have ⟨x, y⟩ := B.rmul r0 r1
  --> x : ν * r ≤ ↑(rmul (wmul A.wu A.wd (A.ap j) (A.am j)) (mult A.P.nw j * A.P.rj A.z j))
  --> y : -(ν * r) ≤ ↑(rmul (wmul A.wd A.wu (A.ap j) (A.am j)) (mult A.P.nw j * A.P.rj A.z j))
  refine ⟨ν * r * pow2 s, by rw [e, f, S]; ring, ?_, ?_⟩ <;> simp only [Arg.kid, Arg.wu1, Arg.wd1, wstep_eq, A.al_get (a.eq.1 ▸ a.ok.G.par.2.1), Nat.cast_mul]
  --> ⊢ ν * r * ↑(pow2 s) ≤ ↑(rmul (wmul A.wu A.wd (A.ap j) (A.am j)) (mult A.P.nw j * A.P.rj A.z j)) * ↑(pow2 s)
  grw [x]; /-> ⊢ -(ν * r * ↑(pow2 s)) ≤ ↑(rmul (wmul A.wd A.wu (A.ap j) (A.am j)) (mult A.P.nw j * A.P.rj A.z j)) * ↑(pow2 s) -/ grw [← y, neg_mul]
variable (H : RecL R)
include H
theorem go_lin {q} (l : j < 15) (p : 0 < q) (v : A.Vj N j ≤ m) (w : m ≤ q) : LinV (A.go R 0 j q m) q (A.Vj N j) := by
  unfold Arg.go; rw [if_pos rfl]; split_ifs with n; /-> n : mult A.P.nw j = 0  ⊢ LinV (fun d => 1099511627776) q (A.Vj N j) -/ exact .const om% (by norm_num [a.Vj_zero n])
  --> n : ¬mult A.P.nw j = 0  ⊢ LinV (fun d => R 0 (A.kid j q m (A.sh j q)) d) q (A.Vj N j)
  generalize A.sh j q = s
  --> s : ℕ  ⊢ LinV (fun d => R 0 (A.kid j q m s) d) q (A.Vj N j)
  have ⟨k, e⟩ := a.kid D l n q m s; have z : 0 < pow2 s := by simp [pow2_pow]
  --> k : At (A.kid j q m s) (N.kid j);  e : (A.kid j q m s).V (N.kid j) = A.Vj N j * ↑(pow2 s)
  have := H k (mul_pos p z) (by grw [e, v]; exact mod_cast le_rfl) (Nat.mul_le_mul_right _ w)
  --> this : LinV (R 0 (A.kid j q m s)) (A.kid j q m s).b ((A.kid j q m s).V (N.kid j))
  rwa [LinV, e, show Arg.b _ = q * pow2 s from rfl, Nat.cast_mul, mul_div_mul_right _ _ pos%] at this
theorem seg (h : A.tot m + A.qf ≤ n) : Seg (A.shot R m) n (A.low N m - (lo32 (A.aw 0) - 2 ^ 31) / 64) := by
  suffices S : Seg (A.shot R m) (A.tot m) (∑ j ∈ range 15, if A.bit m j = 0 then A.Vj N j else 0) by
    --> S : Seg (A.shot R m) (A.tot m) (∑ j ∈ range 15, if A.bit m j = 0 then A.Vj N j else 0)
    have ⟨_, x, y⟩ := a.burn H D
    --> left✝ : 0 < A.qf;  x : A.own N - (↑(lo32 (A.aw 0)) - 2 ^ 31) / 64 ≤ ↑A.qf
    --> y : LinV (A.burn R) A.qf (A.own N - (↑(lo32 (A.aw 0)) - 2 ^ 31) / 64)
    rw [Arg.low, add_sub_assoc, ← add_zero (_ + _)]
    --> ⊢ Seg (A.shot R m) n ((∑ j ∈ range 15, if A.bit m j = 0 then A.Vj N j else 0) + (A.own N - (↑(lo32 (A.aw 0)) - 2 ^ 31) / 64) + 0)
    refine (S.step le_self_add (by simpa using x) fun r i j => ?_).step h pos% fun r i j => ?_ <;> unfold Arg.shot
    --> r : ℕ;  i : r < A.tot m + A.qf;  j : A.tot m ≤ r
    --> ⊢ LinV (fun d => if r < A.tot m then A.go R 0 (A.jq m r % 16) (A.jq m r / 268435456) (A.jq m r / 16 % 16777216) d else if r < A.tot m + A.qf then A.burn R d else 1099511627776) (A.tot m + A.qf - A.tot m) …
    · simpa [i, j.not_gt] using y
    --> r : ℕ;  i : r < n;  j : A.tot m + A.qf ≤ r
    --> ⊢ LinV (fun d => if r < A.tot m then A.go R 0 (A.jq m r % 16) (A.jq m r / 268435456) (A.jq m r / 16 % 16777216) d else if r < A.tot m + A.qf then A.burn R d else 1099511627776) (n - (A.tot m + A.qf)) 0
    simp only [j.not_gt, (le_self_add.trans j).not_gt, if_false]; /-> ⊢ LinV (fun d => 1099511627776) (n - (A.tot m + A.qf)) 0 -/ exact .const om% num%
  have T : A.tot m = _ := congrArg (edge · _) (A.cs_eq m).2.2
  --> T : A.tot m = edge (if 1 < m % 16 then 9223090561878065152 else A.cs m 15) (A.ratio m)
  rw [sum_congr rfl fun j l => by rw [A.bit_eq (mem_range.1 l)]]
  --> ⊢ Seg (A.shot R m) (A.tot m) (∑ j ∈ range 15, if (if 1 < m % 16 then 1 else min (A.sl m j / 281474976710656) 1) = 0 then A.Vj N j else 0)
  by_cases f : 1 < m % 16 <;> simp only [f, if_true, if_false] at T ⊢; /-> f : 1 < m % 16;  T : A.tot m = edge 9223090561878065152 (A.ratio m)  ⊢ Seg (A.shot R m) (A.tot m) (∑ x ∈ range 15, if 1 = 0 then A.Vj N x else 0) -/ simp [T, edge_eq, Seg]
  --> f : ¬1 < m % 16;  T : A.tot m = edge (A.cs m 15) (A.ratio m)
  --> ⊢ Seg (A.shot R m) (A.tot m) (∑ x ∈ range 15, if min (A.sl m x / 281474976710656) 1 = 0 then A.Vj N x else 0)
  have M {i j} (h : i ≤ j) (l : j ≤ 15) : edge (A.cs m i) (A.ratio m) ≤ edge (A.cs m j) (A.ratio m) := by
    induction h with
    --> h : A.tot m + A.qf ≤ n;  l : i ≤ 15  ⊢ edge (A.cs m i) (A.ratio m) ≤ edge (A.cs m i) (A.ratio m)
    | refl => rfl
    --> h : A.tot m + A.qf ≤ n;  a✝ : i.le m✝
    --> ih : m✝ ≤ 15 → edge (A.cs m i) (A.ratio m) ≤ edge (A.cs m m✝) (A.ratio m);  l : m✝.succ ≤ 15
    --> ⊢ edge (A.cs m i) (A.ratio m) ≤ edge (A.cs m m✝.succ) (A.ratio m)
    | step _ ih => exact (ih om%).trans (le_self_add.trans (A.edge_step _ _ l).1)
  rw [T]; have l := le_refl 15; revert l
  --> ⊢ 15 ≤ 15 → Seg (A.shot R m) (edge (A.cs m 15) (A.ratio m)) …
  refine Nat.rec (motive := fun n => n ≤ 15 → Seg _ (edge (A.cs m n) _) ((range n).sum _)) (by simp [Arg.cs, edge_eq, Seg]) (fun j ih l => ?_) 15
  --> j : ℕ
  --> ih : j ≤ 15 → Seg (A.shot R m) (edge (A.cs m j) (A.ratio m)) (∑ x ∈ range j, if min (A.sl m x / 281474976710656) 1 = 0 then A.Vj N x else 0)
  --> l : j.succ ≤ 15  ⊢ Seg (A.shot R m) (edge (A.cs m j.succ) (A.ratio m)) (∑ x ∈ range j.succ, …)
  rw [sum_range_succ]; have ⟨x, y⟩ := A.edge_step m (A.ratio m) l
  --> x : edge (A.cs m j) (A.ratio m) + A.sl m j % 16777216 ≤ edge (A.cs m (j + 1)) (A.ratio m)
  --> y : A.sl m j < 281474976710656 ∨ edge (A.cs m (j + 1)) (A.ratio m) = edge (A.cs m j) (A.ratio m)
  --> ⊢ Seg (A.shot R m) (edge (A.cs m j.succ) (A.ratio m)) ((∑ x ∈ range j, …) + if min (A.sl m j / 281474976710656) 1 = 0 then A.Vj N j else 0)
  simp only [Nat.succ_eq_add_one] at l ⊢
  --> l : j + 1 ≤ 15  ⊢ Seg (A.shot R m) (edge (A.cs m (j + 1)) (A.ratio m)) …
  split_ifs with s; swap; /-> s : ¬min (A.sl m j / 281474976710656) 1 = 0  ⊢ Seg (A.shot R m) (edge (A.cs m (j + 1)) (A.ratio m)) (… + 0) -/ exact (ih om%).step om% pos% om%
  --> s : min (A.sl m j / 281474976710656) 1 = 0
  --> ⊢ Seg (A.shot R m) (edge (A.cs m (j + 1)) (A.ratio m)) (… + A.Vj N j)
  have v := a.Vj_le (m := m) D l om%
  --> v : A.Vj N j ≤ ↑(A.sl m j % 16777216)
  refine (ih om%).step om% (v.trans (Nat.cast_le.2 om%)) fun r u w => ?_
  --> r : ℕ;  u : r < edge (A.cs m (j + 1)) (A.ratio m);  w : edge (A.cs m j) (A.ratio m) ≤ r
  --> ⊢ LinV (A.shot R m r) (edge (A.cs m (j + 1)) (A.ratio m) - edge (A.cs m j) (A.ratio m)) (A.Vj N j)
  have o := u.trans_le (M l le_rfl)
  --> o : r < edge (A.cs m 15) (A.ratio m)
  obtain ⟨i, k, b, c, e⟩ := A.jq_ok o
  --> i : ℕ;  k : i < 15;  b : edge (A.cs m i) (A.ratio m) ≤ r;  c : r < edge (A.cs m (i + 1)) (A.ratio m)
  --> e : A.jq m r = found i (A.ratio m) (A.cs m i) (A.cs m (i + 1))
  obtain rfl : i = j := by have := @M (i + 1) j; have := @M (j + 1) i; /-> this✝ : i + 1 ≤ j → j ≤ 15 → edge (A.cs m (i + 1)) (A.ratio m) ≤ edge (A.cs m j) (A.ratio m);  this : j + 1 ≤ i → i ≤ 15 → edge (A.cs m (j + 1)) (A.ratio m) ≤ edge (A.cs m i) (A.ratio m) -/ omega
  --> ⊢ LinV (A.shot R m r) (edge (A.cs m (i + 1)) (A.ratio m) - edge (A.cs m i) (A.ratio m)) (A.Vj N i)
  rw [found_eq, show A.cs m (i + 1) - A.cs m i = A.sl m i by simp [Arg.cs, sum_range_succ]] at e
  --> e : A.jq m r = ((edge (A.cs m (i + 1)) (A.ratio m) - edge (A.cs m i) (A.ratio m)) * 16777216 + A.sl m i % 16777216) * 16 + i
  convert a.go_lin D H l (Nat.sub_pos_of_lt (w.trans_lt u)) v om% using 1
  --> ⊢ A.shot R m r = A.go R 0 i … (A.sl m i % 16777216)
  ext d; rw [Arg.shot, T, if_pos o]; clear * - e k; /-> d : Draw  ⊢ A.go R 0 (A.jq m r % 16) (A.jq m r / 268435456) (A.jq m r / 16 % 16777216) d = A.go R 0 i … (A.sl m i % 16777216) d -/ congrm A.go R 0 ?_ ?_ ?_ d <;> omega
theorem low_ex (p : 0 < A.b) (z : m ≠ 0) (c : m % 16 ≤ 1 ∨ m / 16 = 15) : Ex (30 ≤ ·) (fun d => expOut (A.shots R m d) (A.ns m) (lo32 (A.aw 0)) A.b) (2 ^ 58 + 67645734912 * (A.low N m / A.b)) := by
  simp only [Arg.shots, post_eq, if_neg z, Arg.bl, show 1 - m = 0 by omega, zero_mul, Nat.sub_zero]
  --> ⊢ Ex (fun x => 30 ≤ x) (fun d => expOut (∑ x ∈ range (A.ns m), psi (A.shot R m (x * A.b + randint d (x + 15) A.b) (part d (x + 15)))) (A.ns m) (lo32 (A.aw 0)) A.b) …
  refine (a.seg D H ?_).ex p
  --> ⊢ A.tot m + A.qf ≤ A.ns m * A.b
  rw [Arg.ns, strata_eq, if_neg z, if_pos c]; have := Nat.lt_div_mul_add (a := A.tot m + A.qf + A.b - 1) p; /-> this : A.tot m + A.qf + A.b - 1 < (A.tot m + A.qf + A.b - 1) / A.b * A.b + A.b  ⊢ A.tot m + A.qf ≤ (A.tot m + A.qf + A.b - 1) / A.b * A.b -/ omega
end At
def RecE (R : Rec) (n : ℕ) := ∀ {A N}, At A N → 0 < A.b → (n = 0 ∨ gD N.S.g + n < 239) → Ex ⊤ (fun d => ∑ i ∈ range (16 ^ n), R (n + 1 + 16 * i) A d) (16 ^ n * 2 ^ 58 + 67645734912 * (A.V N / A.b))
theorem At.all_ex (a : At A N) (D : gD N.S.g < 239) (H : RecL R) (E : RecE R n) (h : n = 0 ∨ gD N.S.g + 1 + n < 239) (p : 0 < A.b) (z : m ≠ 0) (c : m % 16 ≤ 1 ∨ m / 16 = 15) :
    Ex ⊤ (fun d => (∑ j ∈ range 15, ∑ i ∈ range (16 ^ n), if A.bit m j = 0 then 288230376151711744 else A.go R (n + 1 + 16 * i) j A.b 0 (part d j)) + expOut (A.shots R m d) (A.ns m) (lo32 (A.aw 0)) A.b) ((15 * 16 ^ n + 1) * 2 ^ 58 + 67645734912 * (A.V N / A.b)) := by
  refine ((Ex.sum (S := (· < 30)) (c := fun j => 16 ^ n * 2 ^ 58 + 67645734912 * ((if A.bit m j = 0 then 0 else A.Vj N j) / A.b)) (· / 2) fun j l => ?_).add (a.low_ex D H p z c) om%).weak (fun _ _ => trivial) ?_
  swap; rw [a.V_eq D m, sum_add_distrib, sum_const, card_range, ← mul_sum, ← sum_div]; apply le_of_eq; /-> ⊢ (15 * 16 ^ n + 1) * 2 ^ 58 + 67645734912 * (((∑ j ∈ range 15, if A.bit m j = 0 then 0 else A.Vj N j) + A.low N m) / ↑A.b) = 15 • (16 ^ n * 2 ^ 58) + 67645734912 * ((∑ i ∈ range 15, if A.bit m i = 0 then 0 else A.Vj N i) / ↑A.b) + (2 ^ 58 + 67645734912 * (A.low N m / ↑A.b)) -/ ring
  --> j : ℕ;  l : j < 15
  --> ⊢ Ex (fun m => m < 30 ∧ m / 2 = j) (fun d => …) (16 ^ n * 2 ^ 58 + 67645734912 * ((if A.bit m j = 0 then 0 else A.Vj N j) / ↑A.b))
  split; /-> h✝ : A.bit m j = 0  ⊢ Ex (fun m => m < 30 ∧ m / 2 = j) (fun d => ∑ x ∈ range (16 ^ n), 288230376151711744) (16 ^ n * 2 ^ 58 + 67645734912 * (0 / ↑A.b)) -/ exact .const num%
  --> h✝ : ¬A.bit m j = 0
  --> ⊢ Ex (fun m => m < 30 ∧ m / 2 = j) (fun d => ∑ x ∈ range (16 ^ n), A.go R (n + 1 + 16 * x) j A.b 0 (part d j)) (16 ^ n * 2 ^ 58 + 67645734912 * (A.Vj N j / ↑A.b))
  simp only [Arg.go, Nat.add_eq_zero_iff, one_ne_zero, and_false, false_and, if_false]; split_ifs with o; /-> o : mult A.P.nw j = 0  ⊢ Ex (fun m => m < 30 ∧ m / 2 = j) (fun d => ∑ x ∈ range (16 ^ n), 288230376151711744) … -/ exact .const (by norm_num [a.Vj_zero o])
  --> o : ¬mult A.P.nw j = 0
  --> ⊢ Ex (fun m => m < 30 ∧ m / 2 = j) (fun d => ∑ x ∈ range (16 ^ n), R (n + 1 + 16 * x) (A.kid j A.b 0 (A.sh j A.b)) (part d j)) …
  generalize A.sh j _ = s
  --> s : ℕ
  --> ⊢ Ex (fun m => m < 30 ∧ m / 2 = j) (fun d => ∑ x ∈ range (16 ^ n), R (n + 1 + 16 * x) (A.kid j A.b 0 s) (part d j)) …
  have ⟨k, e⟩ := a.kid D l o A.b 0 s; have z : 0 < pow2 s := by simp [pow2_pow]
  --> k : At (A.kid j A.b 0 s) (N.kid j);  e : (A.kid j A.b 0 s).V (N.kid j) = A.Vj N j * ↑(pow2 s)
  have := E k (mul_pos p z) (by rwa [S, (a.ok.G.stepg k.ok.2).2.1])
  --> this : Ex ⊤ (fun d => ∑ i ∈ range (16 ^ n), R (n + 1 + 16 * i) (A.kid j A.b 0 s) d) (16 ^ n * 2 ^ 58 + 67645734912 * ((A.kid j A.b 0 s).V (N.kid j) / ↑(A.kid j A.b 0 s).b))
  rw [e, show (A.kid ..).b = A.b * pow2 s from rfl, Nat.cast_mul, mul_div_mul_right _ _ pos%] at this
  --> this : Ex ⊤ … (16 ^ n * 2 ^ 58 + 67645734912 * (A.Vj N j / ↑A.b))
  exact this.part om%
theorem run_ok (f) : RecL (run f) ∧ ∀ n ≤ min f 3, RecE (run f) n := by
  induction f using Nat.strong_induction_on with | _ f ih
  --> ih : ∀ m < f, RecL (run m) ∧ ∀ n ≤ min m 3, RecE (run m) n
  have S {A N} (a : At A N) m : spent f m A.P.g A.gr = 1 ↔ f = 0 ∨ 238 < gD N.S.g ∨ m = 0 ∧ (232 < gD N.S.g ∨ A.gr % 8 = 7) := by rw [spent_eq, a.eq.1, Sg.Pg]; /-> ⊢ (if f = 0 ∨ (if m = 0 then 232 else 238) < gD N.S.g ∨ m = 0 ∧ A.gr % 8 = 7 then 1 else 0) = 1 ↔ … -/ split_ifs <;> simp <;> omega
  refine ⟨fun {A N} a p v w => ?_, fun n l A N a p h => ?_⟩
  --> A : Arg;  N : Nd;  a : At A N;  p : 0 < A.b;  v : A.V N ≤ ↑A.u;  w : A.u ≤ A.b
  --> ⊢ LinV (run f 0 A) A.b (A.V N)
  · rw [funext (run_eq f 0 A)]; unfold Arg.body; have top := v.trans (Nat.cast_le.2 w)
    --> top : A.V N ≤ ↑A.b  ⊢ (long)
    split_ifs with s t z; swap; /-> s : ¬spent f 0 A.P.g A.gr = 1;  t : fits 0 (A.c3 0) (A.tot 0 + A.qf) (A.bl 0) = 0;  z : splitB A.b A.u = 0  ⊢ LinV (fun x => 1167157362688) A.b (A.V N) -/ exact .top top
    --> s : spent f 0 A.P.g A.gr = 1  ⊢ LinV (fun x => bail 0 A.u (max A.wu A.wd) A.b) A.b (A.V N)
    · rw [bail_eq, if_pos rfl]; refine .const om% ?_
      --> ⊢ 2 ^ 40 + 67645734912 * (A.V N / ↑A.b) ≤ ↑(1099511627776 + min (A.u * 67645734912 / A.b + 1) 67645734912)
      grw [Nat.cast_add, Nat.cast_min, ← le_fl1, v, min_eq_left (by grw [w]; simp [p.ne'])]; apply le_of_eq; push_cast; /-> ⊢ 2 ^ 40 + 67645734912 * (↑A.u / ↑A.b) = 1099511627776 + ↑A.u * 67645734912 / ↑A.b -/ ring
    --> s : ¬spent f 0 A.P.g A.gr = 1;  t : fits 0 (A.c3 0) (A.tot 0 + A.qf) (A.bl 0) = 0
    --> z : ¬splitB A.b A.u = 0
    --> ⊢ LinV (fun x => clampY (run (f - 1) 1 { cc := A.cc, tm := A.tm, ei := A.ei, b := splitB A.b A.u, u := A.u, wu := A.wu, wd := A.wd, gr := A.gr, xw := A.xw, z := A.z, P := A.P } x) (splitB A.b A.u) A.b) A.b (A.V N)
    all_goals rw [S a] at s; have ⟨H, E⟩ := ih (f - 1) om%
    --> s : ¬(f = 0 ∨ 238 < gD N.S.g ∨ 0 = 0 ∧ (232 < gD N.S.g ∨ A.gr % 8 = 7));  H : RecL (run (f - 1))
    --> E : ∀ n ≤ min (f - 1) 3, RecE (run (f - 1)) n
    · exact ExV.split (by simpa [ExV, Arg.V, Arg.ω] using @E 0 om% {A with b := splitB A.b A.u} N {a with} (Nat.pos_of_ne_zero z) (.inl rfl)) z rfl v
    --> s : ¬(f = 0 ∨ 238 < gD N.S.g ∨ 0 = 0 ∧ (232 < gD N.S.g ∨ A.gr % 8 = 7))
    --> t : ¬fits 0 (A.c3 0) (A.tot 0 + A.qf) (A.bl 0) = 0;  H : RecL (run (f - 1))
    --> E : ∀ n ≤ min (f - 1) 3, RecE (run (f - 1)) n
    --> ⊢ LinV (fun x => combine 0 (A.bigs (run (f - 1)) 0 x) (A.shots (run (f - 1)) 0 x) (A.ns 0) (lo32 (A.aw 0)) (A.bl 0) A.b) A.b (A.V N)
    simp [fits_eq] at t
    --> t : A.c3 0 < 281474976710656 ∧ A.tot 0 + A.qf ≤ A.bl 0
    simpa [a.V_eq om% 0, Arg.bit_zero t.1, combine_eq, Arg.shots, Arg.ns, strata_eq, post_eq] using (a.seg om% H t.2).lin (b := A.b) (by have := (a.burn H om%).1; omega) (by simp [Arg.bl])
  --> n : ℕ;  l : n ≤ min f 3;  A : Arg;  N : Nd;  a : At A N;  p : 0 < A.b;  h : n = 0 ∨ gD N.S.g + n < 239
  --> ⊢ Ex ⊤ (fun d => ∑ i ∈ range (16 ^ n), run f (n + 1 + 16 * i) A d) (16 ^ n * 2 ^ 58 + 67645734912 * (A.V N / ↑A.b))
  simp only [run_eq f, S a, Nat.add_eq_zero_iff, one_ne_zero, and_false, false_and, or_false]
  --> ⊢ Ex ⊤ (fun d => ∑ x ∈ range (16 ^ n), if f = 0 ∨ 238 < gD N.S.g then bail (n + 1 + 16 * x) A.u (max A.wu A.wd) A.b else A.body (run (f - 1)) (n + 1 + 16 * x) d) …
  split
  --> h✝ : f = 0 ∨ 238 < gD N.S.g  ⊢ Ex ⊤ (fun d => ∑ x ∈ range (16 ^ n), …) …
  · obtain rfl : n = 0 := om%
    --> ⊢ Ex ⊤ (fun d => ∑ x ∈ range (16 ^ 0), bail (0 + 1 + 16 * x) A.u (max A.wu A.wd) A.b) (16 ^ 0 * 2 ^ 58 + 67645734912 * (A.V N / ↑A.b))
    refine .const ?_
    --> ⊢ 16 ^ 0 * 2 ^ 58 + 67645734912 * (A.V N / ↑A.b) ≤ ↑(∑ x ∈ range (16 ^ 0), …)
    grw [a.V_le, le_fl1]; norm_num [bail_eq]; /-> ⊢ 67645734912 * (↑(3 * max A.wu A.wd / A.b) + 1) ≤ (↑(3 * max A.wu A.wd / A.b) + 1) * 67645734912 -/ linarith
  --> h✝ : ¬(f = 0 ∨ 238 < gD N.S.g)  ⊢ Ex ⊤ (fun d => ∑ x ∈ range (16 ^ n), …) …
  have ⟨H, E⟩ := ih (f - 1) om%
  --> H : RecL (run (f - 1));  E : ∀ n ≤ min (f - 1) 3, RecE (run (f - 1)) n
  obtain ⟨o, e⟩ : ∃ o, 288230376151711744 = o := ⟨_, rfl⟩
  rcases n with _ | n
  --> l : 0 ≤ min f 3;  h : 0 = 0 ∨ gD N.S.g + 0 < 239
  --> ⊢ Ex ⊤ (fun d => ∑ x ∈ range (16 ^ 0), A.body (run (f - 1)) (0 + 1 + 16 * x) d) (16 ^ 0 * 2 ^ 58 + 67645734912 * (A.V N / ↑A.b))
  · exact (a.all_ex om% H (E 0 om%) om% p one_ne_zero om%).shift 0 (15 * o) (by simp [Arg.body_eq e, subMode_eq, e]) (by norm_num [← e]; /-> ⊢ 288230376151711744 + 67645734912 * (A.V N / ↑A.b) ≤ 4611686018427387904 + 67645734912 * (A.V N / ↑A.b) - 4323455642275676160 -/ linarith)
  --> l : n + 1 ≤ min f 3;  h : n + 1 = 0 ∨ gD N.S.g + (n + 1) < 239
  --> ⊢ Ex ⊤ (fun d => ∑ x ∈ range (16 ^ (n + 1)), A.body (run (f - 1)) (n + 1 + 1 + 16 * x) d) (16 ^ (n + 1) * 2 ^ 58 + 67645734912 * (A.V N / ↑A.b))
  refine (a.all_ex (m := n + 242) om% H (E n om%) om% p om% om%).shift ((16 ^ n - 1) * o) 0 (fun d => ?_) (by push_cast; grw [← le_ts, pow_succ, ← e]; push_cast; /-> ⊢ 16 ^ n * 16 * 2 ^ 58 + 67645734912 * (A.V N / ↑A.b) ≤ (15 * 16 ^ n + 1) * 2 ^ 58 + 67645734912 * (A.V N / ↑A.b) + (16 ^ n - 1) * 288230376151711744 - 0 -/ linarith)
  --> d : Draw
  --> ⊢ … = (∑ j ∈ range 15, ∑ i ∈ range (16 ^ n), if A.bit (n + 242) j = 0 then 288230376151711744 else A.go (run (f - 1)) (n + 1 + 16 * i) j A.b 0 (part d j)) + expOut (A.shots (run (f - 1)) (n + 242) d) (A.ns (n + 242)) (lo32 (A.aw 0)) A.b + (16 ^ n - 1) * o - 0
  have B i j (l : j < 16) : A.body (run (f - 1)) (n + 1 + 1 + 16 * (i * 16 + j)) d = if j < 15 then A.go (run (f - 1)) (n + 1 + 16 * i) j A.b 0 (part d j) else if i = 0 then expOut (A.shots (run (f - 1)) (n + 242) d) (A.ns (n + 242)) (lo32 (A.aw 0)) A.b else o := by
    generalize hm : n + 1 + 1 + _ = m
    --> m : ℕ;  hm : n + 1 + 1 + 16 * (i * 16 + j) = m  ⊢ A.body (run (f - 1)) m d = …
    obtain ⟨x, y, z, w⟩ : 1 < m % 16 ∧ m / 16 % 16 = j ∧ m % 16 - 1 + m / 256 * 16 = n + 1 + 16 * i ∧ (m / 16 = 15 ↔ ¬j < 15 ∧ i = 0) := om%
    rw [Arg.body_eq e om%, sum_congr rfl fun j l => by rw [A.bit_eq (mem_range.1 l)]]
    --> ⊢ ((∑ j ∈ range 15, if m % 16 ≤ 1 ∨ m / 16 % 16 = j → (if 1 < m % 16 then 1 else min (A.sl m j / 281474976710656) 1) = 0 then o else A.go (run (f - 1)) (subMode m) j A.b 0 (part d j)) + if m % 16 ≤ 1 ∨ m / 16 = 15 then expOut (A.shots (run (f - 1)) m d) (A.ns m) (lo32 (A.aw 0)) A.b else o) - 15 * o = …
    simp [x, x.not_ge, y, z, w, subMode_eq, sum_ite, filter_eq, filter_ne]
    --> ⊢ (∑ x ∈ if j < 15 then {j} else ∅, A.go (run (f - 1)) (n + 1 + 16 * i) x A.b 0 (part d x) + #((range 15).erase j) * o + if 15 ≤ j ∧ i = 0 then … else o) - 15 * o = …
    by_cases c : j < 15; simp [c, c.not_ge]; /-> c : j < 15  ⊢ … + 14 * o + o - 15 * o = A.go (run (f - 1)) (n + 1 + 16 * i) j A.b 0 (part d j) -/ omega
    --> c : ¬j < 15
    by_cases i0 : i = 0 <;> simp [c, not_lt.1 c, i0]; /-> i0 : i = 0  ⊢ expOut (A.shots (run (f - 1)) m d) (A.ns m) (lo32 (A.aw 0)) A.b = expOut (A.shots (run (f - 1)) (n + 242) d) (A.ns (n + 242)) (lo32 (A.aw 0)) A.b -/ rw [show m = n + 242 by omega]
  rw [e, Nat.sub_zero, pow_succ, ← sum_rect, sum_comm, sum_range_succ, add_assoc (Finset.sum ..)]; congrm ?_ + ?_
  --> ⊢ ∑ x ∈ range 15, ∑ x_1 ∈ range (16 ^ n), A.body (run (f - 1)) (n + 1 + 1 + 16 * (x_1 * 16 + x)) d = ∑ j ∈ range 15, ∑ i ∈ range (16 ^ n), if A.bit (n + 242) j = 0 then o else …
  · refine sum_congr rfl fun j l => ?_
    --> j : ℕ;  l : j ∈ range 15
    --> ⊢ ∑ x ∈ range (16 ^ n), A.body (run (f - 1)) (n + 1 + 1 + 16 * (x * 16 + j)) d = …
    rw [mem_range] at l; /-> l : j < 15 -/ simp [B _ j om%, l, A.bit_eq l, show 1 < (n + 242) % 16 by omega]
  --> ⊢ ∑ x ∈ range (16 ^ n), A.body (run (f - 1)) (n + 1 + 1 + 16 * (x * 16 + 15)) d = … + (16 ^ n - 1) * o
  simp [B, sum_ite, filter_eq', filter_ne']

end Numerics
end
end

section -- P.Top

/-! From the three claims at each root to the entropy. -/
noncomputable section
namespace Numerics
open Finset Chance BigOperators Nd MeasureTheory
variable {c m β : ℕ} {t : ℝ}
theorem pow_mean (i : ℕ) : |𝔼 r ∈ range NN, (r * inv63) ^ i - 1 / (i + 1)| ≤ inv63 := by
  have e : inv63 = 1 / NN := by rw [← inv63_NN, one_mul]
  have := NN_pos; have p : 0 < inv63 := by rw [e]; /-> this : 0 < NN  ⊢ 0 < 1 / ↑NN -/ pos
  --> this : 0 < NN
  generalize inv63 = x at *
  --> x : ℝ;  e : x = 1 / ↑NN;  p : 0 < x  ⊢ |𝔼 r ∈ range NN, (↑r * x) ^ i - 1 / (↑i + 1)| ≤ x
  have B (n : ℕ) : (i + 1) * x * ∑ r ∈ range n, (r * x) ^ i ≤ (n * x) ^ (i + 1) ∧ (n * x) ^ (i + 1) ≤ (i + 1) * x * (∑ r ∈ range n, (r * x) ^ i + (n * x) ^ i) := by
    induction n with
    --> ⊢ (↑i + 1) * x * ∑ r ∈ range 0, (↑r * x) ^ i ≤ (↑0 * x) ^ (i + 1) ∧ (↑0 * x) ^ (i + 1) ≤ (↑i + 1) * x * (∑ r ∈ range 0, (↑r * x) ^ i + (↑0 * x) ^ i)
    | zero => simp; /-> ⊢ 0 ≤ (↑i + 1) * x * 0 ^ i -/ pos
    | succ n ih =>
      --> ih : (↑i + 1) * x * ∑ r ∈ range n, (↑r * x) ^ i ≤ (↑n * x) ^ (i + 1) ∧ (↑n * x) ^ (i + 1) ≤ (↑i + 1) * x * (∑ r ∈ range n, (↑r * x) ^ i + (↑n * x) ^ i)
      --> ⊢ (↑i + 1) * x * ∑ r ∈ range (n + 1), (↑r * x) ^ i ≤ (↑(n + 1) * x) ^ (i + 1) ∧ (↑(n + 1) * x) ^ (i + 1) ≤ (↑i + 1) * x * (∑ r ∈ range (n + 1), (↑r * x) ^ i + (↑(n + 1) * x) ^ i)
      have a := pow_add_mul_le_add_pow (a := n * x) (b := x) pos% pos% (i + 1)
      --> a : (↑n * x) ^ (i + 1) + ↑(i + 1) * (↑n * x) ^ (i + 1 - 1) * x ≤ (↑n * x + x) ^ (i + 1)
      have b := pow_add_mul_le_add_pow (a := n * x + x) (b := -x) pos% (by ring_nf; pos) (i + 1)
      --> b : (↑n * x + x) ^ (i + 1) + ↑(i + 1) * (↑n * x + x) ^ (i + 1 - 1) * -x ≤ (↑n * x + x + -x) ^ (i + 1)
      simp at a b; push_cast [sum_range_succ, add_one_mul]; /-> a : (↑n * x) ^ (i + 1) + (↑i + 1) * (↑n * x) ^ i * x ≤ (↑n * x + x) ^ (i + 1);  b : (↑n * x + x) ^ (i + 1) ≤ (↑n * x) ^ (i + 1) + (↑i + 1) * (↑n * x + x) ^ i * x  ⊢ (↑i * x + x) * (∑ r ∈ range n, (↑r * x) ^ i + (↑n * x) ^ i) ≤ (↑n * x + x) ^ (i + 1) ∧ (↑n * x + x) ^ (i + 1) ≤ (↑i * x + x) * (∑ r ∈ range n, (↑r * x) ^ i + (↑n * x) ^ i + (↑n * x + x) ^ i) -/ constructor <;> linarith
  replace B := B NN
  --> B : (↑i + 1) * x * ∑ r ∈ range NN, (↑r * x) ^ i ≤ (↑NN * x) ^ (i + 1) ∧ (↑NN * x) ^ (i + 1) ≤ (↑i + 1) * x * (∑ r ∈ range NN, (↑r * x) ^ i + (↑NN * x) ^ i)
  rw [show NN * x = 1 by rw [e]; field_simp, one_pow, one_pow] at B
  --> B : (↑i + 1) * x * ∑ r ∈ range NN, (↑r * x) ^ i ≤ 1 ∧ 1 ≤ (↑i + 1) * x * (∑ r ∈ range NN, (↑r * x) ^ i + 1)
  rw [expect_eq_sum_div_card, card_range, div_eq_mul_one_div, ← e, abs_le]; generalize Finset.sum (M := ℝ) _ _ = s at *; /-> s : ℝ;  B : (↑i + 1) * x * s ≤ 1 ∧ 1 ≤ (↑i + 1) * x * (s + 1)  ⊢ -x ≤ s * x - 1 / (↑i + 1) ∧ s * x - 1 / (↑i + 1) ≤ x -/ constructor <;> field_simp <;> nlinarith only [B, p, i.cast_nonneg (α := ℝ)]
def rv (m i : ℕ) := valR (rootWord m i)
def Qh (m : ℕ) (t : ℝ) := let f := rv m 0 t / (1 + lamR (MODEL m) * (6 * rv m 1 t)); if m < nQ then 2 - rv m 0 t - f else f * rv m 1 t * rv m 2 t
theorem Qh_near (T : t ∈ Set.Icc 0 1) : |Qh m t - ∑ i ∈ range 8, quoR m i * t ^ i| ≤ |denR m 1 * quoR m 7| := by
  have v i t : rv m i t = linC (rootWord m i) 0 + linC (rootWord m i) 1 * t := by simp [rv, valR_eq, linR_def, linC_eq, inv24_eq]; /-> ⊢ ((1 - t) * ↑(v0 (rootWord m i)) + t * ↑(v1 (rootWord m i))) / 2 ^ 24 = ↑(v0 (rootWord m i)) * 16777216⁻¹ + (↑(v1 (rootWord m i)) - ↑(v0 (rootWord m i))) * 16777216⁻¹ * t -/ ring
  have d t : 1 + lamR (MODEL m) * (6 * rv m 1 t) = denR m 0 + denR m 1 * t := by simp [v, denR_eq]; /-> ⊢ 1 + lamR (MODEL m) * (6 * (linC (rootWord m 1) 0 + linC (rootWord m 1) 1 * t)) = 1 + lamR (MODEL m) * 6 * linC (rootWord m 1) 0 + lamR (MODEL m) * 6 * linC (rootWord m 1) 1 * t -/ ring
  have p t (T : t ∈ Set.Icc 0 1) : 1 ≤ denR m 0 + denR m 1 * t := by have := lamR_nn (MODEL m); grw [← d, rv, ← (valR_bd (t := t) T _).2.1]; /-> this : 0 ≤ lamR (MODEL m)  ⊢ 1 ≤ 1 + lamR (MODEL m) * (6 * 0) -/ simp
  have q := one_pos.trans_le (p t T); have q' := mul_comm t _ ▸ q; have z : 0 < denR m 0 := by linarith [p 0 num%]
  --> q : 0 < denR m 0 + denR m 1 * t;  q' : 0 < denR m 0 + t * denR m 1
  have n i : numR m i = quoR m i * denR m 0 + if i = 0 then 0 else denR m 1 * quoR m (i - 1) := by rw [quoR_eq m i]; field_simp; /-> ⊢ numR m i = (numR m i - …) + if i = 0 then 0 else denR m 1 * quoR m (i - 1) -/ ring
  have e : Qh m t = (∑ i ∈ range 8, numR m i * t ^ i) / (denR m 0 + denR m 1 * t) := by
    have l w i : linC w (i + 2) = 0 ∧ denR m (i + 2) = 0 := by simp [denR_eq, linC_eq]
    by_cases h : m < nQ <;> simp only [Qh, d, numR_eq, h, if_true, if_false] <;> simp [v, sum_range_succ, l, (l 0 _).2, -sum_ite_eq'] <;> field_simp <;> ring
  rw [show Qh m t - _ = -(denR m 1 * quoR m 7) * (t ^ 8 / (denR m 0 + denR m 1 * t)) by simp [e, n, sum_range_succ]; field_simp; ring, abs_mul, abs_neg]
  --> ⊢ |denR m 1 * quoR m 7| * |t ^ 8 / (denR m 0 + denR m 1 * t)| ≤ |denR m 1 * quoR m 7|
  refine mul_le_of_le_one_right pos% ?_
  --> ⊢ |t ^ 8 / (denR m 0 + denR m 1 * t)| ≤ 1
  grw [abs_of_nonneg pos%, ← p t T, pow_le_one₀ T.1 T.2, div_one]
theorem Qh_mean (m) : |𝔼 r ∈ range NN, Qh m (r * inv63) - ∑ i ∈ range 8, quoR m i / (i + 1 : ℕ)| ≤ |denR m 1 * quoR m 7| + (∑ i ∈ range 8, |quoR m i|) * inv63 := by
  refine (abs_sub_le _ (𝔼 r ∈ range NN, ∑ i ∈ range 8, quoR m i * (r * inv63) ^ i) _).trans (add_le_add ?_ ?_)
  --> ⊢ |𝔼 r ∈ range NN, Qh m (↑r * inv63) - 𝔼 r ∈ range NN, ∑ i ∈ range 8, quoR m i * (↑r * inv63) ^ i| ≤ |denR m 1 * quoR m 7|
  · grw [← expect_sub_distrib, abs_expect_le]; /-> ⊢ 𝔼 i ∈ range NN, |Qh m (↑i * inv63) - ∑ i_1 ∈ range 8, quoR m i_1 * (↑i * inv63) ^ i_1| ≤ |denR m 1 * quoR m 7| -/ exact expect_le NN_ne fun r l => Qh_near (ti_mem (mem_range.1 l))
  --> ⊢ |𝔼 r ∈ range NN, ∑ i ∈ range 8, quoR m i * (↑r * inv63) ^ i - ∑ i ∈ range 8, quoR m i / ↑(i + 1)| ≤ (∑ i ∈ range 8, |quoR m i|) * inv63
  grw [expect_sum_comm, ← sum_sub_distrib, abs_sum_le_sum_abs, sum_mul]; gcongr with i
  --> i : ℕ;  a✝ : i ∈ range 8
  --> ⊢ |𝔼 i_1 ∈ range NN, quoR m i * (↑i_1 * inv63) ^ i - quoR m i / ↑(i + 1)| ≤ |quoR m i| * inv63
  grw [← mul_expect, div_eq_mul_one_div, ← mul_sub, abs_mul, Nat.cast_succ, pow_mean]
theorem base_bd (T : t ∈ Set.Icc 0 1) (c) : baseR (9223372036854775808 + c) t ∈ Set.uIcc 0 (baseHiR (c / 3) (c % 3)) := by
  have v w : vmin w * inv24 ≤ valR w t ∧ valR w t ≤ vmax w * inv24 ∧ 0 ≤ valR w t := by have := valR_bd T w; rw [inv24_eq]; /-> this : (↑(vmin w) ≤ 2 ^ 24 * valR w t ∧ 2 ^ 24 * valR w t ≤ ↑(vmax w)) ∧ 0 ≤ valR w t ∧ valR w t ≤ 2  ⊢ ↑(vmin w) * (1 / 16777216) ≤ valR w t ∧ valR w t ≤ ↑(vmax w) * (1 / 16777216) ∧ 0 ≤ valR w t -/ exact ⟨lin%, lin%, lin%⟩
  have ⟨_, _, _⟩ := v (rootWord (c / 3) 1); have ⟨_, _, _⟩ := v (rootWord (c / 3) 2); have := lamR_nn (MODEL (c / 3)); have : 0 < inv24 := by rw [inv24_eq]; pos
  --> left✝³ : ↑(vmin (rootWord (c / 3) 1)) * inv24 ≤ valR (rootWord (c / 3) 1) t
  --> left✝² : valR (rootWord (c / 3) 1) t ≤ ↑(vmax (rootWord (c / 3) 1)) * inv24
  --> right✝¹ : 0 ≤ valR (rootWord (c / 3) 1) t
  --> left✝¹ : ↑(vmin (rootWord (c / 3) 2)) * inv24 ≤ valR (rootWord (c / 3) 2) t
  --> left✝ : valR (rootWord (c / 3) 2) t ≤ ↑(vmax (rootWord (c / 3) 2)) * inv24
  --> right✝ : 0 ≤ valR (rootWord (c / 3) 2) t
  rw [baseR_eq, Nat.add_sub_cancel_left]; simp only [baseHiR_eq, Set.mem_uIcc]; split_ifs
  --> h✝¹ : mN1 (MODEL (c / 3)) = 0;  h✝ : c % 3 = 0  ⊢ (long)
  exact .inr ⟨by gcongr, neg_nonpos.2 pos%⟩; /-> h✝¹ : mN1 (MODEL (c / 3)) = 0;  h✝ : ¬c % 3 = 0  ⊢ (long) -/ all_goals exact .inl ⟨pos%, by gcongr⟩
def rN (c : ℕ) := if c % 3 = 0 then root (c / 3) else (root (c / 3)).kid (c % 3 / 2 * 15)
def rA (β c : ℕ) : Arg := ⟨rateR * weightR (c / 3), 9223372036854775808 + c, min (c % 3) 1, β, 0, rootW c 0, rootW c 1, polRoot c, rootWord (c / 3) (c % 3), (rN c).z, (rN c).S.P⟩
variable [Fact Facts]
theorem root_nw (l : m < nM) : kindOf (Sg.root m).P.nw = 0 ∧ ∀ k < 5, mult (Sg.root m).P.nw k = if k = 0 then 6 else 0 := by
  have ⟨a, b⟩ := (Sg.root_good l).nw
  --> a : kindOf (Sg.root m).P.nw = if ty (Sg.root m).M 0 = 0 then if (Sg.root m).s = 0 then 0 else 2 else 1
  --> b : ∀ k < 5, (mult (Sg.root m).P.nw k = if Live (Sg.root m).M 0 k then symMult (gAx (Sg.root m).g) k else 0) ∧ (mult (Sg.root m).P.nw (k + 5) = if (ty (Sg.root m).M 0 = 0 ∧ (Sg.root m).s = 0) ∧ Live (Sg.root m).M 0 k then symMult (gAx (Sg.root m).g) k else 0) ∧ mult (Sg.root m).P.nw (k + 10) = if (ty (Sg.root m).M 0 = 0 ∧ (Sg.root m).P.tw ≠ 0) ∧ DS (Sg.root m).M 0 k = 0 then symMult (gAx (Sg.root m).g) k else 0
  exact ⟨a, fun k l => (b k l).1.trans (by interval_cases k <;> simp [Sg.root, Live, Opn, ty, Sg.root_g, symMult_eq])⟩
theorem model_q (l : m < nM) : (mN1 (MODEL m) = 0 ↔ m < nQ) ∧ (mN2 (MODEL m) = 0 ↔ m < nQ) := by have := (fact3 m l).2.2.2; /-> this : if m < nQ then mN1 (MODEL m) = 0 ∧ mN2 (MODEL m) = 0 else 3 ≤ mN1 (MODEL m) ∧ mN1 (MODEL m) ≤ mN2 (MODEL m) ∧ (m + 1 = nM ∨ mN2 (MODEL m) < 1000 ∧ mN1 (MODEL (m + 1)) = mN2 (MODEL m) + 1) -/ split at this <;> omega
theorem root_can {j} (l : m < nM) (h : j = 0 ∨ j = 15 ∧ ¬m < nQ) : (Sg.root m).Can j :=
  ⟨(Sg.root_g m).2.1.trans_lt om%, h.imp (fun h => by simp [h, root_nw l]) fun h => ⟨h.1, by simp only [Pos.md, Sg.Pg, Sg.root, Sg.root_g]; exact (model_q l).2.not.2 h.2, m, rfl⟩⟩
def rTerm (c : ℕ) (t : ℝ) := if c % 3 = 2 ∧ c / 3 < nQ then 0 else baseR (9223372036854775808 + c) t * (rN c).Rp t * (rN c).e t
theorem rN_xw (l : c / 3 < nM) : (rN c).xw = rootWord (c / 3) (c % 3) := by
  rw [rN]; split_ifs with h; /-> h : c % 3 = 0  ⊢ (root (c / 3)).xw = rootWord (c / 3) (c % 3) -/ rw [h, xw]
  --> h : ¬c % 3 = 0  ⊢ ((root (c / 3)).kid (c % 3 / 2 * 15)).xw = rootWord (c / 3) (c % 3)
  rw [xw, S, Pos.w, word_eq, if_neg fun h => by simp [show c % 3 / 2 = 0 by omega, root_nw l] at h, rootWord_eq, if_neg h, root_P]; rfl
theorem rA_ok (l : c < 3 * nM) (s : ¬(c % 3 = 2 ∧ c / 3 < nQ)) : At (rA β c) (rN c) ∧ gD (rN c).S.g ≤ 1 ∧ (rA β c).V (rN c) = rateR * weightR (c / 3) * 𝔼 r ∈ range NN, rTerm c (r * inv63) := by
  have m : c / 3 < nM := om%
  have W := rootW_eq c
  --> W : ∀ (sg : ℕ), rootW c sg = search 44 0 ((if sg = 0 then rateR else -rateR) * weightR (c / 3) * baseHiR (c / 3) (c % 3) * (rootUpR (c / 3) * ↑(if c % 3 = 0 then 4096 else rhoF (c % 3 / 2 * 15) (c / 3 * 2048) 0 (rootZ (c / 3)) 0 0 0 0 0 0 0 0 0 0 0 0 0 0 0) * inv12) + tiny) + 1
  generalize e : (if c % 3 = 0 then 4096 else _) = u at W
  --> u : ℕ
  --> e : (if c % 3 = 0 then 4096 else rhoF (c % 3 / 2 * 15) (c / 3 * 2048) 0 (rootZ (c / 3)) 0 0 0 0 0 0 0 0 0 0 0 0 0 0 0) = u
  --> W : ∀ (sg : ℕ), rootW c sg = search 44 0 (… * (rootUpR (c / 3) * ↑u * inv12) + tiny) + 1
  have ⟨O, d, U⟩ : (rN c).Ok ∧ gD (rN c).S.g = min (c % 3) 1 ∧ (rN c).Up (rootUpR (c / 3) * u * inv12) := by
    have g : gD (Sg.root (c / 3)).g = 0 := (Sg.root_g _).2.1
    rw [← e, rN]; split; /-> h✝ : c % 3 = 0  ⊢ (root (c / 3)).Ok ∧ gD (root (c / 3)).S.g = min (c % 3) 1 ∧ (root (c / 3)).Up (rootUpR (c / 3) * ↑4096 * inv12) -/ exact ⟨m, g.trans om%, by simpa [inv12_eq] using Up.root m⟩
    --> h✝ : ¬c % 3 = 0
    --> ⊢ ((root (c / 3)).kid (c % 3 / 2 * 15)).Ok ∧ gD ((root (c / 3)).kid (c % 3 / 2 * 15)).S.g = min (c % 3) 1 ∧ ((root (c / 3)).kid (c % 3 / 2 * 15)).Up (rootUpR (c / 3) * ↑(rhoF (c % 3 / 2 * 15) (c / 3 * 2048) 0 (rootZ (c / 3)) 0 0 0 0 0 0 0 0 0 0 0 0 0 0 0) * inv12)
    have C : ((root (c / 3)).kid (c % 3 / 2 * 15)).Ok := ⟨m, root_can m om%⟩
    refine ⟨C, (C.1.G.stepg C.2).2.1.trans (by rw [S]; omega), ?_⟩
    --> ⊢ ((root (c / 3)).kid (c % 3 / 2 * 15)).Up (rootUpR (c / 3) * ↑(rhoF (c % 3 / 2 * 15) (c / 3 * 2048) 0 (rootZ (c / 3)) 0 0 0 0 0 0 0 0 0 0 0 0 0 0 0) * inv12)
    simpa only [rhoF_eq, nwF_eq, bxF_eq, lwF_eq, hwF_eq, Pos.rj, Pos.md, S, z, root_P, Pos.root] using (Up.root m).kid C le_rfl
  generalize rootUpR _ * _ * inv12 = u at U W
  --> e : (if c % 3 = 0 then 4096 else rhoF (c % 3 / 2 * 15) (c / 3 * 2048) 0 (rootZ (c / 3)) 0 0 0 0 0 0 0 0 0 0 0 0 0 0 0) = u✝
  --> u : ℝ;  U : (rN c).Up u;  W : ∀ (sg : ℕ), rootW c sg = search 44 0 (… * u + tiny) + 1
  have E t : (rA β c).ω (rN c) t = rateR * weightR (c / 3) * baseR (9223372036854775808 + c) t * (rN c).Rp t := by
    simp only [Arg.ω, rA]; rw [O.Ap_one om%, startR_eq, if_neg om%, Nat.div_eq_of_lt (b := 256) om%]; /-> ⊢ rateR * weightR (c / 3) * 4 ^ 0 * baseR (9223372036854775808 + c) t * 1 * Rp t (rN c) = … -/ ring
  refine ⟨⟨O, ⟨rfl, rfl, (rN_xw m).symm⟩, (Nat.mod_le ..).trans d.ge, fun t T => ?_⟩, om%, ?_⟩
  swap; /-> ⊢ (rA β c).V (rN c) = rateR * weightR (c / 3) * 𝔼 r ∈ range NN, rTerm c (↑r * inv63) -/ simp only [Arg.V, Av, E, tAt, rTerm, if_neg s, mul_expect, mul_assoc, if_neg (show ¬(rA β c).tm < _ from (Nat.le_add_right 9223372036854775808 c).not_gt)]
  --> t : ℝ;  T : t ∈ Set.Icc 0 1
  --> ⊢ ∃ ν, (rA β c).ω (rN c) t = ν * (rN c).S.Φ t ∧ Bd ν (rA β c).wu (rA β c).wd
  have ⟨ν, ⟨a, b⟩, f⟩ := U.2 t T
  --> ν : ℝ;  a : 0 ≤ ν;  b : ν ≤ 1;  f : Rp t (rN c) = u * ν * (rN c).S.Φ t
  have K g (i : g < 2) : (if g = 0 then rateR else -rateR) * weightR (c / 3) * u * baseR (9223372036854775808 + c) t * ν ≤ rootW c g := by
    have F := fact15 c l g i; have w := W g; have B := Set.mem_uIcc.1 (base_bd T c)
    --> F : rootW c g < 17592186044416
    --> w : rootW c g = search 44 0 ((if g = 0 then rateR else -rateR) * weightR (c / 3) * baseHiR (c / 3) (c % 3) * u + tiny) + 1
    --> B : 0 ≤ baseR (9223372036854775808 + c) t ∧ baseR (9223372036854775808 + c) t ≤ baseHiR (c / 3) (c % 3) ∨ baseHiR (c / 3) (c % 3) ≤ baseR (9223372036854775808 + c) t ∧ baseR (9223372036854775808 + c) t ≤ 0
    have p : 0 < tiny := by rw [tiny_eq]; /-> ⊢ 0 < Real.pi / 10000000000000 -/ pos
    generalize hx : _ + tiny = x at w
    --> x : ℝ
    --> hx : (if g = 0 then rateR else -rateR) * weightR (c / 3) * baseHiR (c / 3) (c % 3) * u + tiny = x
    --> w : rootW c g = search 44 0 x + 1
    have S : (if g = 0 then rateR else -rateR) * weightR (c / 3) * u * baseHiR (c / 3) (c % 3) ≤ rootW c g := by
      rw [w]; push_cast; /-> ⊢ (if g = 0 then rateR else -rateR) * weightR (c / 3) * u * baseHiR (c / 3) (c % 3) ≤ ↑(search 44 0 x) + 1 -/ linarith [(search_ok 44 0 x).resolve_right om%]
    generalize _ * u = y at S ⊢
    --> y : ℝ;  S : y * baseHiR (c / 3) (c % 3) ≤ ↑(rootW c g)
    --> ⊢ y * baseR (9223372036854775808 + c) t * ν ≤ ↑(rootW c g)
    grw [show y * _ ≤ rootW c g by rcases B with B | B <;> rcases le_total 0 y with h | h <;> nlinarith only [S, B, h, (rootW c g).cast_nonneg (α := ℝ)], b, mul_one]
  exact ⟨_, by rw [E, f, if_pos rfl]; ring, K 0 om%, (K 1 om%).trans_eq' (by simp)⟩
theorem rTerm_sum (l : m < nM) (T : t ∈ Set.Icc 0 1) : ∑ i ∈ range 3, rTerm (m * 3 + i) t = QQ (mpar m t) (sol m t) - Qh m t := by
  have G := Sg.root_good l; have C := root_can l (.inl rfl); have g : gM (Sg.root m).g = m := (Sg.root_g m).1
  --> G : (Sg.root m).Good;  C : (Sg.root m).Can 0
  have M : ((Sg.root m).step 0).M = [(-E 0, 1)] ∧ ((Sg.root m).step 15).M = [(-E 0, 1)] ∧ (Sg.root m).M = [] ∧ (Sg.root m).s = 0 := ⟨rfl, rfl, rfl, rfl⟩
  have x : (sol m t).1 [] 0 = (Sg.root m).val t ∧ (sol m t).1 [(-E 0, 1)] 0 = ((Sg.root m).step 0).val t := by simp [Sg.val, Sg.x, Sg.f, M, G.stepg C, g, (if_pos om%).mp (G.steps C)]
  have y (h : ¬m < nQ) : (sol m t).2 true [(-E 0, 1)] (-E 0) 0 1 = ((Sg.root m).step 15).val t := by
    have C := root_can l (.inr ⟨rfl, h⟩); /-> C : (Sg.root m).Can 15 -/ simp [Sg.val, Sg.f, M, G.stepg C, g, (if_neg om%).mp (G.steps C), Sg.o, rot_self, sLen_eq 0]
  have := ((G.kid C).val_bd T).1; have := (valR_bd T (rootWord m 1)).2.1; have := lamR_nn (MODEL m)
  --> this✝¹ : 0 ≤ Sg.val t ((Sg.root m).step 0);  this✝ : 0 ≤ valR (rootWord m 1) t
  --> this : 0 ≤ lamR (MODEL m)
  have e i (h : i < 3) : (m * 3 + i) / 3 = m ∧ (m * 3 + i) % 3 = i := om%
  simp only [sum_range_succ, rTerm, Nd.e, rN_xw, e, l, Nat.reduceLT, baseR_eq, Nat.add_sub_cancel_left]; simp only [rN, e, Nat.reduceLT]
  by_cases h : m < nQ <;> simp [sum_range_succ, QQ, Qh, rv, model_q l, h, x, y, Rp, S, Sg.R, Pos.fac, sm, Sg.y, root_nw l, Pos.md, g] <;> field_simp <;> ring
theorem start_run (l : c < 3 * nM) (d) : start d c m β (c % 3 / 2 * 15) (c / 3 * 2048) 0 (rootZ (c / 3)) 0 0 0 0 0 0 0 0 0 0 0 0 0 0 0 = run 1000 m (rA β c) d := by
  by_cases h : c % 3 = 0 <;> simp only [start_eq, run, rA, rN, h, if_true, if_false, S, z, ← Sg.step_P, (root_nw (m := c / 3) om%).1] <;> simp only [root_P, Pos.root, Pos.step, Pos.s1, cmF_eq]
irreducible_def rSum (β f n c : ℕ) (d : Draw) : ℕ := ∑ i ∈ range (16 ^ n), if c % 3 = 2 ∧ c / 3 < nQ then 288230376151711744 else run f (n + 1 + 16 * i) (rA β c) d
theorem rSum_ex (f n) (p : 0 < β) (h : n ≤ min f 3) (l : c < 3 * nM) : Ex ⊤ (fun d => rSum β f n c d) (16 ^ n * 2 ^ 58 + 67645734912 * (rateR * weightR (c / 3) * 𝔼 r ∈ range NN, rTerm c (r * inv63)) / β) := by
  simp only [rSum_def]; split_ifs with s; /-> s : c % 3 = 2 ∧ c / 3 < nQ  ⊢ Ex ⊤ (fun d => ∑ x ∈ range (16 ^ n), 288230376151711744) … -/ exact .const (by norm_num [rTerm, s])
  --> s : ¬(c % 3 = 2 ∧ c / 3 < nQ)
  --> ⊢ Ex ⊤ (fun d => ∑ x ∈ range (16 ^ n), run f (n + 1 + 16 * x) (rA β c) d) …
  have ⟨a, d, v⟩ := rA_ok (β := β) l s
  --> a : At (rA β c) (rN c);  d : gD (rN c).S.g ≤ 1
  --> v : (rA β c).V (rN c) = rateR * weightR (c / 3) * 𝔼 r ∈ range NN, rTerm c (↑r * inv63)
  exact ((run_ok f).2 n h a p om%).weak (fun _ => id) (by rw [v]; /-> ⊢ 16 ^ n * 2 ^ 58 + … ≤ 16 ^ n * 2 ^ 58 + 67645734912 * ((rateR * weightR (c / 3) * 𝔼 r ∈ range NN, rTerm c (↑r * inv63)) / ↑(rA β c).b) -/ norm_num [rA, mul_div_assoc])
theorem rSum_eq {f n a y} (l : c < 3 * nM) (d) (e : a = 16 ^ n ∧ y = n + 1 ∧ f = 1000) : (∑ k ∈ range a, if c % 3 = 2 ∧ c / 3 < nQ then 0 else
    (start d c (y + 16 * k) β (c % 3 / 2 * 15) (c / 3 * 2048) 0 (rootZ (c / 3)) 0 0 0 0 0 0 0 0 0 0 0 0 0 0 0 - 288230376151711744 : ℝ)) = rSum β f n c d - 16 ^ n * 288230376151711744 := by
  rw [rSum_def]; split; /-> h✝ : c % 3 = 2 ∧ c / 3 < nQ  ⊢ ∑ x ∈ range a, 0 = ↑(∑ x ∈ range (16 ^ n), 288230376151711744) - 16 ^ n * 288230376151711744 -/ simp
  --> h✝ : ¬(c % 3 = 2 ∧ c / 3 < nQ)
  --> ⊢ ∑ x ∈ range a, (↑(start d c (y + 16 * x) β (c % 3 / 2 * 15) (c / 3 * 2048) 0 (rootZ (c / 3)) 0 0 0 0 0 0 0 0 0 0 0 0 0 0 0) - 288230376151711744) = ↑(∑ x ∈ range (16 ^ n), run f (n + 1 + 16 * x) (rA β c) d) - 16 ^ n * 288230376151711744
  simp only [e, start_run l, sum_sub_distrib, Nat.cast_sum]; /-> ⊢ ∑ x ∈ range (16 ^ n), ↑(run 1000 (n + 1 + 16 * x) (rA β c) d) - ∑ x ∈ range (16 ^ n), 288230376151711744 = ∑ x ∈ range (16 ^ n), ↑(run 1000 (n + 1 + 16 * x) (rA β c) d) - 16 ^ n * 288230376151711744 -/ simp
theorem sum_lag (f : ℕ → ℝ) (n a : ℕ) : ∑ i ∈ range n, f ((a + (n - 1 - i)) % n) = ∑ i ∈ range n, f i := by
  rw [sum_range_reflect fun i => f ((a + i) % n)]
  --> ⊢ ∑ j ∈ range n, f ((a + j) % n) = ∑ i ∈ range n, f i
  induction a with
  --> ⊢ ∑ j ∈ range n, f ((0 + j) % n) = ∑ i ∈ range n, f i
  | zero => exact sum_congr rfl fun i h => by rw [zero_add, Nat.mod_eq_of_lt (mem_range.1 h)]
  --> h : ∑ j ∈ range n, f ((a + j) % n) = ∑ i ∈ range n, f i
  --> ⊢ ∑ j ∈ range n, f ((a + 1 + j) % n) = ∑ i ∈ range n, f i
  | succ a h => simpa [sum_range_succ, ← h, add_assoc, add_comm 1] using (sum_range_succ' (fun i => f ((a + i) % n)) n).symm
theorem total_ex (p : 0 < β) : ∃ f, Ex ⊤ f ((3 * nM : ℕ) * 2 ^ 70 + 67645734912 * (∑ c ∈ range (3 * nM), rateR * weightR (c / 3) * 𝔼 r ∈ range NN, rTerm c (r * inv63)) / β) ∧ ∀ d, total d β = (f d - (3 * nM : ℕ) * 2 ^ 70) / 68719476736 := by
  refine ⟨fun d => ∑ c ∈ range (3 * nM), rSum β 1000 3 c (part d c), (Ex.sum (· / 2) fun c l => (rSum_ex 1000 3 p om% l).part (by exact ⟨trivial, om%⟩)).weak (fun _ => id) (by norm_num [sum_add_distrib, mul_sum, sum_div]), fun d => ?_⟩
  --> d : Draw
  --> ⊢ total d β = (↑((fun d => ∑ c ∈ range (3 * nM), rSum β 1000 3 c (part d c)) d) - ↑(3 * nM) * 2 ^ 70) / 68719476736
  simp only [total_eq]; congr 1
  --> ⊢ ∑ x ∈ range 4096, ∑ x_1 ∈ range (3 * nM), job d β ((polLag x + (3 * nM - 1 - x_1)) % (3 * nM)) x = ↑(∑ c ∈ range (3 * nM), rSum β 1000 3 c (part d c)) - ↑(3 * nM) * 2 ^ 70
  rw [sum_congr rfl fun k _ => sum_lag (job d β · k) _ _, sum_comm]; simp only [job_eq]
  --> ⊢ (∑ x ∈ range (3 * nM), ∑ x_1 ∈ range 4096, if x % 3 = 2 ∧ x / 3 < nQ then 0 else ↑(start (part d x) x (4 + 16 * x_1) β (x % 3 / 2 * 15) (x / 3 * 2048) 0 (rootZ (x / 3)) 0 0 0 0 0 0 0 0 0 0 0 0 0 0 0) - 288230376151711744) = …
  refine (sum_congr rfl fun c l => rSum_eq (f := 1000) (n := 3) (mem_range.1 l) _ (by norm_num)).trans ?_
  --> ⊢ ∑ c ∈ range (3 * nM), (↑(rSum β 1000 3 c (part d c)) - 16 ^ 3 * 288230376151711744) = …
  norm_num
theorem final : rateR * (value - bound) ≤ 0 := by
  have ⟨f, F, e⟩ := total_ex one_pos; have ⟨g, G, e'⟩ := total_ex three_pos
  --> f : Draw → ℕ
  --> F : Ex ⊤ f (↑(3 * nM) * 2 ^ 70 + (67645734912 * ∑ c ∈ range (3 * nM), rateR * weightR (c / 3) * 𝔼 r ∈ range NN, rTerm c (↑r * inv63)) / ↑1)
  --> e : ∀ (d : Draw), total d 1 = (↑(f d) - ↑(3 * nM) * 2 ^ 70) / 68719476736;  g : Draw → ℕ
  --> G : Ex ⊤ g (↑(3 * nM) * 2 ^ 70 + (67645734912 * ∑ c ∈ range (3 * nM), rateR * weightR (c / 3) * 𝔼 r ∈ range NN, rTerm c (↑r * inv63)) / ↑3)
  --> e' : ∀ (d : Draw), total d 3 = (↑(g d) - ↑(3 * nM) * 2 ^ 70) / 68719476736
  generalize hv : Finset.sum (M := ℝ) _ _ = v at F G
  --> v : ℝ;  hv : ∑ c ∈ range (3 * nM), rateR * weightR (c / 3) * 𝔼 r ∈ range NN, rTerm c (↑r * inv63) = v
  --> F : Ex ⊤ f (↑(3 * nM) * 2 ^ 70 + 67645734912 * v / ↑1)
  --> G : Ex ⊤ g (↑(3 * nM) * 2 ^ 70 + 67645734912 * v / ↑3)
  have ⟨i, l⟩ := (F.part (i := 0) (S := (· = 1)) rfl).stop (G.part (i := 1) (S := (· = 3)) rfl) om% fun y => (y - (3 * nM : ℕ) * 2 ^ 70) / 68719476736 + 20.724 - margin
  --> i : Integrable (fun d => Real.exp ((↑(3 * nM) * 2 ^ 70 + 67645734912 * v / ↑1 - ↑(f (part d 0))) / 2 ^ 36 + if (↑(f (part d 0)) - ↑(3 * nM) * 2 ^ 70) / 68719476736 + 20.724 - margin ≤ 0 then 0 else (↑(3 * nM) * 2 ^ 70 + 67645734912 * v / ↑3 - ↑(g (part d 1))) / 2 ^ 36)) law
  --> l : ∫ (d : Draw), (fun d => Real.exp ((↑(3 * nM) * 2 ^ 70 + 67645734912 * v / ↑1 - ↑(f (part d 0))) / 2 ^ 36 + if (↑(f (part d 0)) - ↑(3 * nM) * 2 ^ 70) / 68719476736 + 20.724 - margin ≤ 0 then 0 else (↑(3 * nM) * 2 ^ 70 + 67645734912 * v / ↑3 - ↑(g (part d 1))) / 2 ^ 36)) d ∂law ≤ 1
  rw [mul_comm 3, ← sum_rect, sum_congr (g := fun m => rateR * (weightR m * (𝔼 r ∈ range NN, QQ (mpar m (r * inv63)) (sol m (r * inv63)) - 𝔼 r ∈ range NN, Qh m (r * inv63)))) rfl fun m l => by
    --> hv : ∑ i ∈ range nM, ∑ r ∈ range 3, rateR * weightR ((i * 3 + r) / 3) * 𝔼 r_1 ∈ range NN, rTerm (i * 3 + r) (↑r_1 * inv63) = v
    --> m : ℕ;  l : m ∈ range nM
    --> ⊢ ∑ r ∈ range 3, rateR * weightR ((m * 3 + r) / 3) * 𝔼 r_1 ∈ range NN, rTerm (m * 3 + r) (↑r_1 * inv63) = rateR * (weightR m * (𝔼 r ∈ range NN, QQ (mpar m (↑r * inv63)) (sol m (↑r * inv63)) - 𝔼 r ∈ range NN, Qh m (↑r * inv63)))
    rw [← expect_sub_distrib, ← expect_congr rfl fun r h => rTerm_sum (mem_range.1 l) (ti_mem (mem_range.1 h)), expect_sum_comm, ← mul_assoc, mul_sum]
    --> ⊢ … = ∑ i ∈ range 3, rateR * weightR m * 𝔼 i_1 ∈ range NN, rTerm (m * 3 + i) (↑i_1 * inv63)
    exact sum_congr rfl fun i h => by rw [mem_range] at h; rw [show (m * 3 + i) / 3 = m by omega], ← mul_sum] at hv
  --> hv : rateR * ∑ i ∈ range nM, weightR i * (𝔼 r ∈ range NN, QQ (mpar i (↑r * inv63)) (sol i (↑r * inv63)) - 𝔼 r ∈ range NN, Qh i (↑r * inv63)) = v
  have V : rateR * (value - nominal) - v ≤ |rateR| * error := by
    have a := exists_sol.choose_spec.2
    --> a : |value - ∑ m ∈ range nM, weightR m * 𝔼 i ∈ range NN, QQ (mpar m (↑i / ↑NN)) (⋯.choose m (↑i / ↑NN))| ≤ epsR + 1e-15 * ↑nM
    have b := (abs_sum_le_sum_abs _ (range nM)).trans (sum_le_sum fun m _ => (abs_mul (weightR m) _).trans_le (mul_le_mul_of_nonneg_left (Qh_mean m) pos%))
    --> b : |∑ i ∈ range nM, weightR i * (𝔼 r ∈ range NN, Qh i (↑r * inv63) - ∑ i_1 ∈ range 8, quoR i i_1 / ↑(i_1 + 1))| ≤ ∑ i ∈ range nM, |weightR i| * (|denR i 1 * quoR i 7| + (∑ i_1 ∈ range 8, |quoR i i_1|) * inv63)
    grw [← hv, ← mul_sub, le_abs_self (rateR * _), abs_mul, error_eq, ← b, ← a, ← abs_add_le, nominal_eq]
    simp only [inv63_NN, mul_sub, sum_sub_distrib, sol]; apply le_of_eq; congr 2; ring
  refine not_lt.1 fun h => fact16.not_ge ?_
  --> h : 0 < rateR * (value - bound)  ⊢ law.real {d | Passes d} ≤ 1 / 10 ^ 9
  rw [le_div_iff₀' pos%]
  --> ⊢ 10 ^ 9 * law.real {d | Passes d} ≤ 1
  refine le_trans ?_ ((mul_meas_ge_le_integral_of_nonneg (.of_forall fun _ => Real.exp_nonneg _) i (10 ^ 9)).trans l)
  --> ⊢ 10 ^ 9 * law.real {d | Passes d} ≤ 10 ^ 9 * law.real {x | 10 ^ 9 ≤ Real.exp ((↑(3 * nM) * 2 ^ 70 + 67645734912 * v / ↑1 - ↑(f (part x 0))) / 2 ^ 36 + if (↑(f (part x 0)) - ↑(3 * nM) * 2 ^ 70) / 68719476736 + 20.724 - margin ≤ 0 then 0 else (↑(3 * nM) * 2 ^ 70 + 67645734912 * v / ↑3 - ↑(g (part x 1))) / 2 ^ 36)}
  gcongr with d; /-> ⊢ autoParam (law … ≠ ⊤) measureReal_mono._auto_1 -/ finiteness
  --> d : Draw
  --> ⊢ Passes d → 10 ^ 9 ≤ Real.exp ((… - ↑(f (part d 0))) / 2 ^ 36 + if (↑(f (part d 0)) - ↑(3 * nM) * 2 ^ 70) / 68719476736 + 20.724 - margin ≤ 0 then 0 else (… - ↑(g (part d 1))) / 2 ^ 36)
  rintro ⟨p, -⟩
  --> p : deficit (part d 1) (total (part d 0) 1 + 20.724 - margin) ≤ 0
  have a := Real.le_log_one_add_of_nonneg (x := 0.024) pos%
  --> a : 2 * 24e-3 / (24e-3 + 2) ≤ Real.log (1 + 24e-3)
  rw [show (1 + 0.024 : ℝ) = 2 ^ 10 / 10 ^ 3 by norm_num, Real.log_div pos% pos%, Real.log_pow, Real.log_pow] at a
  --> a : 2 * 24e-3 / (24e-3 + 2) ≤ ↑10 * Real.log 2 - ↑3 * Real.log 10
  rw [← Real.log_le_iff_le_exp pos%, Real.log_pow, ← e]
  --> ⊢ ↑9 * Real.log 10 ≤ … + if total (part d 0) 1 + 20.724 - margin ≤ 0 then 0 else …
  rw [deficit_eq] at p; /-> p : (if total (part d 0) 1 + 20.724 - margin ≤ 0 then total (part d 0) 1 + 20.724 - margin else total (part d 0) 1 + 20.724 - margin + total (part d 1) 3 - margin / 3) ≤ 0 -/ split_ifs at p ⊢ <;> norm_num only at a ⊢ <;> linarith [e (part d 0), e' (part d 1), Real.log_two_lt_d9, margin_eq]

end Numerics
end
end

section -- P.Main

theorem main : Facts → Lower (1.384906694544) :=
  fun h => by have := Fact.mk h; have a := sub_nonneg.1 (nonneg_of_mul_nonpos_right Numerics.final Numerics.fact14); /-> this : Fact Facts;  a : Numerics.bound ≤ value  ⊢ Lower 1.384906694544 -/ rwa [Numerics.bound_eq] at a

end
```

## Numerical facts for the upper bound

The proof assumes some finite numerical facts, as the proposition `Facts`, with their definitions in the namespace `Numerics`. They were checked in ball arithmetic by a generated program, which isn't shown.

Some assertions are random. `Passes d` says that those hold for a draw `d` of independent uniform numbers, whose law is `Chance.law`. Of them, `Facts` says only that they hold with probability above 10⁻⁹.

## Proof for the upper bound

What is the same as in the lower bound's proof, or nearly so, is left out.

```lean
-- Left out here: 414 repetitive declarations (_aux_Proof___elabRules_tacticKapp__1, _aux_Proof___macroRules_tacticPos_1, «termOm%», …, total_eq).
section
namespace Numerics
theorem bound_eq : Numerics.«bound»  = (1.38490669488 : ℝ) := (show Numerics.«bound»  = (1.38490669488 : ℝ) by kapp @Eq.refl ℝ)

-- Left out here: 17 repetitive declarations (margin_eq, deficit_eq, lits, …, fact13).
theorem fact14 [F : Fact Facts] : ((0 : ℝ) < (Numerics.«rateR»)) := F.out.2.2.2.2.2.2.2.2.2.2.2.2.2.2.1

-- Left out here: 634 repetitive declarations (fact15, fact16, tacticGz, …, final).
end Numerics

theorem main : Facts → Upper (1.38490669488) :=
  fun h => by have := Fact.mk h; have a := sub_nonpos.1 (nonpos_of_mul_nonpos_right Numerics.final Numerics.fact14); /-> this : Fact Facts;  a : value ≤ Numerics.bound  ⊢ Upper 1.38490669488 -/ rwa [Numerics.bound_eq] at a

end
```
